# Energy of the cluster Li₄H₂²⁺: bounds proved in Lean

## Problem

I want rigorous lower and upper bounds on the ground-state energy of the cluster Li₄H₂²⁺, in hartree. It has 12 electrons, whose total spin is free. The Hamiltonian is the nonrelativistic Coulomb one, with fixed point nuclei, and the energy includes their repulsion. The Lean file below gives their positions in bohr.

## Result

The exact value is between -31.068 and -30.7778. The bounds differ by 0.93% of the size of the lower one.

## The claim in Lean 4

```lean
import Mathlib

open MeasureTheory

abbrev Space := EuclideanSpace ℝ (Fin 3)

/-- `N` quantum particles: their masses, their potential energy, and a condition on their wave function. -/
structure Particles (N : ℕ) where
  mass : Fin N → ℝ
  potential : (Fin N → Space) → ℝ
  Allowed : ((Fin N → Space) → ℝ) → Prop

def Particles.IsState {N : ℕ} (S : Particles N) (ψ : (Fin N → Space) → ℝ) : Prop :=
  ContDiff ℝ (⊤ : ℕ∞) ψ ∧ HasCompactSupport ψ ∧ S.Allowed ψ ∧ ∫ x, ψ x ^ 2 = 1

noncomputable def kinetic {N : ℕ} (mass : Fin N → ℝ) (ψ : (Fin N → Space) → ℝ)
    (x : Fin N → Space) : ℝ :=
  ∑ i, ∑ k, fderiv ℝ ψ x (Pi.single i (EuclideanSpace.single k 1)) ^ 2 / (2 * mass i)

noncomputable def Particles.energy {N : ℕ} (S : Particles N) (ψ : (Fin N → Space) → ℝ) : ℝ :=
  ∫ x, (kinetic S.mass ψ x + S.potential x * ψ x ^ 2)

noncomputable def Particles.groundEnergy {N : ℕ} (S : Particles N) : ℝ :=
  sInf (S.energy '' {ψ | S.IsState ψ})

/-- The Pauli principle for electrons, of which the first `up` have spin up and the rest spin down. -/
def Pauli {N : ℕ} (up : ℕ) (ψ : (Fin N → Space) → ℝ) : Prop :=
  ∀ i j : Fin N, i ≠ j → (i.val < up ↔ j.val < up) → ∀ x, ψ (x ∘ Equiv.swap i j) = -ψ x

/-- The Coulomb energy of electrons at `x`, among nuclei given as (charge, position). -/
noncomputable def coulomb {N : ℕ} (nuclei : List (ℝ × Space)) (x : Fin N → Space) : ℝ :=
  ∑ i, ((∑ j ∈ Finset.Iio i, 1 / ‖x i - x j‖) - (nuclei.map fun n => n.1 / ‖x i - n.2‖).sum)

/-- The Coulomb repulsion of the nuclei, with each pair counted once. -/
noncomputable def nuclearRepulsion : List (ℝ × Space) → ℝ
  | [] => 0
  | n :: rest => (rest.map fun m => n.1 * m.1 / ‖n.2 - m.2‖).sum + nuclearRepulsion rest

/-- `N` electrons, `up` of them with spin up, among fixed nuclei. -/
noncomputable def molecule (N up : ℕ) (nuclei : List (ℝ × Space)) : Particles N where
  mass _ := 1
  potential x := coulomb nuclei x + nuclearRepulsion nuclei
  Allowed := Pauli up

/-- The same particles, with a further condition on their wave function. -/
def Particles.restrict {N : ℕ} (S : Particles N) (P : ((Fin N → Space) → ℝ) → Prop) : Particles N :=
  { S with Allowed := fun ψ => S.Allowed ψ ∧ P ψ }

/-- The same particles, with `V` added to their potential energy. -/
def Particles.perturb {N : ℕ} (S : Particles N) (V : (Fin N → Space) → ℝ) : Particles N :=
  { S with potential := fun x => S.potential x + V x }

/-- The energy levels, by the min-max principle. They are counted from 0, with multiplicity. -/
noncomputable def Particles.level {N : ℕ} (S : Particles N) (k : ℕ) : ℝ :=
  sInf {E | ∃ ψ : Fin (k + 1) → (Fin N → Space) → ℝ, ∀ c : Fin (k + 1) → ℝ, ∑ a, c a ^ 2 = 1 →
    S.IsState (∑ a, c a • ψ a) ∧ S.energy (∑ a, c a • ψ a) ≤ E}

noncomputable def mean {N : ℕ} (f ψ : (Fin N → Space) → ℝ) : ℝ :=
  ∫ x, f x * ψ x ^ 2

/-- The value of `A` in the ground state, or its least value if there are several: the lower limit of
`A ψ` as the energy of `ψ` tends to the lowest. -/
noncomputable def Particles.groundValue {N : ℕ} (S : Particles N) (A : ((Fin N → Space) → ℝ) → ℝ) : ℝ :=
  sSup {a | ∃ ε > 0, ∀ ψ, S.IsState ψ → S.energy ψ ≤ S.groundEnergy + ε → a ≤ A ψ}

noncomputable def nuclei : List (ℝ × Space) :=
  [(3, !₂[-0.214, 0.031, -7.156]), (3, !₂[0.408, 1.023, -0.999]), (3, !₂[-0.02, -3.477, 3.231]),
   (3, !₂[-0.201, 2.384, 5.316]), (1, !₂[0.052, -0.018, 2.805]), (1, !₂[0.03, 0.135, -3.982])]

noncomputable def quantity : ℝ :=
  (molecule 12 6 nuclei).groundEnergy

def Claim (bound : ℝ) : Prop :=
  bound ≤ quantity
```

## Numerical facts

These assertions were checked in ball arithmetic. The proof assumes them, as the proposition `Facts` about exact real numbers, with their definitions in the namespace `Numerics`. A body of `...` stands for an array in the certificate.

```python
bits = 128
# ---------- Gaussians ----------
def sz(i0: Nat) -> Nat: ...
def gsd(i0: Nat) -> Real: ...
def gx(i0: Nat, i1: Nat) -> Real: ...
def wcd(i0: Nat) -> Real: ...
def wsd(i0: Nat) -> Real: ...
def qd(i0: Nat) -> Real: ...
def kp(i0: Nat, i1: Nat) -> Real: ...
M = sz(0)
Mc = M
nx = sz(2)
NG = sz(3)
NT = M + 4 * nx
def nZ(A: Nat) -> Real:
    return real(3) if A < 4 else 1
@table(6, 3)
def nR(A: Nat, k: Nat) -> Real:
    return (-0.214 if k == 0 else 0.031 if k == 1 else -7.156) if A == 0 else (0.408 if k == 0 else 1.023 if k == 1 else -0.999) if A == 1 else (-0.02 if k == 0 else -3.477 if k == 1 else 3.231) if A == 2 else (-0.201 if k == 0 else 2.384 if k == 1 else 5.316) if A == 3 else (0.052 if k == 0 else -0.018 if k == 1 else 2.805) if A == 4 else (0.03 if k == 0 else 0.135 if k == 1 else -3.982)
PI = pi
def nrad(s: Real, d: Real) -> Real:
    return exp(-d / s) / sqrt(PI * s) ** 3
def F0(x: Real) -> Real:
    return boys(0, x) if x < 0.001 else sqrt(PI / x) / 2 * erf(sqrt(x))
def ncoul(s: Real, d: Real) -> Real:
    return 2 / sqrt(PI * s) * F0(d / s)
def sq3(x: Real, y: Real, z: Real) -> Real:
    return x * x + y * y + z * z
@table(NG)
def gS(a: Nat) -> Real:
    return gsd(a) if 0 < gsd(a) else 1
@table(NG)
def gq(a: Nat) -> Real:
    return sqrt(sqrt(2 * PI * gS(a))) ** 3
def dab(a: Nat, b: Nat) -> Real:
    return sq3(gx(a, 0) - gx(b, 0), gx(a, 1) - gx(b, 1), gx(a, 2) - gx(b, 2))
def ovl(a: Nat, b: Nat) -> Real:
    return gq(a) * gq(b) * nrad(gS(a) + gS(b), dab(a, b))
def kinv(a: Nat, b: Nat) -> Real:
    return ovl(a, b) * ((3 - 2 * dab(a, b) / (gS(a) + gS(b))) / (gS(a) + gS(b)))
def dco(a: Nat, b: Nat) -> Real:
    return gq(a) * gq(b) * (ncoul(gS(a) + gS(b), dab(a, b)) / (2 * PI))
def ps(a: Nat, b: Nat) -> Real:
    return gS(a) * gS(b) / (gS(a) + gS(b))
def px(a: Nat, b: Nat, k: Nat) -> Real:
    return (gS(b) * gx(a, k) + gS(a) * gx(b, k)) / (gS(a) + gS(b))
def dn(a: Nat, b: Nat, A: Nat) -> Real:
    return sq3(px(a, b, 0) - nR(A, 0), px(a, b, 1) - nR(A, 1), px(a, b, 2) - nR(A, 2))
@table(3)
def wc(m: Nat) -> Real:
    return exp(wcd(m))
@table(3)
def ws(m: Nat) -> Real:
    return exp(wsd(m))
@table(6)
def qq(A: Nat) -> Real:
    return abs(qd(A))
def Wav(s: Real, d: Real) -> Real:
    return sum(wc(m) * nrad(ws(m) + s, d) for m in range(3))
def dnn(A: Nat, B: Nat) -> Real:
    return sq3(nR(A, 0) - nR(B, 0), nR(A, 1) - nR(B, 1), nR(A, 2) - nR(B, 2))
Enuc = sum(nZ(B) * nZ(A) / sqrt(dnn(B, A)) for A in range(6) for B in range(A))
Econst = Enuc - sum(qq(A) * qq(B) * Wav(0, dnn(A, B)) for A in range(6) for B in range(6)) / 2 - 6 * Wav(0, 0)
# A fast approximation to the Boys function.
@table(16384)
def bnode(i: Nat) -> Real:
    return i / 128
@table(16384)
def bedge(i: Nat) -> Real:
    return (i - 0.5) / 128
@table(16384, 9)
def bt(i: Nat, n: Nat) -> Real:
    return boys(n, bnode(i)) / factorial(n)
def bfind(k: Nat, st: Nat, lo: Nat, x: Real) -> Nat:
    return lo if k == 0 else bfind(k - 1, st // 2, lo if x < bedge(lo + st) else lo + st, x)
def Ff(x: Real) -> Real:
    i = bfind(14, 8192, 0, x)
    u = bnode(i) - x
    return bt(i, 0) + u * (bt(i, 1) + u * (bt(i, 2) + u * (bt(i, 3) + u * (bt(i, 4) + u * (bt(i, 5) + u * (bt(i, 6) + u * (bt(i, 7) + u * bt(i, 8)))))))) if abs(u) < 0.004 else F0(x)

# ---------- The polynomial kernels dominate the inverse potentials ----------
def rgd(i0: Nat) -> Real: ...
def rg(i: Nat) -> Real:
    return 0 if i == 0 else abs(rgd(i))
nrg = sz(4)
def kZ(A: Nat) -> Real:
    return nZ(A) if A < 6 else 1
def kq(A: Nat) -> Real:
    return qq(A) if A < 6 else 1
@table(7, 13, 13)
def kb(A: Nat, n: Nat, j: Nat) -> Real:
    return kp(A, n) * choose(n, j)
def kn(A: Nat) -> Nat:
    return 13 if A < 6 else 8
def tay(A: Nat, j: Nat, r: Real) -> Real:
    return sum(kb(A, n, j) * r ** (n - j) for n in range(kn(A)))
def kW0(r: Real, h: Real) -> Real:
    return sum(wc(m) * nrad(ws(m), r ** 2) * (1 + (2 * r / ws(m) * h) ** 2) for m in range(3))
def kW1(r: Real) -> Real:
    return sum(wc(m) * nrad(ws(m), r ** 2) * (2 * r / ws(m)) for m in range(3))
def kmin(a: Real, b: Real, c: Real, e: Real, h: Real) -> Real:
    return min(a - abs(b) * h, a * c - abs(a * e + b * c) * h - abs(b * e) * h ** 2 - 1)
def kcell(A: Nat, r: Real, h: Real) -> Real:
    return kmin(kZ(A) - kq(A) * r * kW0(r, h), -kq(A) * (kW0(r, h) - r * kW1(r)), tay(A, 0, r) - sum(abs(tay(A, j + 2, r)) * h ** (j + 2) for j in range(11)), tay(A, 1, r), h)
assert all(0 < kcell(A, rg(i), rg(i + 1) - rg(i)) for i in range(nrg) for A in range(7))
assert all(0 < rg(nrg) and all(0 <= tay(A, j + 1, rg(nrg)) for j in range(12)) and 1 <= max(kZ(A) - kq(A) * sum(wc(m) * nrad(ws(m), 0) * ws(m) / rg(nrg) for m in range(3)), 0) * tay(A, 0, rg(nrg)) for A in range(7))

# ---------- Gaussian mixtures above the potential ----------
def mo(i0: Nat) -> Nat: ...
def mn(i0: Nat) -> Nat: ...
def md(i0: Nat, i1: Nat, i2: Nat) -> Nat: ...
def mB(i0: Nat) -> Nat: ...
def nz(i0: Nat) -> Nat: ...
def prm(i0: Nat, i1: Nat) -> Real: ...
def zd(i0: Nat, i1: Nat, i2: Nat) -> Real: ...
def zl(i0: Nat, i1: Nat) -> Real: ...
@table(1)
def eta(v: Nat) -> Real:
    return exp(prm(v, 0))
@table(1)
def kap(v: Nat) -> Real:
    return exp(prm(v, 1))
@table(1)
def th2(v: Nat) -> Real:
    return exp(prm(v, 2))
@table(1)
def thp(v: Nat) -> Real:
    return exp(prm(v, 3))
def cood(x: Real) -> Real:
    return x / 1048576 - 64
@table(1, mn(0))
def ma(v: Nat, k: Nat) -> Real:
    return 2 * (md(v, k, 4) / 1048576) / gS(mo(v) + k)
def etab(i0: Nat) -> Nat: ...
assert all(exp((64 - real(m)) / 64) * 16777216 <= etab(m) for m in range(1201))
assert all(gS(mo(v) + k) * 1099511627776 == 64 * md(v, k, 3) and all(gx(mo(v) + k, c) == cood(md(v, k, c)) and md(v, k, c) <= 134217728 for c in range(3)) for v in range(1) for k in range(mn(v)))
def sqd(a: Nat, b: Nat) -> Nat:
    return (a - b + (b - a)) * (a - b + (b - a))
def mdist(v: Nat, k: Nat, x: Nat, y: Nat, z: Nat) -> Nat:
    return sqd(x, md(v, k, 0)) + sqd(y, md(v, k, 1)) + sqd(z, md(v, k, 2))
def uterm(v: Nat, k: Nat, h2: Nat, d: Nat) -> Nat:
    u = md(v, k, 3)
    return mB(v) + 1 if d + 64 * u < h2 else md(v, k, 4) * etab(1200 if 1200 * u <= d + 64 * u - h2 else (d + 64 * u - h2) // u)
def okU(v: Nat, H: Nat, x: Nat, y: Nat, z: Nat) -> Nat:
    return sum(sum(uterm(v, k, 3 * H * H // 4 + 1, mdist(v, k, x + a * H, y + b * H, z + c * H)) for k in range(mn(v))) - mB(v) for a in range(2) for b in range(2) for c in range(2))
def gap1(x: Nat, H: Nat, c: Nat) -> Nat:
    return (x - c + (c - (x + H))) * (x - c + (c - (x + H)))
def okV(v: Nat, H: Nat, x: Nat, y: Nat, z: Nat) -> Nat:
    h2 = 3 * H * H // 4 + 1
    @table(mn(v))
    def far(k: Nat) -> Nat:
        r = 1200 * md(v, k, 3) + h2
        d = gap1(z, H, md(v, k, 2))
        return md(v, k, 4) * etab(1200) if r <= d or r <= gap1(x, H, md(v, k, 0)) + gap1(y, H, md(v, k, 1)) + d else 0
    return sum(sum(uterm(v, k, h2, mdist(v, k, x + a * H, y + b * H, z + c * H)) if far(k) == 0 else far(k) for k in range(mn(v))) - mB(v) for a in range(2) for b in range(2) for c in range(2))
def vk(u1: Real, u2: Real) -> Real:
    return 0 if sqrt(u1) < 0.0003 else 1 / (sqrt(u1) * sqrt(u2) * (sqrt(u1) + sqrt(u2)))
def vb(A: Nat, u0: Real, u1: Real, u2: Real) -> Real:
    return qq(A) * sum(wc(m) * nrad(ws(m), u0) / ws(m) for m in range(3)) - nZ(A) * vk(u1, u2)
def va(A: Nat, u0: Real, u1: Real, u2: Real) -> Real:
    return nZ(A) / max(sqrt(u1), 0.0003) - nZ(A) * vk(u1, u2) * (u0 - u1) - qq(A) * Wav(0, u0)
def du0(A: Nat, x: Real, y: Real, z: Real) -> Real:
    return sq3(x - nR(A, 0), y - nR(A, 1), z - nR(A, 2))
def du1(A: Nat, h: Real, x: Real, y: Real, z: Real) -> Real:
    return sq3(max(abs(x - nR(A, 0)) - h, 0), max(abs(y - nR(A, 1)) - h, 0), max(abs(z - nR(A, 2)) - h, 0))
def du2(A: Nat, h: Real, x: Real, y: Real, z: Real) -> Real:
    return sq3(abs(x - nR(A, 0)) + h, abs(y - nR(A, 1)) + h, abs(z - nR(A, 2)) + h)
def nbo(i0: Nat) -> Nat: ...
def nbn(i0: Nat) -> Nat: ...
def nbl(i0: Nat) -> Nat: ...
def mlow(v: Nat, X: Nat, Y: Nat, Z: Nat, h: Real, x: Real, y: Real, z: Real, p0: Real, p1: Real, p2: Real) -> Real:
    q = (X // 1048576 % 32 + 32 * (Y // 1048576 % 32) + 1024 * (Z // 1048576)) % 32768
    @table(nbn(q))
    def near(j: Nat) -> Nat:
        return 480 * md(v, nbl(nbo(q) + j), 3) - mdist(v, nbl(nbo(q) + j), X, Y, Z)
    @table(nbn(q))
    def w(j: Nat) -> Real:
        k = nbl(nbo(q) + j)
        return 0 if near(j) == 0 else ma(v, k) * exp(-sq3(x - gx(mo(v) + k, 0), y - gx(mo(v) + k, 1), z - gx(mo(v) + k, 2)) / gS(mo(v) + k)) / gS(mo(v) + k)
    def g(c: Nat, t: Real) -> Real:
        return sum(0 if near(j) == 0 else w(j) * (t - gx(mo(v) + nbl(nbo(q) + j), c)) for j in range(nbn(q)))
    return sum(0 if near(j) == 0 else w(j) * (gS(mo(v) + nbl(nbo(q) + j)) - 3 * h * h) for j in range(nbn(q))) - 2 * h * (abs(g(0, x) + p0) + abs(g(1, y) + p1) + abs(g(2, z) + p2))
def okR(v: Nat, X: Nat, Y: Nat, Z: Nat, h: Real, x: Real, y: Real, z: Real) -> Nat:
    @table(6)
    def b(A: Nat) -> Real:
        return vb(A, du0(A, x, y, z), du1(A, h, x, y, z), du2(A, h, x, y, z))
    def g(c: Nat, t: Real) -> Real:
        return (1 + eta(v)) * sum(b(A) * (t - nR(A, c)) for A in range(6))
    t0 = (1 + eta(v)) * sum(va(A, du0(A, x, y, z), du1(A, h, x, y, z), du2(A, h, x, y, z)) + max(b(A), 0) * (3 * h * h) for A in range(6)) - kap(v)
    return 0 if t0 <= 0 - 2 * h * (abs(g(0, x)) + abs(g(1, y)) + abs(g(2, z))) or t0 <= mlow(v, X, Y, Z, h, x, y, z, g(0, x), g(1, y), g(2, z)) else 1
def okL(v: Nat, H: Nat, x: Nat, y: Nat, z: Nat) -> Nat:
    h = H / 2097152
    return okR(v, x + H // 2, y + H // 2, z + H // 2, h, cood(x) + h, cood(y) + h, cood(z) + h)
def okC(m: Nat, H: Nat, x: Nat, y: Nat, z: Nat) -> Nat:
    return okV(m // 2, H, x, y, z) if m % 2 == 0 else okL(m // 2, H, x, y, z)
def otree(d: Nat, m: Nat, x: Nat, y: Nat, z: Nat) -> Nat:
    return 0 if okC(m, 2 ** d, x, y, z) == 0 else 1 if d == 0 else sum(otree(d - 1, m, x + a * 2 ** (d - 1), y + b * 2 ** (d - 1), z + c * 2 ** (d - 1)) for a in range(2) for b in range(2) for c in range(2))
assert all(otree(22, m, i % 32 * 4194304, i // 32 % 32 * 4194304, i // 1024 * 4194304) == 0 for i in range(32768) for m in range(2))
assert all(2 * (mB(v) / 17592186044416) + (1 + eta(v)) * 0.0084 + th2(v) + thp(v) <= 1 and (1 + eta(v)) / 4 <= kap(v) and kap(v) <= 400 for v in range(1)) and Mc <= M

# ---------- The crude one-body bound ----------
def nDim(v: Nat) -> Nat:
    return M if v == 0 else Mc
def kern13(A: Nat, s: Real, d: Real, m0: Real, e: Real) -> Real:
    q = s * s
    m2 = (d + s * 0.5) * m0 + e
    m3 = d + 1.5 * s
    a0 = m3 + s
    m4 = a0 * m2 - 0.5 * q * m0
    a1 = a0 + s
    m5 = a1 * m3 - 1.5 * q
    a2 = a1 + s
    m6 = a2 * m4 - 3.0 * q * m2
    a3 = a2 + s
    m7 = a3 * m5 - 5.0 * q * m3
    a4 = a3 + s
    m8 = a4 * m6 - 7.5 * q * m4
    a5 = a4 + s
    m9 = a5 * m7 - 10.5 * q * m5
    a6 = a5 + s
    m10 = a6 * m8 - 14.0 * q * m6
    a7 = a6 + s
    m11 = a7 * m9 - 18.0 * q * m7
    a8 = a7 + s
    m12 = a8 * m10 - 22.5 * q * m8
    a9 = a8 + s
    m13 = a9 * m11 - 27.5 * q * m9
    a10 = a9 + s
    m14 = a10 * m12 - 33.0 * q * m10
    return kp(A, 0) * m2 + kp(A, 1) * m3 + kp(A, 2) * m4 + kp(A, 3) * m5 + kp(A, 4) * m6 + kp(A, 5) * m7 + kp(A, 6) * m8 + kp(A, 7) * m9 + kp(A, 8) * m10 + kp(A, 9) * m11 + kp(A, 10) * m12 + kp(A, 11) * m13 + kp(A, 12) * m14
def nkav(A: Nat, s: Real, d: Real) -> Real:
    return kern13(A, s, d, ncoul(s, d), s / sqrt(PI * s) * exp(-(d / s)))
@table(8, M, M)
def Rl(m: Nat, a: Nat, b: Nat) -> Real:
    return (ovl(a, b) * nkav(m, ps(a, b), dn(a, b, m)) if m < 6 else dco(a, b) if m == 6 else ovl(a, b)) if b <= a else 0
@table(8, M, M)
def Rm(m: Nat, a: Nat, b: Nat) -> Real:
    return Rl(m, max(a, b), min(a, b))
@table(1, mn(0), M)
def Dw(v: Nat, k: Nat, a: Nat) -> Real:
    return dco(mo(v) + k, a) if k < mn(v) and a < nDim(v) else 0
@table(1, mn(0), nz(0))
def Bz(v: Nat, k: Nat, r: Nat) -> Real:
    return sum(Dw(v, k, a) * zd(v, r, a) for a in range(nDim(v))) if k < mn(v) and r < nz(v) else 0
@table(1, nz(0), M)
def Dz(v: Nat, r: Nat, b: Nat) -> Real:
    return sum(Rm(6, b, a) * zd(v, r, a) for a in range(nDim(v)))
@table(1, nz(0))
def Lam(v: Nat, r: Nat) -> Real:
    return exp(zl(v, r))
def hlf(a: Nat, b: Nat) -> Real:
    return real(1) if a == b else 2
assert all(psd(nz(v), lambda r, s: (1 - th2(v) / Lam(v, r) if r == s else 0) - sum(zd(v, r, b) * Dz(v, s, b) for b in range(nDim(v)))) for v in range(1))
assert all(psd(mn(v), lambda k, l: hlf(k, l) * ((th2(v) * gq(mo(v) + k) ** 2 * nrad(gS(mo(v) + k), 0) / ma(v, k) if k == l else 0) - dco(mo(v) + k, mo(v) + l) + sum(Bz(v, k, r) * Bz(v, l, r) for r in range(nz(v)))) if l <= k else 0) for v in range(1))

# ---------- The finite-rank one-body bounds ----------
def Ld(i0: Nat, i1: Nat) -> Real: ...
def Lsc(i0: Nat, i1: Nat) -> Real: ...
def Ud(i0: Nat, i1: Nat, i2: Nat) -> Real: ...
@table(8, M, M)
def Lf(m: Nat, j: Nat, a: Nat) -> Real:
    return Ld(m, j * (j + 1) // 2 + a) * Lsc(m, j) if a <= j else 0
@table(8, M, M)
def Lt(m: Nat, a: Nat, j: Nat) -> Real:
    return Lf(m, j, a)
@table(8, M, M)
def RL(m: Nat, j: Nat, a: Nat) -> Real:
    return sum(Rm(m, a, b) * Lf(m, j, b) for b in range(j + 1)) if a <= j else 0
@table(8, M, M)
def El(m: Nat, j: Nat, i: Nat) -> Real:
    return (real(2) if j == i else 0) - sum(RL(m, j, a) * Lf(m, i, a) for a in range(i + 1)) if i <= j else 0
@table(8, M, M)
def Em(m: Nat, j: Nat, i: Nat) -> Real:
    return El(m, max(j, i), min(j, i))
@table(1, 8, M, M)
def LE(v: Nat, m: Nat, a: Nat, j: Nat) -> Real:
    return sum(Lt(m, a, a + t) * Em(m, j, a + t) for t in range(nDim(v) - a)) if j < nDim(v) and a <= j else 0
@table(1, 8, M, M)
def Ol(v: Nat, m: Nat, a: Nat, b: Nat) -> Real:
    return sum(Lt(m, a, a + t) * LE(v, m, b, a + t) for t in range(nDim(v) - a)) if b <= a else 0
def Om(v: Nat, m: Nat, a: Nat, b: Nat) -> Real:
    return Ol(v, m, max(a, b), min(a, b))
def YV(v: Nat, a: Nat, b: Nat) -> Real:
    return sum(Om(v, m, a, b) for m in range(6))
@table(1, M, nz(0))
def zt(v: Nat, a: Nat, r: Nat) -> Real:
    return sqrt(Lam(v, r)) * zd(v, r, a)
@table(1, M, M)
def Nm(v: Nat, a: Nat, b: Nat) -> Real:
    return sum(zt(v, a, r) * zt(v, b, r) for r in range(nz(v)))
def pot(a: Nat, b: Nat) -> Real:
    return sum(ovl(a, b) * (nZ(A) * ncoul(ps(a, b), dn(a, b, A)) - qq(A) * Wav(ps(a, b), dn(a, b, A))) for A in range(6))
@table(M, M)
def Vl(a: Nat, b: Nat) -> Real:
    return pot(a, b) if b <= a else 0
@table(1, M, M)
def Am(v: Nat, a: Nat, b: Nat) -> Real:
    return (1 - 1 / thp(v)) * kinv(a, b) - kap(v) * Rm(7, a, b) - (1 + 1 / eta(v)) * Vl(max(a, b), min(a, b))
@table(1, M, M)
def Y1(v: Nat, a: Nat, b: Nat) -> Real:
    return (1 - thp(v)) ** 2 / thp(v) * Om(v, 6, a, b) + (1 + eta(v)) ** 2 / eta(v) * YV(v, a, b) - Nm(v, a, b)
def Y2(v: Nat, a: Nat, b: Nat) -> Real:
    return (1 - thp(v)) * Om(v, 6, a, b) - (1 + eta(v)) * YV(v, a, b) + Nm(v, a, b)
def Y3(v: Nat, a: Nat, b: Nat) -> Real:
    return thp(v) * Om(v, 6, a, b) + eta(v) * YV(v, a, b) - Nm(v, a, b)
def dm2(v: Nat, a: Nat, b: Nat) -> Nat:
    return nDim(v) if a < nDim(v) and b < nDim(v) else 0
@table(1, M, M)
def Bm(v: Nat, c: Nat, a: Nat) -> Real:
    return sum(Rm(7, a, b) * Ud(v, c, b) for b in range(dm2(v, c, a)))
@table(1, M, M)
def AU(v: Nat, c: Nat, a: Nat) -> Real:
    return sum(Am(v, a, b) * Ud(v, c, b) for b in range(dm2(v, c, a))) + 2 * (kap(v) if a == c else 0)
@table(1, M, M)
def YB(v: Nat, c: Nat, a: Nat) -> Real:
    return sum(Y1(v, a, b) * Bm(v, c, b) for b in range(dm2(v, c, a))) + 2 * Y2(v, a, c)
@table(1, M, M)
def Hn(v: Nat, c: Nat, d: Nat) -> Real:
    return sum(Ud(v, c, a) * AU(v, d, a) for a in range(dm2(v, c, d))) + sum(Bm(v, c, a) * YB(v, d, a) for a in range(dm2(v, c, d))) + Y3(v, c, d)
@table(1, M, M)
def Hm(v: Nat, a: Nat, b: Nat) -> Real:
    return (Hn(v, a, b) + Hn(v, b, a)) / 2 if a < nDim(v) and b < nDim(v) else 0

# ---------- The occupied orbitals ----------
def pn(i0: Nat) -> Nat: ...
def pid(i0: Nat, i1: Nat) -> Nat: ...
def pc(i0: Nat, i1: Nat) -> Real: ...
def misc(i0: Nat) -> Real: ...
@table(6, NT)
def sH(k: Nat, a: Nat) -> Real:
    return sum(pc(k, t) * ovl(pid(k, t), a) for t in range(pn(k)))
@table(6, 6)
def oH(k: Nat, l: Nat) -> Real:
    return sum(pc(l, t) * sH(k, pid(l, t)) for t in range(pn(l)))
@table(6, 6, 12)
def GS(k: Nat, m: Nat, a: Nat) -> Real:
    return (oH(m, a) if a < 6 else real(1) if a == 6 + m else 0) if k == 0 else GS(k - 1, m, a) - GS(k - 1, m, k - 1) / GS(k - 1, k - 1, k - 1) * GS(k - 1, k - 1, a)
@table(6, 6)
def C0(i: Nat, k: Nat) -> Real:
    return GS(i, i, 6 + k) / sqrt(GS(i, i, i))
@table(6, NT)
def sP(i: Nat, a: Nat) -> Real:
    return sum(C0(i, k) * sH(k, a) for k in range(6))
@table(6, 6)
def Ov(k: Nat, i: Nat) -> Real:
    return sum(C0(i, l) * oH(l, k) for l in range(6))
@table(6, 6)
def HH(k: Nat, l: Nat) -> Real:
    return sum(pc(k, t) * (kinv(pid(k, t), pid(l, u)) - pot(pid(k, t), pid(l, u))) * pc(l, u) for t in range(pn(k)) for u in range(pn(l)))
@table(6, M)
def Hq0(i: Nat, a: Nat) -> Real:
    return sum(Hm(0, a, b) * sP(i, b) for b in range(M))
@table(6, 6)
def HP0(k: Nat, i: Nat) -> Real:
    return sum(sP(k, a) * Hq0(i, a) for a in range(M)) - (kap(0) if k == i else 0)
dmax = exp(misc(0))
assert all(0 < GS(i, i, i) and all(pid(i, t) < M for t in range(pn(i))) for i in range(6))
assert psd(6, lambda i, j: (dmax - 0.000000001 if i == j else 0) + HP0(i, j) - sum(C0(i, k) * HH(k, l) * C0(j, l) for k in range(6) for l in range(6)))

# ---------- The charge fluctuations that the smooth kernel sees ----------
def ro(i0: Nat, i1: Nat) -> Nat: ...
def rn(i0: Nat, i1: Nat, i2: Nat) -> Nat: ...
def vl(i0: Nat) -> Nat: ...
def mid(i0: Nat) -> Nat: ...
def mcn(i0: Nat) -> Nat: ...
def vd(i0: Nat, i1: Nat) -> Real: ...
def dv(i0: Nat) -> Real: ...
def mz(i0: Nat, i1: Nat, i2: Nat) -> Real: ...
def mw(i0: Nat, i1: Nat) -> Real: ...
def med(i0: Nat, i1: Nat) -> Real: ...
def mrd(i0: Nat) -> Real: ...
nV = sz(7)
nK = sz(13)
@table(6, M)
def pd(k: Nat, a: Nat) -> Real:
    return sum(pc(k, t) if pid(k, t) == a else 0 for t in range(pn(k)))
@table(M, nV)
def vp(a: Nat, r: Nat) -> Real:
    return vd(r, a) if a < min(vl(r), M) else 0
def mi(k: Nat) -> Nat:
    return mid(k) % 6
@table(6, M)
def cP(i: Nat, a: Nat) -> Real:
    return sum(C0(i, k) * pd(k, a) for k in range(6))
@table(nK, 6)
def uP(k: Nat, j: Nat) -> Real:
    return sum(sP(j, a) * vp(a, k) for a in range(M))
@table(nK, M)
def uB(k: Nat, a: Nat) -> Real:
    return vp(a, k) - sum(uP(k, j) * cP(j, a) for j in range(6))
@table(nK, nK)
def WK(k: Nat, l: Nat) -> Real:
    return sum(mw(k, t) * mw(l, u) * Wav(0, sq3(mz(k, t, 0) - mz(l, u, 0), mz(k, t, 1) - mz(l, u, 1), mz(k, t, 2) - mz(l, u, 2))) for t in range(mcn(k)) for u in range(mcn(l)))
@table(3, M)
def yS(m: Nat, a: Nat) -> Real:
    return ws(m) * gS(a) / (ws(m) + gS(a))
@table(nK, M, 7, 3, 3)
def yX(k: Nat, a: Nat, t: Nat, m: Nat, c: Nat) -> Real:
    return (gS(a) * mz(k, t, c) + ws(m) * gx(a, c)) / (ws(m) + gS(a))
@table(nK, M, 7, 3)
def yC(k: Nat, a: Nat, t: Nat, m: Nat) -> Real:
    return mw(k, t) * wc(m) * gq(a) * nrad(ws(m) + gS(a), sq3(gx(a, 0) - mz(k, t, 0), gx(a, 1) - mz(k, t, 1), gx(a, 2) - mz(k, t, 2)))
@table(2, nK, M)
def yv(s: Nat, k: Nat, a: Nat) -> Real:
    return uB(k, a) if s == 0 else cP(mi(k), a)
def yo(s: Nat, k: Nat, w: Real, x: Real, y: Real, z: Real) -> Real:
    return sum(0 if yv(s, k, a) == 0 else yv(s, k, a) * sum(yC(k, a, t, m) * nrad(yS(m, a) + w, sq3(x - yX(k, a, t, m, 0), y - yX(k, a, t, m, 1), z - yX(k, a, t, m, 2))) for t in range(mcn(k)) for m in range(3)) for a in range(M))
@table(2, nK, M)
def yl(s: Nat, k: Nat, b: Nat) -> Real:
    return gq(b) * yo(s, k, gS(b), gx(b, 0), gx(b, 1), gx(b, 2))
@table(2, nK)
def yy(s: Nat, k: Nat) -> Real:
    return sum(0 if yv(s, k, a) == 0 else yv(s, k, a) * sum(yC(k, a, t, m) * yo(s, k, yS(m, a), yX(k, a, t, m, 0), yX(k, a, t, m, 1), yX(k, a, t, m, 2)) for t in range(mcn(k)) for m in range(3)) for a in range(M))
@table(2, nK, M)
def y0(s: Nat, k: Nat, a: Nat) -> Real:
    return sum(Om(0, 7, a, b) * yl(s, k, b) for b in range(M))
@table(2, nK, 6)
def yP(s: Nat, k: Nat, j: Nat) -> Real:
    return sum(cP(j, a) * yl(s, k, a) for a in range(M)) - sum(sP(j, a) * y0(s, k, a) for a in range(M))
@table(2, nK, M)
def yt(s: Nat, k: Nat, a: Nat) -> Real:
    return y0(s, k, a) + sum(yP(s, k, j) * cP(j, a) for j in range(6))
@table(2, nK)
def yn(s: Nat, k: Nat) -> Real:
    return (yy(s, k) - 2 * sum(yt(s, k, a) * yl(s, k, a) for a in range(M)) + sum(yt(s, k, a) * sum(Rm(7, a, b) * yt(s, k, b) for b in range(M)) for a in range(M))) / (4 * exp(med(s, k)))
epsK = sum(exp(med(0, k)) + exp(med(1, k)) for k in range(nK))
@table(nK, M)
def uSu(l: Nat, a: Nat) -> Real:
    return sum(Rm(7, a, b) * uB(l, b) for b in range(M))
@table(nK, nK)
def uuK(k: Nat, l: Nat) -> Real:
    return sum(uB(k, a) * uSu(l, a) for a in range(M))
@table(nK, M)
def Ka(k: Nat, b: Nat) -> Real:
    return -yt(0, k, b) - yn(0, k) * cP(mi(k), b) - sum(WK(k, l) * uuK(k, l) / 2 * cP(mi(l), b) for l in range(nK))
@table(nK, M)
def Kb(k: Nat, b: Nat) -> Real:
    return yt(1, k, b) - yn(1, k) * uB(k, b) - sum(WK(k, l) * (real(1) if mi(k) == mi(l) else 0) / 2 * uB(l, b) for l in range(nK))
@table(M, M)
def Kn(a: Nat, b: Nat) -> Real:
    return sum(cP(mi(k), a) * Ka(k, b) + uB(k, a) * Kb(k, b) for k in range(nK)) + epsK * sum(cP(j, a) * cP(j, b) for j in range(6))
def Km(a: Nat, b: Nat) -> Real:
    return (Kn(a, b) + Kn(b, a)) / 2
@table(6, M)
def Hq(i: Nat, a: Nat) -> Real:
    return sum((Hm(0, a, b) + Km(a, b)) * sP(i, b) for b in range(M))
@table(6, 6)
def HP(k: Nat, i: Nat) -> Real:
    return sum(sP(k, a) * Hq(i, a) for a in range(M)) - (kap(0) + epsK if k == i else 0)

# ---------- The high-momentum tails of the core pairs ----------
def xc(i0: Nat, i1: Nat) -> Real: ...
def xi(i: Nat, x: Nat) -> Nat:
    return M + (i * nx + x)
@table(4, nx, Mc)
def Dx(i: Nat, x: Nat, a: Nat) -> Real:
    return dco(xi(i, x), a)
@table(4, nx, Mc)
def Sx(i: Nat, x: Nat, a: Nat) -> Real:
    return ovl(xi(i, x), a)
@table(Mc, Mc)
def Oc(a: Nat, b: Nat) -> Real:
    return Om(0, 6, a, b)
@table(4, nx, Mc)
def OD(i: Nat, x: Nat, a: Nat) -> Real:
    return sum(Oc(a, b) * Dx(i, x, b) for b in range(Mc))
@table(4, nx, Mc)
def kx(i: Nat, x: Nat, c: Nat) -> Real:
    return OD(i, x, c) + (1 - thp(0)) / thp(0) * (sum(OD(i, x, a) * Bm(0, c, a) for a in range(Mc)) - sum(Sx(i, x, a) * Ud(0, c, a) for a in range(Mc)))
@table(4, nx, nx)
def Dpl(i: Nat, x: Nat, y: Nat) -> Real:
    return (dco(xi(i, x), xi(i, y)) - sum(Dx(i, x, a) * OD(i, y, a) for a in range(Mc))) / thp(0) if y <= x else 0
def Dp(i: Nat, x: Nat, y: Nat) -> Real:
    return Dpl(i, max(x, y), min(x, y))
def sbar(a: Nat, b: Nat) -> Real:
    return ovl(a, b) - sum(sP(k, a) * sP(k, b) for k in range(6))
@table(M, M)
def Sb(a: Nat, b: Nat) -> Real:
    return sbar(a, b)
@table(4, nx, Mc)
def Sk(i: Nat, x: Nat, a: Nat) -> Real:
    return 2 * sbar(xi(i, x), a) + sum(kx(i, x, b) * Sb(a, b) for b in range(Mc))
@table(4)
def etail(i: Nat) -> Real:
    return sum(Dp(i, x, y) * (xc(i, x) * xc(i, y) * (sbar(xi(i, x), xi(i, y)) + sum(kx(i, y, a) * Sk(i, x, a) for a in range(Mc)))) for x in range(nx) for y in range(nx))
@table(4, 6, nx)
def ty(i: Nat, k: Nat, x: Nat) -> Real:
    return 2 * xc(i, x) * sP(k, xi(i, x))
@table(4, 6)
def tcs(i: Nat, k: Nat) -> Real:
    return sum(ty(i, k, x) * Dp(i, x, y) * ty(i, k, y) for x in range(nx) for y in range(nx))

# ---------- The two-body bound ----------
def gn(i0: Nat) -> Nat: ...
def ga(i0: Nat, i1: Nat) -> Nat: ...
def gb(i0: Nat, i1: Nat) -> Nat: ...
def bk(i0: Nat) -> Nat: ...
def bd(i0: Nat) -> Nat: ...
def gc(i0: Nat, i1: Nat) -> Real: ...
def Zd(i0: Nat, i1: Nat) -> Real: ...
nQ = sz(5)
nB = 36 + nQ
def pv(a: Nat, b: Nat, c: Nat) -> Real:
    return ovl(a, b) if c == 4 else ps(a, b) if c == 3 else px(a, b, c)
@table(NT, M, 5)
def PT(a: Nat, b: Nat, c: Nat) -> Real:
    return pv(a, b, c)
def kern8(s: Real, d: Real, m0: Real, e: Real) -> Real:
    q = s * s
    m2 = (d + s * 0.5) * m0 + e
    m3 = d + 1.5 * s
    a0 = m3 + s
    m4 = a0 * m2 - 0.5 * q * m0
    a1 = a0 + s
    m5 = a1 * m3 - 1.5 * q
    a2 = a1 + s
    m6 = a2 * m4 - 3.0 * q * m2
    a3 = a2 + s
    m7 = a3 * m5 - 5.0 * q * m3
    a4 = a3 + s
    m8 = a4 * m6 - 7.5 * q * m4
    a5 = a4 + s
    m9 = a5 * m7 - 10.5 * q * m5
    return kp(6, 0) * m2 + kp(6, 1) * m3 + kp(6, 2) * m4 + kp(6, 3) * m5 + kp(6, 4) * m6 + kp(6, 5) * m7 + kp(6, 6) * m8 + kp(6, 7) * m9
def kf(s: Real, d: Real) -> Real:
    x = d / s
    r = 1 / sqrt(PI * s)
    return kern8(s, d, (r + r) * Ff(x), s * r * exp(-x))
def K1(a: Nat, c: Nat, b: Nat, d: Nat) -> Real:
    w = PT(a, c, 4) * PT(b, d, 4)
    return 0 if w < 0.0000000000000000000000001 else w * kf(PT(a, c, 3) + PT(b, d, 3), sq3(PT(a, c, 0) - PT(b, d, 0), PT(a, c, 1) - PT(b, d, 1), PT(a, c, 2) - PT(b, d, 2)))
def ptv(a: Nat, b: Nat, c: Nat) -> Real:
    return PT(b, a, c) if a < M else pv(a, b, c)
def K2(a: Nat, c: Nat, b: Nat, d: Nat) -> Real:
    w = ptv(a, c, 4) * ptv(b, d, 4)
    return 0 if w < 0.0000000000000000000000001 else w * kf(ptv(a, c, 3) + ptv(b, d, 3), sq3(ptv(a, c, 0) - ptv(b, d, 0), ptv(a, c, 1) - ptv(b, d, 1), ptv(a, c, 2) - ptv(b, d, 2)))
def KK(a: Nat, c: Nat, b: Nat, d: Nat) -> Real:
    return K1(a, c, b, d) if c < M and d < M else K2(a, c, b, d)
def nt(i: Nat, j: Nat) -> Nat:
    return nx if i == j and i < 4 else 0
@table(nB)
def tn(p: Nat) -> Nat:
    return gn(p) + nt(p // 6, p % 6) if p < 36 else pn(bk(p - 36))
@table(nB, sz(6))
def ta(p: Nat, t: Nat) -> Nat:
    return (((ga(p, t) if t < gn(p) else xi(p // 6, t - gn(p))) if p < 36 else bd(p - 36))) if t < tn(p) else 0
@table(nB, sz(6))
def tb(p: Nat, t: Nat) -> Nat:
    return (((gb(p, t) if t < gn(p) else xi(p // 6, t - gn(p))) if p < 36 else pid(bk(p - 36), t))) if t < tn(p) else 0
@table(nB, sz(6))
def tc(p: Nat, t: Nat) -> Real:
    return (((gc(p, t) if t < gn(p) else xc(p // 6, t - gn(p))) if p < 36 else pc(bk(p - 36), t))) if t < tn(p) else 0
assert all(ta(p, t) < NT and tb(p, t) < NT for p in range(nB) for t in range(tn(p))) and all(0.0000004 <= gS(a) and gS(a) <= 50 and sq3(gx(a, 0), gx(a, 1), gx(a, 2)) <= 361 for a in range(NT))
Kerr = 0.0000000000000000000000001 * 2000 * sum(abs(kp(6, j)) * real(3800) ** ((j + 2) // 2) for j in range(8))
def krow(p: Nat, a: Nat, b: Nat) -> Real:
    return sum(tc(p, t) * KK(a, ta(p, t), b, tb(p, t)) for t in range(tn(p)))
# One entry for each pair, so that the heavy ones are spread over the cores.
@table(nB, nB, 3)
def Gp(p: Nat, q: Nat, c: Nat) -> Real:
    return sum((tc(q, u) * krow(p, ta(q, u), tb(q, u)) if c == 2 else 0) if ta(q, u) == tb(q, u) else (0 if c == 2 else tc(q, u) * (krow(p, ta(q, u), tb(q, u)) if c == 0 else krow(p, tb(q, u), ta(q, u)))) for u in range(tn(q))) if q <= p else 0
@table(nB)
def l1(p: Nat) -> Real:
    return sum(abs(tc(p, t)) for t in range(tn(p)))
@table(2, nB, nB)
def Gr(c: Nat, p: Nat, q: Nat) -> Real:
    return Gp(max(p, q), min(p, q), 2) + Gp(max(p, q), min(p, q), c) + (2 * Kerr * nB * l1(p) ** 2 if c == 0 and p == q else 0)
@table(nQ, nQ)
def Zc(r: Nat, b: Nat) -> Real:
    return Zd(r, b) if bk(b) == bk(r) else 0
@table(2, nQ, nB)
def ZG(c: Nat, r: Nat, q: Nat) -> Real:
    return sum(Zc(r, b) * Gr(c, q, 36 + b) for b in range(nQ))
@table(2, nQ, nQ)
def ZZ(c: Nat, r: Nat, s: Nat) -> Real:
    return sum(Zc(s, b) * ZG(c, r, 36 + b) for b in range(nQ))
def Bd(i0: Nat, i1: Nat) -> Real: ...
def Bo(r: Nat, s: Nat) -> Real:
    return Bd(max(r, s), min(r, s)) if bk(r) == bk(s) else 0
def Ei(r: Nat, s: Nat) -> Real:
    return ZZ(1, r, s) if bk(r) == bk(s) else 0
def PA(m: Nat, r: Nat, s: Nat) -> Real:
    return (real(1) if r == s else 0) - ZZ(0, r, s) - Bo(r, s) if m == 0 else Bo(r, s) if m == 1 else (real(2) if r == s else 0) - Bo(r, s)
def PB(m: Nat, r: Nat, s: Nat) -> Real:
    return Ei(r, s) - ZZ(1, r, s) if m == 0 else Ei(r, s) if m == 1 else -1 * Ei(r, s)
assert all(psd(nQ, lambda r, s: PA(m, r, s) + PB(m, r, s)) and psd(nQ, lambda r, s: PA(m, r, s) - PB(m, r, s)) for m in range(3)) and psd(nK, lambda k, l: WK(k, l) - (0.000000001 if k == l else 0)) and all(bk(b) < 6 and bd(b) < M for b in range(nQ))
@table(M, nQ)
def zv(a: Nat, r: Nat) -> Real:
    return sum(Zc(r, b) if bd(b) == a else 0 for b in range(nQ))
@table(nQ, 6)
def zP(r: Nat, i: Nat) -> Real:
    return sum(Zc(r, b) * sP(i, bd(b)) for b in range(nQ))
@table(6, 6, 6, 6)
def Asp(i: Nat, j: Nat, k: Nat, l: Nat) -> Real:
    return 2 * sum(tc(6 * i + j, t) * (sP(k, ta(6 * i + j, t)) * sP(l, tb(6 * i + j, t))) for t in range(tn(6 * i + j))) - Gr(0, 6 * i + j, 6 * k + l) - Gr(1, 6 * i + j, 6 * l + k)
@table(6, 6, 6, nQ)
def zc(i: Nat, j: Nat, k: Nat, r: Nat) -> Real:
    return Ov(bk(r), k) * (zP(r, i) * Ov(bk(r), j) - ZG(0, r, 6 * i + j) - ZG(1, r, 6 * j + i))
@table(6, 6, 6, M)
def b1(i: Nat, j: Nat, k: Nat, a: Nat) -> Real:
    return sum(gc(6 * i + j, t) * sP(k, gb(6 * i + j, t)) if ga(6 * i + j, t) == a else 0 for t in range(gn(6 * i + j))) + sum(gc(6 * j + i, t) * sP(k, ga(6 * j + i, t)) if gb(6 * j + i, t) == a else 0 for t in range(gn(6 * j + i))) + sum(zc(i, j, k, r) * zv(a, r) for r in range(nQ)) + (sum(ty(i, k, x) * kx(i, x, a) for x in range(nt(i, j))) if a < Mc else 0)
def xs(i0: Nat, i1: Nat) -> Real: ...
def Oo(k: Nat, i: Nat) -> Real:
    return Ov(k, i) - (Ov(k, k) if k == i else 0)
assert all(ga(p, t) < M and gb(p, t) < M for p in range(36) for t in range(gn(p))) and all(psd(6, lambda i, j: Ov(k, i) * Ov(k, j) - 98 * (Oo(k, i) * Oo(k, j)) - (xs(k, i) if i == j else 0)) for k in range(6))

# ---------- Channels ----------
@table(9, 6, 6)
def rsum(g: Nat, i: Nat, j: Nat) -> Nat:
    return sum(rn(k, i, j) for k in range(g))
def rs(g: Nat, i: Nat, j: Nat) -> Nat:
    return ro(i, j) + rsum(g, i, j)
@table(4, Mc, nx)
def kxt(i: Nat, a: Nat, x: Nat) -> Real:
    return kx(i, x, a)
@table(4, Mc, nx)
def kxc(i: Nat, a: Nat, x: Nat) -> Real:
    return xc(i, x) * kx(i, x, a)
@table(4 * Mc + nV, M)
def VV(u: Nat, a: Nat) -> Real:
    return (sum(kxc(u // Mc, u % Mc, x) * kxt(u // Mc, a, x) for x in range(nx)) if a < Mc else 0) if u < 4 * Mc else vd(u - 4 * Mc, a)
@table(4 * Mc + nV)
def VL(u: Nat) -> Nat:
    return Mc if u < 4 * Mc else min(vl(u - 4 * Mc), M)
@table(4 * Mc + nV, M)
def SV(u: Nat, b: Nat) -> Real:
    return sum(VV(u, a) * Sb(b, a) for a in range(VL(u))) if b < VL(u) else 0
def sv(u: Nat, b: Nat) -> Real:
    return SV(u, b) if b < VL(u) else sum(VV(u, a) * Sb(b, a) for a in range(VL(u)))
def vgram(u: Nat, v: Nat) -> Real:
    return (Sb(u, v) if v < M else sv(v - M, u)) if u < M else (sv(u - M, v) if v < M else sum(VV(u - M, a) * sv(v - M, a) for a in range(VL(u - M))))
def vid(r: Nat) -> Nat:
    return M + (4 * Mc + r)
def lN(i: Nat, j: Nat) -> Nat:
    return gn(6 * i + j) + (rsum(7, i, j) + (nK * nK + (Mc if i == j and i < 4 else 0)))
def lC(i: Nat, j: Nat, t: Nat) -> Real:
    t1 = t - gn(6 * i + j)
    t2 = t1 - rsum(7, i, j)
    return gc(6 * i + j, t) if t < gn(6 * i + j) else -1 if t1 < rsum(7, i, j) else (WK(t2 // nK, t2 % nK) / 2 if mi(t2 // nK) == i and mi(t2 % nK) == j else 0) if t2 < nK * nK else 1
def lA(i: Nat, j: Nat, t: Nat) -> Nat:
    t1 = t - gn(6 * i + j)
    t2 = t1 - rsum(7, i, j)
    return ga(6 * i + j, t) if t < gn(6 * i + j) else vid(2 * (ro(i, j) + t1)) if t1 < rsum(7, i, j) else vid(t2 // nK) if t2 < nK * nK else t2 - nK * nK
def lB(i: Nat, j: Nat, t: Nat) -> Nat:
    t1 = t - gn(6 * i + j)
    t2 = t1 - rsum(7, i, j)
    return gb(6 * i + j, t) if t < gn(6 * i + j) else vid(2 * (ro(i, j) + t1) + 1) if t1 < rsum(7, i, j) else vid(t2 % nK) if t2 < nK * nK else M + (Mc * i + (t2 - nK * nK))
@table(6, 6, sz(14))
def fc(i: Nat, j: Nat, t: Nat) -> Real:
    return (lC(i, j, t) if t < lN(i, j) else lC(j, i, t - lN(i, j))) / 2
def fa(i: Nat, j: Nat, t: Nat) -> Nat:
    return lA(i, j, t) if t < lN(i, j) else lB(j, i, t - lN(i, j))
def fb(i: Nat, j: Nat, t: Nat) -> Nat:
    return lB(i, j, t) if t < lN(i, j) else lA(j, i, t - lN(i, j))
@table(6, 6, sz(14))
def hsr(i: Nat, j: Nat, t: Nat) -> Real:
    return (0 if fc(i, j, t) == 0 else sum(0 if fc(i, j, u) == 0 else hlf(t, u) * (vgram(fa(i, j, t), fa(i, j, u)) * (fc(i, j, t) * fc(i, j, u) * vgram(fb(i, j, t), fb(i, j, u)))) for u in range(t + 1))) if t < lN(i, j) + lN(j, i) else 0
def cg(s: Nat, g: Nat, i: Nat, j: Nat, r: Nat, q: Nat) -> Real:
    return vgram(vid(2 * (rs(g, i, j) + r) + s), vid(2 * (rs(g, i, j) + q) + s))
@table(7, 6, 6)
def eb(g: Nat, i: Nat, j: Nat) -> Real:
    return sum(cg(1, g, i, j, r, r) for r in range(rn(g, i, j)))
@table(8, 6, 6)
def ee(g: Nat, i: Nat, j: Nat) -> Real:
    return eb(g, i, j) if g < 6 else (etail(i) if i == j and i < 4 else 0) if g == 6 else sum(hsr(i, j, t) for t in range(lN(i, j) + lN(j, i)))
@table(6)
def eh(i: Nat) -> Real:
    return sum(cg(0, 6, i, i, r, q) * cg(1, 6, i, i, r, q) for r in range(rn(6, i, i)) for q in range(rn(6, i, i)))
def rn2(g: Nat, i: Nat, j: Nat) -> Nat:
    return rn(g, i, j) if g < 6 else 0
@table(8, 6, 6)
def dd(g: Nat, i: Nat, j: Nat) -> Real:
    return sum(dv(rs(g, i, j) + r) ** 2 for r in range(rn2(g, i, j)))
@table(2, 6, 6, M)
def pw(s: Nat, i: Nat, j: Nat, a: Nat) -> Real:
    return sum(dv(rs(g, i, j) + r) * vp(a, 2 * (rs(g, i, j) + r) + s) for g in range(8) for r in range(rn2(g, i, j)))
@table(6, M)
def b0(i: Nat, a: Nat) -> Real:
    return Hq(i, a) + pw(1, i, i, a) + sum(2 * (b1(i, j, j, a) - pw(1, j, i, a)) - b1(j, i, j, a) for j in range(6))
def b2(i: Nat, j: Nat, k: Nat, a: Nat) -> Real:
    return b1(i, j, k, a) - (real(1) if i == j and k == j else 0) * b0(i, a)
@table(6, 6, 8, M)
def bG(i: Nat, j: Nat, k: Nat, a: Nat) -> Real:
    return b2(i, j, k, a) if k < 6 else b2(i, j, j, a) - pw(1, j, i, a) + pw(0, i, j, a) if k == 6 else b2(j, i, j, a)

# ---------- A library of one-body inequalities ----------
def gl(i0: Nat, i1: Nat) -> Nat: ...
def ln(i0: Nat) -> Nat: ...
def lg(i0: Nat, i1: Nat) -> Nat: ...
def cld(i0: Nat) -> Nat: ...
def omd(i0: Nat, i1: Nat, i2: Nat) -> Real: ...
def lad(i0: Nat, i1: Nat) -> Real: ...
def lbd(i0: Nat, i1: Nat) -> Real: ...
def lnk(i0: Nat, i1: Nat) -> Real: ...
def lcl(i0: Nat, i1: Nat) -> Real: ...
def lnw(i0: Nat, i1: Nat) -> Real: ...
def kd(i0: Nat) -> Real: ...
def whd(i0: Nat, i1: Nat) -> Real: ...
def lT(i0: Nat) -> Real: ...
def lm(i0: Nat) -> Real: ...
def lamd(i0: Nat, i1: Nat) -> Real: ...
def w1d(i0: Nat, i1: Nat) -> Real: ...
def wd(i0: Nat, i1: Nat, i2: Nat, i3: Nat) -> Real: ...
def rhod(i0: Nat) -> Real: ...
def mcl(i0: Nat) -> Real: ...
nL = sz(8)
@table(6, 6, 8)
def om(i: Nat, j: Nat, k: Nat) -> Real:
    return exp(omd(i, j, k))
@table(6, 6, 8, M)
def bo(i: Nat, j: Nat, k: Nat, a: Nat) -> Real:
    return om(i, j, k) * bG(i, j, k, a)
def GF(i: Nat, j: Nat, g: Nat, a: Nat, b: Nat) -> Real:
    return (sum(vp(a, 2 * (rs(g, i, j) + r)) * vp(b, 2 * (rs(g, i, j) + r)) for r in range(rn(g, i, j))) if g < 6 else sum(bo(i, j, k, a) * bG(i, j, k, b) for k in range(8)))
@table(M, M, sz(12))
def GC(a: Nat, b: Nat, m: Nat) -> Real:
    return GF(gl(m, 0), gl(m, 1), gl(m, 2), a, b) if b <= a else 0
@table(M, M, 6)
def GX(a: Nat, b: Nat, k: Nat) -> Real:
    return sum(zv(a, r) * zv(b, r) if bk(r) == k else 0 for r in range(nQ)) if b <= a else 0
def zk(k: Nat, a: Nat, r: Nat) -> Real:
    return zv(a, r) if bk(r) == k else 0
@table(6, M, nQ)
def Bzv(k: Nat, b: Nat, r: Nat) -> Real:
    return sum(Bo(r, s) * zk(k, b, s) for s in range(nQ)) if bk(r) == k else 0
@table(M, M, 6)
def GB(a: Nat, b: Nat, k: Nat) -> Real:
    return 0.98 * Ov(k, k) ** 2 * sum(zv(a, r) * Bzv(k, b, r) if bk(r) == k else 0 for r in range(nQ)) if b <= a else 0
@table(nK, 6)
def xw(k: Nat, j: Nat) -> Real:
    return sum(abs(WK(k, l)) * (exp(mrd(l)) / exp(mrd(k))) if mi(l) == j else 0 for l in range(nK))
@table(M, M, 6)
def GW(a: Nat, b: Nat, j: Nat) -> Real:
    return sum(xw(k, j) * (vp(a, k) * vp(b, k)) for k in range(nK)) if b <= a else 0
@table(M, M)
def HC(a: Nat, b: Nat) -> Real:
    return 30000000000000 * sum(cP(k, a) * cP(k, b) for k in range(6)) + Km(a, b) - sum(kd(i) * sum(vp(a, 2 * (rs(6, i, i) + r)) * vp(b, 2 * (rs(6, i, i) + r)) for r in range(rn(6, i, i))) for i in range(6))
@table(nL)
def ly(l: Nat) -> Real:
    return lm(l) - (1 - lT(l)) * kap(0) - lT(l) * kap(0)
assert 0 < nL and all(i == j or rn(6, i, j) == 0 for i in range(6) for j in range(6)) and all(all(gl(lg(l, u), 0) < 6 and gl(lg(l, u), 1) < 6 and gl(lg(l, u), 2) < 7 for u in range(ln(l))) and 0 <= ly(l) and psd(M, lambda a, b: hlf(a, b) * (HC(a, b) + (1 - lT(l)) * Hm(0, a, b) + lT(l) * Hm(0, a, b) + ly(l) * Om(0, 7, a, b) + sum(lnk(l, i) * GX(a, b, i) + lcl(l, i) * GB(a, b, i) - lnw(l, i) * GW(a, b, i) - lbd(l, i) * (b0(i, a) * b0(i, b)) for i in range(6)) - sum(lad(l, u) * GC(a, b, lg(l, u)) for u in range(ln(l)))) if b <= a else 0) for l in range(nL))

# ---------- The occupation sectors ----------
def cl(S: Nat) -> Nat:
    return cld(S % 4096)
@table(729)
def lsum(c: Nat) -> Real:
    return sum(exp(lamd(c, l)) for l in range(nL))
@table(729, nL)
def lamb(c: Nat, l: Nat) -> Real:
    return exp(lamd(c, l)) / lsum(c)
@table(nL, 6, 6, 7)
def LA(l: Nat, i: Nat, j: Nat, g: Nat) -> Real:
    return sum(lad(l, u) if gl(lg(l, u), 0) == i and gl(lg(l, u), 1) == j and gl(lg(l, u), 2) == g else 0 for u in range(ln(l))) + (real(9) if g < 6 and rn(g, i, j) == 0 else 0)
@table(729, 6, 6, 7)
def CA(c: Nat, i: Nat, j: Nat, g: Nat) -> Real:
    return sum(lamb(c, l) * LA(l, i, j, g) for l in range(nL))
@table(729, 6)
def CB(c: Nat, i: Nat) -> Real:
    return sum(lamb(c, l) * lbd(l, i) for l in range(nL))
@table(729, 6)
def CN(c: Nat, i: Nat) -> Real:
    return sum(lamb(c, l) * lnk(l, i) for l in range(nL))
@table(729, 6)
def CL(c: Nat, i: Nat) -> Real:
    return sum(lamb(c, l) * lcl(l, i) for l in range(nL))
@table(729, 6)
def CW(c: Nat, i: Nat) -> Real:
    return sum(lamb(c, l) * lnw(l, i) for l in range(nL))
def ctd(i0: Nat) -> Real: ...
def CT(c: Nat) -> Real:
    return ctd(c)
def CT0(c: Nat) -> Real:
    return sum(lamb(c, l) * lT(l) for l in range(nL))
@table(729)
def CM(c: Nat) -> Real:
    return sum(lamb(c, l) * lm(l) for l in range(nL))
@table(729, 17, 6, 6)
def wt(c: Nat, g: Nat, i: Nat, j: Nat) -> Real:
    return exp(wd(c, g, i, j))
@table(729)
def rhot(c: Nat) -> Real:
    return exp(rhod(c))
def rho(S: Nat) -> Real:
    return rhot(cl(S))
def w1(S: Nat, i: Nat) -> Real:
    return exp(w1d(cl(S), i))
def wm(S: Nat, i: Nat, j: Nat) -> Real:
    return wt(cl(S), 16, i, j)
def ww(S: Nat, g: Nat, i: Nat, j: Nat) -> Real:
    return wt(cl(S), g, i, j)
def uu(S: Nat, g: Nat, i: Nat, j: Nat) -> Real:
    return wt(cl(S), 8 + g, i, j)
def noc(S: Nat, I: Nat) -> Nat:
    return S // 2 ** I % 2
def nh(S: Nat, I: Nat, j: Nat) -> Real:
    return sum(real(1) if noc(S, I) == 0 and noc(S, 2 * j + t) == 0 and I != 2 * j + t else 0 for t in range(2))
def nmate(I: Nat) -> Nat:
    return 2 * (I // 2) + (1 - I % 2)
def wh(S: Nat, i: Nat) -> Real:
    return exp(whd(cl(S), i))
def n1(S: Nat, I: Nat, i: Nat) -> Real:
    return w1(S, i) if noc(S, I) == 0 and noc(S, nmate(I)) != 0 else 0
def cs0(i: Nat, j: Nat, k: Nat) -> Real:
    return tcs(i, k) if i == j and i < 4 else 0
def cs(i: Nat, j: Nat, k: Nat) -> Real:
    return cs0(i, j, k) if k < 6 and k != j else 0
assert all(CN(cl(S), i) <= sum(0 if noc(S, J) == 0 else xs(i, J // 2) for J in range(12)) and sum(0 if noc(S, 2 * i + t) == 0 else real(1) for t in range(2)) <= CW(cl(S), i) and CL(cl(S), i) <= (0 if noc(S, nmate(2 * i + s)) == 0 or noc(S, 2 * i + s) == 0 else real(1)) and 1.02 * n1(S, 2 * i + s, i) <= CB(cl(S), i) and eb(6, i, i) <= kd(i) * wh(S, i) and all(nh(S, 2 * i + s, j) * (1.02 * wm(S, i, j)) <= CA(cl(S), i, j, 6) for j in range(6)) for S in range(4096) for s in range(2) for i in range(6))
assert all(sum(51 * n1(S, 2 * i + s, i) * cs0(i, i, i) + sum(nh(S, 2 * i + s, j) * (ww(S, 6, i, j) + uu(S, 6, i, j) + 51 * wm(S, i, j) * sum(om(i, j, k) * cs(i, j, k) for k in range(8))) for j in range(6)) for i in range(6)) <= CT(cl(S)) and CM(cl(S)) + epsK + sum(nh(S, 2 * i + s, j) * (ww(S, 7, i, j) + uu(S, 7, i, j)) for i in range(6) for j in range(6)) <= mcl(cl(S)) and 0 <= CM(cl(S)) and 0 <= CT(cl(S)) and CT(cl(S)) <= 0.98 for S in range(4096) for s in range(2))
def HS(K: Nat, I: Nat) -> Real:
    return HP(K // 2, I // 2) if K % 2 == I % 2 else 0
def AS(K: Nat, L: Nat, I: Nat, J: Nat) -> Real:
    return Asp(I // 2, J // 2, K // 2, L // 2) if K % 2 == I % 2 and L % 2 == J % 2 else 0
def Ab(K: Nat, L: Nat, I: Nat, J: Nat) -> Real:
    return AS(K, L, I, J) - AS(L, K, I, J) - AS(K, L, J, I) + AS(L, K, J, I)
@table(12, 12, 12)
def As(K: Nat, I: Nat, J: Nat) -> Real:
    return Ab(K, J, I, J) * (1 / 2 if K == I else 1)
@table(12, 12, 12, 12)
def Ao(K: Nat, L: Nat, I: Nat, J: Nat) -> Real:
    return 0 if K == I or K == J or L == I or L == J else Ab(K, L, I, J) / 4
def Tm(S: Nat, K: Nat, I: Nat) -> Real:
    return HS(K, I) + sum(0 if noc(S, J) == 0 else As(K, I, J) for J in range(12))
def c1(S: Nat, I: Nat, J: Nat) -> Real:
    return 1 / (wm(S, I // 2, J // 2) * om(I // 2, J // 2, 6)) + (1 / (wm(S, I // 2, J // 2) * om(I // 2, J // 2, 7)) if I % 2 == J % 2 else 0) + sum(dd(g, I // 2, J // 2) * (ww(S, g, I // 2, J // 2) + (1 - ww(S, g, I // 2, J // 2)) ** 2 / uu(S, g, I // 2, J // 2)) for g in range(8))
def ck(S: Nat, I: Nat, J: Nat, k: Nat) -> Real:
    return 1 / (wm(S + 2 ** (2 * k + J % 2), I // 2, J // 2) * om(I // 2, J // 2, k)) if noc(S, 2 * k + J % 2) == 0 and 2 * k + J % 2 != I and 2 * k + J % 2 != J else 0
def cOff(S: Nat, I: Nat, J: Nat) -> Real:
    return sum(abs(Ao(K, L, I, J) + Ao(I, J, K, L)) * rho(S + 2 ** K + 2 ** L) if noc(S, K) == 0 and noc(S, L) == 0 and K != L else 0 for K in range(12) for L in range(12)) / (2 * rho(S + 2 ** I + 2 ** J))
def c2(S: Nat, I: Nat, J: Nat) -> Real:
    return cOff(S, I, J) + sum(ck(S, I, J, k) for k in range(6)) + sum(ee(g, I // 2, J // 2) / ww(S, g, I // 2, J // 2) for g in range(8))
def ch(S: Nat, I: Nat) -> Real:
    return sum(abs(Tm(S, K, I) + Tm(S, I, K)) * rho(S + 2 ** K) if noc(S, K) == 0 and K != I else 0 for K in range(12)) / (2 * rho(S + 2 ** I))
def cd(S: Nat, I: Nat) -> Real:
    return Tm(S, I, I) - ch(S, I) - 1 / 1000000000000 - sum((c1(S, I, J) if noc(S, I) == 0 and noc(S, J) == 0 and I != J else 0) + (0 if noc(S, J) == 0 else c2(S - 2 ** J, I, J)) for J in range(12))
@table(6, 6, 6)
def ea(g: Nat, i: Nat, j: Nat) -> Real:
    return sum(cg(0, g, i, j, r, r) for r in range(rn(g, i, j)))
def pay(S: Nat, s: Nat, i: Nat, j: Nat, g: Nat) -> Real:
    return max(0, nh(S, 2 * i + s, j) * (ww(S, g, i, j) + uu(S, g, i, j)) - CA(cl(S), i, j, g))
def pau(S: Nat) -> Real:
    return sum(pay(S, s, i, j, g) * ea(g, i, j) for s in range(2) for i in range(6) for j in range(6) for g in range(6))
def epS(S: Nat, I: Nat) -> Real:
    return CT(cl(S)) / (1 - CT(cl(S))) * dmax + (0 if noc(S, nmate(I)) == 0 else 1 / w1(S, I // 2))
def Esec0(S: Nat) -> Real:
    return sum(0 if noc(S, I) == 0 else cd(S - 2 ** I, I) - epS(S - 2 ** I, I) for I in range(12)) - mcl(cl(S)) * (12 - sum(real(noc(S, I)) for I in range(12))) - pau(S)
@table(4096)
def Esec(S: Nat) -> Real:
    return Esec0(S) - sum((wh(S, I // 2) if noc(S, I) == 0 and noc(S, nmate(I)) == 0 and I != nmate(I) else 0) + (0 if noc(S, I) == 0 else 0 if noc(S - 2 ** I, nmate(I)) == 0 else eh(I // 2) / wh(S - 2 ** I - 2 ** nmate(I), I // 2)) for I in range(12))
@table(4096)
def Emin(S: Nat) -> Real:
    return Esec(0) if S == 0 else min(Emin(S - 1), Esec(S))
shown = show(Esec(0) + Econst) + show(Emin(4095) + Econst)

# ---------- The upper bound: a product of strongly orthogonal geminals ----------
def ud(i0: Nat, i1: Nat) -> Real: ...
def ucd(i0: Nat, i1: Nat) -> Real: ...
uo = sz(9)
Mu = sz(10)
ur = sz(11)
nO = 6 * ur
@table(Mu, Mu)
def US(a: Nat, b: Nat) -> Real:
    return ovl(uo + a, uo + b)
@table(nO, Mu)
def uSd(q: Nat, a: Nat) -> Real:
    return sum(US(a, b) * ud(q, b) for b in range(Mu))
@table(nO, nO)
def uG(p: Nat, q: Nat) -> Real:
    return sum(ud(p, a) * uSd(q, a) for a in range(Mu))
@table(nO, nO, 2 * nO)
def GU(k: Nat, m: Nat, a: Nat) -> Real:
    return (uG(m, a) if a < nO else real(1) if a == nO + m else 0) if k == 0 else GU(k - 1, m, a) - GU(k - 1, m, k - 1) / GU(k - 1, k - 1, k - 1) * GU(k - 1, k - 1, a)
@table(nO, nO)
def U0(p: Nat, q: Nat) -> Real:
    return GU(p, p, nO + q) / sqrt(GU(p, p, p))
@table(nO, Mu)
def UC(p: Nat, a: Nat) -> Real:
    return sum(U0(p, q) * ud(q, a) for q in range(nO))
@table(6)
def un(A: Nat) -> Real:
    return sum(ucd(A, m) ** 2 for m in range(ur))
@table(6, ur)
def uc(A: Nat, m: Nat) -> Real:
    return ucd(A, m) / sqrt(un(A))
@table(Mu, Mu, 6)
def UG(a: Nat, b: Nat, A: Nat) -> Real:
    return sum(uc(A, m) * UC(ur * A + m, a) * UC(ur * A + m, b) for m in range(ur))
@table(Mu, Mu, 6)
def UD(a: Nat, b: Nat, A: Nat) -> Real:
    return sum(uc(A, m) ** 2 * UC(ur * A + m, a) * UC(ur * A + m, b) for m in range(ur))
@table(Mu, Mu, 6)
def UE(a: Nat, b: Nat, A: Nat) -> Real:
    return sum(UD(a, b, B) for B in range(6)) - UD(a, b, A)
def unrm(i0: Nat) -> Real: ...
assert all(0 < GU(p, p, p) for p in range(nO)) and all(0 < un(A) for A in range(6)) and all(abs(UG(a, b, A)) <= abs(unrm(a)) * abs(unrm(b)) and abs(UD(a, b, A)) <= abs(unrm(a)) * abs(unrm(b)) and abs(UE(a, b, A)) <= abs(unrm(a)) * abs(unrm(b)) for a in range(Mu) for b in range(Mu) for A in range(6))
def uh(a: Nat, b: Nat) -> Real:
    return kinv(uo + a, uo + b) - sum(nZ(A) * (US(a, b) * ncoul(ps(uo + a, uo + b), dn(uo + a, uo + b, A))) for A in range(6))
@table(Mu, Mu, 5)
def UP(a: Nat, b: Nat, c: Nat) -> Real:
    return pv(uo + a, uo + b, c)
@table(Mu, Mu)
def ubd(a: Nat, b: Nat) -> Real:
    return 4.4 * US(a, b) * (abs(unrm(a)) * abs(unrm(b))) / sqrt(sqrt(UP(a, b, 3)))
def ugam(a: Nat, b: Nat, c: Nat, d: Nat) -> Real:
    return sum(UG(a, c, A) * UG(b, d, A) + UG(a, d, A) * UG(b, c, A) - UD(a, d, A) * UE(b, c, A) - UD(a, c, A) * UE(b, d, A) for A in range(6)) + 4 * sum(UD(a, b, A) * UE(c, d, A) for A in range(6))
def uterm4(a: Nat, b: Nat, c: Nat, d: Nat) -> Real:
    z = ubd(a, b) * ubd(c, d)
    return z if z < misc(1) else ugam(a, b, c, d) * (US(a, b) * US(c, d) / sqrt(PI * (UP(a, b, 3) + UP(c, d, 3)))) * Ff(sq3(UP(a, b, 0) - UP(c, d, 0), UP(a, b, 1) - UP(c, d, 1), UP(a, b, 2) - UP(c, d, 2)) / (UP(a, b, 3) + UP(c, d, 3))) + z * 0.0000000000000000000000001
@table(Mu, Mu)
def urow(a: Nat, c: Nat) -> Real:
    return sum(hlf(a, b) * (2 * sum(uterm4(a, b, c, d) for d in range(c)) + uterm4(a, b, c, c)) for b in range(a + 1)) if c <= a else 0
Eup = show(2 * sum(uh(a, b) * sum(UD(a, b, A) for A in range(6)) for a in range(Mu) for b in range(Mu)) + sum(hlf(a, c) * urow(a, c) for a in range(Mu) for c in range(a + 1)) + Enuc)

# ---------- The two bounds ----------
Elo = -31.068
Ehi = -30.7778
assert all(Elo + 0.0000001 <= Esec(S) + Econst for S in range(4096)) and Eup < Ehi
assert all(nbl(nbo(q) + nbn(q)) <= mn(0) and all(nbl(nbo(q) + j) < nbl(nbo(q) + (j + 1)) for j in range(nbn(q))) for q in range(32768))
```

## Proof

Comments that start with `-->` or `/->` are Lean's own output: what is new in the first goal and its hypotheses before the next tactic, apart from very long entries. In them, … is a subterm that hasn't changed since that goal or hypothesis was last shown.

```lean
set_option autoImplicit false

noncomputable section
open Real MeasureTheory
namespace Q

def HI {X : Type*} [MeasureSpace X] (f : X → ℝ) (v : ℝ) : Prop := Integrable f ∧ ∫ x, f x = v
section
variable {X : Type*} [MeasureSpace X] {f g : X → ℝ} {u v : ℝ}
lemma HI.add (h : HI f u) (k : HI g v) : HI (fun x => f x + g x) (u + v) :=
  ⟨h.1.add k.1, by rw [integral_add h.1 k.1, h.2, k.2]⟩
lemma HI.sub (h : HI f u) (k : HI g v) : HI (fun x => f x - g x) (u - v) :=
  ⟨h.1.sub k.1, by rw [integral_sub h.1 k.1, h.2, k.2]⟩
lemma HI.mul (h : HI f u) (c : ℝ) : HI (fun x => c * f x) (c * u) :=
  ⟨h.1.const_mul c, by rw [integral_const_mul, h.2]⟩
lemma HI.sum {ι : Type*} {s : Finset ι} {f : ι → X → ℝ} {u : ι → ℝ} (h : ∀ i ∈ s, HI (f i) (u i)) :
    HI (fun x => ∑ i ∈ s, f i x) (∑ i ∈ s, u i) := …  -- left out, as it's much like another proof
lemma HI.cg (h : HI f u) (e : ∀ x, g x = f x) (e' : v = u) : HI g v := by
  rw [funext e, e']; exact h
lemma HI.le (h : HI f u) (k : HI g v) (e : ∀ᵐ x, f x ≤ g x) : u ≤ v := by
  rw [← h.2, ← k.2]; exact integral_mono_ae h.1 k.1 e
lemma HI.le' (h : HI f u) (k : HI g v) (e : ∀ x, f x ≤ g x) : u ≤ v := h.le k (ae_of_all _ e)
lemma HI.of (h : Integrable f) : HI f (∫ x, f x) := ⟨h, rfl⟩
lemma HI.comp {Y : Type*} [MeasureSpace Y] {T : Y → X} (h : HI f u) (m : MeasurePreserving T)
    (e : MeasurableEmbedding T) : HI (fun y => f (T y)) u :=
  ⟨(m.integrable_comp_emb e).2 h.1, (m.integral_comp e f).trans h.2⟩
end

def rad (s d : ℝ) : ℝ := exp (-d / s) / √(π * s) ^ 3
def nd (s : ℝ) (P x : Space) : ℝ := rad s (‖x - P‖ ^ 2)
lemma rad_pos {s : ℝ} (h : 0 < s) (d : ℝ) : 0 < rad s d := by unfold rad; positivity
lemma nd_pos {s : ℝ} (h : 0 < s) (P x) : 0 < nd s P x := rad_pos h _
@[fun_prop] lemma nd_cont (s P) : Continuous (nd s P) := by unfold nd rad; fun_prop
lemma nd_comm (s P x) : nd s P x = nd s x P := by simp [nd, norm_sub_rev]
lemma nsq (x : Space) : ‖x‖ ^ 2 = x 0 ^ 2 + x 1 ^ 2 + x 2 ^ 2 := by
  simp [EuclideanSpace.norm_sq_eq, Fin.sum_univ_three]
def ctr (s t : ℝ) (P R : Space) : Space := (t / (s + t)) • P + (s / (s + t)) • R

lemma nd_mul {s t : ℝ} (hs : 0 < s) (ht : 0 < t) (P R x : Space) :
    nd s P x * nd t R x = nd (s + t) P R * nd (s * t / (s + t)) (ctr s t P R) x := by
  simp only [nd, rad, div_mul_div_comm, ← exp_add, ← mul_pow]
  rw [← sqrt_mul (by positivity), ← sqrt_mul (by positivity)]
  congr 2
  · simp only [nsq, ctr, PiLp.sub_apply, PiLp.add_apply, PiLp.smul_apply, smul_eq_mul]; field_simp; ring
  · congr 1; field_simp

lemma HI.shift {f : Space → ℝ} {v} (h : HI f v) (P : Space) : HI (fun x => f (x - P)) v :=
  ⟨h.1.comp_sub_right P, by rw [integral_sub_right_eq_self f P, h.2]⟩

lemma nd_int {s : ℝ} (hs : 0 < s) (P) : HI (nd s P) 1 := …  -- left out, as it's proved elsewhere

lemma nd_nd {s t : ℝ} (hs : 0 < s) (ht : 0 < t) (P R) :
    HI (fun x => nd s P x * nd t R x) (nd (s + t) P R) :=
  ((nd_int (by positivity) _).mul _).cg (nd_mul hs ht P R) (by simp)

lemma conv2 {K : Space → ℝ} (hK : Measurable K) {s t v : ℝ} (hs : 0 < s) (ht : 0 < t) (P R : Space)
    (h : HI (fun z => K z * nd (s + t) (P - R) z) v) :
    HI (fun p : Space × Space => K (p.1 - p.2) * (nd s P p.1 * nd t R p.2)) v := by
  have h1 (z : Space) : HI (fun y => nd s P (z + y) * nd t R y) (nd (s + t) (P - R) z) :=
    (nd_nd hs ht (P - z) R).cg (fun y => by unfold nd; congr 4; abel) (by unfold nd; congr 3; /-> z : Space  ⊢ z - (P - R) = R - (P - z) -/ abel)
  have h2 : Integrable (fun p : Space × Space => K p.1 * (nd s P (p.1 + p.2) * nd t R p.2)) (volume.prod volume) := by
    rw [integrable_prod_iff (Measurable.aestronglyMeasurable (by fun_prop))]
    --> ⊢ (∀ᵐ (x : Space), Integrable (fun y => K (x, y).1 * (nd s P ((x, y).1 + (x, y).2) * nd t R (x, y).2)) volume) ∧ Integrable (fun x => ∫ (y : Space), ‖K (x, y).1 * (nd s P ((x, y).1 + (x, y).2) * nd t R (x, y).2)‖) volume
    refine ⟨ae_of_all _ fun z => (h1 z).1.const_mul (K z), h.1.norm.congr (ae_of_all _ fun z => ?_)⟩
    --> z : Space  ⊢ (fun a => ‖K a * nd (s + t) (P - R) a‖) z = … z
    simp only [norm_mul, integral_const_mul, Real.norm_of_nonneg (nd_pos hs _ _).le,
      Real.norm_of_nonneg (nd_pos ht _ _).le, Real.norm_of_nonneg (nd_pos (add_pos hs ht) _ _).le, (h1 z).2]
  have h3 : HI (fun p : Space × Space => K p.1 * (nd s P (p.1 + p.2) * nd t R p.2)) v :=
    ⟨h2, (integral_prod _ h2).trans (by simp only [integral_const_mul, fun z => (h1 z).2, h.2])⟩
  let T : Space × Space ≃ᵐ Space × Space :=
    { toFun := fun p => (p.1 - p.2, p.2), invFun := fun p => (p.1 + p.2, p.2), left_inv := fun p => by simp,
      right_inv := fun p => by simp, measurable_toFun := by dsimp; fun_prop, measurable_invFun := by dsimp; fun_prop }
  exact (h3.comp (T := T) (measurePreserving_sub_prod volume volume) T.measurableEmbedding).cg (fun p => by simp [T]) rfl

def e3 : Space ≃ᵐ ℝ × ℝ × ℝ :=
  (MeasurableEquiv.toLp 2 (Fin 3 → ℝ)).symm.trans ((MeasurableEquiv.piFinSuccAbove (fun _ => ℝ) 0).trans
    ((MeasurableEquiv.refl ℝ).prodCongr MeasurableEquiv.finTwoArrow))
lemma e3_apply (x : Space) : e3 x = (x 0, x 1, x 2) := rfl
lemma e3_mp : MeasurePreserving e3 :=
  (((MeasurePreserving.id volume).prod (volume_preserving_finTwoArrow ℝ)).comp
    (volume_preserving_piFinSuccAbove (fun _ : Fin 3 => ℝ) 0)).comp (PiLp.volume_preserving_ofLp (Fin 3))

open ENNReal in
lemma sph (F : ℝ → ℝ → ℝ≥0∞) (hF : Measurable (Function.uncurry F)) :
    ∫⁻ x : Space, F ‖x‖ (x 0) = ENNReal.ofReal (2 * π) * ∫⁻ r in Set.Ioi 0, ∫⁻ θ in Set.Ioo 0 π,
      ENNReal.ofReal r * (ENNReal.ofReal (r * sin θ) * F r (r * cos θ)) := by
  have h1 := e3_mp.lintegral_comp_emb e3.measurableEmbedding (fun p => F (√(p.1 ^ 2 + (p.2.1 ^ 2 + p.2.2 ^ 2))) p.1)
  --> h1 : ∫⁻ (a : Space), F (√((e3 a).1 ^ 2 + ((e3 a).2.1 ^ 2 + (e3 a).2.2 ^ 2))) (e3 a).1 ∂volume = ∫⁻ (b : ℝ × ℝ × ℝ), F (√(b.1 ^ 2 + (b.2.1 ^ 2 + b.2.2 ^ 2))) b.1 ∂volume
  simp only [e3_apply] at h1
  --> h1 : ∫⁻ (a : Space), F (√(a.ofLp 0 ^ 2 + (a.ofLp 1 ^ 2 + a.ofLp 2 ^ 2))) (a.ofLp 0) ∂volume = …
  have h0 (x : Space) : √(x 0 ^ 2 + (x 1 ^ 2 + x 2 ^ 2)) = ‖x‖ := by rw [← add_assoc, ← nsq]; /-> ⊢ √(‖x‖ ^ 2) = ‖x‖ -/ simp
  have cs (r θ : ℝ) : (r * cos θ) ^ 2 + (r * sin θ) ^ 2 = r ^ 2 := by linear_combination r ^ 2 * cos_sq_add_sin_sq θ
  simp only [h0] at h1
  --> h1 : ∫⁻ (a : Space), F ‖a‖ (a.ofLp 0) ∂volume = …
  have h2 (z : ℝ) : ∫⁻ p : ℝ × ℝ, F (√(z ^ 2 + (p.1 ^ 2 + p.2 ^ 2))) z =
      ENNReal.ofReal (2 * π) * ∫⁻ ρ, ENNReal.ofReal ρ * F (√(z ^ 2 + ρ ^ 2)) z := by
    rw [← lintegral_comp_polarCoord_symm, polarCoord_target]
    --> ⊢ ∫⁻ (p : ℝ × ℝ) in Set.Ioi 0 ×ˢ Set.Ioo (-π) π, ENNReal.ofReal p.1 • F (√(z ^ 2 + ((↑polarCoord.symm p).1 ^ 2 + (↑polarCoord.symm p).2 ^ 2))) z = …
    simp only [polarCoord_symm_apply, cs, smul_eq_mul]
    --> ⊢ ∫⁻ (p : ℝ × ℝ) in Set.Ioi 0 ×ˢ Set.Ioo (-π) π, ENNReal.ofReal p.1 * F (√(z ^ 2 + p.1 ^ 2)) z = …
    rw [Measure.volume_eq_prod, setLIntegral_prod _ (Measurable.aemeasurable (by fun_prop))]
    --> ⊢ ∫⁻ (x : ℝ) in Set.Ioi 0, ∫⁻ (y : ℝ) in Set.Ioo (-π) π, ENNReal.ofReal (x, y).1 * F (√(z ^ 2 + (x, y).1 ^ 2)) z = …
    simp only [lintegral_const, Measure.restrict_apply_univ, Real.volume_Ioo]
    --> ⊢ ∫⁻ (x : ℝ) in Set.Ioi 0, ENNReal.ofReal x * F (√(z ^ 2 + x ^ 2)) z * ENNReal.ofReal (π - -π) = …
    rw [lintegral_mul_const _ (by fun_prop), mul_comm, setLIntegral_eq_of_support_subset]
    --> ⊢ ENNReal.ofReal (π - -π) * ∫⁻ (x : ℝ), … = …
    · congr 2; /-> ⊢ π - -π = 2 * π -/ ring
    --> ⊢ (Function.support fun a => ENNReal.ofReal a * F (√(z ^ 2 + a ^ 2)) z) ⊆ Set.Ioi 0
    · intro x hx; simp at hx; /-> x : ℝ;  hx : 0 < x ∧ ¬F (√(z ^ 2 + x ^ 2)) z = 0  ⊢ x ∈ Set.Ioi 0 -/ exact hx.1
  rw [h1, Measure.volume_eq_prod, lintegral_prod _ (Measurable.aemeasurable (by fun_prop))]
  --> ⊢ ∫⁻ (x : ℝ) (y : ℝ × ℝ), F √((x, y).1 ^ 2 + ((x, y).2.1 ^ 2 + (x, y).2.2 ^ 2)) (x, y).1 = …
  simp only [h2]
  --> ⊢ ∫⁻ (x : ℝ), ENNReal.ofReal (2 * π) * ∫⁻ (ρ : ℝ), ENNReal.ofReal ρ * F (√(x ^ 2 + ρ ^ 2)) x = …
  rw [lintegral_const_mul' _ _ ENNReal.ofReal_ne_top, lintegral_lintegral (Measurable.aemeasurable (by fun_prop)),
    ← Measure.volume_eq_prod, ← lintegral_comp_polarCoord_symm, polarCoord_target]
  --> ⊢ ENNReal.ofReal (2 * π) * ∫⁻ (p : ℝ × ℝ) in Set.Ioi 0 ×ˢ Set.Ioo (-π) π, ENNReal.ofReal p.1 • (ENNReal.ofReal (↑polarCoord.symm p).2 * F (√((↑polarCoord.symm p).1 ^ 2 + (↑polarCoord.symm p).2 ^ 2)) (↑polarCoord.symm p).1) = …
  simp only [polarCoord_symm_apply, cs, smul_eq_mul]
  --> ⊢ ENNReal.ofReal (2 * π) * ∫⁻ (p : ℝ × ℝ) in Set.Ioi 0 ×ˢ Set.Ioo (-π) π, ENNReal.ofReal p.1 * (ENNReal.ofReal (p.1 * sin p.2) * F (√(p.1 ^ 2)) (p.1 * cos p.2)) = …
  rw [Measure.volume_eq_prod, setLIntegral_prod _ (Measurable.aemeasurable (by fun_prop))]
  --> ⊢ ENNReal.ofReal (2 * π) * ∫⁻ (x : ℝ) in Set.Ioi 0, ∫⁻ (y : ℝ) in Set.Ioo (-π) π, ENNReal.ofReal (x, y).1 * (ENNReal.ofReal ((x, y).1 * sin (x, y).2) * F (√((x, y).1 ^ 2)) ((x, y).1 * cos (x, y).2)) = …
  congr 1
  --> ⊢ ∫⁻ (x : ℝ) in Set.Ioi 0, ∫⁻ (y : ℝ) in Set.Ioo (-π) π, ENNReal.ofReal (x, y).1 * (ENNReal.ofReal ((x, y).1 * sin (x, y).2) * F (√((x, y).1 ^ 2)) ((x, y).1 * cos (x, y).2)) = ∫⁻ (r : ℝ) in Set.Ioi 0, ∫⁻ (θ : ℝ) in Set.Ioo 0 π, ENNReal.ofReal r * (ENNReal.ofReal (r * sin θ) * F r (r * cos θ))
  refine setLIntegral_congr_fun measurableSet_Ioi fun r (hr : 0 < r) => ?_
  --> r : ℝ;  hr : 0 < r
  --> ⊢ ∫⁻ (y : ℝ) in Set.Ioo (-π) π, ENNReal.ofReal (r, y).1 * (ENNReal.ofReal ((r, y).1 * sin (r, y).2) * F (√((r, y).1 ^ 2)) ((r, y).1 * cos (r, y).2)) = …
  simp only [sqrt_sq hr.le]
  --> ⊢ ∫⁻ (y : ℝ) in Set.Ioo (-π) π, ENNReal.ofReal r * (ENNReal.ofReal (r * sin y) * F r (r * cos y)) = ∫⁻ (y : ℝ) in Set.Ioo 0 π, ENNReal.ofReal r * (ENNReal.ofReal (r * sin y) * F r (r * cos y))
  rw [← lintegral_indicator measurableSet_Ioo, ← lintegral_indicator measurableSet_Ioo]
  --> ⊢ ∫⁻ (a : ℝ), (Set.Ioo (-π) π).indicator (fun y => …) a = ∫⁻ (a : ℝ), (Set.Ioo 0 π).indicator (fun y => …) a
  congr; ext θ
  --> θ : ℝ  ⊢ (Set.Ioo (-π) π).indicator … θ = (Set.Ioo 0 π).indicator … θ
  simp only [Set.indicator, Set.mem_Ioo]
  --> ⊢ (if -π < θ ∧ θ < π then ENNReal.ofReal r * (ENNReal.ofReal (r * sin θ) * F r (r * cos θ)) else 0) = if 0 < θ ∧ θ < π then ENNReal.ofReal r * (ENNReal.ofReal (r * sin θ) * F r (r * cos θ)) else 0
  split_ifs with a b b
  --> a : -π < θ ∧ θ < π;  b : 0 < θ ∧ θ < π
  --> ⊢ ENNReal.ofReal r * (ENNReal.ofReal (r * sin θ) * F r (r * cos θ)) = ENNReal.ofReal r * (ENNReal.ofReal (r * sin θ) * F r (r * cos θ))
  · rfl
  --> a : -π < θ ∧ θ < π;  b : ¬(0 < θ ∧ θ < π)
  --> ⊢ ENNReal.ofReal r * (ENNReal.ofReal (r * sin θ) * F r (r * cos θ)) = 0
  · have : sin θ ≤ 0 := sin_nonpos_of_nonpos_of_neg_pi_le (by by_contra! h; exact b ⟨h, a.2⟩) a.1.le
    rw [ENNReal.ofReal_of_nonpos (p := r * sin θ) (by nlinarith)]; /-> ⊢ ENNReal.ofReal r * (0 * F r (r * cos θ)) = 0 -/ simp
  --> a : ¬(-π < θ ∧ θ < π);  b : 0 < θ ∧ θ < π
  --> ⊢ 0 = ENNReal.ofReal r * (ENNReal.ofReal (r * sin θ) * F r (r * cos θ))
  · exact absurd ⟨by linarith [pi_pos, b.1], b.2⟩ a
  --> a : ¬(-π < θ ∧ θ < π);  b : ¬(0 < θ ∧ θ < π)  ⊢ 0 = 0
  · rfl

def sg (k r : ℝ) : ℝ := ∫ t in 0..r, (exp (k * t) + exp (-(k * t)))
lemma sg_d (k r : ℝ) : HasDerivAt (sg k) (exp (k * r) + exp (-(k * r))) r :=
  (Continuous.integral_hasStrictDerivAt (f := fun t => exp (k * t) + exp (-(k * t))) (by fun_prop) 0 r).hasDerivAt
@[fun_prop] lemma sg_c (k) : Continuous (sg k) := continuous_iff_continuousAt.2 fun r => (sg_d k r).continuousAt
lemma sg_eq (k r : ℝ) : sg k r = ∫ t in -r..r, exp (k * t) := by
  rw [sg, intervalIntegral.integral_add, ← intervalIntegral.integral_add_adjacent_intervals (a := -r) (b := 0), add_comm]
  --> ⊢ (∫ (x : ℝ) in 0..r, rexp (-(k * x))) + ∫ (x : ℝ) in 0..r, rexp (k * x) = (∫ (x : ℝ) in -r..0, rexp (k * x)) + ∫ (x : ℝ) in 0..r, rexp (k * x)
  · congr 1; /-> ⊢ ∫ (x : ℝ) in 0..r, rexp (-(k * x)) = ∫ (x : ℝ) in -r..0, rexp (k * x) -/ simpa using intervalIntegral.integral_comp_neg (a := 0) (b := r) fun t => exp (k * t)
  --> ⊢ IntervalIntegrable (fun t => rexp (k * t)) volume (-r) 0
  all_goals exact Continuous.intervalIntegrable (by fun_prop) _ _
lemma sg_mul (k r : ℝ) : k * sg k r = exp (k * r) - exp (-(k * r)) := by
  rw [sg_eq, intervalIntegral.mul_integral_comp_mul_left (f := exp)]; /-> ⊢ ∫ (x : ℝ) in k * -r..k * r, rexp x = rexp (k * r) - rexp (-(k * r)) -/ simp
lemma sg_nn (k) {r : ℝ} (h : 0 ≤ r) : 0 ≤ sg k r := intervalIntegral.integral_nonneg h fun _ _ => by positivity

lemma radial (K : ℝ → ℝ) (hK : Measurable K) (h0 : ∀ r, 0 ≤ r → 0 ≤ K r) (b : Space)
    (hi : IntegrableOn (fun r => r * K r * sg ‖b‖ r) (Set.Ioi 0)) :
    HI (fun x : Space => K ‖x‖ * exp (inner ℝ b x)) (2 * π * ∫ r : ℝ in Set.Ioi 0, r * K r * sg ‖b‖ r) := by
  set k := ‖b‖ with hk
  --> ⊢ HI (fun x => K ‖x‖ * rexp (inner ℝ b x)) (2 * π * ∫ (r : ℝ) in Set.Ioi 0, r * K r * sg k r)
  have nn : 0 ≤ᵐ[volume.restrict (Set.Ioi 0)] fun r => r * K r * sg k r :=
    (ae_restrict_iff' measurableSet_Ioi).2 (ae_of_all _ fun r (hr : 0 < r) => by
      --> r : ℝ;  hr : 0 < r  ⊢ 0 r ≤ (fun r => r * K r * sg k r) r
      have := h0 r hr.le; have := sg_nn k hr.le; dsimp; /-> this✝ : 0 ≤ K r;  this : 0 ≤ sg k r  ⊢ 0 ≤ r * K r * sg k r -/ positivity)
  have h : ∫⁻ x : Space, ENNReal.ofReal (K ‖x‖ * exp (k * x 0)) =
      ENNReal.ofReal (2 * π * ∫ r : ℝ in Set.Ioi 0, r * K r * sg k r) := by
    rw [sph (fun r z => ENNReal.ofReal (K r * exp (k * z))) (by fun_prop), ENNReal.ofReal_mul (p := 2 * π) (by positivity),
      ofReal_integral_eq_lintegral_ofReal hi nn]
    --> ⊢ ENNReal.ofReal (2 * π) * ∫⁻ (r : ℝ) in Set.Ioi 0, ∫⁻ (θ : ℝ) in Set.Ioo 0 π, ENNReal.ofReal r * (ENNReal.ofReal (r * sin θ) * ENNReal.ofReal (K r * rexp (k * (r * cos θ)))) = ENNReal.ofReal (2 * π) * ∫⁻ (x : ℝ) in Set.Ioi 0, ENNReal.ofReal (x * K x * sg k x)
    congr 1
    --> ⊢ ∫⁻ (r : ℝ) in Set.Ioi 0, ∫⁻ (θ : ℝ) in Set.Ioo 0 π, ENNReal.ofReal r * (ENNReal.ofReal (r * sin θ) * ENNReal.ofReal (K r * rexp (k * (r * cos θ)))) = ∫⁻ (x : ℝ) in Set.Ioi 0, ENNReal.ofReal (x * K x * sg k x)
    refine setLIntegral_congr_fun measurableSet_Ioi fun r (hr : 0 < r) => ?_
    --> r : ℝ;  hr : 0 < r  ⊢ … = ENNReal.ofReal (r * K r * sg k r)
    have := h0 r hr.le
    --> this : 0 ≤ K r
    have e (θ) : ENNReal.ofReal r * (ENNReal.ofReal (r * sin θ) * ENNReal.ofReal (K r * exp (k * (r * cos θ)))) =
        ENNReal.ofReal (r * K r * (exp (k * (r * cos θ)) * (r * sin θ))) := by
      rw [← ENNReal.ofReal_mul' (by positivity), ← ENNReal.ofReal_mul hr.le]; congr 1; /-> ⊢ r * (r * sin θ * (K r * rexp (k * (r * cos θ)))) = r * K r * (rexp (k * (r * cos θ)) * (r * sin θ)) -/ ring
    simp only [e]
    --> ⊢ ∫⁻ (θ : ℝ) in Set.Ioo 0 π, ENNReal.ofReal (r * K r * (rexp (k * (r * cos θ)) * (r * sin θ))) = ENNReal.ofReal (r * K r * sg k r)
    rw [← ofReal_integral_eq_lintegral_ofReal, integral_const_mul, ← integral_Ioc_eq_integral_Ioo,
      ← intervalIntegral.integral_of_le pi_pos.le, sg_eq]
    --> ⊢ ENNReal.ofReal (r * K r * ∫ (x : ℝ) in 0..π, rexp (k * (r * cos x)) * (r * sin x)) = ENNReal.ofReal (r * K r * ∫ (t : ℝ) in -r..r, rexp (k * t))
    · have := intervalIntegral.integral_comp_mul_deriv (a := π) (b := 0) (g := fun t => exp (k * t))
        (fun θ _ => (hasDerivAt_cos θ).const_mul r) (by fun_prop) (by fun_prop)
      --> this : ∫ (x : ℝ) in π..0, ((fun t => rexp (k * t)) ∘ fun y => r * cos y) x * (r * -sin x) = ∫ (x : ℝ) in r * cos π..r * cos 0, rexp (k * x)
      simp only [Function.comp, mul_neg, intervalIntegral.integral_neg, cos_pi, cos_zero, mul_one] at this
      --> this : -∫ (x : ℝ) in π..0, rexp (k * (r * cos x)) * (r * sin x) = ∫ (x : ℝ) in -r..r, rexp (k * x)
      rw [← this, intervalIntegral.integral_symm]
    --> ⊢ Integrable (fun θ => r * K r * (rexp (k * (r * cos θ)) * (r * sin θ))) (volume.restrict (Set.Ioo 0 π))
    · exact (Continuous.integrableOn_Icc (by fun_prop)).mono_set Set.Ioo_subset_Icc_self
    --> ⊢ 0 ≤ᵐ[volume.restrict (Set.Ioo 0 π)] fun θ => r * K r * (rexp (k * (r * cos θ)) * (r * sin θ))
    · exact (ae_restrict_iff' measurableSet_Ioo).2 (ae_of_all _ fun θ h => by
        --> θ : ℝ;  h : θ ∈ Set.Ioo 0 π  ⊢ 0 θ ≤ (fun θ => r * K r * (rexp (k * (r * cos θ)) * (r * sin θ))) θ
        have := sin_pos_of_mem_Ioo h; dsimp; /-> this : 0 < sin θ  ⊢ 0 ≤ r * K r * (rexp (k * (r * cos θ)) * (r * sin θ)) -/ positivity)
  have n2 : 0 ≤ᵐ[volume] fun x : Space => K ‖x‖ * exp (k * x 0) :=
    ae_of_all _ fun x => mul_nonneg (h0 _ (norm_nonneg _)) (exp_pos _).le
  have m : AEStronglyMeasurable (fun x : Space => K ‖x‖ * exp (k * x 0)) volume :=
    Measurable.aestronglyMeasurable (by fun_prop)
  have h2 : HI (fun x : Space => K ‖x‖ * exp (k * x 0)) (2 * π * ∫ r : ℝ in Set.Ioi 0, r * K r * sg k r) := by
    refine ⟨⟨m, (hasFiniteIntegral_iff_ofReal n2).2 (h ▸ ENNReal.ofReal_lt_top)⟩, ?_⟩
    --> ⊢ ∫ (x : Space), (fun x => K ‖x‖ * rexp (k * x.ofLp 0)) x = 2 * π * ∫ (r : ℝ) in Set.Ioi 0, r * K r * sg k r
    rw [integral_eq_lintegral_of_nonneg_ae n2 m, h, ENNReal.toReal_ofReal]
    --> ⊢ 0 ≤ 2 * π * ∫ (r : ℝ) in Set.Ioi 0, r * K r * sg k r
    exact mul_nonneg (by positivity) (integral_nonneg_of_ae nn)
  obtain ⟨T, hT⟩ : ∃ T : Space ≃ₗᵢ[ℝ] Space, T b = EuclideanSpace.single 0 k :=
    ⟨_, Submodule.reflection_sub (by simp [hk])⟩
  refine (h2.comp T.measurePreserving T.toHomeomorph.measurableEmbedding).cg (fun x => ?_) rfl
  --> x : Space  ⊢ K ‖x‖ * rexp (inner ℝ b x) = K ‖T x‖ * rexp (k * (T x).ofLp 0)
  rw [← T.inner_map_map, hT]; /-> ⊢ K ‖x‖ * rexp (inner ℝ (EuclideanSpace.single 0 k) (T x)) = K ‖T x‖ * rexp (k * (T x).ofLp 0) -/ simp [EuclideanSpace.inner_single_left]

def mrec (s d m e o : ℝ) : ℕ → ℝ
  | 0 => m
  | 1 => o
  | 2 => (d + s / 2) * m + e
  | 3 => (d + 3 / 2 * s) * o
  | n + 4 => (d + s * (n + 5 / 2)) * mrec s d m e o (n + 2) - (n + 1) * (n + 2) * s ^ 2 / 4 * mrec s d m e o n
def coul (s d : ℝ) : ℝ := 2 / √(π * s) * Numerics.boys 0 (d / s)
def mom (s d : ℝ) : ℕ → ℝ := mrec s d (coul s d) (s / √(π * s) * exp (-(d / s))) 1

lemma gint {s : ℝ} (hs : 0 < s) (k : ℝ) (n : ℕ) :
    Integrable (fun r : ℝ => r ^ n * exp (-r ^ 2 / s) * exp (k * r)) := by
  have := (integrable_rpow_mul_exp_neg_mul_sq (b := 1 / (2 * s)) (by positivity) (s := n)
    (by linarith [n.cast_nonneg (α := ℝ)])).norm.mul_const (exp (k ^ 2 * s / 2))
  --> this : Integrable (fun x => ‖x ^ ↑n * rexp (-(1 / (2 * s)) * x ^ 2)‖ * rexp (k ^ 2 * s / 2)) volume
  refine this.mono' (by fun_prop) (ae_of_all _ fun r => ?_)
  --> r : ℝ
  --> ⊢ ‖r ^ n * rexp (-r ^ 2 / s) * rexp (k * r)‖ ≤ ‖r ^ ↑n * rexp (-(1 / (2 * s)) * r ^ 2)‖ * rexp (k ^ 2 * s / 2)
  simp only [rpow_natCast, norm_mul, Real.norm_of_nonneg (exp_pos _).le]
  --> ⊢ ‖r ^ n‖ * rexp (-r ^ 2 / s) * rexp (k * r) ≤ ‖r ^ n‖ * rexp (-(1 / (2 * s)) * r ^ 2) * rexp (k ^ 2 * s / 2)
  rw [mul_assoc, mul_assoc, ← exp_add, ← exp_add]
  --> ⊢ ‖r ^ n‖ * rexp (-r ^ 2 / s + k * r) ≤ ‖r ^ n‖ * rexp (-(1 / (2 * s)) * r ^ 2 + k ^ 2 * s / 2)
  gcongr _ * exp ?_
  --> ⊢ -r ^ 2 / s + k * r ≤ -(1 / (2 * s)) * r ^ 2 + k ^ 2 * s / 2
  field_simp; /-> ⊢ r * (-r + s * k) * 2 ≤ -r ^ 2 + s ^ 2 * k ^ 2 -/ nlinarith [sq_nonneg (r - k * s)]

lemma A0 {s R : ℝ} (hs : 0 < s) :
    exp (-(R ^ 2 / s)) * ∫ r : ℝ in Set.Ioi 0, exp (-r ^ 2 / s) * sg (2 * R / s) r = s * Numerics.boys 0 (R ^ 2 / s) := by
  by_cases h : R = 0
  --> h : R = 0
  · have d (r : ℝ) : HasDerivAt (fun r => -s * exp (-r ^ 2 / s)) (2 * (r * exp (-r ^ 2 / s))) r :=
      ((((hasDerivAt_pow 2 r).fun_neg.div_const s).exp).const_mul (-s)).congr_deriv (by simp; /-> r : ℝ  ⊢ -(s * (rexp (-r ^ 2 / s) * (-(2 * r) / s))) = 2 * (r * rexp (-r ^ 2 / s)) -/ field_simp)
    have i1 : Integrable fun r => 2 * (r * exp (-r ^ 2 / s)) := by simpa using (gint hs 0 1).const_mul 2
    have i0 : Integrable fun r => -s * exp (-r ^ 2 / s) := Integrable.const_mul (by simpa using (gint hs 0 0)) _
    have := integral_Ioi_of_hasDerivAt_of_tendsto' (a := 0) (fun r _ => d r) i1.integrableOn
      (tendsto_zero_of_hasDerivAt_of_integrableOn_Ioi (a := 0) (fun r _ => d r) i1.integrableOn i0.integrableOn)
    --> this : ∫ (x : ℝ) in Set.Ioi 0, 2 * (x * rexp (-x ^ 2 / s)) = 0 - -s * rexp (-0 ^ 2 / s)
    simp [h, sg, Numerics.boys] at this ⊢
    --> this : ∫ (x : ℝ) in Set.Ioi 0, 2 * (x * rexp (-x ^ 2 / s)) = s
    --> ⊢ ∫ (r : ℝ) in Set.Ioi 0, rexp (-r ^ 2 / s) * (r + r) = s
    refine Eq.trans ?_ this; congr; ext; /-> ⊢ rexp (-x✝ ^ 2 / s) * (x✝ + x✝) = 2 * (x✝ * rexp (-x✝ ^ 2 / s)) -/ ring
  --> h : ¬R = 0
  have i0 : Integrable fun r : ℝ => exp (-r ^ 2 / s) := by simpa using (gint hs 0 0)
  have e (r) : exp (-(R ^ 2 / s)) * (exp (-r ^ 2 / s) * sg (2 * R / s) r) =
      s / (2 * R) * (exp (-(r + -R) ^ 2 / s) - exp (-(r + R) ^ 2 / s)) := by
    rw [show -(r + -R) ^ 2 / s = -(R ^ 2 / s) + -r ^ 2 / s + 2 * R / s * r by ring,
      show -(r + R) ^ 2 / s = -(R ^ 2 / s) + -r ^ 2 / s + -(2 * R / s * r) by ring]
    --> ⊢ … = s / (2 * R) * (rexp (-(R ^ 2 / s) + -r ^ 2 / s + 2 * R / s * r) - rexp (-(R ^ 2 / s) + -r ^ 2 / s + -(2 * R / s * r)))
    simp only [exp_add, ← mul_sub, ← sg_mul]; /-> ⊢ … = s / (2 * R) * (rexp (-(R ^ 2 / s)) * rexp (-r ^ 2 / s) * (2 * R / s * sg (2 * R / s) r)) -/ field_simp
  have sh (a : ℝ) : ∫ r : ℝ in Set.Ioi 0, exp (-(r + a) ^ 2 / s) = (∫ r : ℝ in Set.Ioi 0, exp (-r ^ 2 / s)) - a * Numerics.boys 0 (a ^ 2 / s) := by
    have := (measurePreserving_add_right volume a).setIntegral_preimage_emb (measurableEmbedding_addRight a)
      (fun r => exp (-r ^ 2 / s)) (Set.Ioi a)
    --> this : ∫ (x : ℝ) in (fun x => x + a) ⁻¹' Set.Ioi a, rexp (-(x + a) ^ 2 / s) = ∫ (y : ℝ) in Set.Ioi a, rexp (-y ^ 2 / s)
    simp only [Set.preimage_add_const_Ioi, sub_self] at this
    --> this : ∫ (x : ℝ) in Set.Ioi 0, rexp (-(x + a) ^ 2 / s) = ∫ (y : ℝ) in Set.Ioi a, rexp (-y ^ 2 / s)
    have h2 := intervalIntegral.integral_interval_add_Ioi (a := 0) (b := a) i0.integrableOn i0.integrableOn
    --> h2 : (∫ (x : ℝ) in 0..a, rexp (-x ^ 2 / s)) + ∫ (x : ℝ) in Set.Ioi a, rexp (-x ^ 2 / s) ∂volume = ∫ (x : ℝ) in Set.Ioi 0, rexp (-x ^ 2 / s) ∂volume
    have h3 := intervalIntegral.mul_integral_comp_mul_left (a := 0) (b := 1) (c := a) (f := fun r => exp (-r ^ 2 / s))
    --> h3 : a * ∫ (x : ℝ) in 0..1, rexp (-(a * x) ^ 2 / s) = ∫ (x : ℝ) in a * 0..a * 1, rexp (-x ^ 2 / s)
    rw [mul_zero, mul_one] at h3
    --> h3 : a * ∫ (x : ℝ) in 0..1, rexp (-(a * x) ^ 2 / s) = ∫ (x : ℝ) in 0..a, rexp (-x ^ 2 / s)
    have h4 : Numerics.boys 0 (a ^ 2 / s) = ∫ x in (0:ℝ)..1, exp (-(a * x) ^ 2 / s) := by
      unfold Numerics.boys; congr; ext t; simp; /-> t : ℝ  ⊢ -(a ^ 2 / s * t ^ 2) = -(a * t) ^ 2 / s -/ ring
    rw [this, h4]; /-> ⊢ ∫ (y : ℝ) in Set.Ioi a, rexp (-y ^ 2 / s) = … - a * ∫ (x : ℝ) in 0..1, rexp (-(a * x) ^ 2 / s) -/ linarith
  rw [← integral_const_mul]; simp only [e]
  --> ⊢ ∫ (a : ℝ) in Set.Ioi 0, s / (2 * R) * (rexp (-(a + -R) ^ 2 / s) - rexp (-(a + R) ^ 2 / s)) = s * Numerics.boys 0 (R ^ 2 / s)
  rw [integral_const_mul, integral_sub (i0.comp_add_right _).integrableOn (i0.comp_add_right _).integrableOn, sh, sh, neg_sq]
  --> ⊢ s / (2 * R) * ((∫ (r : ℝ) in Set.Ioi 0, rexp (-r ^ 2 / s)) - -R * Numerics.boys 0 (R ^ 2 / s) - ((∫ (r : ℝ) in Set.Ioi 0, rexp (-r ^ 2 / s)) - R * Numerics.boys 0 (R ^ 2 / s))) = s * Numerics.boys 0 (R ^ 2 / s)
  field_simp; /-> ⊢ (∫ (r : ℝ) in Set.Ioi 0, rexp (-(r ^ 2 / s))) - -(R * Numerics.boys 0 (R ^ 2 / s)) - ((∫ (r : ℝ) in Set.Ioi 0, rexp (-(r ^ 2 / s))) - R * Numerics.boys 0 (R ^ 2 / s)) = 2 * R * Numerics.boys 0 (R ^ 2 / s) -/ ring

lemma mom_int {s : ℝ} (hs : 0 < s) (P : Space) (n : ℕ) :
    HI (fun x => ‖x‖ ^ n / ‖x‖ * nd s P x) (mom s (‖P‖ ^ 2) n) := by
  set k := 2 * ‖P‖ / s with hk
  have iB (n : ℕ) : Integrable fun r : ℝ => r ^ n * exp (-r ^ (2:ℕ) / s) * (exp (k * r) + exp (-(k * r))) :=
    ((gint hs k n).add (gint hs (-k) n)).congr (ae_of_all _ fun r => by simp [mul_add])
  have iA (n : ℕ) : Integrable fun r : ℝ => r ^ n * exp (-r ^ (2:ℕ) / s) * sg k r := by
    by_cases h : k = 0
    --> h : k = 0
    · exact ((gint hs 0 (n + 1)).const_mul 2).congr (ae_of_all _ fun r => by simp [h, sg]; /-> r : ℝ  ⊢ 2 * (r ^ (n + 1) * rexp (-r ^ 2 / s)) = r ^ n * rexp (-r ^ 2 / s) * (r + r) -/ ring)
    --> h : ¬k = 0
    · exact (((gint hs k n).sub (gint hs (-k) n)).div_const k).congr (ae_of_all _ fun r => by
        --> r : ℝ
        --> ⊢ (fun x => ((fun r => r ^ n * rexp (-r ^ 2 / s) * rexp (k * r)) - fun r => r ^ n * rexp (-r ^ 2 / s) * rexp (-k * r)) x / k) r = … r
        simp only [Pi.sub_apply, neg_mul, ← mul_sub, ← sg_mul]; /-> ⊢ r ^ n * rexp (-r ^ 2 / s) * (k * sg k r) / k = r ^ n * rexp (-r ^ 2 / s) * sg k r -/ field_simp)
  let A (n : ℕ) := ∫ r : ℝ in Set.Ioi 0, r ^ n * exp (-r ^ (2:ℕ) / s) * sg k r
  let B (n : ℕ) := ∫ r : ℝ in Set.Ioi 0, r ^ n * exp (-r ^ (2:ℕ) / s) * (exp (k * r) + exp (-(k * r)))
  have ibp (u v : ℝ → ℝ) (c : ℝ) (hu : ∀ r, HasDerivAt u (c * v r) r) (iu : ∀ n : ℕ, Integrable fun r : ℝ => r ^ n * exp (-r ^ (2:ℕ) / s) * u r)
      (iv : ∀ n : ℕ, Integrable fun r : ℝ => r ^ n * exp (-r ^ (2:ℕ) / s) * v r) (n : ℕ) :
      ∫ r : ℝ in Set.Ioi 0, r ^ (n + 1) * exp (-r ^ (2:ℕ) / s) * u r = s / 2 * (n * (∫ r : ℝ in Set.Ioi 0, r ^ (n - 1) * exp (-r ^ (2:ℕ) / s) * u r)
        + c * (∫ r : ℝ in Set.Ioi 0, r ^ n * exp (-r ^ (2:ℕ) / s) * v r) + 0 ^ n * u 0) := by
    have d (r : ℝ) : HasDerivAt (fun r : ℝ => r ^ n * exp (-r ^ (2:ℕ) / s) * u r) (n * (r ^ (n - 1) * exp (-r ^ (2:ℕ) / s) * u r)
        + c * (r ^ n * exp (-r ^ (2:ℕ) / s) * v r) - 2 / s * (r ^ (n + 1) * exp (-r ^ (2:ℕ) / s) * u r)) r :=
      (((hasDerivAt_pow n r).fun_mul ((hasDerivAt_pow 2 r).fun_neg.div_const s).exp).fun_mul (hu r)).congr_deriv (by simp; /-> r : ℝ  ⊢ (↑n * r ^ (n - 1) * rexp (-r ^ 2 / s) + r ^ n * (rexp (-r ^ 2 / s) * (-(2 * r) / s))) * u r + r ^ n * rexp (-r ^ 2 / s) * (c * v r) = ↑n * (r ^ (n - 1) * rexp (-r ^ 2 / s) * u r) + c * (r ^ n * rexp (-r ^ 2 / s) * v r) - 2 / s * (r ^ (n + 1) * rexp (-r ^ 2 / s) * u r) -/ ring)
    have i1 := ((iu (n - 1)).const_mul (n : ℝ)).restrict (s := Set.Ioi 0)
    --> i1 : Integrable (fun x => ↑n * (x ^ (n - 1) * rexp (-x ^ 2 / s) * u x)) (volume.restrict (Set.Ioi 0))
    have i2 := ((iv n).const_mul c).restrict (s := Set.Ioi 0)
    --> i2 : Integrable (fun x => c * (x ^ n * rexp (-x ^ 2 / s) * v x)) (volume.restrict (Set.Ioi 0))
    have i3 := ((iu (n + 1)).const_mul (2 / s)).restrict (s := Set.Ioi 0)
    --> i3 : Integrable (fun x => 2 / s * (x ^ (n + 1) * rexp (-x ^ 2 / s) * u x)) (volume.restrict (Set.Ioi 0))
    have := integral_Ioi_of_hasDerivAt_of_tendsto' (a := 0) (fun r _ => d r) ((i1.add i2).sub i3)
      (tendsto_zero_of_hasDerivAt_of_integrableOn_Ioi (a := 0) (fun r _ => d r) ((i1.add i2).sub i3) (iu n).integrableOn)
    --> this : ∫ (x : ℝ) in Set.Ioi 0, ↑n * (x ^ (n - 1) * rexp (-x ^ 2 / s) * u x) + c * (x ^ n * rexp (-x ^ 2 / s) * v x) - 2 / s * (x ^ (n + 1) * rexp (-x ^ 2 / s) * u x) = 0 - 0 ^ n * rexp (-0 ^ 2 / s) * u 0
    rw [integral_sub (by exact i1.add i2) i3, integral_add i1 i2] at this
    --> this : ∫ (a : ℝ) in Set.Ioi 0, ↑n * (a ^ (n - 1) * rexp (-a ^ 2 / s) * u a) ∂volume + ∫ (a : ℝ) in Set.Ioi 0, c * (a ^ n * rexp (-a ^ 2 / s) * v a) ∂volume - ∫ (a : ℝ) in Set.Ioi 0, 2 / s * (a ^ (n + 1) * rexp (-a ^ 2 / s) * u a) ∂volume = 0 - 0 ^ n * rexp (-0 ^ 2 / s) * u 0
    simp only [integral_const_mul] at this
    --> this : ↑n * ∫ (a : ℝ) in Set.Ioi 0, a ^ (n - 1) * rexp (-a ^ 2 / s) * u a ∂volume + c * ∫ (a : ℝ) in Set.Ioi 0, a ^ n * rexp (-a ^ 2 / s) * v a ∂volume - 2 / s * ∫ (a : ℝ) in Set.Ioi 0, a ^ (n + 1) * rexp (-a ^ 2 / s) * u a ∂volume = 0 - 0 ^ n * rexp (-0 ^ 2 / s) * u 0
    rw [sub_eq_iff_eq_add] at this
    --> this : … = 0 - 0 ^ n * rexp (-0 ^ 2 / s) * u 0 + …
    rw [this]; simp; /-> ⊢ … = s / 2 * (2 / s * ∫ (r : ℝ) in Set.Ioi 0, r ^ (n + 1) * rexp (-r ^ 2 / s) * u r ∂volume) -/ field_simp
  have rA (n : ℕ) : A (n + 1) = s / 2 * (n * A (n - 1) + B n) := by
    have := ibp (sg k) _ 1 (fun r => by simpa using sg_d k r) iA iB n
    --> this : ∫ (r : ℝ) in Set.Ioi 0, r ^ (n + 1) * rexp (-r ^ 2 / s) * sg k r = s / 2 * (((↑n * ∫ (r : ℝ) in Set.Ioi 0, r ^ (n - 1) * rexp (-r ^ 2 / s) * sg k r) + 1 * ∫ (r : ℝ) in Set.Ioi 0, r ^ n * rexp (-r ^ 2 / s) * (rexp (k * r) + rexp (-(k * r)))) + 0 ^ n * sg k 0)
    simpa [show sg k 0 = 0 by simp [sg]] using this
  have rB (n : ℕ) : B (n + 1) = s / 2 * (n * B (n - 1) + k ^ 2 * A n + 0 ^ n * (1 + 1)) := by
    have := ibp (fun r => exp (k * r) + exp (-(k * r))) (sg k) (k ^ 2) (fun r =>
      (((hasDerivAt_id' r).const_mul k).exp.fun_add ((hasDerivAt_id' r).const_mul k).fun_neg.exp).congr_deriv
        (by linear_combination -k * sg_mul k r)) iB iA n
    --> this : ∫ (r : ℝ) in Set.Ioi 0, r ^ (n + 1) * rexp (-r ^ 2 / s) * (rexp (k * r) + rexp (-(k * r))) = s / 2 * (((↑n * ∫ (r : ℝ) in Set.Ioi 0, r ^ (n - 1) * rexp (-r ^ 2 / s) * (rexp (k * r) + rexp (-(k * r)))) + k ^ 2 * ∫ (r : ℝ) in Set.Ioi 0, r ^ n * rexp (-r ^ 2 / s) * sg k r) + 0 ^ n * (rexp (k * 0) + rexp (-(k * 0))))
    simpa using this
  set C := 2 * π * exp (-(‖P‖ ^ 2 / s)) / √(π * s) ^ 3 with hC
  have H (n : ℕ) : HI (fun x => ‖x‖ ^ n / ‖x‖ * nd s P x) (C * A n) := by
    have nb : ‖(2 / s) • P‖ = k := by rw [norm_smul, Real.norm_of_nonneg (by positivity), hk]; /-> ⊢ 2 / s * ‖P‖ = 2 * ‖P‖ / s -/ ring
    have eo : Set.EqOn (fun r : ℝ => r ^ n * exp (-r ^ (2:ℕ) / s) * sg k r) (fun r => r * (r ^ n / r * exp (-r ^ (2:ℕ) / s)) * sg k r) (Set.Ioi 0) :=
      fun r (hr : 0 < r) => by dsimp only; /-> r : ℝ;  hr : 0 < r  ⊢ r ^ n * rexp (-r ^ 2 / s) * sg k r = r * (r ^ n / r * rexp (-r ^ 2 / s)) * sg k r -/ field_simp
    have := radial (fun r => r ^ n / r * exp (-r ^ (2:ℕ) / s)) (by fun_prop) (fun r _ => by positivity) ((2 / s) • P)
      (by rw [nb]; /-> ⊢ IntegrableOn (fun r => r * (r ^ n / r * rexp (-r ^ 2 / s)) * sg k r) (Set.Ioi 0) volume -/ exact (iA n).integrableOn.congr_fun eo measurableSet_Ioi)
    --> this : HI (fun x => ‖x‖ ^ n / ‖x‖ * rexp (-‖x‖ ^ 2 / s) * rexp (inner ℝ ((2 / s) • P) x)) (2 * π * ∫ (r : ℝ) in Set.Ioi 0, r * (r ^ n / r * rexp (-r ^ 2 / s)) * sg ‖(2 / s) • P‖ r)
    rw [nb, ← setIntegral_congr_fun measurableSet_Ioi eo] at this
    --> this : HI … (2 * π * ∫ (x : ℝ) in Set.Ioi 0, x ^ n * rexp (-x ^ 2 / s) * sg k x ∂volume)
    refine (this.mul (exp (-(‖P‖ ^ 2 / s)) / √(π * s) ^ 3)).cg (fun x => ?_) (by simp only [hC, A]; /-> ⊢ 2 * π * rexp (-(‖P‖ ^ 2 / s)) / √(π * s) ^ 3 * ∫ (r : ℝ) in Set.Ioi 0, r ^ n * rexp (-r ^ 2 / s) * sg k r = rexp (-(‖P‖ ^ 2 / s)) / √(π * s) ^ 3 * (2 * π * ∫ (r : ℝ) in Set.Ioi 0, r ^ n * rexp (-r ^ 2 / s) * sg k r ∂volume) -/ ring)
    --> x : Space
    --> ⊢ ‖x‖ ^ n / ‖x‖ * nd s P x = rexp (-(‖P‖ ^ 2 / s)) / √(π * s) ^ 3 * (‖x‖ ^ n / ‖x‖ * rexp (-‖x‖ ^ 2 / s) * rexp (inner ℝ ((2 / s) • P) x))
    rw [nd, rad, show -‖x - P‖ ^ 2 / s = -(‖P‖ ^ 2 / s) + -‖x‖ ^ 2 / s + inner ℝ ((2 / s) • P) x by
      rw [norm_sub_sq_real, real_inner_smul_left, real_inner_comm]; ring, exp_add, exp_add]; /-> ⊢ ‖x‖ ^ n / ‖x‖ * (rexp (-(‖P‖ ^ 2 / s)) * rexp (-‖x‖ ^ 2 / s) * rexp (inner ℝ ((2 / s) • P) x) / √(π * s) ^ 3) = … -/ ring
  have hC' : C = 2 * exp (-(‖P‖ ^ 2 / s)) / (s * √(π * s)) := by
    rw [hC, pow_succ (√_) 2, sq_sqrt (by positivity)]; /-> ⊢ 2 * π * rexp (-(‖P‖ ^ 2 / s)) / (π * s * √(π * s)) = 2 * rexp (-(‖P‖ ^ 2 / s)) / (s * √(π * s)) -/ field_simp
  have a1 : C * A 1 = 1 := by
    rw [← (H 1).2, ← (nd_int hs P).2]
    --> ⊢ ∫ (x : Space), (fun x => ‖x‖ ^ 1 / ‖x‖ * nd s P x) x = ∫ (x : Space), nd s P x
    refine integral_congr_ae ?_
    --> ⊢ (fun x => ‖x‖ ^ 1 / ‖x‖ * nd s P x) =ᵐ[volume] nd s P
    filter_upwards [Measure.ae_ne volume (0 : Space)] with x hx
    --> x : Space;  hx : x ≠ 0  ⊢ ‖x‖ ^ 1 / ‖x‖ * nd s P x = nd s P x
    simp [hx]
  have a0 : C * A 0 = coul s (‖P‖ ^ 2) := by
    have : exp (-(‖P‖ ^ 2 / s)) * A 0 = s * Numerics.boys 0 (‖P‖ ^ 2 / s) := by simpa [A] using A0 (R := ‖P‖) hs
    rw [hC', coul]; field_simp; /-> ⊢ rexp (-(‖P‖ ^ 2 / s)) * A 0 = s * Numerics.boys 0 (‖P‖ ^ 2 / s) -/ linarith
  have hd : ‖P‖ ^ 2 = k ^ 2 * s ^ 2 / 4 := by rw [hk]; field_simp; /-> ⊢ ‖P‖ ^ 2 * 4 = ‖P‖ ^ 2 * 2 ^ 2 -/ ring
  have he : s / √(π * s) * exp (-(‖P‖ ^ 2 / s)) = C * s ^ 2 / 2 := by rw [hC']; /-> ⊢ s / √(π * s) * rexp (-(‖P‖ ^ 2 / s)) = 2 * rexp (-(‖P‖ ^ 2 / s)) / (s * √(π * s)) * s ^ 2 / 2 -/ field_simp
  refine (H n).cg (fun _ => rfl) ?_
  --> ⊢ mom s (‖P‖ ^ 2) n = C * A n
  rw [mom, he, ← a0, ← a1, hd]
  --> ⊢ mrec s (k ^ 2 * s ^ 2 / 4) (C * A 0) (C * s ^ 2 / 2) (C * A 1) n = C * A n
  induction n using Nat.strong_induction_on with
  | _ n ih =>
  --> ih : ∀ m < n, mrec s (k ^ 2 * s ^ 2 / 4) (C * A 0) (C * s ^ 2 / 2) (C * A 1) m = C * A m
  match n with
  --> ih : ∀ m < 0, mrec s (k ^ 2 * s ^ 2 / 4) (C * A 0) (C * s ^ 2 / 2) (C * A 1) m = C * A m
  --> ⊢ mrec s (k ^ 2 * s ^ 2 / 4) (C * A 0) (C * s ^ 2 / 2) (C * A 1) 0 = C * A 0
  | 0 => rfl
  --> ih : ∀ m < 1, mrec s (k ^ 2 * s ^ 2 / 4) (C * A 0) (C * s ^ 2 / 2) (C * A 1) m = C * A m
  --> ⊢ mrec s (k ^ 2 * s ^ 2 / 4) (C * A 0) (C * s ^ 2 / 2) (C * A 1) 1 = C * A 1
  | 1 => rfl
  --> ih : ∀ m < 2, mrec s (k ^ 2 * s ^ 2 / 4) (C * A 0) (C * s ^ 2 / 2) (C * A 1) m = C * A m
  --> ⊢ mrec s (k ^ 2 * s ^ 2 / 4) (C * A 0) (C * s ^ 2 / 2) (C * A 1) 2 = C * A 2
  | 2 => rw [mrec, rA 1, rB 0]; simp; /-> ⊢ (k ^ 2 * s ^ 2 / 4 + s / 2) * (C * A 0) + C * s ^ 2 / 2 = C * (s / 2 * (A 0 + s / 2 * (k ^ 2 * A 0 + (1 + 1)))) -/ ring
  --> ih : ∀ m < 3, mrec s (k ^ 2 * s ^ 2 / 4) (C * A 0) (C * s ^ 2 / 2) (C * A 1) m = C * A m
  --> ⊢ mrec s (k ^ 2 * s ^ 2 / 4) (C * A 0) (C * s ^ 2 / 2) (C * A 1) 3 = C * A 3
  | 3 => rw [mrec, rA 2, rB 1]; simp; rw [rA 0]; simp; /-> ⊢ (k ^ 2 * s ^ 2 / 4 + 3 / 2 * s) * (C * (s / 2 * B 0)) = C * (s / 2 * (2 * (s / 2 * B 0) + s / 2 * (B 0 + k ^ 2 * (s / 2 * B 0)))) -/ ring
  | n + 4 =>
    --> ih : ∀ m < n + 4, mrec s (k ^ 2 * s ^ 2 / 4) (C * A 0) (C * s ^ 2 / 2) (C * A 1) m = C * A m
    --> ⊢ mrec s (k ^ 2 * s ^ 2 / 4) (C * A 0) (C * s ^ 2 / 2) (C * A 1) (n + 4) = C * A (n + 4)
    rw [mrec, ih _ (by omega), ih _ (by omega), rA (n + 3), rB (n + 2)]; simp
    --> ⊢ (k ^ 2 * s ^ 2 / 4 + s * (↑n + 5 / 2)) * (C * A (n + 2)) - (↑n + 1) * (↑n + 2) * s ^ 2 / 4 * (C * A n) = C * (s / 2 * ((↑n + 3) * A (n + 2) + s / 2 * ((↑n + 2) * B (n + 1) + k ^ 2 * A (n + 2))))
    rw [rA (n + 1)]; simp; /-> ⊢ … * (C * (s / 2 * ((↑n + 1) * A n + B (n + 1)))) - … = C * (s / 2 * ((↑n + 3) * (s / 2 * ((↑n + 1) * A n + B (n + 1))) + s / 2 * ((↑n + 2) * B (n + 1) + k ^ 2 * (s / 2 * ((↑n + 1) * A n + B (n + 1)))))) -/ ring

/-- polynomial kernel -/
def pol (n : ℕ) (p : ℕ → ℝ) (r : ℝ) : ℝ := ∑ j ∈ Finset.range n, p j * r ^ j
def kav (n : ℕ) (p : ℕ → ℝ) (s d : ℝ) : ℝ := ∑ j ∈ Finset.range n, p j * mom s d (j + 2)
/-- `Avg K a`: `a` gives the Gaussian averages of the radial kernel `K`. -/
def Avg (K : ℝ → ℝ) (a : ℝ → ℝ → ℝ) : Prop :=
  Measurable K ∧ ∀ s, 0 < s → ∀ P : Space, HI (fun x => K ‖x‖ * nd s P x) (a s (‖P‖ ^ 2))
lemma avg_pol (n p) : Avg (fun r => r * pol n p r) (kav n p) := by
  refine ⟨by unfold pol; fun_prop, fun s hs P => (HI.sum fun j _ => (mom_int hs P (j + 2)).mul (p j)).cg (fun x => ?_) rfl⟩
  --> s : ℝ;  hs : 0 < s;  P x : Space
  --> ⊢ (fun r => r * pol n p r) ‖x‖ * nd s P x = ∑ i ∈ Finset.range n, p i * (‖x‖ ^ (i + 2) / ‖x‖ * nd s P x)
  simp only [pol, Finset.mul_sum, Finset.sum_mul]
  --> ⊢ ∑ i ∈ Finset.range n, ‖x‖ * (p i * ‖x‖ ^ i) * nd s P x = …
  refine Finset.sum_congr rfl fun j _ => ?_
  --> j : ℕ;  x✝ : j ∈ Finset.range n
  --> ⊢ ‖x‖ * (p j * ‖x‖ ^ j) * nd s P x = p j * (‖x‖ ^ (j + 2) / ‖x‖ * nd s P x)
  by_cases h : ‖x‖ = 0
  --> h : ‖x‖ = 0
  · simp [h]
  --> h : ¬‖x‖ = 0
  · field_simp; /-> ⊢ ‖x‖ ^ 2 * p j * ‖x‖ ^ j * nd s P x = p j * nd s P x * ‖x‖ ^ (j + 2) -/ ring
lemma avg_coul : Avg (fun r => 1 / r) coul :=
  ⟨by fun_prop, fun s hs P => (mom_int hs P 0).cg (fun x => by simp) rfl⟩
lemma avg_rad {t : ℝ} (ht : 0 < t) : Avg (fun r => rad t (r ^ 2)) (fun s d => rad (t + s) d) :=
  ⟨by unfold rad; fun_prop, fun s hs P => (nd_nd ht hs 0 P).cg (fun x => by simp [nd]) (by simp [nd])⟩
lemma Avg.one {K a} (h : Avg K a) {s} (hs : 0 < s) (P R : Space) :
    HI (fun x => K ‖x - R‖ * nd s P x) (a s (‖P - R‖ ^ 2)) :=
  ((h.2 s hs (P - R)).shift R).cg (fun x => by simp [nd]) rfl
lemma Avg.two {K a} (h : Avg K a) {s t} (hs : 0 < s) (ht : 0 < t) (P R : Space) :
    HI (fun p : Space × Space => K ‖p.1 - p.2‖ * (nd s P p.1 * nd t R p.2)) (a (s + t) (‖P - R‖ ^ 2)) :=
  conv2 (K := fun z => K ‖z‖) (h.1.comp measurable_norm) hs ht P R (h.2 _ (add_pos hs ht) _)

end Q
end

noncomputable section
open Real MeasureTheory SchwartzMap LineDeriv FourierTransform
namespace Q

abbrev V := SchwartzMap Space ℝ

lemma gauss_schwartz {a : ℝ} (ha : 0 < a) : ∃ f : V, ∀ x, f x = exp (-a * ‖x‖ ^ 2) := …  -- left out, as it's proved elsewhere

lemma gs_ex (s : ℝ) (P : Space) : ∃ f : V, 0 < s → ∀ x, f x = nd s P x := by
  by_cases h : 0 < s
  --> h : 0 < s
  · obtain ⟨f, hf⟩ := gauss_schwartz (inv_pos.2 h)
    --> f : V;  hf : ∀ (x : Space), f x = rexp (-s⁻¹ * ‖x‖ ^ 2)
    refine ⟨(√(π * s) ^ 3)⁻¹ • compSubConstCLM ℝ P f, fun _ x => ?_⟩
    --> x : Space  ⊢ ((√(π * s) ^ 3)⁻¹ • (compSubConstCLM ℝ P) f) x = nd s P x
    change _ * f (x - P) = _
    --> ⊢ (√(π * s) ^ 3)⁻¹ * f (x - P) = nd s P x
    rw [hf, nd, rad]; /-> ⊢ (√(π * s) ^ 3)⁻¹ * rexp (-s⁻¹ * ‖x - P‖ ^ 2) = rexp (-‖x - P‖ ^ 2 / s) / √(π * s) ^ 3 -/ ring_nf
  --> h : ¬0 < s
  · exact ⟨0, fun k => absurd k h⟩
def gs (s : ℝ) (P : Space) : V := (gs_ex s P).choose
lemma gs_apply {s} (h : 0 < s) (P x) : gs s P x = nd s P x := (gs_ex s P).choose_spec h x

lemma vbd (f : V) : ∃ C, ∀ x, ‖f x‖ ≤ C := ⟨_, norm_le_seminorm ℝ f⟩
def Tame (w : Space → ℝ) : Prop := ∀ f g : V, Integrable fun x => w x * (f x * g x)
lemma tame_bd {w : Space → ℝ} (hm : Measurable w) (C : ℝ) (h : ∀ x, ‖w x‖ ≤ C) : Tame w := fun f g =>
  ((g.integrable (μ := volume)).bdd_mul f.continuous.aestronglyMeasurable (ae_of_all _ (vbd f).choose_spec)).bdd_mul
    hm.aestronglyMeasurable (ae_of_all _ h)
lemma tame_int {w : Space → ℝ} (h : Integrable w) : Tame w := fun f g => by
  --> ⊢ Integrable (fun x => w x * (f x * g x)) volume
  simpa only [mul_assoc] using (h.mul_bdd f.continuous.aestronglyMeasurable (ae_of_all _ (vbd f).choose_spec)).mul_bdd
    g.continuous.aestronglyMeasurable (ae_of_all _ (vbd g).choose_spec)
lemma tame_one : Tame fun _ => 1 := tame_bd measurable_const 1 (by simp)
lemma Tame.lin {u w} (h : Tame u) (k : Tame w) (a b : ℝ) : Tame fun x => a * u x - b * w x := fun f g =>
  (((h f g).const_mul a).sub ((k f g).const_mul b)).congr (ae_of_all _ fun x => by simp; /-> ⊢ a * (u x * (f x * g x)) - b * (w x * (f x * g x)) = (a * u x - b * w x) * (f x * g x) -/ ring)
lemma tame_coul (R : Space) : Tame fun x => 1 / ‖x - R‖ := …  -- left out, as it's proved elsewhere

abbrev BF := V →ₗ[ℝ] V →ₗ[ℝ] ℝ
def wf {w} (h : Tame w) : BF := LinearMap.mk₂ ℝ (fun f g => ∫ x, w x * (f x * g x))
  (fun f f' g => by rw [← integral_add (h _ _) (h _ _)]; congr; ext; simp; /-> x✝ : Space  ⊢ w x✝ * ((f x✝ + f' x✝) * g x✝) = w x✝ * (f x✝ * g x✝) + w x✝ * (f' x✝ * g x✝) -/ ring)
  (fun c f g => by rw [← integral_smul]; congr; ext; simp; /-> x✝ : Space  ⊢ w x✝ * (c * f x✝ * g x✝) = c * (w x✝ * (f x✝ * g x✝)) -/ ring)
  (fun f f' g => by rw [← integral_add (h _ _) (h _ _)]; congr; ext; simp; /-> x✝ : Space  ⊢ w x✝ * (f x✝ * (f' x✝ + g x✝)) = w x✝ * (f x✝ * f' x✝) + w x✝ * (f x✝ * g x✝) -/ ring)
  (fun c f g => by rw [← integral_smul]; congr; ext; simp; /-> x✝ : Space  ⊢ w x✝ * (f x✝ * (c * g x✝)) = c * (w x✝ * (f x✝ * g x✝)) -/ ring)
lemma wf_hi {w} (h : Tame w) (f g : V) : HI (fun x => w x * (f x * g x)) (wf h f g) := ⟨h f g, rfl⟩
lemma wf_comm {w} (h : Tame w) (f g : V) : wf h f g = wf h g f := by simp [wf, mul_comm]
def ip : BF := wf tame_one
lemma ip_hi (f g : V) : HI (fun x => f x * g x) (ip f g) := (wf_hi tame_one f g).cg (by simp) rfl
lemma ip_comm (f g : V) : ip f g = ip g f := wf_comm _ _ _
lemma ip_nn (f : V) : 0 ≤ ip f f := (ip_hi f f).2 ▸ integral_nonneg fun _ => mul_self_nonneg _
def ek (k : Fin 3) : Space := EuclideanSpace.single k 1
def dk (k : Fin 3) : V →ₗ[ℝ] V := (lineDerivOpCLM ℝ V (ek k) : V →L[ℝ] V)
lemma dk_apply (k) (f : V) (x) : dk k f x = fderiv ℝ f x (ek k) := rfl
def kin : BF := (1 / 2 : ℝ) • ∑ k, ip.compl₁₂ (dk k) (dk k)
lemma kin_eq (f g : V) : kin f g = 1 / 2 * ∑ k, ip (dk k f) (dk k g) := by simp [kin]
lemma kin_hi (f g : V) : HI (fun x => ∑ k, dk k f x * dk k g x) (2 * kin f g) :=
  (HI.sum fun k _ => ip_hi _ _).cg (fun _ => rfl) (by rw [kin_eq]; /-> ⊢ 2 * (1 / 2 * ∑ k, (ip ((dk k) f)) ((dk k) g)) = ∑ i, (ip ((dk i) f)) ((dk i) g) -/ ring)
lemma kin_comm (f g : V) : kin f g = kin g f := by simp only [kin_eq, ip_comm]
lemma kin_nn (f : V) : 0 ≤ kin f f := by
  rw [kin_eq]; /-> ⊢ 0 ≤ 1 / 2 * ∑ k, (ip ((dk k) f)) ((dk k) f) -/ exact mul_nonneg (by norm_num) (Finset.sum_nonneg fun _ _ => ip_nn _)
attribute [irreducible] wf ip kin
lemma ip_gs {s t} (hs : 0 < s) (ht : 0 < t) (P R) : ip (gs s P) (gs t R) = nd (s + t) P R := by
  rw [← (ip_hi _ _).2, ← (nd_nd hs ht P R).2]; /-> ⊢ ∫ (x : Space), (fun x => (gs s P) x * (gs t R) x) x = ∫ (x : Space), (fun x => nd s P x * nd t R x) x -/ simp only [gs_apply hs, gs_apply ht]

lemma d_nsq (R x : Space) : ∃ L : Space →L[ℝ] ℝ, HasFDerivAt (fun x => ‖x - R‖ ^ 2) L x ∧ ∀ k, L (ek k) = 2 * (x k - R k) :=
  ⟨_, ((hasFDerivAt_id x).sub_const R).norm_sq, fun k => by simp [ek, EuclideanSpace.inner_single_right]⟩
lemma dk_gs {s} (hs : 0 < s) (P : Space) (k x) : dk k (gs s P) x = -(2 / s) * (x k - P k) * nd s P x := by
  obtain ⟨L, h, e⟩ := d_nsq P x
  --> L : Space →L[ℝ] ℝ;  h : HasFDerivAt (fun x => ‖x - P‖ ^ 2) L x
  --> e : ∀ (k : Fin 3), L (ek k) = 2 * (x.ofLp k - P.ofLp k)
  have d : HasDerivAt (rad s) _ (‖x - P‖ ^ 2) := ((hasDerivAt_id' _).fun_neg.div_const s).exp.div_const _
  --> d : HasDerivAt (rad s) (rexp (-‖x - P‖ ^ 2 / s) * (-1 / s) / √(π * s) ^ 3) (‖x - P‖ ^ 2)
  have : HasFDerivAt (nd s P) _ x := d.comp_hasFDerivAt x h
  --> this : HasFDerivAt (nd s P) ((rexp (-‖x - P‖ ^ 2 / s) * (-1 / s) / √(π * s) ^ 3) • L) x
  rw [dk_apply, funext (gs_apply hs P), this.fderiv]; simp only [ContinuousLinearMap.smul_apply, e, nd, rad, smul_eq_mul]; /-> ⊢ rexp (-‖x - P‖ ^ 2 / s) * (-1 / s) / √(π * s) ^ 3 * (2 * (x.ofLp k - P.ofLp k)) = -(2 / s) * (x.ofLp k - P.ofLp k) * (rexp (-‖x - P‖ ^ 2 / s) / √(π * s) ^ 3) -/ ring
lemma kin_gs {s t} (hs : 0 < s) (ht : 0 < t) (P R) :
    kin (gs s P) (gs t R) = nd (s + t) P R * ((3 - 2 * ‖P - R‖ ^ 2 / (s + t)) / (s + t)) := by
  have h (A) := (avg_pol 2 (fun j => j)).one (s := s * t / (s + t)) (by positivity) (ctr s t P R) A
  --> h : ∀ (A : Space), HI (fun x => ‖x - A‖ * pol 2 (fun j => ↑j) ‖x - A‖ * nd (s * t / (s + t)) (ctr s t P R) x) (kav 2 (fun j => ↑j) (s * t / (s + t)) (‖ctr s t P R - A‖ ^ 2))
  have h2 := ((((h P).add (h R)).sub ((nd_int (s := s * t / (s + t)) (by positivity) (ctr s t P R)).mul (‖P - R‖ ^ 2))).mul
    (2 / (s * t) * nd (s + t) P R))
  have := (h2.cg (g := fun x => ∑ k, dk k (gs s P) x * dk k (gs t R) x) (fun x => by
    --> x : Space
    --> ⊢ ∑ k, ((dk k) (gs s P)) x * ((dk k) (gs t R)) x = 2 / (s * t) * nd (s + t) P R * (‖x - P‖ * pol 2 (fun j => ↑j) ‖x - P‖ * nd (s * t / (s + t)) (ctr s t P R) x + ‖x - R‖ * pol 2 (fun j => ↑j) ‖x - R‖ * nd (s * t / (s + t)) (ctr s t P R) x - ‖P - R‖ ^ 2 * nd (s * t / (s + t)) (ctr s t P R) x)
    have e (r : ℝ) : r * pol 2 (fun j => j) r = r ^ 2 := by simp [pol, Finset.sum_range_succ]; /-> ⊢ r * r = r ^ 2 -/ ring
    simp only [e, dk_gs hs, dk_gs ht, Fin.sum_univ_three]
    --> ⊢ -(2 / s) * (x.ofLp 0 - P.ofLp 0) * nd s P x * (-(2 / t) * (x.ofLp 0 - R.ofLp 0) * nd t R x) + -(2 / s) * (x.ofLp 1 - P.ofLp 1) * nd s P x * (-(2 / t) * (x.ofLp 1 - R.ofLp 1) * nd t R x) + -(2 / s) * (x.ofLp 2 - P.ofLp 2) * nd s P x * (-(2 / t) * (x.ofLp 2 - R.ofLp 2) * nd t R x) = 2 / (s * t) * nd (s + t) P R * (‖x - P‖ ^ 2 * … + ‖x - R‖ ^ 2 * … - …)
    trans 2 / (s * t) * (‖x - P‖ ^ 2 + ‖x - R‖ ^ 2 - ‖P - R‖ ^ 2) * (nd s P x * nd t R x)
    --> ⊢ … = 2 / (s * t) * (‖x - P‖ ^ 2 + ‖x - R‖ ^ 2 - ‖P - R‖ ^ 2) * (nd s P x * nd t R x)
    · simp only [nsq, PiLp.sub_apply]; /-> ⊢ … = 2 / (s * t) * ((x.ofLp 0 - P.ofLp 0) ^ 2 + (x.ofLp 1 - P.ofLp 1) ^ 2 + (x.ofLp 2 - P.ofLp 2) ^ 2 + ((x.ofLp 0 - R.ofLp 0) ^ 2 + (x.ofLp 1 - R.ofLp 1) ^ 2 + (x.ofLp 2 - R.ofLp 2) ^ 2) - ((P.ofLp 0 - R.ofLp 0) ^ 2 + (P.ofLp 1 - R.ofLp 1) ^ 2 + (P.ofLp 2 - R.ofLp 2) ^ 2)) * (nd s P x * nd t R x) -/ ring
    --> ⊢ 2 / (s * t) * (‖x - P‖ ^ 2 + ‖x - R‖ ^ 2 - ‖P - R‖ ^ 2) * (nd s P x * nd t R x) = …
    · rw [nd_mul hs ht]; ring) rfl).2
  --> this : ∫ (x : Space), (fun x => ∑ k, ((dk k) (gs s P)) x * ((dk k) (gs t R)) x) x = 2 / (s * t) * nd (s + t) P R * (kav 2 (fun j => ↑j) (s * t / (s + t)) (‖ctr s t P R - P‖ ^ 2) + kav 2 (fun j => ↑j) (s * t / (s + t)) (‖ctr s t P R - R‖ ^ 2) - ‖P - R‖ ^ 2 * 1)
  rw [(kin_hi _ _).2] at this
  --> this : 2 * (kin (gs s P)) (gs t R) = …
  apply mul_left_cancel₀ two_ne_zero
  --> ⊢ 2 * (kin (gs s P)) (gs t R) = 2 * (nd (s + t) P R * ((3 - 2 * ‖P - R‖ ^ 2 / (s + t)) / (s + t)))
  rw [this]
  --> ⊢ 2 / (s * t) * nd (s + t) P R * (kav 2 (fun j => ↑j) (s * t / (s + t)) (‖ctr s t P R - P‖ ^ 2) + kav 2 (fun j => ↑j) (s * t / (s + t)) (‖ctr s t P R - R‖ ^ 2) - ‖P - R‖ ^ 2 * 1) = …
  simp [kav, Finset.sum_range_succ, mom, mrec, nsq, ctr]; field_simp; ring

lemma hardy0 (R : Space) {δ : ℝ} (hδ : 0 < δ) (f : V) :
    ∃ v, HI (fun x => (‖x - R‖ ^ 2 + δ)⁻¹ * (f x * f x)) v ∧ v ≤ 8 * kin f f := by
  let u (x : Space) := (‖x - R‖ ^ 2 + δ)⁻¹
  have u0 (x) : 0 < u x := by simp only [u]; /-> ⊢ 0 < (‖x - R‖ ^ 2 + δ)⁻¹ -/ positivity
  have u1 (x) : u x ≤ δ⁻¹ := inv_anti₀ hδ (by simp)
  have u2 (x : Space) : ((x 0 - R 0) ^ 2 + (x 1 - R 1) ^ 2 + (x 2 - R 2) ^ 2) * u x ≤ 1 := by
    rw [mul_inv_le_iff₀ (by positivity), nsq]; /-> ⊢ … + (x.ofLp 2 - R.ofLp 2) ^ 2 ≤ 1 * ((x - R).ofLp 0 ^ 2 + (x - R).ofLp 1 ^ 2 + (x - R).ofLp 2 ^ 2 + δ) -/ simp [hδ.le]
  have u3 (x : Space) (k) : (x k - R k) ^ 2 * u x ≤ 1 := le_trans (mul_le_mul_of_nonneg_right (by
    --> x : Space;  k : Fin 3
    --> ⊢ (x.ofLp k - R.ofLp k) ^ 2 ≤ (x.ofLp 0 - R.ofLp 0) ^ 2 + (x.ofLp 1 - R.ofLp 1) ^ 2 + (x.ofLp 2 - R.ofLp 2) ^ 2
    rw [← Fin.sum_univ_three (fun k => (x k - R k) ^ 2)]
    --> ⊢ (x.ofLp k - R.ofLp k) ^ 2 ≤ ∑ i, (x.ofLp i - R.ofLp i) ^ 2
    exact Finset.single_le_sum (f := fun k => (x k - R k) ^ 2) (fun _ _ => sq_nonneg _) (Finset.mem_univ k)) (u0 x).le) (u2 x)
  have um : Measurable u := by fun_prop
  have tu : Tame u := tame_bd um _ fun x => (Real.norm_of_nonneg (u0 x).le).trans_le (u1 x)
  have H (k : Fin 3) : HI (fun x => (u x - 2 * (x k - R k) ^ 2 * u x ^ 2) * (f x * f x) + 2 * ((x k - R k) * u x * (f x * dk k f x))) 0 := by
    have t1 : Tame fun x => (x k - R k) * u x := tame_bd (by fun_prop) (√δ⁻¹) fun x =>
      abs_le_sqrt (by nlinarith [u0 x, u1 x, u3 x k])
    have t2 : Tame fun x => u x - 2 * (x k - R k) ^ 2 * u x ^ 2 := tame_bd (by fun_prop) δ⁻¹ fun x =>
      abs_le.2 ⟨by nlinarith [u0 x, u1 x, u3 x k], by nlinarith [u1 x, sq_nonneg ((x k - R k) * u x)]⟩
    have d1 (x : Space) : DifferentiableAt ℝ (fun x : Space => (x k - R k) * u x) x ∧
        fderiv ℝ (fun x : Space => (x k - R k) * u x) x (ek k) = u x - 2 * (x k - R k) ^ 2 * u x ^ 2 := by
      obtain ⟨L, h, e⟩ := d_nsq R x
      --> L : Space →L[ℝ] ℝ;  h : HasFDerivAt (fun x => ‖x - R‖ ^ 2) L x
      --> e : ∀ (k : Fin 3), L (ek k) = 2 * (x.ofLp k - R.ofLp k)
      have a : HasFDerivAt u _ x := (hasDerivAt_inv (by positivity)).comp_hasFDerivAt x (h.add_const δ)
      --> a : HasFDerivAt u (-((‖x - R‖ ^ 2 + δ) ^ 2)⁻¹ • L) x
      have b : HasFDerivAt (fun x : Space => (x k - R k) * u x) _ x := ((EuclideanSpace.proj k : Space →L[ℝ] ℝ).hasFDerivAt.sub_const (R k)).fun_mul a
      --> b : HasFDerivAt (fun x => (x.ofLp k - R.ofLp k) * u x) (((EuclideanSpace.proj k) x - R.ofLp k) • -((‖x - R‖ ^ 2 + δ) ^ 2)⁻¹ • L + u x • EuclideanSpace.proj k) x
      refine ⟨b.differentiableAt, ?_⟩
      --> ⊢ (fderiv ℝ (fun x => (x.ofLp k - R.ofLp k) * u x) x) (ek k) = u x - 2 * (x.ofLp k - R.ofLp k) ^ 2 * u x ^ 2
      rw [b.fderiv]; simp [e]; simp [ek, u]; /-> ⊢ -((x.ofLp k - R.ofLp k) * (((‖x - R‖ ^ 2 + δ) ^ 2)⁻¹ * (2 * (x.ofLp k - R.ofLp k)))) + (‖x - R‖ ^ 2 + δ)⁻¹ = (‖x - R‖ ^ 2 + δ)⁻¹ - 2 * (x.ofLp k - R.ofLp k) ^ 2 * ((‖x - R‖ ^ 2 + δ) ^ 2)⁻¹ -/ ring
    have d2 (x) : fderiv ℝ (fun x => f x * f x) x (ek k) = 2 * (f x * dk k f x) := by
      rw [((f.hasFDerivAt x).fun_mul (f.hasFDerivAt x)).fderiv]; simp [dk_apply]; /-> ⊢ f x * (fderiv ℝ (⇑f) x) (ek k) + f x * (fderiv ℝ (⇑f) x) (ek k) = 2 * (f x * (fderiv ℝ (⇑f) x) (ek k)) -/ ring
    have := integral_mul_fderiv_eq_neg_fderiv_mul_of_integrable (μ := volume) (f := fun x : Space => (x k - R k) * u x) (g := fun x => f x * f x) (v := ek k)
      (by simp only [fun x => (d1 x).2]; exact t2 f f) (by simp only [d2, mul_left_comm _ (2:ℝ)]; exact (t1 _ _).const_mul 2) (t1 f f)
      (fun x _ => (d1 x).1) (fun x _ => f.differentiableAt.mul f.differentiableAt)
    --> this : ∫ (x : Space), (x.ofLp k - R.ofLp k) * u x * (fderiv ℝ (fun x => f x * f x) x) (ek k) = -∫ (x : Space), (fderiv ℝ (fun x => (x.ofLp k - R.ofLp k) * u x) x) (ek k) * (f x * f x)
    simp only [fun x => (d1 x).2, d2, mul_left_comm _ (2:ℝ), integral_const_mul] at this
    --> this : 2 * ∫ (a : Space), (a.ofLp k - R.ofLp k) * u a * (f a * ((dk k) f) a) = -∫ (x : Space), (u x - 2 * (x.ofLp k - R.ofLp k) ^ 2 * u x ^ 2) * (f x * f x)
    rw [(wf_hi t1 _ _).2, (wf_hi t2 _ _).2] at this
    --> this : 2 * ((wf t1) f) ((dk k) f) = -((wf t2) f) f
    exact ((wf_hi t2 f f).add ((wf_hi t1 f (dk k f)).mul 2)).cg (fun _ => rfl) (by linarith)
  refine ⟨_, wf_hi tu f f, ?_⟩
  --> ⊢ ((wf tu) f) f ≤ 8 * (kin f) f
  have := (wf_hi tu f f).le' (((kin_hi f f).mul 4).add ((((H 0).add (H 1)).add (H 2)).mul 2)) (fun x => by
    --> x : Space  ⊢ (long)
    have a (k) := sq_nonneg (2 * dk k f x + (x k - R k) * u x * f x)
    --> a : ∀ (k : Fin 3), 0 ≤ (2 * ((dk k) f) x + (x.ofLp k - R.ofLp k) * u x * f x) ^ 2  ⊢ (long)
    have b := mul_le_mul_of_nonneg_left (u2 x) (mul_nonneg (u0 x).le (mul_self_nonneg (f x)))
    --> b : u x * (f x * f x) * (((x.ofLp 0 - R.ofLp 0) ^ 2 + (x.ofLp 1 - R.ofLp 1) ^ 2 + (x.ofLp 2 - R.ofLp 2) ^ 2) * u x) ≤ u x * (f x * f x) * 1
    --> ⊢ (long)
    have c := mul_nonneg (u0 x).le (mul_self_nonneg (f x))
    --> c : 0 ≤ u x * (f x * f x)  ⊢ (long)
    rw [Fin.sum_univ_three]; linarith [a 0, a 1, a 2])
  --> this : ((wf tu) f) f ≤ 4 * (2 * (kin f) f) + 2 * (0 + 0 + 0)
  linarith

lemma hardy (R : Space) {r : ℝ} (hr : 0 < r) (f : V) :
    ∃ v, HI (fun x => 1 / max ‖x - R‖ r * (f x * f x)) v ∧ wf (tame_coul R) f f ≤ v + 2 * r * kin f f := by
  have t : Tame fun x => 1 / max ‖x - R‖ r := tame_bd (by fun_prop) (1 / r) fun x => by
    --> x : Space  ⊢ ‖1 / max ‖x - R‖ r‖ ≤ 1 / r
    rw [Real.norm_of_nonneg (by positivity)]; gcongr; /-> ⊢ r ≤ max ‖x - R‖ r -/ simp
  refine ⟨_, wf_hi t f f, ?_⟩
  --> ⊢ ((wf ⋯) f) f ≤ ((wf t) f) f + 2 * r * (kin f) f
  have fc := f.continuous
  --> fc : Continuous ⇑f
  let F (δ : ℝ) (x : Space) := 1 / √(‖x - R‖ ^ 2 + δ) * (f x * f x)
  have le (δ : ℝ) (h : 0 < δ) (x : Space) : ‖x - R‖ ≤ √(‖x - R‖ ^ 2 + δ) := le_sqrt_of_sq_le (by linarith)
  have ae : ∀ᵐ x : Space, 0 < ‖x - R‖ := (Measure.ae_ne volume R).mono fun x h => by simpa [sub_eq_zero]
  have m (δ) : AEStronglyMeasurable (F δ) volume := Measurable.aestronglyMeasurable (by fun_prop)
  have b (δ : ℝ) (h : 0 < δ) : ∀ᵐ x, ‖F δ x‖ ≤ 1 / ‖x - R‖ * (f x * f x) := ae.mono fun x hx => by
    --> δ : ℝ;  h : 0 < δ;  x : Space;  hx : 0 < ‖x - R‖  ⊢ ‖F δ x‖ ≤ 1 / ‖x - R‖ * (f x * f x)
    have := mul_self_nonneg (f x)
    --> this : 0 ≤ f x * f x
    simp only [F]; rw [Real.norm_of_nonneg (by positivity)]; gcongr; /-> ⊢ ‖x - R‖ ≤ √(‖x - R‖ ^ 2 + δ) -/ exact le δ h x
  rw [← (wf_hi _ f f).2]
  --> ⊢ ∫ (x : Space), (fun x => 1 / ‖x - R‖ * (f x * f x)) x ≤ ((wf t) f) f + 2 * r * (kin f) f
  refine le_of_tendsto (tendsto_integral_filter_of_dominated_convergence (l := nhdsWithin 0 (Set.Ioi 0)) (F := F) _
    (.of_forall m) (eventually_nhdsWithin_of_forall b) (tame_coul R f f) (ae.mono fun x hx => ?_))
    (eventually_nhdsWithin_of_forall fun δ (hδ : 0 < δ) => ?_)
  --> x : Space;  hx : 0 < ‖x - R‖
  --> ⊢ Filter.Tendsto (fun n => F n x) (nhdsWithin 0 (Set.Ioi 0)) (nhds (1 / ‖x - R‖ * (f x * f x)))
  · have : ContinuousAt (fun δ => F δ x) 0 := by simp only [F]; /-> ⊢ ContinuousAt (fun δ => 1 / √(‖x - R‖ ^ 2 + δ) * (f x * f x)) 0 -/ fun_prop (disch := positivity)
    simpa [F] using this.tendsto.mono_left (nhdsWithin_le_nhds (s := Set.Ioi 0))
  --> δ : ℝ;  hδ : 0 < δ  ⊢ ∫ (a : Space), F δ a ≤ ((wf t) f) f + 2 * r * (kin f) f
  obtain ⟨v, h1, h2⟩ := hardy0 R hδ f
  --> v : ℝ;  h1 : HI (fun x => (‖x - R‖ ^ 2 + δ)⁻¹ * (f x * f x)) v;  h2 : v ≤ 8 * (kin f) f
  have := (HI.of ((tame_coul R f f).mono' (m δ) (b δ hδ))).le' ((wf_hi t f f).add (h1.mul (r / 4))) (fun x => by
    --> x : Space  ⊢ F δ x ≤ 1 / max ‖x - R‖ r * (f x * f x) + r / 4 * ((‖x - R‖ ^ 2 + δ)⁻¹ * (f x * f x))
    simp only [F]; rw [← mul_assoc (r / 4), ← add_mul]
    --> ⊢ 1 / √(‖x - R‖ ^ 2 + δ) * (f x * f x) ≤ (1 / max ‖x - R‖ r + r / 4 * (‖x - R‖ ^ 2 + δ)⁻¹) * (f x * f x)
    refine mul_le_mul_of_nonneg_right ?_ (mul_self_nonneg _)
    --> ⊢ 1 / √(‖x - R‖ ^ 2 + δ) ≤ 1 / max ‖x - R‖ r + r / 4 * (‖x - R‖ ^ 2 + δ)⁻¹
    have l := le δ hδ x
    --> l : ‖x - R‖ ≤ √(‖x - R‖ ^ 2 + δ)
    have p : 0 < √(‖x - R‖ ^ 2 + δ) := by positivity
    conv_rhs => rw [← sq_sqrt (x := ‖x - R‖ ^ 2 + δ) (by positivity)]
    --> ⊢ 1 / √(‖x - R‖ ^ 2 + δ) ≤ 1 / max ‖x - R‖ r + r / 4 * (√(‖x - R‖ ^ 2 + δ) ^ 2)⁻¹
    generalize √(‖x - R‖ ^ 2 + δ) = z at l p ⊢
    --> z : ℝ;  l : ‖x - R‖ ≤ z;  p : 0 < z  ⊢ 1 / z ≤ 1 / max ‖x - R‖ r + r / 4 * (z ^ 2)⁻¹
    rcases le_total ‖x - R‖ r with h | h
    --> h : ‖x - R‖ ≤ r
    · rw [max_eq_right h]; field_simp; /-> ⊢ z * r * 4 ≤ z ^ 2 * 4 + r ^ 2 -/ nlinarith [sq_nonneg (2 * z - r)]
    --> h : r ≤ ‖x - R‖
    · rw [max_eq_left h]; /-> ⊢ 1 / z ≤ 1 / ‖x - R‖ + r / 4 * (z ^ 2)⁻¹ -/ exact le_add_of_le_of_nonneg (one_div_le_one_div_of_le (by linarith) l) (by positivity))
  --> this : ∫ (x : Space), F δ x ≤ ((wf t) f) f + r / 4 * v
  nlinarith

def BM {X : Type*} [MeasurableSpace X] (f : X → ℝ) : Prop := Measurable f ∧ ∃ C, ∀ x, ‖f x‖ ≤ C
section
variable {X Y : Type*} [MeasurableSpace X] [MeasurableSpace Y] {μ : Measure X} {ν : Measure Y}
  [IsProbabilityMeasure μ] [IsProbabilityMeasure ν] {f g : X → ℝ}
lemma BM.int (h : BM f) : Integrable f μ := Integrable.of_bound h.1.aestronglyMeasurable _ (ae_of_all _ h.2.choose_spec)
lemma BM.comp (h : BM f) {T : Y → X} (m : Measurable T) : BM fun y => f (T y) := ⟨h.1.comp m, _, fun _ => h.2.choose_spec _⟩
lemma BM.sq (h : BM f) : BM fun x => f x ^ 2 :=
  ⟨h.1.pow_const 2, h.2.choose ^ 2, fun x => by rw [norm_pow]; gcongr; exact h.2.choose_spec x⟩
lemma BM.sub (h : BM f) (k : BM g) : BM fun x => f x - g x :=
  ⟨h.1.sub k.1, _, fun x => norm_sub_le_of_le (h.2.choose_spec x) (k.2.choose_spec x)⟩
lemma BM.add (h : BM f) (k : BM g) : BM fun x => f x + g x :=
  ⟨h.1.add k.1, _, fun x => norm_add_le_of_le (h.2.choose_spec x) (k.2.choose_spec x)⟩
lemma BM.part {f : X × Y → ℝ} (h : BM f) : BM fun x => ∫ y, f (x, y) ∂ν := …  -- left out, as it's much like another proof
def vr (μ : Measure X) (f : X → ℝ) : ℝ := (∫ x, f x ^ 2 ∂μ) - (∫ x, f x ∂μ) ^ 2
lemma vr_eq (h : BM f) (c : ℝ) : ∫ x, (f x - c) ^ 2 ∂μ = vr μ f + ((∫ x, f x ∂μ) - c) ^ 2 := by
  have i : Integrable (fun x => 2 * f x * c) μ := (h.int.const_mul 2).mul_const c
  simp only [sub_sq]
  --> ⊢ ∫ (x : X), f x ^ 2 - 2 * f x * c + c ^ 2 ∂μ = vr μ f + ((∫ (x : X), f x ∂μ) ^ 2 - (2 * ∫ (x : X), f x ∂μ) * c + c ^ 2)
  rw [integral_add (by exact h.sq.int.sub i) (integrable_const _), integral_sub h.sq.int i, integral_mul_const, integral_const_mul, vr]
  --> ⊢ ∫ (a : X), f a ^ 2 ∂μ - (2 * ∫ (a : X), f a ∂μ) * c + ∫ (a : X), c ^ 2 ∂μ = ∫ (x : X), f x ^ 2 ∂μ - (∫ (x : X), f x ∂μ) ^ 2 + …
  simp; /-> ⊢ … + c ^ 2 = ∫ (a : X), f a ^ 2 ∂μ - (∫ (a : X), f a ∂μ) ^ 2 + ((∫ (a : X), f a ∂μ) ^ 2 - (2 * ∫ (a : X), f a ∂μ) * c + c ^ 2) -/ ring
lemma vr_nn (h : BM f) : 0 ≤ vr μ f := by
  have := vr_eq (μ := μ) h (∫ x, f x ∂μ); simp at this; rw [← this]; /-> this : ∫ (x : X), (f x - ∫ (x : X), f x ∂μ) ^ 2 ∂μ = vr μ f  ⊢ 0 ≤ ∫ (x : X), (f x - ∫ (x : X), f x ∂μ) ^ 2 ∂μ -/ positivity
lemma tens {f g h : X × Y → ℝ} (bf : BM f) (bg : BM g) (bh : BM h)
    (h1 : ∀ y, vr μ (fun x => f (x, y)) ≤ ∫ x, g (x, y) ∂μ) (h2 : ∀ x, vr ν (fun y => f (x, y)) ≤ ∫ y, h (x, y) ∂ν) :
    vr (μ.prod ν) f ≤ ∫ p, g p + h p ∂μ.prod ν := …  -- left out, as it's proved elsewhere
end

lemma gmeas {s : ℝ} (hs : 0 < s) : ∃ μ : Measure ℝ, IsProbabilityMeasure μ ∧
    ∀ f : ℝ → ℝ, ∫ x, f x ∂μ = ∫ x : ℝ, (√(π * s))⁻¹ * (exp (-x ^ 2 / s) * f x) := by
  refine ⟨ProbabilityTheory.gaussianReal 0 (s / 2).toNNReal, inferInstance, fun f => ?_⟩
  --> f : ℝ → ℝ  ⊢ ∫ (x : ℝ), f x ∂ProbabilityTheory.gaussianReal 0 (s / 2).toNNReal = …
  rw [ProbabilityTheory.integral_gaussianReal_eq_integral_smul (by simpa)]
  --> ⊢ ∫ (x : ℝ), ProbabilityTheory.gaussianPDFReal 0 (s / 2).toNNReal x • f x = …
  congr; ext x
  --> x : ℝ
  --> ⊢ ProbabilityTheory.gaussianPDFReal 0 (s / 2).toNNReal x • f x = (√(π * s))⁻¹ * (rexp (-x ^ 2 / s) * f x)
  rw [ProbabilityTheory.gaussianPDFReal, Real.coe_toNNReal _ (by positivity), smul_eq_mul]; /-> ⊢ (√(2 * π * (s / 2)))⁻¹ * rexp (-(x - 0) ^ 2 / (2 * (s / 2))) * f x = (√(π * s))⁻¹ * (rexp (-x ^ 2 / s) * f x) -/ ring_nf

lemma poin1 {s : ℝ} (hs : 0 < s) {μ : Measure ℝ} [IsProbabilityMeasure μ]
    (hμ : ∀ f : ℝ → ℝ, ∫ x, f x ∂μ = ∫ x : ℝ, (√(π * s))⁻¹ * (exp (-x ^ 2 / s) * f x)) {f g : ℝ → ℝ}
    (bf : BM f) (bg : BM g) (cg : Continuous g) (d : ∀ x, HasDerivAt f (g x) x) : vr μ f ≤ ∫ x, s / 2 * g x ^ 2 ∂μ := by
  let F (x : ℝ) := ∫ t in 0..x, g t ^ 2
  have dF (x) : HasDerivAt F (g x ^ 2) x := ((cg.pow 2).integral_hasStrictDerivAt 0 x).hasDerivAt
  have cF : Continuous F := continuous_iff_continuousAt.2 fun x => (dF x).continuousAt
  obtain ⟨C, hC⟩ := bg.sq.2
  --> C : ℝ;  hC : ∀ (x : ℝ), ‖(fun x => g x ^ 2) x‖ ≤ C
  have iF (n : ℕ) : Integrable fun x : ℝ => exp (-x ^ 2 / s) * (x ^ n * F x) := by
    refine ((gint hs 0 (n + 1)).norm.const_mul C).mono' (by fun_prop) (ae_of_all _ fun x => ?_)
    --> x : ℝ  ⊢ ‖rexp (-x ^ 2 / s) * (x ^ n * F x)‖ ≤ C * ‖x ^ (n + 1) * rexp (-x ^ 2 / s) * rexp (0 * x)‖
    have : ‖F x‖ ≤ C * |x - 0| := intervalIntegral.norm_integral_le_of_norm_le_const fun t _ => hC t
    simp only [norm_mul]; grw [this]; simp; apply le_of_eq; /-> ⊢ rexp (-x ^ 2 / s) * (|x| ^ n * (C * |x|)) = C * (|x| ^ (n + 1) * rexp (-x ^ 2 / s)) -/ ring
  have ig : Integrable fun x : ℝ => exp (-x ^ 2 / s) * g x ^ 2 :=
    Integrable.mul_bdd (by simpa using gint hs 0 0) (by fun_prop) (ae_of_all _ hC)
  have z := integral_eq_zero_of_hasDerivAt_of_integrable (f := fun x : ℝ => exp (-x ^ 2 / s) * F x)
    (f' := fun x : ℝ => exp (-x ^ 2 / s) * g x ^ 2 - 2 / s * (exp (-x ^ 2 / s) * (x ^ 1 * F x)))
    (fun x => (((hasDerivAt_pow 2 x).fun_neg.div_const s).exp.fun_mul (dF x)).congr_deriv (by simp; /-> x : ℝ  ⊢ rexp (-x ^ 2 / s) * (-(2 * x) / s) * F x + rexp (-x ^ 2 / s) * g x ^ 2 = rexp (-x ^ 2 / s) * g x ^ 2 - 2 / s * (rexp (-x ^ 2 / s) * (x * F x)) -/ ring))
    (ig.sub ((iF 1).const_mul _)) (by simpa using iF 0)
  --> z : ∫ (x : ℝ), rexp (-x ^ 2 / s) * g x ^ 2 - 2 / s * (rexp (-x ^ 2 / s) * (x ^ 1 * F x)) = 0
  rw [integral_sub ig ((iF 1).const_mul _), integral_const_mul, sub_eq_zero] at z
  --> z : ∫ (a : ℝ), rexp (-a ^ 2 / s) * g a ^ 2 = 2 / s * ∫ (a : ℝ), rexp (-a ^ 2 / s) * (a ^ 1 * F a)
  have cs (x : ℝ) : (f x - f 0) ^ 2 ≤ x ^ 1 * F x := by
    have e : ∫ t in 0..x, g t = f x - f 0 := intervalIntegral.integral_eq_sub_of_hasDerivAt (fun t _ => d t) (cg.intervalIntegrable _ _)
    have p : 0 ≤ x * ∫ t in 0..x, (x * g t - (f x - f 0)) ^ 2 := by
      rcases le_total 0 x with h | h
      --> h : 0 ≤ x
      · exact mul_nonneg h (intervalIntegral.integral_nonneg h fun _ _ => sq_nonneg _)
      --> h : x ≤ 0
      · rw [intervalIntegral.integral_symm]
        --> ⊢ 0 ≤ x * -∫ (x_1 : ℝ) in x..0, (x * g x_1 - (f x - f 0)) ^ 2
        exact mul_nonneg_of_nonpos_of_nonpos h (neg_nonpos.2 (intervalIntegral.integral_nonneg h fun _ _ => sq_nonneg _))
    by_cases h : x = 0
    --> h : x = 0
    · simp [h]
    --> h : ¬x = 0
    generalize f x - f 0 = a at e p ⊢
    --> a : ℝ;  e : ∫ (t : ℝ) in 0..x, g t = a;  p : 0 ≤ x * ∫ (t : ℝ) in 0..x, (x * g t - a) ^ 2
    --> ⊢ a ^ 2 ≤ x ^ 1 * F x
    simp only [sub_sq, mul_pow] at p
    --> p : 0 ≤ x * ∫ (t : ℝ) in 0..x, x ^ 2 * g t ^ 2 - 2 * (x * g t) * a + a ^ 2
    rw [intervalIntegral.integral_add, intervalIntegral.integral_sub] at p
    --> p : 0 ≤ x * (((∫ (x_1 : ℝ) in 0..x, x ^ 2 * g x_1 ^ 2) - ∫ (x_1 : ℝ) in 0..x, 2 * (x * g x_1) * a) + ∫ (x : ℝ) in 0..x, a ^ 2)
    · simp [e] at p
      --> p : 0 ≤ x * ((x ^ 2 * ∫ (x : ℝ) in 0..x, g x ^ 2) - 2 * (x * a) * a + x * a ^ 2)
      apply le_of_mul_le_mul_left _ (by positivity : 0 < x ^ 2); simp only [F]; /-> ⊢ x ^ 2 * a ^ 2 ≤ x ^ 2 * (x ^ 1 * ∫ (t : ℝ) in 0..x, g t ^ 2) -/ linarith
    --> p : 0 ≤ x * ((∫ (x_1 : ℝ) in 0..x, x ^ 2 * g x_1 ^ 2 - 2 * (x * g x_1) * a) + ∫ (x : ℝ) in 0..x, a ^ 2)
    --> ⊢ IntervalIntegrable (fun x_1 => x ^ 2 * g x_1 ^ 2) volume 0 x
    all_goals exact Continuous.intervalIntegrable (by fun_prop) _ _
  calc _ ≤ ∫ x, (f x - f 0) ^ 2 ∂μ := by rw [vr_eq bf]; /-> ⊢ vr μ f ≤ vr μ f + (∫ (x : ℝ), f x ∂μ - f 0) ^ 2 -/ simp [sq_nonneg]
    _ ≤ ∫ x, x ^ 1 * F x ∂μ := by
      rw [hμ, hμ]
      --> ⊢ ∫ (x : ℝ), (√(π * s))⁻¹ * (rexp (-x ^ 2 / s) * (f x - f 0) ^ 2) ≤ ∫ (x : ℝ), (√(π * s))⁻¹ * (rexp (-x ^ 2 / s) * (x ^ 1 * F x))
      exact integral_mono_of_nonneg (ae_of_all _ fun x => by dsimp; positivity) ((iF 1).const_mul _) (ae_of_all _ fun x => by dsimp only; /-> x : ℝ  ⊢ (√(π * s))⁻¹ * (rexp (-x ^ 2 / s) * (f x - f 0) ^ 2) ≤ (√(π * s))⁻¹ * (rexp (-x ^ 2 / s) * (x ^ 1 * F x)) -/ grw [cs x])
    _ = _ := by
      rw [integral_const_mul, hμ, hμ, integral_const_mul, integral_const_mul, z]
      --> ⊢ (√(π * s))⁻¹ * ∫ (a : ℝ), rexp (-a ^ 2 / s) * (a ^ 1 * F a) = s / 2 * ((√(π * s))⁻¹ * (2 / s * ∫ (a : ℝ), rexp (-a ^ 2 / s) * (a ^ 1 * F a)))
      generalize ∫ x : ℝ, exp (-x ^ 2 / s) * (x ^ 1 * F x) = a; /-> a : ℝ  ⊢ (√(π * s))⁻¹ * a = s / 2 * ((√(π * s))⁻¹ * (2 / s * a)) -/ field_simp

end Q
end

noncomputable section
open Real MeasureTheory SchwartzMap LineDeriv FourierTransform
namespace Q

lemma gauss3 {s : ℝ} (hs : 0 < s) (P : Space) {μ : Measure ℝ} [IsProbabilityMeasure μ]
    (hμ : ∀ f : ℝ → ℝ, ∫ x, f x ∂μ = ∫ x : ℝ, (√(π * s))⁻¹ * (exp (-x ^ 2 / s) * f x))
    (T : ℝ × ℝ × ℝ → Space) (hT : T = fun p => P + p.1 • ek 0 + p.2.1 • ek 1 + p.2.2 • ek 2) {g : Space → ℝ} (bg : BM g) : HI (fun x => nd s P x * g x) (∫ p, g (T p) ∂μ.prod (μ.prod μ)) := by
    have mT : Measurable T := by rw [hT]; /-> ⊢ Measurable fun p => P + p.1 • ek 0 + p.2.1 • ek 1 + p.2.2 • ek 2 -/ exact Continuous.measurable (by fun_prop)
    have i : Integrable fun x => nd s P x * g x := (nd_int hs P).1.mul_bdd bg.1.aestronglyMeasurable (ae_of_all _ bg.2.choose_spec)
    have e (p) : e3.symm p - -P = T p := by
      obtain ⟨x, rfl⟩ := e3.surjective p
      --> x : Space  ⊢ e3.symm (e3 x) - -P = T (e3 x)
      rw [e3.symm_apply_apply]; ext k; /-> k : Fin 3  ⊢ (x - -P).ofLp k = (T (e3 x)).ofLp k -/ fin_cases k <;> simp [hT, e3_apply, ek, add_comm]
    have h := ((HI.of i).shift (-P)).comp e3_mp.symm e3.symm.measurableEmbedding
    --> h : HI (fun y => nd s P (e3.symm y - -P) * g (e3.symm y - -P)) (∫ (x : Space), nd s P x * g x)
    simp only [e] at h
    --> h : HI (fun y => nd s P (T y) * g (T y)) (∫ (x : Space), nd s P x * g x)
    refine ⟨i, ?_⟩
    --> ⊢ ∫ (x : Space), (fun x => nd s P x * g x) x = ∫ (p : ℝ × ℝ × ℝ), g (T p) ∂μ.prod (μ.prod μ)
    rw [← h.2, integral_prod _ (bg.comp mT).int, hμ]
    --> ⊢ ∫ (x : ℝ × ℝ × ℝ), (fun y => nd s P (T y) * g (T y)) x = ∫ (x : ℝ), (√(π * s))⁻¹ * (rexp (-x ^ 2 / s) * ∫ (y : ℝ × ℝ), g (T (x, y)) ∂μ.prod μ)
    refine (integral_prod _ h.1).trans (integral_congr_ae (h.1.prod_right_ae.mono fun x hx => ?_))
    --> x : ℝ;  hx : Integrable (fun y => nd s P (T (x, y)) * g (T (x, y))) volume
    --> ⊢ (fun x => ∫ (y : ℝ × ℝ), nd s P (T (x, y)) * g (T (x, y))) x = (fun x => …) x
    refine (integral_prod _ hx).trans ?_
    --> ⊢ ∫ (x_1 : ℝ) (y : ℝ), nd s P (T (x, x_1, y)) * g (T (x, x_1, y)) = …
    dsimp only
    --> ⊢ ∫ (x_1 : ℝ) (y : ℝ), nd s P (T (x, x_1, y)) * g (T (x, x_1, y)) = (√(π * s))⁻¹ * (rexp (-x ^ 2 / s) * ∫ (y : ℝ × ℝ), g (T (x, y)) ∂μ.prod μ)
    rw [integral_prod _ ((bg.comp mT).comp measurable_prodMk_left).int]
    --> ⊢ … = (√(π * s))⁻¹ * (rexp (-x ^ 2 / s) * ∫ (x_1 : ℝ), ∫ (y : ℝ), g (T (x, x_1, y)) ∂μ ∂μ)
    simp only [hμ, ← integral_const_mul]
    --> ⊢ … = ∫ (a : ℝ) (a_1 : ℝ), (√(π * s))⁻¹ * (rexp (-x ^ 2 / s) * ((√(π * s))⁻¹ * (rexp (-a ^ 2 / s) * ((√(π * s))⁻¹ * (rexp (-a_1 ^ 2 / s) * g (T (x, a, a_1)))))))
    congr; ext y; congr; ext z
    --> y z : ℝ
    --> ⊢ nd s P (T (x, y, z)) * g (T (x, y, z)) = (√(π * s))⁻¹ * (rexp (-x ^ 2 / s) * ((√(π * s))⁻¹ * (rexp (-y ^ 2 / s) * ((√(π * s))⁻¹ * (rexp (-z ^ 2 / s) * g (T (x, y, z)))))))
    rw [nd, rad, nsq]; simp [hT, ek, add_div, exp_add]; /-> ⊢ rexp (-z ^ 2 / s) * (rexp (-y ^ 2 / s) * rexp (-x ^ 2 / s)) / √(π * s) ^ 3 * g (P + x • EuclideanSpace.single 0 1 + y • EuclideanSpace.single 1 1 + z • EuclideanSpace.single 2 1) = (√(π * s))⁻¹ * (rexp (-x ^ 2 / s) * ((√(π * s))⁻¹ * (rexp (-y ^ 2 / s) * ((√(π * s))⁻¹ * (rexp (-z ^ 2 / s) * g (P + x • EuclideanSpace.single 0 1 + y • EuclideanSpace.single 1 1 + z • EuclideanSpace.single 2 1)))))) -/ ring

lemma poincare {s : ℝ} (hs : 0 < s) (P : Space) (f : V) :
    ∃ v, HI (fun x => nd s P x * (f x * f x - s / 2 * ∑ k, dk k f x * dk k f x)) v ∧ v ≤ ip (gs s P) f ^ 2 := by
  obtain ⟨μ, _, hμ⟩ := gmeas hs
  --> μ : Measure ℝ;  left✝ : IsProbabilityMeasure μ
  --> hμ : ∀ (f : ℝ → ℝ), ∫ (x : ℝ), f x ∂μ = ∫ (x : ℝ), (√(π * s))⁻¹ * (rexp (-x ^ 2 / s) * f x)
  obtain ⟨T, hT⟩ : ∃ T : ℝ × ℝ × ℝ → Space, T = fun p => P + p.1 • ek 0 + p.2.1 • ek 1 + p.2.2 • ek 2 := ⟨_, rfl⟩
  have mT : Measurable T := by rw [hT]; exact Continuous.measurable (by fun_prop)
  have b (g : V) : BM (g : Space → ℝ) := ⟨g.continuous.measurable, vbd g⟩
  have b2 (k) : BM fun x => s / 2 * dk k f x ^ 2 := by
    have := (b (√(s / 2) • dk k f)).sq
    --> this : BM fun x => (√(s / 2) • (dk k) f) x ^ 2
    simpa only [SchwartzMap.smul_apply, smul_eq_mul, mul_pow, sq_sqrt (half_pos hs).le] using this
  have p1 (k) (A : Space) : vr μ (fun t => f (A + t • ek k)) ≤ ∫ t, s / 2 * dk k f (A + t • ek k) ^ 2 ∂μ :=
    poin1 hs hμ (f := fun t => f (A + t • ek k)) (g := fun t => dk k f (A + t • ek k)) ((b f).comp (by fun_prop)) ((b (dk k f)).comp (by fun_prop)) ((dk k f).continuous.comp (by fun_prop)) fun t =>
      (f.hasFDerivAt (A + t • ek k)).comp_hasDerivAt t (f := fun t : ℝ => A + t • ek k) (f' := ek k) (by simpa using ((hasDerivAt_id t).smul_const (ek k)).const_add A)
  have := tens (μ := μ) (ν := μ.prod μ) ((b f).comp mT) ((b2 0).comp mT) (((b2 1).add (b2 2)).comp mT)
    (fun y => by
      --> y : ℝ × ℝ  ⊢ (vr μ fun x => f (T (x, y))) ≤ ∫ (x : ℝ), s / 2 * ((dk 0) f) (T (x, y)) ^ 2 ∂μ
      have e (t) : T (t, y) = P + y.1 • ek 1 + y.2 • ek 2 + t • ek 0 := by simp only [hT]; /-> ⊢ P + t • ek 0 + y.1 • ek 1 + y.2 • ek 2 = P + y.1 • ek 1 + y.2 • ek 2 + t • ek 0 -/ abel
      simp only [e]; /-> ⊢ (vr μ fun x => f (P + y.1 • ek 1 + y.2 • ek 2 + x • ek 0)) ≤ ∫ (x : ℝ), s / 2 * ((dk 0) f) (P + y.1 • ek 1 + y.2 • ek 2 + x • ek 0) ^ 2 ∂μ -/ apply p1)
    (fun x => by
      --> x : ℝ
      --> ⊢ (vr (μ.prod μ) fun y => f (T (x, y))) ≤ ∫ (y : ℝ × ℝ), s / 2 * ((dk 1) f) (T (x, y)) ^ 2 + s / 2 * ((dk 2) f) (T (x, y)) ^ 2 ∂μ.prod μ
      have m : Measurable fun y => T (x, y) := by fun_prop
      refine tens ((b f).comp m) ((b2 1).comp m) ((b2 2).comp m) (fun z => ?_) (fun y => by simp only [hT]; /-> y : ℝ  ⊢ (vr μ fun y_1 => f (P + x • ek 0 + y • ek 1 + y_1 • ek 2)) ≤ ∫ (y_1 : ℝ), s / 2 * ((dk 2) f) (P + x • ek 0 + y • ek 1 + y_1 • ek 2) ^ 2 ∂μ -/ exact p1 2 _)
      --> z : ℝ  ⊢ (vr μ fun x_1 => f (T (x, x_1, z))) ≤ ∫ (x_1 : ℝ), s / 2 * ((dk 1) f) (T (x, x_1, z)) ^ 2 ∂μ
      have e (t) : T (x, t, z) = P + x • ek 0 + z • ek 2 + t • ek 1 := by simp only [hT]; /-> ⊢ P + x • ek 0 + t • ek 1 + z • ek 2 = P + x • ek 0 + z • ek 2 + t • ek 1 -/ abel
      simp only [e]; /-> ⊢ (vr μ fun x_1 => f (P + x • ek 0 + z • ek 2 + x_1 • ek 1)) ≤ ∫ (x_1 : ℝ), s / 2 * ((dk 1) f) (P + x • ek 0 + z • ek 2 + x_1 • ek 1) ^ 2 ∂μ -/ apply p1)
  --> this : (vr (μ.prod (μ.prod μ)) fun y => f (T y)) ≤ ∫ (p : ℝ × ℝ × ℝ), s / 2 * ((dk 0) f) (T p) ^ 2 + (s / 2 * ((dk 1) f) (T p) ^ 2 + s / 2 * ((dk 2) f) (T p) ^ 2) ∂μ.prod (μ.prod μ)
  have tr {g} := @gauss3 s hs P μ _ hμ T hT g
  --> tr : ∀ {g : Space → ℝ}, BM g → HI (fun x => nd s P x * g x) (∫ (p : ℝ × ℝ × ℝ), g (T p) ∂μ.prod (μ.prod μ))
  have h3 := tr ((b2 0).add ((b2 1).add (b2 2)))
  --> h3 : HI (fun x => nd s P x * (s / 2 * ((dk 0) f) x ^ 2 + (s / 2 * ((dk 1) f) x ^ 2 + s / 2 * ((dk 2) f) x ^ 2))) (∫ (p : ℝ × ℝ × ℝ), s / 2 * ((dk 0) f) (T p) ^ 2 + (s / 2 * ((dk 1) f) (T p) ^ 2 + s / 2 * ((dk 2) f) (T p) ^ 2) ∂μ.prod (μ.prod μ))
  refine ⟨_, ((tr (b f).sq).sub h3).cg (fun x => by rw [Fin.sum_univ_three]; ring) rfl, ?_⟩
  --> ⊢ ∫ (p : ℝ × ℝ × ℝ), f (T p) ^ 2 ∂μ.prod (μ.prod μ) - ∫ (p : ℝ × ℝ × ℝ), s / 2 * ((dk 0) f) (T p) ^ 2 + (s / 2 * ((dk 1) f) (T p) ^ 2 + s / 2 * ((dk 2) f) (T p) ^ 2) ∂μ.prod (μ.prod μ) ≤ (ip (gs s P)) f ^ 2
  rw [← (ip_hi _ _).2]; simp only [gs_apply hs]; rw [(tr (b f)).2]
  --> ⊢ … ≤ (∫ (p : ℝ × ℝ × ℝ), f (T p) ∂μ.prod (μ.prod μ)) ^ 2
  unfold vr at this; /-> this : ∫ (x : ℝ × ℝ × ℝ), (fun y => f (T y)) x ^ 2 ∂μ.prod (μ.prod μ) - (∫ (x : ℝ × ℝ × ℝ), (fun y => f (T y)) x ∂μ.prod (μ.prod μ)) ^ 2 ≤ … -/ linarith

def cx : V →L[ℝ] SchwartzMap Space ℂ := SchwartzMap.postcompCLM Complex.ofRealCLM
def ft : V →L[ℝ] SchwartzMap Space ℂ := (fourierTransformCLM ℝ).comp cx
lemma ft_hi (f g : V) : HI (fun ξ => inner ℝ (ft f ξ) (ft g ξ)) (ip f g) := by
  have i : Integrable fun ξ => inner ℂ (ft f ξ) (ft g ξ) :=
    ((ft g).integrable (μ := volume)).mul_bdd (Complex.continuous_conj.comp (ft f).continuous).aestronglyMeasurable
      (ae_of_all _ fun x => (Complex.norm_conj _).trans_le (norm_le_seminorm ℝ (ft f) x))
  refine ⟨i.re, (integral_re i).trans ?_⟩
  --> ⊢ RCLike.re (∫ (x : Space), inner ℂ ((ft f) x) ((ft g) x)) = (ip f) g
  have : ∫ ξ, inner ℂ (ft f ξ) (ft g ξ) = ∫ x, ((f x * g x : ℝ) : ℂ) :=
    (integral_inner_fourier_fourier (cx f) (cx g)).trans (by congr; ext x; /-> x : Space  ⊢ inner ℂ ((cx f) x) ((cx g) x) = ↑(f x * g x) -/ simp [cx, mul_comm])
  rw [this, integral_complex_ofReal, (ip_hi f g).2]; /-> ⊢ RCLike.re ↑((ip f) g) = (ip f) g -/ simp
lemma ft_kin (f : V) : HI (fun ξ => 2 * π ^ 2 * ‖ξ‖ ^ 2 * ‖ft f ξ‖ ^ 2) (kin f f) := by
  refine ((HI.sum fun k _ => ft_hi (dk k f) (dk k f)).mul (1 / 2)).cg (fun ξ => ?_) (kin_eq f f)
  --> ξ : Space
  --> ⊢ 2 * π ^ 2 * ‖ξ‖ ^ 2 * ‖(ft f) ξ‖ ^ 2 = 1 / 2 * ∑ i, inner ℝ ((ft ((dk i) f)) ξ) ((ft ((dk i) f)) ξ)
  have e (k) : ft (dk k f) ξ = 2 * π * Complex.I * (ξ k * ft f ξ) := by
    have : cx (dk k f) = ∂_{ek k} (cx f) := by
      ext x
      --> x : Space  ⊢ (cx ((dk k) f)) x = (∂_{ek k} (cx f)) x
      have h : HasFDerivAt (cx f) _ x := Complex.ofRealCLM.hasFDerivAt.comp x (f.hasFDerivAt x)
      --> h : HasFDerivAt (⇑(cx f)) (Complex.ofRealCLM ∘SL fderiv ℝ (⇑f) x) x
      rw [lineDerivOp_apply_eq_fderiv, h.fderiv]; /-> ⊢ (cx ((dk k) f)) x = (Complex.ofRealCLM ∘SL fderiv ℝ (⇑f) x) (ek k) -/ rfl
    --> this : cx ((dk k) f) = ∂_{ek k} (cx f)
    have t : Function.HasTemperateGrowth (fun x : Space => inner ℝ x (ek k)) := by fun_prop
    change 𝓕 (cx (dk k f)) ξ = _
    --> ⊢ (𝓕 (cx ((dk k) f))) ξ = 2 * ↑π * Complex.I * (↑(ξ.ofLp k) * (ft f) ξ)
    rw [this, SchwartzMap.fourier_lineDerivOp_eq]; simp [t]; /-> ⊢ ↑(inner ℝ ξ (ek k)) * (𝓕 (cx f)) ξ = ↑(ξ.ofLp k) * (ft f) ξ -/ simp [ek, EuclideanSpace.inner_single_right, ft]
  simp [e, nsq ξ, Fin.sum_univ_three, mul_pow]; /-> ⊢ 2 * π ^ 2 * (ξ.ofLp 0 ^ 2 + ξ.ofLp 1 ^ 2 + ξ.ofLp 2 ^ 2) * ‖(ft f) ξ‖ ^ 2 = 2⁻¹ * (2 ^ 2 * π ^ 2 * (ξ.ofLp 0 ^ 2 * ‖(ft f) ξ‖ ^ 2) + 2 ^ 2 * π ^ 2 * (ξ.ofLp 1 ^ 2 * ‖(ft f) ξ‖ ^ 2) + 2 ^ 2 * π ^ 2 * (ξ.ofLp 2 ^ 2 * ‖(ft f) ξ‖ ^ 2)) -/ ring
lemma ft_gs {s} (hs : 0 < s) (P ξ : Space) :
    ft (gs s P) ξ = exp (-(π ^ 2 * ‖ξ‖ ^ 2) * s) • (𝐞 (inner ℝ (-P) ξ) : ℂ) := by
  have h := fourier_gaussian_innerProductSpace (b := (s⁻¹ : ℝ)) (by simpa only [Complex.ofReal_re] using inv_pos.2 hs) ξ
  --> h : 𝓕 (fun v => Complex.exp (-↑s⁻¹ * ↑‖v‖ ^ 2)) ξ = (↑π / ↑s⁻¹) ^ (↑(Module.finrank ℝ Space) / 2) * Complex.exp (-↑π ^ 2 * ↑‖ξ‖ ^ 2 / ↑s⁻¹)
  have e : (cx (gs s P) : Space → ℂ) = ((((√(π * s) ^ 3)⁻¹ : ℝ) : ℂ) • fun v : Space => Complex.exp (-(s⁻¹ : ℝ) * ‖v‖ ^ 2)) ∘ fun v => v + -P := by
    ext x; simp [cx, gs_apply hs, nd, rad, ← sub_eq_add_neg]; /-> x : Space  ⊢ Complex.exp (-↑‖x - P‖ ^ 2 / ↑s) / ↑√(π * s) ^ 3 = (↑√(π * s) ^ 3)⁻¹ * Complex.exp (-((↑s)⁻¹ * ↑‖x - P‖ ^ 2)) -/ ring_nf
  have p : ((π : ℂ) / (s⁻¹ : ℝ)) ^ (Module.finrank ℝ Space / 2 : ℂ) = ((√(π * s) ^ 3 : ℝ) : ℂ) := by
    rw [sqrt_eq_rpow, ← rpow_natCast, ← rpow_mul (by positivity), Complex.ofReal_cpow (by positivity)]; simp; /-> ⊢ (↑π * ↑s) ^ (3 / 2) = (↑π * ↑s) ^ (2⁻¹ * 3) -/ norm_num
  change VectorFourier.fourierIntegral 𝐞 volume (innerₗ Space) (cx (gs s P)) ξ = _
  --> ⊢ VectorFourier.fourierIntegral 𝐞 volume (innerₗ Space) (⇑(cx (gs s P))) ξ = …
  rw [e, VectorFourier.fourierIntegral_comp_add_right, VectorFourier.fourierIntegral_const_smul]
  --> ⊢ (fun w => 𝐞 (((innerₗ Space) (-P)) w) • (↑(√(π * s) ^ 3)⁻¹ • VectorFourier.fourierIntegral 𝐞 volume (innerₗ Space) fun v => Complex.exp (-↑s⁻¹ * ↑‖v‖ ^ 2)) w) ξ = …
  simp only [Pi.smul_apply]
  --> ⊢ 𝐞 (((innerₗ Space) (-P)) ξ) • ↑(√(π * s) ^ 3)⁻¹ • VectorFourier.fourierIntegral 𝐞 volume (innerₗ Space) (fun v => Complex.exp (-↑s⁻¹ * ↑‖v‖ ^ 2)) ξ = …
  change VectorFourier.fourierIntegral 𝐞 volume (innerₗ Space) _ ξ = _ at h
  --> h : VectorFourier.fourierIntegral 𝐞 volume (innerₗ Space) … ξ = …
  rw [h]
  --> ⊢ 𝐞 (((innerₗ Space) (-P)) ξ) • ↑(√(π * s) ^ 3)⁻¹ • ((↑π / ↑s⁻¹) ^ (↑(Module.finrank ℝ Space) / 2) * Complex.exp (-↑π ^ 2 * ↑‖ξ‖ ^ 2 / ↑s⁻¹)) = …
  rw [p, smul_eq_mul, ← mul_assoc, ← Complex.ofReal_mul, inv_mul_cancel₀ (by positivity), Circle.smul_def]
  --> ⊢ ↑(𝐞 (((innerₗ Space) (-P)) ξ)) • (↑1 * …) = …
  simp [mul_comm]

lemma heat_int {s : ℝ} (hs : 0 < s) (d : ℝ) : IntegrableOn (fun t => rad (s + 2 * t) d) (Set.Ioi 0) ∧
    ∫ t in Set.Ioi 0, rad (s + 2 * t) d = coul s d / (2 * π) := by
  let G (u : ℝ) := ∫ t in 0..u, exp (-(d / s) * t ^ 2)
  have dG (u) : HasDerivAt G (exp (-(d / s) * u ^ 2)) u :=
    (Continuous.integral_hasStrictDerivAt (f := fun t => exp (-(d / s) * t ^ 2)) (by fun_prop) 0 u).hasDerivAt
  have D : ∀ t ∈ Set.Ici (0:ℝ), HasDerivAt (fun t => -(π * √(π * s))⁻¹ * G (√s * (√(s + 2 * t))⁻¹)) (rad (s + 2 * t) d) t := by
    intro t (ht : 0 ≤ t)
    --> t : ℝ;  ht : 0 ≤ t
    have p : 0 < s + 2 * t := by positivity
    have a := (((((hasDerivAt_id' t).const_mul 2).const_add s).sqrt p.ne').fun_inv (by positivity)).const_mul √s
    --> a : HasDerivAt (fun y => √s * (√(s + 2 * y))⁻¹) (√s * (-(2 * 1 / (2 * √(s + 2 * t))) / √(s + 2 * t) ^ 2)) t
    refine (((dG _).comp t a).const_mul _).congr_deriv ?_
    --> ⊢ -(π * √(π * s))⁻¹ * (rexp (-(d / s) * (√s * (√(s + 2 * t))⁻¹) ^ 2) * (√s * (-(2 * 1 / (2 * √(s + 2 * t))) / √(s + 2 * t) ^ 2))) = rad (s + 2 * t) d
    rw [rad, show -(d / s) * (√s * (√(s + 2 * t))⁻¹) ^ 2 = -d / (s + 2 * t) by
      rw [mul_pow, inv_pow, sq_sqrt hs.le, sq_sqrt p.le]; field_simp, sqrt_mul pi_pos.le, sqrt_mul pi_pos.le]
    --> ⊢ -(π * (√π * √s))⁻¹ * (rexp (-d / (s + 2 * t)) * …) = rexp (-d / (s + 2 * t)) / (√π * √(s + 2 * t)) ^ 3
    field_simp; /-> ⊢ √π ^ 2 = π -/ exact sq_sqrt pi_pos.le
  have L := (((dG _).continuousAt.tendsto.comp ((tendsto_inv_atTop_zero.comp (tendsto_sqrt_atTop.comp
    (Filter.tendsto_atTop_add_const_left _ s (Filter.tendsto_id.const_mul_atTop two_pos)))).const_mul √s)).const_mul (-(π * √(π * s))⁻¹))
  --> L : Filter.Tendsto (fun x => -(π * √(π * s))⁻¹ * (G ∘ fun x => √s * ((fun r => r⁻¹) ∘ (fun x => √x) ∘ fun x => s + 2 * id x) x) x) Filter.atTop (nhds (-(π * √(π * s))⁻¹ * G (√s * 0)))
  have nn : ∀ t ∈ Set.Ioi (0:ℝ), 0 ≤ rad (s + 2 * t) d := fun t (h : 0 < t) => (rad_pos (by positivity) _).le
  refine ⟨integrableOn_Ioi_deriv_of_nonneg' D nn L, (integral_Ioi_of_hasDerivAt_of_nonneg' D nn L).trans ?_⟩
  --> ⊢ -(π * √(π * s))⁻¹ * G (√s * 0) - -(π * √(π * s))⁻¹ * G (√s * (√(s + 2 * 0))⁻¹) = coul s d / (2 * π)
  have : √s ≠ 0 := by positivity
  simp [G, this, coul, Numerics.boys]; /-> ⊢ (√(π * s))⁻¹ * π⁻¹ * ∫ (t : ℝ) in 0..1, rexp (-(d / s * t ^ 2)) = (2 / √(π * s) * ∫ (t : ℝ) in 0..1, rexp (-(d / s * t ^ 2))) / (2 * π) -/ ring

lemma duality {ι : Type*} (S : Finset ι) (s y : ι → ℝ) (P : ι → Space) (hs : ∀ a ∈ S, 0 < s a) (f : V) :
    2 * ∑ a ∈ S, y a * ip (gs (s a) (P a)) f ≤ kin f f +
      ∑ a ∈ S, ∑ b ∈ S, y a * y b * (coul (s a + s b) (‖P a - P b‖ ^ 2) / (2 * π)) := by
  let q (t : ℝ) : V := ∑ a ∈ S, y a • gs (s a + t) (P a)
  have hq (t : ℝ) (ht : 0 < t) (ξ) : ft (q t) ξ = exp (-(π ^ 2 * ‖ξ‖ ^ 2) * t) • ft (q 0) ξ := by
    simp only [q, map_sum, map_smul, SchwartzMap.sum_apply, SchwartzMap.smul_apply, Finset.smul_sum, add_zero]
    --> ⊢ ∑ x ∈ S, y x • (ft (gs (s x + t) (P x))) ξ = ∑ x ∈ S, rexp (-(π ^ 2 * ‖ξ‖ ^ 2) * t) • y x • (ft (gs (s x) (P x))) ξ
    refine Finset.sum_congr rfl fun a ha => ?_
    --> a : ι;  ha : a ∈ S
    --> ⊢ y a • (ft (gs (s a + t) (P a))) ξ = rexp (-(π ^ 2 * ‖ξ‖ ^ 2) * t) • y a • (ft (gs (s a) (P a))) ξ
    rw [ft_gs (hs a ha), ft_gs (add_pos (hs a ha) ht), mul_add, exp_add]; /-> ⊢ y a • (rexp (-(π ^ 2 * ‖ξ‖ ^ 2) * s a) * rexp (-(π ^ 2 * ‖ξ‖ ^ 2) * t)) • ↑(𝐞 (inner ℝ (-P a) ξ)) = rexp (-(π ^ 2 * ‖ξ‖ ^ 2) * t) • y a • rexp (-(π ^ 2 * ‖ξ‖ ^ 2) * s a) • ↑(𝐞 (inner ℝ (-P a) ξ)) -/ module
  let F (t : ℝ) (ξ : Space) := exp (-(2 * π ^ 2 * ‖ξ‖ ^ 2) * t) * ‖ft (q 0) ξ‖ ^ 2
  have H (t : ℝ) (ht : 0 < t) : HI (F t) (∑ a ∈ S, ∑ b ∈ S, y a * y b * rad (s a + s b + 2 * t) (‖P a - P b‖ ^ 2)) := by
    refine (ft_hi (q t) (q t)).cg (fun ξ => ?_) ?_
    --> ξ : Space  ⊢ F t ξ = inner ℝ ((ft (q t)) ξ) ((ft (q t)) ξ)
    · rw [real_inner_self_eq_norm_sq, hq t ht, norm_smul, mul_pow, Real.norm_of_nonneg (exp_pos _).le, ← exp_nat_mul]
      --> ⊢ F t ξ = rexp (↑2 * (-(π ^ 2 * ‖ξ‖ ^ 2) * t)) * ‖(ft (q 0)) ξ‖ ^ 2
      simp only [F]; congr 2; push_cast; /-> ⊢ -(2 * π ^ 2 * ‖ξ‖ ^ 2) * t = 2 * (-(π ^ 2 * ‖ξ‖ ^ 2) * t) -/ ring
    --> ⊢ ∑ a ∈ S, ∑ b ∈ S, y a * y b * rad (s a + s b + 2 * t) (‖P a - P b‖ ^ 2) = (ip (q t)) (q t)
    · simp only [q, map_sum, map_smul, LinearMap.sum_apply, LinearMap.smul_apply, smul_eq_mul, Finset.mul_sum]
      --> ⊢ … = ∑ x ∈ S, ∑ i ∈ S, y x * (y i * (ip (gs (s i + t) (P i))) (gs (s x + t) (P x)))
      refine Finset.sum_congr rfl fun a ha => Finset.sum_congr rfl fun b hb => ?_
      --> a : ι;  ha : a ∈ S;  b : ι;  hb : b ∈ S
      --> ⊢ … = y a * (y b * (ip (gs (s b + t) (P b))) (gs (s a + t) (P a)))
      rw [ip_gs (add_pos (hs b hb) ht) (add_pos (hs a ha) ht), nd]; /-> ⊢ … = y a * (y b * rad (s b + t + (s a + t)) (‖P a - P b‖ ^ 2)) -/ ring_nf
  have ht (a) (ha : a ∈ S) (b) (hb : b ∈ S) := heat_int (add_pos (hs a ha) (hs b hb)) (‖P a - P b‖ ^ 2)
  --> ht : ∀ a ∈ S, ∀ b ∈ S, IntegrableOn (fun t => rad (s a + s b + 2 * t) (‖P a - P b‖ ^ 2)) (Set.Ioi 0) volume ∧ ∫ (t : ℝ) in Set.Ioi 0, rad (s a + s b + 2 * t) (‖P a - P b‖ ^ 2) = coul (s a + s b) (‖P a - P b‖ ^ 2) / (2 * π)
  have i1 (a) (ha : a ∈ S) := integrable_finset_sum S fun b hb => (ht a ha b hb).1.const_mul (y a * y b)
  --> i1 : ∀ a ∈ S, Integrable (fun a_1 => ∑ i ∈ S, y a * y i * rad (s a + s i + 2 * a_1) (‖P a - P i‖ ^ 2)) (volume.restrict (Set.Ioi 0))
  have I : Integrable (Function.uncurry F) ((volume.restrict (Set.Ioi 0)).prod volume) := by
    have := (ft (q 0)).continuous
    --> this : Continuous ⇑(ft (q 0))
    rw [integrable_prod_iff (Continuous.aestronglyMeasurable (by simp only [F]; /-> ⊢ Continuous (Function.uncurry fun t ξ => rexp (-(2 * π ^ 2 * ‖ξ‖ ^ 2) * t) * ‖(ft (q 0)) ξ‖ ^ 2) -/ fun_prop))]
    --> ⊢ (∀ᵐ (x : ℝ) ∂volume.restrict (Set.Ioi 0), Integrable (fun y => Function.uncurry F (x, y)) volume) ∧ Integrable (fun x => ∫ (y : Space), ‖Function.uncurry F (x, y)‖) (volume.restrict (Set.Ioi 0))
    refine ⟨(ae_restrict_iff' measurableSet_Ioi).2 (ae_of_all _ fun t h => (H t h).1), ?_⟩
    --> ⊢ Integrable (fun x => ∫ (y : Space), ‖Function.uncurry F (x, y)‖) (volume.restrict (Set.Ioi 0))
    refine IntegrableOn.congr_fun (integrable_finset_sum S i1) (fun t h => ?_) measurableSet_Ioi
    --> t : ℝ;  h : t ∈ Set.Ioi 0
    --> ⊢ ∑ i ∈ S, ∑ i_1 ∈ S, y i * y i_1 * rad (s i + s i_1 + 2 * t) (‖P i - P i_1‖ ^ 2) = ∫ (y : Space), ‖Function.uncurry F (t, y)‖
    refine (H t h).2.symm.trans ?_
    --> ⊢ ∫ (x : Space), F t x = ∫ (y : Space), ‖Function.uncurry F (t, y)‖
    congr; ext ξ; /-> ξ : Space  ⊢ F t ξ = ‖Function.uncurry F (t, ξ)‖ -/ exact (Real.norm_of_nonneg (by simp only [F]; positivity)).symm
  have J : HI (fun ξ => ∫ t in Set.Ioi 0, F t ξ) (∑ a ∈ S, ∑ b ∈ S, y a * y b * (coul (s a + s b) (‖P a - P b‖ ^ 2) / (2 * π))) := by
    refine ⟨I.integral_prod_right, ?_⟩
    --> ⊢ ∫ (x : Space), … x = ∑ a ∈ S, …
    rw [← integral_integral_swap I, setIntegral_congr_fun measurableSet_Ioi fun t h => (H t h).2, integral_finset_sum S i1]
    --> ⊢ ∑ i ∈ S, ∫ (a : ℝ) in Set.Ioi 0, ∑ i_1 ∈ S, y i * y i_1 * rad (s i + s i_1 + 2 * a) (‖P i - P i_1‖ ^ 2) = …
    refine Finset.sum_congr rfl fun a ha => ?_
    --> a : ι;  ha : a ∈ S
    --> ⊢ ∫ (a_1 : ℝ) in Set.Ioi 0, ∑ i ∈ S, y a * y i * rad (s a + s i + 2 * a_1) (‖P a - P i‖ ^ 2) = …
    rw [integral_finset_sum S fun b hb => (ht a ha b hb).1.const_mul (y a * y b)]
    --> ⊢ ∑ i ∈ S, ∫ (a_1 : ℝ) in Set.Ioi 0, … = …
    exact Finset.sum_congr rfl fun b hb => by rw [integral_const_mul, (ht a ha b hb).2]
  refine le_trans (le_of_eq (by simp [q])) (((ft_hi (q 0) f).mul 2).le ((ft_kin f).add J) ?_)
  --> ⊢ ∀ᵐ (x : Space), 2 * inner ℝ ((ft (q 0)) x) ((ft f) x) ≤ 2 * π ^ 2 * ‖x‖ ^ 2 * ‖(ft f) x‖ ^ 2 + ∫ (t : ℝ) in Set.Ioi 0, F t x
  filter_upwards [Measure.ae_ne volume (0 : Space)] with ξ hξ
  --> ξ : Space;  hξ : ξ ≠ 0
  --> ⊢ 2 * inner ℝ ((ft (q 0)) ξ) ((ft f) ξ) ≤ 2 * π ^ 2 * ‖ξ‖ ^ 2 * ‖(ft f) ξ‖ ^ 2 + ∫ (t : ℝ) in Set.Ioi 0, F t ξ
  have p : 0 < 2 * π ^ 2 * ‖ξ‖ ^ 2 := by positivity
  simp only [F]
  --> ⊢ … ≤ … + ∫ (t : ℝ) in Set.Ioi 0, rexp (-(2 * π ^ 2 * ‖ξ‖ ^ 2) * t) * ‖(ft (q 0)) ξ‖ ^ 2
  rw [integral_mul_const, integral_exp_mul_Ioi (by linarith)]
  --> ⊢ … ≤ … + -rexp (-(2 * π ^ 2 * ‖ξ‖ ^ 2) * 0) / -(2 * π ^ 2 * ‖ξ‖ ^ 2) * ‖(ft (q 0)) ξ‖ ^ 2
  grw [real_inner_le_norm]
  --> ⊢ 2 * (‖(ft (q 0)) ξ‖ * ‖(ft f) ξ‖) ≤ …
  generalize 2 * π ^ 2 * ‖ξ‖ ^ 2 = k at p
  --> k : ℝ;  p : 0 < k
  --> ⊢ 2 * (‖(ft (q 0)) ξ‖ * ‖(ft f) ξ‖) ≤ k * ‖(ft f) ξ‖ ^ 2 + -rexp (-k * 0) / -k * ‖(ft (q 0)) ξ‖ ^ 2
  simp; field_simp; /-> ⊢ 2 * ‖(ft (q 0)) ξ‖ * ‖(ft f) ξ‖ * k ≤ ‖(ft f) ξ‖ ^ 2 * k ^ 2 + ‖(ft (q 0)) ξ‖ ^ 2 -/ nlinarith [sq_nonneg (k * ‖ft f ξ‖ - ‖ft (q 0) ξ‖)]

structure Pars (e : ℕ → V) : Prop where
  orth : ∀ p q, p ≠ q → ip (e p) (e q) = 0
  unit : ∀ p, e p = 0 ∨ ip (e p) (e p) = 1
  sum : ∀ f : Space → ℝ, MemLp f 2 → HasSum (fun p => (∫ x, e p x * f x) ^ 2) (∫ x, f x ^ 2)

open InnerProductSpace in
lemma pars_ex (φ χ : ℕ → V) (N : ℕ) (hφ : ∀ i < 6, ∀ j < 6, ip (φ i) (φ j) = if i = j then 1 else 0) :
    ∃ e, Pars e ∧ (∀ i < 6, e i = φ i) ∧ ∀ a < N, χ a ∈ Submodule.span ℝ (e '' Set.Iio (6 + N)) := by
  let J : V →L[ℝ] Lp ℝ 2 (volume : Measure Space) := toLpCLM ℝ ℝ 2 volume
  have Ji : Function.Injective J := injective_toLp 2 volume
  have Jf (f : V) (g : Space → ℝ) (h : MemLp g 2) : inner ℝ (J f) (h.toLp g) = ∫ x, f x * g x := by
    refine integral_congr_ae ?_
    --> ⊢ (fun a => ⟪↑↑(J f) a, ↑↑(MemLp.toLp g h) a⟫_ℝ) =ᵐ[volume] fun x => f x * g x
    filter_upwards [f.coeFn_toLp 2 volume, h.coeFn_toLp] with x a b
    --> x : Space;  a : ↑↑(toLp f 2 volume) x = f x;  b : ↑↑(MemLp.toLp g h) x = g x
    --> ⊢ ⟪↑↑(J f) x, ↑↑(MemLp.toLp g h) x⟫_ℝ = f x * g x
    simp [J, a, b, mul_comm]
  have JJ (f g : V) : inner ℝ (J f) (J g) = ip f g := (Jf f g (g.memLp 2 volume)).trans (ip_hi f g).2
  have : Fact ((2 : ENNReal) ≠ ⊤) := ⟨by simp⟩
  have Jd : DenseRange J := denseRange_toLpCLM (by simp)
  obtain ⟨d, hd⟩ : ∃ d : ℕ → V, DenseRange fun n => J (d n) := by
    obtain ⟨d, hd⟩ := TopologicalSpace.exists_dense_seq (Set.range J)
    --> d : ℕ → ↑(Set.range ⇑J);  hd : DenseRange d
    choose g hg using fun n => (d n).2
    --> g : ℕ → V;  hg : ∀ (n : ℕ), J (g n) = ↑(d n)
    exact ⟨g, by simp only [hg]; /-> ⊢ DenseRange fun n => ↑(d n) -/ exact Jd.denseRange_val.comp hd continuous_subtype_val⟩
  let u (n : ℕ) := J (if n < 6 then φ n else if n < 6 + N then χ (n - 6) else d (n - (6 + N)))
  have sp (n) : Submodule.span ℝ (gramSchmidtNormed ℝ u '' Set.Iio n) = Submodule.span ℝ (u '' Set.Iio n) := by
    rw [span_gramSchmidtNormed, span_gramSchmidt_Iio]
  have ex (n) : ∃ f, J f = gramSchmidtNormed ℝ u n := by
    have h : gramSchmidtNormed ℝ u n ∈ Submodule.span ℝ (u '' Set.Iio (n + 1)) := by
      rw [← sp]; /-> ⊢ gramSchmidtNormed ℝ u n ∈ Submodule.span ℝ (gramSchmidtNormed ℝ u '' Set.Iio (n + 1)) -/ exact Submodule.subset_span ⟨n, by simp, rfl⟩
    exact (Submodule.span_le (p := LinearMap.range J.toLinearMap)).2 (by rintro _ ⟨m, _, rfl⟩; exact ⟨_, rfl⟩) h
  choose e he using ex
  --> e : ℕ → V;  he : ∀ (n : ℕ), J (e n) = gramSchmidtNormed ℝ u n
  refine ⟨e, ⟨fun p q h => ?_, fun p => ?_, fun f hf => ?_⟩, ?_, fun a ha => ?_⟩
  --> p q : ℕ;  h : p ≠ q  ⊢ (ip (e p)) (e q) = 0
  · rw [← JJ, he, he]; /-> ⊢ ⟪gramSchmidtNormed ℝ u p, gramSchmidtNormed ℝ u q⟫_ℝ = 0 -/ simp [gramSchmidtNormed, inner_smul_left, inner_smul_right, gramSchmidt_orthogonal ℝ u h]
  --> p : ℕ  ⊢ e p = 0 ∨ (ip (e p)) (e p) = 1
  · by_cases h : gramSchmidtNormed ℝ u p = 0
    --> h : gramSchmidtNormed ℝ u p = 0
    · left; apply Ji; /-> ⊢ J (e p) = J 0 -/ rw [he, h, map_zero]
    --> h : ¬gramSchmidtNormed ℝ u p = 0
    · right; /-> ⊢ (ip (e p)) (e p) = 1 -/ rw [← JJ, he, real_inner_self_eq_norm_sq, gramSchmidtNormed_unit_length' h, one_pow]
  --> f : Space → ℝ;  hf : MemLp f 2 volume
  --> ⊢ HasSum (fun p => (∫ (x : Space), (e p) x * f x) ^ 2) (∫ (x : Space), f x ^ 2)
  · let b := HilbertBasis.mk (gramSchmidtNormed_orthonormal' (𝕜 := ℝ) u) (by
      --> ⊢ ⊤ ≤ (Submodule.span ℝ (Set.range fun i => gramSchmidtNormed ℝ u ↑i)).topologicalClosure
      intro x _
      --> x : ↥(Lp ℝ 2 volume);  a✝ : x ∈ ⊤
      --> ⊢ x ∈ (Submodule.span ℝ (Set.range fun i => gramSchmidtNormed ℝ u ↑i)).topologicalClosure
      refine closure_mono ?_ (hd x)
      --> ⊢ (Set.range fun n => J (d n)) ⊆ ↑….toAddSubmonoid
      rintro _ ⟨n, rfl⟩
      --> n : ℕ
      --> ⊢ (fun n => J (d n)) n ∈ ↑(Submodule.span ℝ (Set.range fun i => gramSchmidtNormed ℝ u ↑i)).toAddSubmonoid
      have h : J (d n) ∈ Submodule.span ℝ (u '' Set.Iio (6 + N + n + 1)) :=
        Submodule.subset_span ⟨6 + N + n, by simp, by simp only [u]; rw [if_neg (by omega), if_neg (by omega)]; /-> ⊢ J (d (6 + N + n - (6 + N))) = J (d n) -/ simp⟩
      rw [← sp] at h
      --> h : J (d n) ∈ Submodule.span ℝ (gramSchmidtNormed ℝ u '' Set.Iio (6 + N + n + 1))
      refine Submodule.span_le.2 ?_ h
      --> ⊢ gramSchmidtNormed ℝ u '' Set.Iio (6 + N + n + 1) ⊆ ↑…
      rintro _ ⟨m, _, rfl⟩
      --> m : ℕ;  left✝ : m ∈ Set.Iio (6 + N + n + 1)
      --> ⊢ gramSchmidtNormed ℝ u m ∈ ↑(Submodule.span ℝ (Set.range fun i => gramSchmidtNormed ℝ u ↑i))
      by_cases h : gramSchmidtNormed ℝ u m = 0
      --> h : gramSchmidtNormed ℝ u m = 0
      · rw [h]; /-> ⊢ 0 ∈ ↑(Submodule.span ℝ (Set.range fun i => gramSchmidtNormed ℝ u ↑i)) -/ exact Submodule.zero_mem _
      --> h : ¬gramSchmidtNormed ℝ u m = 0
      · exact Submodule.subset_span ⟨⟨m, h⟩, rfl⟩)
    have h := b.hasSum_inner_mul_inner (hf.toLp f) (hf.toLp f)
    --> h : HasSum (fun i => ⟪MemLp.toLp f hf, b i⟫_ℝ * ⟪b i, MemLp.toLp f hf⟫_ℝ) ⟪MemLp.toLp f hf, MemLp.toLp f hf⟫_ℝ
    have e1 : inner ℝ (hf.toLp f) (hf.toLp f) = ∫ x, f x ^ 2 := integral_congr_ae (hf.coeFn_toLp.mono fun x h => by simp [h])
    simp only [← Jf _ f hf, he, ← e1]
    --> ⊢ HasSum (fun p => ⟪gramSchmidtNormed ℝ u p, MemLp.toLp f hf⟫_ℝ ^ 2) ⟪MemLp.toLp f hf, MemLp.toLp f hf⟫_ℝ
    rw [← hasSum_subtype_iff_of_support_subset (s := {i | gramSchmidtNormed ℝ u i ≠ 0}) (fun i hi h => hi (by simp [h]))]
    --> ⊢ HasSum (… ∘ Subtype.val) …
    have hb (i) : b i = gramSchmidtNormed ℝ u i := congrFun (HilbertBasis.coe_mk _ _) i
    clear_value b
    refine h.congr_fun fun i => ?_
    --> i : ↑{i | gramSchmidtNormed ℝ u i ≠ 0}  ⊢ … i = ⟪MemLp.toLp f hf, b i⟫_ℝ * ⟪b i, MemLp.toLp f hf⟫_ℝ
    rw [hb, Function.comp_apply, sq, real_inner_comm]
  --> ⊢ ∀ i < 6, e i = φ i
  · have g : ∀ i < 6, gramSchmidt ℝ u i = J (φ i) := by
      intro i
      --> i : ℕ  ⊢ i < 6 → gramSchmidt ℝ u i = J (φ i)
      induction i using Nat.strong_induction_on with
      | _ i ih =>
      --> ih : ∀ m < i, m < 6 → gramSchmidt ℝ u m = J (φ m)
      intro hi
      --> hi : i < 6
      have h := gramSchmidt_def'' ℝ u i
      --> h : u i = gramSchmidt ℝ u i + ∑ i_1 < i, (⟪gramSchmidt ℝ u i_1, u i⟫_ℝ / ↑‖gramSchmidt ℝ u i_1‖ ^ 2) • gramSchmidt ℝ u i_1
      have ui : u i = J (φ i) := by simp [u, hi]
      rw [Finset.sum_eq_zero, add_zero, ui] at h
      --> h : J (φ i) = gramSchmidt ℝ u i
      · exact h.symm
      --> ⊢ ∀ x ∈ Finset.Iio i, (⟪gramSchmidt ℝ u x, u i⟫_ℝ / ↑‖gramSchmidt ℝ u x‖ ^ 2) • gramSchmidt ℝ u x = 0
      intro j hj; rw [Finset.mem_Iio] at hj
      --> j : ℕ;  hj : j < i  ⊢ (⟪gramSchmidt ℝ u j, u i⟫_ℝ / ↑‖gramSchmidt ℝ u j‖ ^ 2) • gramSchmidt ℝ u j = 0
      rw [ih j hj (by omega), ui, JJ, hφ j (by omega) i hi, if_neg hj.ne]; /-> ⊢ (0 / ↑‖J (φ j)‖ ^ 2) • J (φ j) = 0 -/ simp
    intro i hi; apply Ji
    --> i : ℕ;  hi : i < 6  ⊢ J (e i) = J (φ i)
    rw [he, gramSchmidtNormed, g i hi, norm_eq_sqrt_real_inner, JJ, hφ i hi i hi]; /-> ⊢ (↑√(if i = i then 1 else 0))⁻¹ • J (φ i) = J (φ i) -/ simp
  --> a : ℕ;  ha : a < N
  · have h : J (χ a) ∈ Submodule.span ℝ (u '' Set.Iio (6 + N)) := Submodule.subset_span ⟨6 + a, by simpa, by simp [u, ha]⟩
    rw [← sp, ← funext he, ← Set.image_image J e] at h
    --> h : J (χ a) ∈ Submodule.span ℝ (⇑J '' e '' Set.Iio (6 + N))
    exact (Submodule.apply_mem_span_image_iff_mem_span (f := J.toLinearMap) Ji).1 h

end Q
end

noncomputable section
open Finset
namespace Q

def EE (N : ℕ) : ℕ → (List ℕ → ℝ) → ℝ
  | 0, F => F []
  | n + 1, F => (∑ m ∈ range N, EE N n fun l => F (m :: l)) / (n + 1)
section
variable {N n : ℕ} {F G c : List ℕ → ℝ}
lemma EE_add : EE N n (fun l => F l + G l) = EE N n F + EE N n G := by
  induction n generalizing F G with
  --> ⊢ (EE N 0 fun l => F l + G l) = EE N 0 F + EE N 0 G
  | zero => rfl
  --> ih : ∀ {F G : List ℕ → ℝ}, (EE N n fun l => F l + G l) = EE N n F + EE N n G
  --> ⊢ (EE N (n + 1) fun l => F l + G l) = EE N (n + 1) F + EE N (n + 1) G
  | succ n ih => simp only [EE, ih, sum_add_distrib, add_div]
lemma EE_mul {a : ℝ} : EE N n (fun l => a * F l) = a * EE N n F := by
  induction n generalizing F with
  --> ⊢ (EE N 0 fun l => a * F l) = a * EE N 0 F
  | zero => rfl
  --> ih : ∀ {F : List ℕ → ℝ}, (EE N n fun l => a * F l) = a * EE N n F
  --> ⊢ (EE N (n + 1) fun l => a * F l) = a * EE N (n + 1) F
  | succ n ih => simp only [EE, ih, ← mul_sum, mul_div_assoc]
lemma EE_zero : EE N n (fun _ => 0) = 0 := by simpa using EE_mul (N := N) (n := n) (a := 0) (F := fun _ => 0)
lemma EE_sum {s : Finset ℕ} {F : ℕ → List ℕ → ℝ} : EE N n (fun l => ∑ i ∈ s, F i l) = ∑ i ∈ s, EE N n (F i) := by
  induction s using Finset.induction with
  --> ⊢ (EE N n fun l => ∑ i ∈ ∅, F i l) = ∑ i ∈ ∅, EE N n (F i)
  | empty => simp [EE_zero]
  --> a : ℕ;  h : a ∉ s;  ih : (EE N n fun l => ∑ i ∈ s, F i l) = ∑ i ∈ s, EE N n (F i)
  --> ⊢ (EE N n fun l => ∑ i ∈ insert a s, F i l) = ∑ i ∈ insert a s, EE N n (F i)
  | insert a s h ih => simp only [sum_insert h, EE_add, ih]
lemma EE_mono (h : ∀ l, l.length = n → F l ≤ G l) : EE N n F ≤ EE N n G := by
  induction n generalizing F G with
  --> h : ∀ (l : List ℕ), l.length = 0 → F l ≤ G l  ⊢ EE N 0 F ≤ EE N 0 G
  | zero => exact h _ rfl
  --> ih : ∀ {F G : List ℕ → ℝ}, (∀ (l : List ℕ), l.length = n → F l ≤ G l) → EE N n F ≤ EE N n G
  --> h : ∀ (l : List ℕ), l.length = n + 1 → F l ≤ G l  ⊢ EE N (n + 1) F ≤ EE N (n + 1) G
  | succ n ih => simp only [EE]; gcongr; /-> m : ℕ;  a✝ : m ∈ range N  ⊢ (EE N n fun l => F (m :: l)) ≤ EE N n fun l => G (m :: l) -/ exact ih fun l e => h _ (by simp [e])
lemma EE_cg (h : ∀ l, l.length = n → F l = G l) : EE N n F = EE N n G :=
  le_antisymm (EE_mono fun l e => (h l e).le) (EE_mono fun l e => (h l e).ge)
lemma EE_succ : (∑ m ∈ range N, EE N n fun l => F (m :: l)) = (n + 1) * EE N (n + 1) F := by rw [EE]; /-> ⊢ … = (↑n + 1) * ((∑ m ∈ range N, EE N n fun l => F (m :: l)) / (↑n + 1)) -/ field_simp
def Anti (c : List ℕ → ℝ) : Prop := ∀ k l a b, c (k ++ a :: b :: l) = -c (k ++ b :: a :: l)
def Sy (c : List ℕ → ℝ) : Prop := ∀ k l a b, c (k ++ a :: b :: l) = c (k ++ b :: a :: l)
lemma Anti.cons (h : Anti c) (m) : Anti fun l => c (m :: l) := fun k => h (m :: k)
lemma Anti.sw (h : Anti c) (a b l) : c (a :: b :: l) = -c (b :: a :: l) := h [] l a b
lemma Anti.zero (h : Anti c) {m l} (hm : m ∈ l) : c (m :: l) = 0 := by
  induction hm generalizing c with
  --> ⊢ c (m :: m :: l) = 0
  | head l => linarith [h.sw m m l]
  --> b : ℕ;  a✝ : List.Mem m as✝;  ih : ∀ {c : List ℕ → ℝ}, Anti c → c (m :: as✝) = 0
  --> ⊢ c (m :: b :: as✝) = 0
  | tail b _ ih => rw [h.sw, ih (h.cons b), neg_zero]
lemma Anti.nodup (h : Anti c) {l : List ℕ} (hm : ¬l.Nodup) : c l = 0 := by
  induction l generalizing c with
  --> hm : ¬[].Nodup  ⊢ c [] = 0
  | nil => simp at hm
  --> a : ℕ;  ih : ∀ {c : List ℕ → ℝ}, Anti c → ¬l.Nodup → c l = 0;  hm : ¬(a :: l).Nodup  ⊢ c (a :: l) = 0
  | cons a l ih => by_cases k : a ∈ l; /-> k : a ∈ l -/ exacts [h.zero k, ih (h.cons a) (by simpa [k] using hm)]
lemma EE_key (w : ℕ → ℝ) (h : Sy F) :
    EE N (n + 1) (fun l => (l.map w).sum * F l) = EE N n fun l => ∑ m ∈ range N, w m * F (m :: l) := by
  induction n generalizing F with
  --> ⊢ (EE N (0 + 1) fun l => (List.map w l).sum * F l) = EE N 0 fun l => ∑ m ∈ range N, w m * F (m :: l)
  | zero => simp [EE]
  | succ n ih =>
    --> ih : ∀ {F : List ℕ → ℝ}, Sy F → (EE N (n + 1) fun l => (List.map w l).sum * F l) = EE N n fun l => ∑ m ∈ range N, w m * F (m :: l)
    --> ⊢ (EE N (n + 1 + 1) fun l => (List.map w l).sum * F l) = EE N (n + 1) fun l => ∑ m ∈ range N, w m * F (m :: l)
    rw [EE]; simp only [List.map_cons, List.sum_cons, add_mul, EE_add, sum_add_distrib]
    --> ⊢ ((∑ x ∈ range N, EE N (n + 1) fun l => w x * F (x :: l)) + ∑ x ∈ range N, EE N (n + 1) fun l => (List.map w l).sum * F (x :: l)) / (↑(n + 1) + 1) = …
    have this (m) := ih (F := fun l => F (m :: l)) fun k => h (m :: k)
    --> this : ∀ (m : ℕ), (EE N (n + 1) fun l => (List.map w l).sum * F (m :: l)) = EE N n fun l => ∑ m_1 ∈ range N, w m_1 * F (m :: m_1 :: l)
    simp only [this]
    --> ⊢ (… + ∑ x ∈ range N, EE N n fun l => ∑ m ∈ range N, w m * F (x :: m :: l)) / (↑(n + 1) + 1) = …
    have e := EE_succ (N := N) (n := n) (F := fun l => ∑ m ∈ range N, w m * F (m :: l))
    --> e : (∑ m ∈ range N, EE N n fun l => ∑ m_1 ∈ range N, w m_1 * F (m_1 :: m :: l)) = (↑n + 1) * EE N (n + 1) fun l => ∑ m ∈ range N, w m * F (m :: l)
    conv_lhs at e => enter [2, a, 3, l, 2, b]; rw [show F (b :: a :: l) = F (a :: b :: l) from h [] _ _ _]
    --> e : (∑ a ∈ range N, EE N n fun l => ∑ b ∈ range N, w b * F (a :: b :: l)) = …
    rw [e, ← EE_sum]; push_cast; field_simp; /-> ⊢ (EE N (n + 1) fun l => ∑ x ∈ range N, w x * F (x :: l)) * (1 + (↑n + 1)) = (EE N (n + 1) fun l => ∑ x ∈ range N, w x * F (x :: l)) * (↑n + 1 + 1) -/ ring

lemma pauli0 (β : ℕ → ℝ) (hc : Anti c) (G0 : ∀ l, 0 ≤ G l) (hG : ∀ m, β m ≠ 0 → ∀ k l, G (k ++ m :: l) = G (k ++ l)) :
    EE N n (fun l => G l * (∑ m ∈ range N, β m * c (m :: l)) ^ 2) ≤ (∑ m ∈ range N, β m ^ 2) * EE N (n + 1) fun l => G l * c l ^ 2 := by
  have hG' (m l) : β m * G (m :: l) = β m * G l := by
    by_cases h : β m = 0; simp [h]; /-> h : ¬β m = 0 -/ exact congrArg _ (hG m h [] l)
  set B := ∑ m ∈ range N, β m ^ 2 with hB
  --> ⊢ (EE N n fun l => G l * (∑ m ∈ range N, β m * c (m :: l)) ^ 2) ≤ B * EE N (n + 1) fun l => G l * c l ^ 2
  rcases (show 0 ≤ B by positivity).eq_or_lt with B0 | B0
  --> B0 : 0 = B
  · have : ∀ m ∈ range N, β m = 0 := fun m hm => pow_eq_zero_iff two_ne_zero |>.1 ((sum_eq_zero_iff_of_nonneg fun _ _ => sq_nonneg _).1 B0.symm m hm)
    have this (l) : ∑ m ∈ range N, β m * c (m :: l) = 0 := sum_eq_zero fun m hm => by simp [this m hm]
    simp [this, EE_zero, ← B0]
  --> B0 : 0 < B
  have key (n) (G c : List ℕ → ℝ) (hG' : ∀ m l, β m * G (m :: l) = β m * G l) :
      ∑ m ∈ range N, EE N n (fun l => G (m :: l) * (B * c (m :: l) - β m * ∑ k ∈ range N, β k * c (k :: l)) ^ 2) =
      B ^ 2 * ((n + 1) * EE N (n + 1) fun l => G l * c l ^ 2) + -B * EE N n (fun l => G l * (∑ m ∈ range N, β m * c (m :: l)) ^ 2) := by
    rw [← EE_succ, ← EE_sum, ← EE_sum, ← EE_mul, ← EE_mul, ← EE_add]
    --> ⊢ (EE N n fun l => ∑ i ∈ range N, G (i :: l) * (B * c (i :: l) - β i * ∑ k ∈ range N, β k * c (k :: l)) ^ 2) = EE N n fun l => B ^ 2 * ∑ i ∈ range N, G (i :: l) * c (i :: l) ^ 2 + -B * (G l * …)
    refine EE_cg fun l _ => ?_
    --> l : List ℕ;  x✝ : l.length = n
    --> ⊢ ∑ i ∈ range N, G (i :: l) * (B * c (i :: l) - β i * ∑ k ∈ range N, β k * c (k :: l)) ^ 2 = B ^ 2 * ∑ i ∈ range N, G (i :: l) * c (i :: l) ^ 2 + -B * (G l * (∑ m ∈ range N, β m * c (m :: l)) ^ 2)
    generalize ha : ∑ k ∈ range N, β k * c (k :: l) = a
    --> a : ℝ;  ha : ∑ k ∈ range N, β k * c (k :: l) = a
    --> ⊢ ∑ i ∈ range N, G (i :: l) * (B * c (i :: l) - β i * a) ^ 2 = … + -B * (G l * a ^ 2)
    trans ∑ m ∈ range N, (B ^ 2 * (G (m :: l) * c (m :: l) ^ 2) + -2 * B * a * G l * (β m * c (m :: l)) + G l * a ^ 2 * β m ^ 2)
    --> ⊢ … = ∑ m ∈ range N, (B ^ 2 * (G (m :: l) * c (m :: l) ^ 2) + -2 * B * a * G l * (β m * c (m :: l)) + G l * a ^ 2 * β m ^ 2)
    · exact sum_congr rfl fun m _ => by linear_combination (β m * a ^ 2 - 2 * B * a * c (m :: l)) * hG' m l
    --> ⊢ ∑ m ∈ range N, (B ^ 2 * (G (m :: l) * c (m :: l) ^ 2) + -2 * B * a * G l * (β m * c (m :: l)) + G l * a ^ 2 * β m ^ 2) = …
    · simp only [sum_add_distrib, ← mul_sum, ha, ← hB]; /-> ⊢ … + -2 * B * a * G l * a + G l * a ^ 2 * B = B ^ 2 * ∑ i ∈ range N, G (i :: l) * c (i :: l) ^ 2 + -B * (G l * a ^ 2) -/ ring
  induction n generalizing G c with
  | zero =>
    --> ⊢ (EE N 0 fun l => G l * (∑ m ∈ range N, β m * c (m :: l)) ^ 2) ≤ B * EE N (0 + 1) fun l => G l * c l ^ 2
    have := (sum_nonneg fun m _ => mul_nonneg (G0 _) (sq_nonneg _)).trans_eq (key 0 G c hG')
    --> this : 0 ≤ B ^ 2 * ((↑0 + 1) * EE N (0 + 1) fun l => G l * c l ^ 2) + -B * EE N 0 fun l => G l * (∑ m ∈ range N, β m * c (m :: l)) ^ 2
    apply le_of_mul_le_mul_left _ B0; push_cast at this; /-> this : 0 ≤ B ^ 2 * ((0 + 1) * EE N 1 fun l => G l * c l ^ 2) + …  ⊢ (B * EE N 0 …) ≤ B * (B * EE N (0 + 1) fun l => G l * c l ^ 2) -/ linarith
  | succ n ih =>
    --> ih : ∀ {G c : List ℕ → ℝ}, Anti c → (∀ (l : List ℕ), 0 ≤ G l) → (∀ (m : ℕ), β m ≠ 0 → ∀ (k l : List ℕ), G (k ++ m :: l) = G (k ++ l)) → (∀ (m : ℕ) (l : List ℕ), β m * G (m :: l) = β m * G l) → (EE N n fun l => G l * (∑ m ∈ range N, β m * c (m :: l)) ^ 2) ≤ B * EE N (n + 1) fun l => G l * c l ^ 2
    --> ⊢ (EE N (n + 1) …) ≤ B * EE N (n + 1 + 1) fun l => G l * c l ^ 2
    have aa (l) : ∑ j ∈ range N, β j * ∑ k ∈ range N, β k * c (k :: j :: l) = 0 := by
      apply eq_zero_of_neg_eq
      --> ⊢ -… = ∑ j ∈ range N, β j * ∑ k ∈ range N, β k * c (k :: j :: l)
      simp only [mul_sum, ← sum_neg_distrib]; rw [sum_comm]
      --> ⊢ ∑ y ∈ range N, ∑ x ∈ range N, -(β x * (β y * c (y :: x :: l))) = ∑ x ∈ range N, ∑ i ∈ range N, β x * (β i * c (i :: x :: l))
      exact sum_congr rfl fun a _ => sum_congr rfl fun b _ => by rw [hc.sw]; /-> a : ℕ;  x✝¹ : a ∈ range N;  b : ℕ;  x✝ : b ∈ range N  ⊢ -(β b * (β a * -c (b :: a :: l))) = β a * (β b * c (b :: a :: l)) -/ ring
    have H (m) := ih (G := fun l => G (m :: l)) (c := fun l => B * c (m :: l) - β m * ∑ k ∈ range N, β k * c (k :: l))
      (fun k l a b => by have := fun m => hc.cons m k l a b; simp only at this; simp only [this, mul_neg, sum_neg_distrib]; /-> m : ℕ;  k l : List ℕ;  a b : ℕ;  this : ∀ (m : ℕ), c (m :: (k ++ a :: b :: l)) = -c (m :: (k ++ b :: a :: l))  ⊢ -(B * c (m :: (k ++ b :: a :: l))) - -(β m * ∑ x ∈ range N, β x * c (x :: (k ++ b :: a :: l))) = -(B * c (m :: (k ++ b :: a :: l)) - β m * ∑ k_1 ∈ range N, β k_1 * c (k_1 :: (k ++ b :: a :: l))) -/ ring)
      (fun _ => G0 _) (fun j h k => hG j h (m :: k)) (fun j l => by by_cases h : β j = 0; simp [h]; /-> m j : ℕ;  l : List ℕ;  h : ¬β j = 0  ⊢ β j * G (m :: j :: l) = β j * G (m :: l) -/ exact congrArg _ (hG j h [m] l))
    --> H : ∀ (m : ℕ), (EE N n fun l => G (m :: l) * (∑ m_1 ∈ range N, β m_1 * (B * c (m :: m_1 :: l) - β m * ∑ k ∈ range N, β k * c (k :: m_1 :: l))) ^ 2) ≤ B * EE N (n + 1) fun l => G (m :: l) * (B * c (m :: l) - β m * ∑ k ∈ range N, β k * c (k :: l)) ^ 2
    have e (m l) : G (m :: l) * (∑ j ∈ range N, β j * (B * c (m :: j :: l) - β m * ∑ k ∈ range N, β k * c (k :: j :: l))) ^ 2 =
        B ^ 2 * (G (m :: l) * (∑ j ∈ range N, β j * c (j :: m :: l)) ^ 2) := by
      have this (j) (z : ℝ) : β j * (B * c (m :: j :: l) - β m * z) = -B * (β j * c (j :: m :: l)) + -β m * (β j * z) := by rw [hc.sw]; /-> ⊢ β j * (B * -c (j :: m :: l) - β m * z) = -B * (β j * c (j :: m :: l)) + -β m * (β j * z) -/ ring
      simp only [this, sum_add_distrib, ← mul_sum, aa]; /-> ⊢ G (m :: l) * (-B * ∑ i ∈ range N, β i * c (i :: m :: l) + -β m * 0) ^ 2 = B ^ 2 * (G (m :: l) * (∑ i ∈ range N, β i * c (i :: m :: l)) ^ 2) -/ ring
    simp only [e, EE_mul] at H
    --> H : ∀ (m : ℕ), (B ^ 2 * EE N n fun l => G (m :: l) * (∑ j ∈ range N, β j * c (j :: m :: l)) ^ 2) ≤ …
    have := sum_le_sum (s := range N) fun m _ => H m
    --> this : (∑ i ∈ range N, B ^ 2 * EE N n fun l => G (i :: l) * (∑ j ∈ range N, β j * c (j :: i :: l)) ^ 2) ≤ ∑ i ∈ range N, B * EE N (n + 1) fun l => G (i :: l) * (B * c (i :: l) - β i * ∑ k ∈ range N, β k * c (k :: l)) ^ 2
    rw [← mul_sum, ← mul_sum, key _ _ _ hG', EE_succ (F := fun l => G l * (∑ j ∈ range N, β j * c (j :: l)) ^ 2)] at this
    --> this : B ^ 2 * ((↑n + 1) * EE N (n + 1) fun l => G l * (∑ j ∈ range N, β j * c (j :: l)) ^ 2) ≤ B * (B ^ 2 * ((↑(n + 1) + 1) * EE N (n + 1 + 1) fun l => G l * c l ^ 2) + -B * EE N (n + 1) fun l => G l * (∑ m ∈ range N, β m * c (m :: l)) ^ 2)
    apply le_of_mul_le_mul_left _ (by positivity : 0 < B ^ 2 * (n + 2)); push_cast at this; /-> this : … ≤ B * (B ^ 2 * ((↑n + 1 + 1) * …) + -B * EE N (n + 1) fun l => G l * (∑ j ∈ range N, β j * c (j :: l)) ^ 2)  ⊢ (B ^ 2 * (↑n + 2) * EE N (n + 1) …) ≤ B ^ 2 * (↑n + 2) * (B * …) -/ linarith
end

def oc (S I : ℕ) : ℕ := S / 2 ^ I % 2
def ins (S I : ℕ) : ℕ := if oc S I = 0 then S + 2 ^ I else S
def sec : List ℕ → ℕ
  | [] => 0
  | m :: l => if m < 12 then ins (sec l) m else sec l
lemma oc_add {S I J : ℕ} (hI : I < 12) (hJ : J < 12) (h : oc S I = 0) : oc (S + 2 ^ I) J = 0 ↔ J ≠ I ∧ oc S J = 0 := by
  unfold oc at *; /-> h : S / 2 ^ I % 2 = 0  ⊢ (S + 2 ^ I) / 2 ^ J % 2 = 0 ↔ J ≠ I ∧ S / 2 ^ J % 2 = 0 -/ interval_cases I <;> interval_cases J <;> omega
lemma sec_lt (l) : sec l < 4096 := by
  induction l with
  --> ⊢ sec [] < 4096
  | nil => simp [sec]
  | cons m l ih =>
    --> m : ℕ;  ih : sec l < 4096  ⊢ sec (m :: l) < 4096
    rw [sec, ins]; split_ifs with a b <;> try exact ih
    --> a : m < 12;  b : oc (sec l) m = 0  ⊢ sec l + 2 ^ m < 4096
    unfold oc at b; /-> b : sec l / 2 ^ m % 2 = 0 -/ interval_cases m <;> omega
lemma oc_sec {J} (hJ : J < 12) (l) : oc (sec l) J = 0 ↔ J ∉ l := by
  induction l with
  --> ⊢ oc (sec []) J = 0 ↔ J ∉ []
  | nil => simp [sec, oc]
  | cons m l ih =>
    --> m : ℕ;  ih : oc (sec l) J = 0 ↔ J ∉ l  ⊢ oc (sec (m :: l)) J = 0 ↔ J ∉ m :: l
    rw [sec, ins]; split_ifs with a b
    --> a : m < 12;  b : oc (sec l) m = 0  ⊢ oc (sec l + 2 ^ m) J = 0 ↔ J ∉ m :: l
    · simp [oc_add a hJ b, ih]
    --> a : m < 12;  b : ¬oc (sec l) m = 0  ⊢ oc (sec l) J = 0 ↔ J ∉ m :: l
    · have := @oc_add; /-> this : ∀ {S I J : ℕ}, I < 12 → J < 12 → oc S I = 0 → (oc (S + 2 ^ I) J = 0 ↔ J ≠ I ∧ oc S J = 0) -/ grind
    --> a : ¬m < 12  ⊢ oc (sec l) J = 0 ↔ J ∉ m :: l
    · grind
lemma sec_ext {k l : List ℕ} (h : ∀ J < 12, J ∈ k ↔ J ∈ l) : sec k = sec l := by
  refine Nat.eq_of_testBit_eq fun J => ?_
  --> J : ℕ  ⊢ (sec k).testBit J = (sec l).testBit J
  by_cases hJ : J < 12
  --> hJ : J < 12
  · have : oc (sec k) J = 0 ↔ oc (sec l) J = 0 := by rw [oc_sec hJ, oc_sec hJ, h J hJ]
    simp only [Nat.testBit_eq_decide_div_mod_eq, oc, decide_eq_decide] at this ⊢; /-> this : sec k / 2 ^ J % 2 = 0 ↔ sec l / 2 ^ J % 2 = 0  ⊢ sec k / 2 ^ J % 2 = 1 ↔ sec l / 2 ^ J % 2 = 1 -/ omega
  --> hJ : ¬J < 12
  · have this (l) : sec l < 2 ^ J := (sec_lt l).trans_le (Nat.pow_le_pow_right two_pos (not_lt.1 hJ))
    rw [Nat.testBit_lt_two_pow (this k), Nat.testBit_lt_two_pow (this l)]
lemma sec_sw (k l a b) : sec (k ++ a :: b :: l) = sec (k ++ b :: a :: l) := sec_ext fun _ _ => by simp; /-> ⊢ x✝¹ ∈ k ∨ x✝¹ = a ∨ x✝¹ = b ∨ x✝¹ ∈ l ↔ x✝¹ ∈ k ∨ x✝¹ = b ∨ x✝¹ = a ∨ x✝¹ ∈ l -/ tauto

abbrev Vec := ℕ → ℝ
abbrev LF := Vec →ₗ[ℝ] ℝ
def xq (σ : ℕ) : Vec →ₗ[ℝ] Vec := LinearMap.funLeft ℝ ℝ fun p => 12 + (2 * p + σ)
lemma xq_apply (σ v p) : xq σ v p = v (12 + (2 * p + σ)) := rfl
lemma sum2 (n) (F : ℕ → ℝ) : ∑ m ∈ range (2 * n), F m = ∑ σ ∈ range 2, ∑ p ∈ range n, F (2 * p + σ) := by
  induction n with
  | zero => simp
  | succ n ih => rw [show 2 * (n + 1) = 2 * n + 1 + 1 by ring]; simp [sum_range_succ, ih]; ring
def Ok1 (S : ℕ) (v : Vec) : Prop := ∀ I < 12, oc S I ≠ 0 → v I = 0
def Ok2 (S : ℕ) (f : ℕ → Vec) : Prop := (∀ a b, f a b = -f b a) ∧ ∀ I < 12, oc S I ≠ 0 → f I = 0
abbrev al (S I J : ℕ) : Prop := oc S I = 0 ∧ oc S J = 0 ∧ I ≠ J
lemma Ok2.z {S f I J} (h : Ok2 S f) (hI : I < 12) (hJ : J < 12) (n : ¬al S I J) : f J I = 0 := by
  by_cases a : oc S I = 0
  --> a : oc S I = 0
  · by_cases b : oc S J = 0
    --> b : oc S J = 0
    · obtain rfl : I = J := by tauto
      --> ⊢ f I I = 0
      linarith [h.1 I I]
    --> b : ¬oc S J = 0
    · simp [h.2 J hJ b]
  --> a : ¬oc S I = 0
  · rw [h.1]; /-> ⊢ -f I J = 0 -/ simp [h.2 I hI a]

def Le2 (K : ℕ) (W : ℕ → (ℕ → Vec) → ℝ) (Φ : ℕ → Vec → ℝ) : Prop := ∀ c, Anti c →
  EE (12 + 2 * K) 11 (fun l => Φ (sec l) fun m => c (m :: l)) ≤ EE (12 + 2 * K) 10 fun l => W (sec l) fun k m => c (m :: k :: l)
def Le1 (K : ℕ) (Φ : ℕ → Vec → ℝ) (d : ℕ → ℝ) : Prop := ∀ c, Anti c →
  EE (12 + 2 * K) 12 (fun l => d (sec l) * c l ^ 2) ≤ EE (12 + 2 * K) 11 fun l => Φ (sec l) fun m => c (m :: l)
section
variable {K : ℕ} {W W' : ℕ → (ℕ → Vec) → ℝ} {Φ Φ' : ℕ → Vec → ℝ} {d d' : ℕ → ℝ}
lemma Le2.add (h : Le2 K W Φ) (k : Le2 K W' Φ') : Le2 K (fun S f => W S f + W' S f) (fun S f => Φ S f + Φ' S f) :=
  fun c hc => by simp only [EE_add]; /-> ⊢ ((EE (12 + 2 * K) 11 fun l => Φ (sec l) fun m => c (m :: l)) + EE (12 + 2 * K) 11 fun l => Φ' (sec l) fun m => c (m :: l)) ≤ (EE (12 + 2 * K) 10 fun l => W (sec l) fun k m => c (m :: k :: l)) + EE (12 + 2 * K) 10 fun l => W' (sec l) fun k m => c (m :: k :: l) -/ exact add_le_add (h c hc) (k c hc)
lemma Le1.add (h : Le1 K Φ d) (k : Le1 K Φ' d') : Le1 K (fun S f => Φ S f + Φ' S f) (fun S => d S + d' S) :=
  fun c hc => by simp only [add_mul, EE_add]; /-> ⊢ ((EE (12 + 2 * K) 12 fun l => d (sec l) * c l ^ 2) + EE (12 + 2 * K) 12 fun l => d' (sec l) * c l ^ 2) ≤ (EE (12 + 2 * K) 11 fun l => Φ (sec l) fun m => c (m :: l)) + EE (12 + 2 * K) 11 fun l => Φ' (sec l) fun m => c (m :: l) -/ exact add_le_add (h c hc) (k c hc)
lemma Le2.sum {n} {W : ℕ → ℕ → (ℕ → Vec) → ℝ} {Φ : ℕ → ℕ → Vec → ℝ} (h : ∀ i < n, Le2 K (W i) (Φ i)) :
    Le2 K (fun S f => ∑ i ∈ range n, W i S f) (fun S f => ∑ i ∈ range n, Φ i S f) :=
  fun c hc => by simp only [EE_sum]; /-> ⊢ (∑ i ∈ range n, EE (12 + 2 * K) 11 fun l => Φ i (sec l) fun m => c (m :: l)) ≤ ∑ i ∈ range n, EE (12 + 2 * K) 10 fun l => W i (sec l) fun k m => c (m :: k :: l) -/ exact sum_le_sum fun i hi => h i (mem_range.1 hi) c hc
lemma Le1.sum {n} {d : ℕ → ℕ → ℝ} {Φ : ℕ → ℕ → Vec → ℝ} (h : ∀ i < n, Le1 K (Φ i) (d i)) :
    Le1 K (fun S f => ∑ i ∈ range n, Φ i S f) (fun S => ∑ i ∈ range n, d i S) :=
  fun c hc => by simp only [sum_mul, EE_sum]; /-> ⊢ (∑ i ∈ range n, EE (12 + 2 * K) 12 fun l => d i (sec l) * c l ^ 2) ≤ ∑ i ∈ range n, EE (12 + 2 * K) 11 fun l => Φ i (sec l) fun m => c (m :: l) -/ exact sum_le_sum fun i hi => h i (mem_range.1 hi) c hc
lemma Anti.ok {c} (h : Anti c) (l) : Ok1 (sec l) fun m => c (m :: l) := fun I hI k => h.zero (by simpa [oc_sec hI] using k)
lemma Le2.mono (h : Le2 K W Φ) (a : ∀ S f, Ok2 S f → W S f ≤ W' S f) (b : ∀ S v, Ok1 S v → Φ' S v ≤ Φ S v) : Le2 K W' Φ' :=
  fun c hc => (EE_mono fun l _ => b _ _ (hc.ok l)).trans ((h c hc).trans (EE_mono fun l _ =>
    a _ _ ⟨fun _ _ => hc.sw _ _ _, fun I hI k => funext fun m => (hc.cons m).ok l I hI k⟩))
lemma Le1.mono (h : Le1 K Φ d) (a : ∀ S < 4096, ∀ v, Ok1 S v → Φ S v ≤ Φ' S v) (b : ∀ S < 4096, d' S ≤ d S) : Le1 K Φ' d' :=
  fun c hc => (EE_mono fun l _ => mul_le_mul_of_nonneg_right (b _ (sec_lt l)) (sq_nonneg _)).trans
    ((h c hc).trans (EE_mono fun l _ => a _ (sec_lt l) _ (hc.ok l)))
lemma cnt {l : List ℕ} (h : l.Nodup) {J} (hJ : J < 12) :
    (l.map fun m => if m = J then (1:ℝ) else 0).sum = if oc (sec l) J = 0 then 0 else 1 := by
  rw [← List.sum_toFinset _ h]; /-> ⊢ (∑ m ∈ l.toFinset, if m = J then 1 else 0) = if oc (sec l) J = 0 then 0 else 1 -/ simp [oc_sec hJ]
lemma transfer {F n J} (hJ : J < 12) (h : Sy F) (z : ∀ l : List ℕ, ¬l.Nodup → F l = 0) :
    EE (12 + 2 * K) (n + 1) (fun l => if oc (sec l) J = 0 then 0 else F l) = EE (12 + 2 * K) n fun l => F (J :: l) := by
  refine Eq.trans (EE_cg fun l _ => ?_) ((EE_key (fun m => if m = J then 1 else 0) h).trans (EE_cg fun l _ => ?_))
  --> l : List ℕ;  x✝ : l.length = n + 1
  --> ⊢ (if oc (sec l) J = 0 then 0 else F l) = (List.map (fun m => if m = J then 1 else 0) l).sum * F l
  · by_cases k : l.Nodup
    --> k : l.Nodup
    · rw [cnt k hJ]; /-> ⊢ (if oc (sec l) J = 0 then 0 else F l) = (if oc (sec l) J = 0 then 0 else 1) * F l -/ simp
    --> k : ¬l.Nodup
    · simp [z l k]
  --> l : List ℕ;  x✝ : l.length = n
  --> ⊢ ∑ m ∈ range (12 + 2 * K), (if m = J then 1 else 0) * F (m :: l) = F (J :: l)
  · simp [show J < 12 + 2 * K by omega]
lemma Le2.tr {J} (hJ : J < 12) (Φ : ℕ → Vec → ℝ) (e : ∀ S v, Φ S (-v) = Φ S v) (z : ∀ S, Φ S 0 = 0) :
    Le2 K (fun S f => Φ (ins S J) (f J)) (fun S v => if oc S J = 0 then 0 else Φ S v) := fun c hc => by
  --> ⊢ (EE (12 + 2 * K) 11 fun l => (fun S v => if oc S J = 0 then 0 else Φ S v) (sec l) fun m => c (m :: l)) ≤ EE (12 + 2 * K) 10 fun l => (fun S f => Φ (ins S J) (f J)) (sec l) fun k m => c (m :: k :: l)
  refine ((transfer (F := fun l => Φ (sec l) fun m => c (m :: l)) hJ (fun k l a b => ?_) (fun l h => ?_)).trans (by simp [sec, hJ])).le
  --> k l : List ℕ;  a b : ℕ
  --> ⊢ (fun l => Φ (sec l) fun m => c (m :: l)) (k ++ a :: b :: l) = (fun l => Φ (sec l) fun m => c (m :: l)) (k ++ b :: a :: l)
  · dsimp only; rw [sec_sw, ← e]; congr; ext m; /-> m : ℕ  ⊢ (-fun m => c (m :: (k ++ a :: b :: l))) m = c (m :: (k ++ b :: a :: l)) -/ exact (hc.cons m k l b a).symm
  --> l : List ℕ;  h : ¬l.Nodup  ⊢ (Φ (sec l) fun m => c (m :: l)) = 0
  · rw [← z (sec l)]; congr; ext m; /-> m : ℕ  ⊢ c (m :: l) = 0 m -/ exact (hc.cons m).nodup h
lemma Anti.sy {c} (hc : Anti c) (d : ℕ → ℝ) : Sy fun l => d (sec l) * c l ^ 2 := fun k l a b => by
  --> ⊢ (fun l => d (sec l) * c l ^ 2) (k ++ a :: b :: l) = (fun l => d (sec l) * c l ^ 2) (k ++ b :: a :: l)
  dsimp only; /-> ⊢ d (sec (k ++ a :: b :: l)) * c (k ++ a :: b :: l) ^ 2 = d (sec (k ++ b :: a :: l)) * c (k ++ b :: a :: l) ^ 2 -/ rw [sec_sw, hc k l a b, neg_sq]
lemma Le1.tr {J} (hJ : J < 12) (d : ℕ → ℝ) :
    Le1 K (fun S v => d S * v J ^ 2) (fun S => if oc S J = 0 then 0 else d (S - 2 ^ J)) := fun c hc => by
  --> ⊢ (EE (12 + 2 * K) 12 fun l => (fun S => if oc S J = 0 then 0 else d (S - 2 ^ J)) (sec l) * c l ^ 2) ≤ EE (12 + 2 * K) 11 fun l => (fun S v => d S * v J ^ 2) (sec l) fun m => c (m :: l)
  simp only [ite_mul, zero_mul]
  --> ⊢ (EE (12 + 2 * K) 12 fun l => if oc (sec l) J = 0 then 0 else d (sec l - 2 ^ J) * c l ^ 2) ≤ EE (12 + 2 * K) 11 fun l => d (sec l) * c (J :: l) ^ 2
  refine ((transfer hJ (hc.sy fun S => d (S - 2 ^ J)) (fun l h => by simp [hc.nodup h])).trans (EE_cg fun l _ => ?_)).le
  --> l : List ℕ;  x✝ : l.length = 11
  --> ⊢ d (sec (J :: l) - 2 ^ J) * c (J :: l) ^ 2 = d (sec l) * c (J :: l) ^ 2
  by_cases h : oc (sec l) J = 0
  --> h : oc (sec l) J = 0
  · simp [sec, hJ, ins, h]
  --> h : ¬oc (sec l) J = 0
  · simp [show c (J :: l) = 0 from hc.ok l J hJ h]
lemma Le1.num (d : ℕ → ℝ) : Le1 K (fun S v => ∑ σ ∈ range 2, d S * ∑ p ∈ range K, xq σ v p ^ 2)
    (fun S => d S * (12 - ∑ I ∈ range 12, (oc S I : ℝ))) := fun c hc => by
  --> ⊢ (EE (12 + 2 * K) 12 fun l => (fun S => d S * (12 - ∑ I ∈ range 12, ↑(oc S I))) (sec l) * c l ^ 2) ≤ EE (12 + 2 * K) 11 fun l => (fun S v => ∑ σ ∈ range 2, d S * ∑ p ∈ range K, (xq σ) v p ^ 2) (sec l) fun m => c (m :: l)
  refine (Eq.trans (EE_cg fun l e => ?_) ((EE_key (n := 11) (fun m => if m < 12 then 0 else 1) (hc.sy d)).trans (EE_cg fun l _ => ?_))).le
  --> l : List ℕ;  e : l.length = 11 + 1
  --> ⊢ … = (List.map (fun m => if m < 12 then 0 else 1) l).sum * (d (sec l) * c l ^ 2)
  · by_cases k : l.Nodup
    swap; /-> k : ¬l.Nodup -/ simp [hc.nodup k]
    --> k : l.Nodup
    have a : ∑ I ∈ range 12, (oc (sec l) I : ℝ) = ∑ I ∈ range 12, ∑ m ∈ l.toFinset, if m = I then (1:ℝ) else 0 :=
      sum_congr rfl fun I hI => by
        --> I : ℕ;  hI : I ∈ range 12  ⊢ ↑(oc (sec l) I) = ∑ m ∈ l.toFinset, if m = I then 1 else 0
        rw [List.sum_toFinset _ k, cnt k (mem_range.1 hI)]
        --> ⊢ ↑(oc (sec l) I) = if oc (sec l) I = 0 then 0 else 1
        rcases Nat.mod_two_eq_zero_or_one (sec l / 2 ^ I) with h | h <;> simp [oc, h]
    have b : (12:ℝ) = ∑ m ∈ l.toFinset, 1 := by simp [List.toFinset_card_of_nodup k, e]
    dsimp only
    --> ⊢ d (sec l) * (12 - ∑ I ∈ range 12, ↑(oc (sec l) I)) * c l ^ 2 = …
    rw [a, b, sum_comm, ← sum_sub_distrib, ← List.sum_toFinset _ k, mul_comm (d _), mul_assoc]
    --> ⊢ (∑ x ∈ l.toFinset, (1 - ∑ x_1 ∈ range 12, if x = x_1 then 1 else 0)) * (d (sec l) * c l ^ 2) = (∑ m ∈ l.toFinset, if m < 12 then 0 else 1) * (d (sec l) * c l ^ 2)
    congr 1; /-> ⊢ ∑ x ∈ l.toFinset, (1 - ∑ x_1 ∈ range 12, if x = x_1 then 1 else 0) = ∑ m ∈ l.toFinset, if m < 12 then 0 else 1 -/ exact sum_congr rfl fun m _ => by simp only [sum_ite_eq, mem_range]; /-> m : ℕ;  x✝ : m ∈ l.toFinset  ⊢ (1 - if m < 12 then 1 else 0) = if m < 12 then 0 else 1 -/ split_ifs <;> simp
  --> l : List ℕ;  x✝ : l.length = 11
  --> ⊢ ∑ m ∈ range (12 + 2 * K), (if m < 12 then 0 else 1) * (d (sec (m :: l)) * c (m :: l) ^ 2) = …
  · rw [sum_range_add, sum_eq_zero fun m h => by simp [mem_range.1 h], sum2]
    --> ⊢ 0 + ∑ σ ∈ range 2, ∑ p ∈ range K, (if 12 + (2 * p + σ) < 12 then 0 else 1) * (d (sec ((12 + (2 * p + σ)) :: l)) * c ((12 + (2 * p + σ)) :: l) ^ 2) = …
    simp [sec, xq_apply, mul_sum]
lemma pauli {c n σ} (hσ : σ < 2) (hc : Anti c) (β : Vec) (g : ℕ → ℝ) (g0 : ∀ S, 0 ≤ g S) :
    EE (12 + 2 * K) n (fun l => g (sec l) * (∑ p ∈ range K, β p * c ((12 + (2 * p + σ)) :: l)) ^ 2) ≤
      (∑ p ∈ range K, β p ^ 2) * EE (12 + 2 * K) (n + 1) fun l => g (sec l) * c l ^ 2 := by
  have := pauli0 (N := 12 + 2 * K) (n := n) (G := fun l => g (sec l)) (fun m => if m < 12 then 0 else if (m - 12) % 2 = σ then β ((m - 12) / 2) else 0) hc
    (fun _ => g0 _) (fun m h k l => congrArg g (sec_ext fun J hJ => by
      --> m : ℕ;  h : (if m < 12 then 0 else if (m - 12) % 2 = σ then β ((m - 12) / 2) else 0) ≠ 0
      --> k l : List ℕ;  J : ℕ;  hJ : J < 12  ⊢ J ∈ k ++ m :: l ↔ J ∈ k ++ l
      have : J ≠ m := by rintro rfl; /-> h : (if J < 12 then 0 else if (J - 12) % 2 = σ then β ((J - 12) / 2) else 0) ≠ 0  ⊢ False -/ simp [hJ] at h
      simp [this]))
  --> this : (EE (12 + 2 * K) n fun l => g (sec l) * (∑ m ∈ range (12 + 2 * K), (if m < 12 then 0 else if (m - 12) % 2 = σ then β ((m - 12) / 2) else 0) * c (m :: l)) ^ 2) ≤ (∑ m ∈ range (12 + 2 * K), (if m < 12 then 0 else if (m - 12) % 2 = σ then β ((m - 12) / 2) else 0) ^ 2) * EE (12 + 2 * K) (n + 1) fun l => g (sec l) * c l ^ 2
  have e (F : ℕ → ℕ → ℝ) : (∑ m ∈ range (12 + 2 * K), if m < 12 then 0 else if (m - 12) % 2 = σ then F ((m - 12) / 2) m else 0) = ∑ p ∈ range K, F p (12 + (2 * p + σ)) := by
    rw [sum_range_add, sum_eq_zero fun m h => by simp [mem_range.1 h], sum2]
    --> ⊢ (0 + ∑ σ_1 ∈ range 2, ∑ p ∈ range K, if 12 + (2 * p + σ_1) < 12 then 0 else if (12 + (2 * p + σ_1) - 12) % 2 = σ then F ((12 + (2 * p + σ_1) - 12) / 2) (12 + (2 * p + σ_1)) else 0) = …
    have hh (p) : (2 * p + 1) / 2 = p := by omega
    interval_cases σ <;> simp [sum_range_succ, hh]
  simpa only [ite_mul, zero_mul, ite_pow, zero_pow two_ne_zero, e fun p _ => β p ^ 2, fun l => e fun p m => β p * c (m :: l)] using this
lemma Le1.pau {σ} (hσ : σ < 2) (β : Vec) (g : ℕ → ℝ) (g0 : ∀ S, 0 ≤ g S) :
    Le1 K (fun S v => -(g S * (∑ p ∈ range K, β p * xq σ v p) ^ 2)) (fun S => -(g S * ∑ p ∈ range K, β p ^ 2)) := fun c hc => by
  --> ⊢ (EE (12 + 2 * K) 12 fun l => (fun S => -(g S * ∑ p ∈ range K, β p ^ 2)) (sec l) * c l ^ 2) ≤ EE (12 + 2 * K) 11 fun l => (fun S v => -(g S * (∑ p ∈ range K, β p * (xq σ) v p) ^ 2)) (sec l) fun m => c (m :: l)
  have := mul_le_mul_of_nonpos_left (pauli (K := K) (n := 11) hσ hc β g g0) (show (-1:ℝ) ≤ 0 by simp)
  --> this : -1 * ((∑ p ∈ range K, β p ^ 2) * EE (12 + 2 * K) (11 + 1) fun l => g (sec l) * c l ^ 2) ≤ -1 * EE (12 + 2 * K) 11 fun l => g (sec l) * (∑ p ∈ range K, β p * c ((12 + (2 * p + σ)) :: l)) ^ 2
  simp only [← EE_mul] at this
  --> this : (EE (12 + 2 * K) (11 + 1) fun l => -1 * ((∑ p ∈ range K, β p ^ 2) * (g (sec l) * c l ^ 2))) ≤ EE (12 + 2 * K) 11 fun l => -1 * (g (sec l) * …)
  exact (EE_cg fun l _ => by ring).trans_le (this.trans_eq (EE_cg fun l _ => by simp [xq_apply]))
lemma amgm {w : ℝ} (h : 0 < w) (a b : ℝ) : -(w * b ^ 2) ≤ 2 * a * b + 1 / w * a ^ 2 := by
  field_simp; /-> ⊢ -(w ^ 2 * b ^ 2) ≤ a * (w * b * 2 + a) -/ nlinarith [sq_nonneg (a + w * b)]
lemma Le2.pau {I J} (hI : I < 12) (hJ : J < 12) (α : LF) (β : Vec) (w : ℕ → ℝ) (w0 : ∀ S, 0 < w S) :
    Le2 K (fun S f => 2 * f J I * (∑ p ∈ range K, β p * α (f (12 + (2 * p + J % 2)))) + (∑ p ∈ range K, β p ^ 2) / w S * f J I ^ 2)
      (fun S v => -(if al S I J then w S else 0) * α v ^ 2) := fun c hc => by
  --> ⊢ (EE (12 + 2 * K) 11 fun l => (fun S v => (-if al S I J then w S else 0) * α v ^ 2) (sec l) fun m => c (m :: l)) ≤ EE (12 + 2 * K) 10 fun l => (fun S f => 2 * f J I * ∑ p ∈ range K, β p * α (f (12 + (2 * p + J % 2))) + (∑ p ∈ range K, β p ^ 2) / w S * f J I ^ 2) (sec l) fun k m => c (m :: k :: l)
  have := pauli (K := K) (n := 10) (c := fun l => α fun m => c (m :: l)) (Nat.mod_lt J two_pos)
    (fun k l a b => by dsimp only; rw [← map_neg]; congr; ext m; exact hc.cons m k l a b) β
    (fun S => if al S I J then w S else 0) (fun S => by have := w0 S; /-> S : ℕ;  this : 0 < w S  ⊢ 0 ≤ if al S I J then w S else 0 -/ positivity)
  --> this : (EE (12 + 2 * K) 10 fun l => (if al (sec l) I J then w (sec l) else 0) * (∑ p ∈ range K, β p * α fun m => c (m :: (12 + (2 * p + J % 2)) :: l)) ^ 2) ≤ (∑ p ∈ range K, β p ^ 2) * EE (12 + 2 * K) (10 + 1) fun l => (if al (sec l) I J then w (sec l) else 0) * (α fun m => c (m :: l)) ^ 2
  have ok (l) : Ok2 (sec l) fun k m => c (m :: k :: l) := ⟨fun _ _ => hc.sw _ _ _, fun I hI k => funext fun m => (hc.cons m).ok l I hI k⟩
  set B := ∑ m ∈ range K, β m ^ 2 with hB
  --> ⊢ … ≤ EE (12 + 2 * K) 10 fun l => (fun S f => … + B / w S * f J I ^ 2) (sec l) fun k m => c (m :: k :: l)
  rcases (show 0 ≤ B by positivity).eq_or_lt with B0 | B0
  --> B0 : 0 = B
  · have z : ∀ m ∈ range K, β m = 0 := fun m hm => pow_eq_zero_iff two_ne_zero |>.1 ((sum_eq_zero_iff_of_nonneg fun _ _ => sq_nonneg _).1 B0.symm m hm)
    refine le_trans (b := 0) (le_of_le_of_eq (EE_mono fun l _ => ?_) EE_zero) (le_of_eq_of_le EE_zero.symm (EE_mono fun l _ => ?_))
    --> l : List ℕ;  x✝ : l.length = 11
    --> ⊢ ((fun S v => (-if al S I J then w S else 0) * α v ^ 2) (sec l) fun m => c (m :: l)) ≤ 0
    · have := w0 (sec l); dsimp only; rw [neg_mul, neg_nonpos]; /-> this : 0 < w (sec l)  ⊢ 0 ≤ (if al (sec l) I J then w (sec l) else 0) * (α fun m => c (m :: l)) ^ 2 -/ positivity
    --> l : List ℕ;  x✝ : l.length = 10
    --> ⊢ 0 ≤ (fun S f => 2 * f J I * ∑ p ∈ range K, β p * α (f (12 + (2 * p + J % 2))) + B / w S * f J I ^ 2) (sec l) fun k m => c (m :: k :: l)
    · dsimp only; rw [sum_eq_zero fun m hm => by simp [z m hm]]; /-> ⊢ 0 ≤ 2 * c (I :: J :: l) * 0 + B / w (sec l) * c (I :: J :: l) ^ 2 -/ simp [← B0]
  --> B0 : 0 < B
  have := mul_le_mul_of_nonpos_left this (show -B⁻¹ ≤ 0 by simp [B0.le])
  --> this : -B⁻¹ * (B * …) ≤ -B⁻¹ * EE (12 + 2 * K) 10 fun l => (if al (sec l) I J then w (sec l) else 0) * (∑ p ∈ range K, β p * α fun m => c (m :: (12 + (2 * p + J % 2)) :: l)) ^ 2
  simp only [← EE_mul] at this
  --> this : (EE (12 + 2 * K) (10 + 1) fun l => -B⁻¹ * (B * (… * (α fun m => c (m :: l)) ^ 2))) ≤ EE (12 + 2 * K) 10 fun l => -B⁻¹ * (… * …)
  refine (EE_cg fun l _ => by field_simp).trans_le (this.trans (EE_mono fun l _ => ?_))
  --> l : List ℕ;  x✝ : l.length = 10
  --> ⊢ -B⁻¹ * ((if al (sec l) I J then w (sec l) else 0) * (∑ p ∈ range K, β p * α fun m => c (m :: (12 + (2 * p + J % 2)) :: l)) ^ 2) ≤ …
  dsimp only; split_ifs with h
  --> h : al (sec l) I J
  --> ⊢ -B⁻¹ * (w (sec l) * …) ≤ (2 * c (I :: J :: l) * ∑ p ∈ range K, β p * α fun m => c (m :: (12 + (2 * p + J % 2)) :: l)) + B / w (sec l) * c (I :: J :: l) ^ 2
  · have := amgm (div_pos (w0 (sec l)) B0) (c (I :: J :: l)) (∑ p ∈ range K, β p * α fun m => c (m :: (12 + (2 * p + J % 2)) :: l))
    --> this : -(w (sec l) / B * …) ≤ (2 * c (I :: J :: l) * ∑ p ∈ range K, β p * α fun m => c (m :: (12 + (2 * p + J % 2)) :: l)) + 1 / (w (sec l) / B) * c (I :: J :: l) ^ 2
    rw [one_div_div] at this; /-> this : … ≤ … + B / w (sec l) * c (I :: J :: l) ^ 2 -/ exact le_of_eq_of_le (by ring) this
  --> h : ¬al (sec l) I J
  --> ⊢ -B⁻¹ * (0 * …) ≤ (2 * c (I :: J :: l) * ∑ p ∈ range K, β p * α fun m => c (m :: (12 + (2 * p + J % 2)) :: l)) + B / w (sec l) * c (I :: J :: l) ^ 2
  · simp [show c (I :: J :: l) = 0 from (ok l).z hI hJ h]
end

lemma offd {ι : Type*} (s : Finset ι) (T : ι → ι → ℝ) (x r : ι → ℝ) (P : ι → Prop) [DecidablePred P] (r0 : ∀ i, 0 < r i)
    (z : ∀ i ∈ s, ¬P i → x i = 0) :
    0 ≤ ∑ i ∈ s, (∑ k ∈ s, T k i * x k * x i + (∑ k ∈ s, if P k then |T k i + T i k| * r k else 0) / (2 * r i) * x i ^ 2) := by
  simp only [sum_div, sum_mul, ← sum_add_distrib]
  --> ⊢ 0 ≤ ∑ x_1 ∈ s, ∑ x_2 ∈ s, (T x_2 x_1 * x x_2 * x x_1 + (if P x_2 then |T x_2 x_1 + T x_1 x_2| * r x_2 else 0) / (2 * r x_1) * x x_1 ^ 2)
  apply nonneg_of_mul_nonneg_right (a := 2) _ two_pos
  --> ⊢ 0 ≤ 2 * ∑ x_1 ∈ s, ∑ x_2 ∈ s, (T x_2 x_1 * x x_2 * x x_1 + (if P x_2 then |T x_2 x_1 + T x_1 x_2| * r x_2 else 0) / (2 * r x_1) * x x_1 ^ 2)
  rw [two_mul]; nth_rw 1 [sum_comm]; simp only [← sum_add_distrib]
  --> ⊢ 0 ≤ ∑ x_1 ∈ s, ∑ x_2 ∈ s, (T x_1 x_2 * x x_1 * x x_2 + (if P x_1 then |T x_1 x_2 + T x_2 x_1| * r x_1 else 0) / (2 * r x_2) * x x_2 ^ 2 + …)
  refine sum_nonneg fun i hi => sum_nonneg fun k hk => ?_
  --> i : ι;  hi : i ∈ s;  k : ι;  hk : k ∈ s
  --> ⊢ 0 ≤ T i k * x i * x k + (if P i then |T i k + T k i| * r i else 0) / (2 * r k) * x k ^ 2 + (T k i * x k * x i + (if P k then |T k i + T i k| * r k else 0) / (2 * r i) * x i ^ 2)
  have a := r0 i; have b := r0 k
  --> a : 0 < r i;  b : 0 < r k
  by_cases p : P i
  swap; /-> p : ¬P i -/ simp [p, z i hi p]
  --> p : P i
  by_cases q : P k
  swap; /-> q : ¬P k -/ simp [q, z k hk q]
  --> q : P k
  simp only [p, q, if_true, add_comm (T i k) (T k i)]; field_simp
  --> ⊢ 0 * r i * 2 * r k ≤ x k * r i * (T i k * x i * 2 * r k + x k * |T k i + T i k| * r i) + x i * r k * (x k * T k i * r i * 2 + x i * |T k i + T i k| * r k)
  have h1 := mul_nonneg (sub_nonneg.2 (le_abs_self (T k i + T i k))) (sq_nonneg (r i * x k - r k * x i))
  --> h1 : 0 ≤ (|T k i + T i k| - (T k i + T i k)) * (r i * x k - r k * x i) ^ 2
  have h2 := mul_nonneg (sub_nonneg.2 (neg_le_abs (T k i + T i k))) (sq_nonneg (r i * x k + r k * x i))
  --> h2 : 0 ≤ (|T k i + T i k| - -(T k i + T i k)) * (r i * x k + r k * x i) ^ 2
  linarith

end Q
end

noncomputable section
open Finset
namespace Q

def Chan (K : ℕ) (R : Vec → ℝ) (G : (ℕ → Vec) → ℝ) (p t : LF) (e dd : ℝ) : Prop :=
  ∃ (n : ℕ) (α : ℕ → LF) (β : ℕ → Vec) (d : ℕ → ℝ), (∀ x, ∑ r ∈ range n, α r x ^ 2 ≤ R x) ∧
    (∀ F, G F = ∑ r ∈ range n, ∑ q ∈ range K, β r q * α r (F q)) ∧ ∑ r ∈ range n, ∑ q ∈ range K, β r q ^ 2 ≤ e ∧
    (∀ x, p x = ∑ r ∈ range n, d r * α r x) ∧ (∀ x, t x = ∑ r ∈ range n, d r * ∑ q ∈ range K, β r q * x q) ∧ ∑ r ∈ range n, d r ^ 2 ≤ dd

lemma Chan.le2 {K R G p t e dd I J} (h : Chan K R G p t e dd) (hI : I < 12) (hJ : J < 12) (w u : ℕ → ℝ) (w0 : ∀ S, 0 < w S) (u0 : ∀ S, 0 < u S) :
    Le2 K (fun S f => 2 * f J I * G (fun q => xq (I % 2) (f (12 + (2 * q + J % 2)))) + 2 * f I J * t (xq (J % 2) (f I)) + e / w S * f J I ^ 2)
      (fun S v => if al S I J then -(2 * v I * p (xq (I % 2) v) + (w S + u S) * R (xq (I % 2) v) + dd * (w S + (1 - w S) ^ 2 / u S) * v I ^ 2) else 0) := by
  obtain ⟨n, α, β, d, h1, h2, h3, h4, h5, h6⟩ := h
  --> n : ℕ;  α : ℕ → LF;  β : ℕ → Vec;  d : ℕ → ℝ;  h1 : ∀ (x : Vec), ∑ r ∈ range n, (α r) x ^ 2 ≤ R x
  --> h2 : ∀ (F : ℕ → Vec), G F = ∑ r ∈ range n, ∑ q ∈ range K, β r q * (α r) (F q)
  --> h3 : ∑ r ∈ range n, ∑ q ∈ range K, β r q ^ 2 ≤ e
  --> h4 : ∀ (x : Vec), p x = ∑ r ∈ range n, d r * (α r) x
  --> h5 : ∀ (x : Vec), t x = ∑ r ∈ range n, d r * ∑ q ∈ range K, β r q * x q
  --> h6 : ∑ r ∈ range n, d r ^ 2 ≤ dd
  refine (Le2.sum (n := n) fun r _ => Le2.pau hI hJ ((α r).comp (xq (I % 2)) + d r • LinearMap.proj I) (β r) w w0).mono (fun S f ok => ?_) (fun S v _ => ?_)
  --> S : ℕ;  f : ℕ → Vec;  ok : Ok2 S f
  --> ⊢ ∑ i ∈ range n, (2 * f J I * ∑ p ∈ range K, β i p * (α i ∘ₗ xq (I % 2) + d i • LinearMap.proj I) (f (12 + (2 * p + J % 2))) + (∑ p ∈ range K, β i p ^ 2) / w S * f J I ^ 2) ≤ …
  · have := w0 S
    --> this : 0 < w S
    grw [← h3]
    --> ⊢ … ≤ … + (∑ r ∈ range n, ∑ q ∈ range K, β r q ^ 2) / w S * f J I ^ 2
    rw [h2, h5, sum_div, sum_mul, mul_sum, mul_sum, ← sum_add_distrib, ← sum_add_distrib]
    --> ⊢ … ≤ ∑ x ∈ range n, (2 * f J I * ∑ q ∈ range K, β x q * (α x) ((xq (I % 2)) (f (12 + (2 * q + J % 2)))) + 2 * f I J * (d x * ∑ q ∈ range K, β x q * (xq (J % 2)) (f I) q) + (∑ q ∈ range K, β x q ^ 2) / w S * f J I ^ 2)
    refine sum_le_sum fun r _ => le_of_eq ?_
    --> r : ℕ;  x✝ : r ∈ range n
    --> ⊢ 2 * f J I * ∑ p ∈ range K, β r p * (α r ∘ₗ xq (I % 2) + d r • LinearMap.proj I) (f (12 + (2 * p + J % 2))) + (∑ p ∈ range K, β r p ^ 2) / w S * f J I ^ 2 = 2 * f J I * ∑ q ∈ range K, β r q * (α r) … + 2 * f I J * (d r * ∑ q ∈ range K, β r q * (xq (J % 2)) (f I) q) + (∑ q ∈ range K, β r q ^ 2) / w S * f J I ^ 2
    congr 1; simp only [mul_sum, ← sum_add_distrib]
    --> ⊢ ∑ i ∈ range K, 2 * f J I * (β r i * … (f (12 + (2 * i + J % 2)))) = ∑ x ∈ range K, (2 * f J I * (β r x * (α r) ((xq (I % 2)) (f (12 + (2 * x + J % 2))))) + 2 * f I J * (d r * (β r x * (xq (J % 2)) (f I) x)))
    refine sum_congr rfl fun q _ => ?_
    --> q : ℕ;  x✝ : q ∈ range K
    --> ⊢ 2 * f J I * (β r q * … (f (12 + (2 * q + J % 2)))) = 2 * f J I * (β r q * (α r) ((xq (I % 2)) (f (12 + (2 * q + J % 2))))) + 2 * f I J * (d r * (β r q * (xq (J % 2)) (f I) q))
    simp [xq_apply]; rw [ok.1 I J, ok.1 I]; /-> ⊢ 2 * f J I * (β r q * (… + d r * f (12 + (2 * q + J % 2)) I)) = 2 * f J I * (β r q * (α r) ((xq (I % 2)) (f (12 + (2 * q + J % 2))))) + 2 * -f J I * (d r * (β r q * -f (12 + (2 * q + J % 2)) I)) -/ ring
  --> S : ℕ;  v : Vec;  x✝ : Ok1 S v
  --> ⊢ (if al S I J then … else 0) ≤ ∑ i ∈ range n, (-if al S I J then w S else 0) * (α i ∘ₗ xq (I % 2) + d i • LinearMap.proj I) v ^ 2
  · split_ifs
    swap; /-> h✝ : ¬al S I J  ⊢ 0 ≤ ∑ x ∈ range n, -0 * (α x ∘ₗ xq (I % 2) + d x • LinearMap.proj I) v ^ 2 -/ simp
    --> h✝ : al S I J  ⊢ … ≤ ∑ x ∈ range n, -w S * (α x ∘ₗ xq (I % 2) + d x • LinearMap.proj I) v ^ 2
    have a := w0 S; have b := u0 S
    --> a : 0 < w S;  b : 0 < u S
    grw [← h1, ← h6]
    --> ⊢ -(2 * v I * p ((xq (I % 2)) v) + (w S + u S) * ∑ r ∈ range n, (α r) ((xq (I % 2)) v) ^ 2 + (∑ r ∈ range n, d r ^ 2) * (w S + (1 - w S) ^ 2 / u S) * v I ^ 2) ≤ …
    simp only [h4, mul_sum, sum_mul, ← sum_add_distrib, ← sum_neg_distrib]
    --> ⊢ ∑ x ∈ range n, -(2 * v I * (d x * (α x) ((xq (I % 2)) v)) + (w S + u S) * (α x) ((xq (I % 2)) v) ^ 2 + d x ^ 2 * (w S + (1 - w S) ^ 2 / u S) * v I ^ 2) ≤ …
    refine sum_le_sum fun r _ => ?_
    --> r : ℕ;  x✝ : r ∈ range n
    --> ⊢ -(2 * v I * (d r * (α r) ((xq (I % 2)) v)) + (w S + u S) * (α r) ((xq (I % 2)) v) ^ 2 + d r ^ 2 * (w S + (1 - w S) ^ 2 / u S) * v I ^ 2) ≤ -w S * (α r ∘ₗ xq (I % 2) + d r • LinearMap.proj I) v ^ 2
    have := amgm b ((1 - w S) * d r * v I) (α r (xq (I % 2) v))
    --> this : -(u S * (α r) ((xq (I % 2)) v) ^ 2) ≤ 2 * ((1 - w S) * d r * v I) * (α r) ((xq (I % 2)) v) + 1 / u S * ((1 - w S) * d r * v I) ^ 2
    simp only [LinearMap.add_apply, LinearMap.comp_apply, LinearMap.smul_apply, LinearMap.proj_apply, smul_eq_mul, div_eq_mul_inv] at this ⊢
    --> this : -(u S * (α r) ((xq (I % 2)) v) ^ 2) ≤ … + 1 * (u S)⁻¹ * ((1 - w S) * d r * v I) ^ 2
    --> ⊢ -(… + d r ^ 2 * (w S + (1 - w S) ^ 2 * (u S)⁻¹) * v I ^ 2) ≤ -w S * ((α r) ((xq (I % 2)) v) + d r * v I) ^ 2
    linarith

/-- The numbers of the sector certificate. -/
structure SN where
  h : ℕ → ℕ → ℝ
  A : ℕ → ℕ → ℕ → ℕ → ℝ
  rho : ℕ → ℝ
  w1 : ℕ → ℕ → ℝ
  wm : ℕ → ℕ → ℕ → ℝ
  w : ℕ → ℕ → ℕ → ℕ → ℝ
  u : ℕ → ℕ → ℕ → ℕ → ℝ
  om : ℕ → ℕ → ℕ → ℝ
  e : ℕ → ℕ → ℕ → ℝ
  dd : ℕ → ℕ → ℕ → ℝ
namespace SN
variable (D : SN)
def Ab (K L I J : ℕ) : ℝ := D.A K L I J - D.A L K I J - D.A K L J I + D.A L K J I
def As (K I J : ℕ) : ℝ := D.Ab K J I J * if K = I then 1 / 2 else 1
def Ao (K L I J : ℕ) : ℝ := if K = I ∨ K = J ∨ L = I ∨ L = J then 0 else D.Ab K L I J / 4
def Tm (S K I : ℕ) : ℝ := D.h K I + ∑ J ∈ range 12, if oc S J = 0 then 0 else D.As K I J
def c1 (S I J : ℕ) : ℝ := 1 / (D.wm S (I / 2) (J / 2) * D.om (I / 2) (J / 2) 6)
  + (if I % 2 = J % 2 then 1 / (D.wm S (I / 2) (J / 2) * D.om (I / 2) (J / 2) 7) else 0)
  + ∑ g ∈ range 8, D.dd g (I / 2) (J / 2) * (D.w S g (I / 2) (J / 2) + (1 - D.w S g (I / 2) (J / 2)) ^ 2 / D.u S g (I / 2) (J / 2))
def ck (S I J k : ℕ) : ℝ := if oc S (2 * k + J % 2) = 0 ∧ 2 * k + J % 2 ≠ I ∧ 2 * k + J % 2 ≠ J then
  1 / (D.wm (S + 2 ^ (2 * k + J % 2)) (I / 2) (J / 2) * D.om (I / 2) (J / 2) k) else 0
def co (S I J : ℕ) : ℝ := (∑ K ∈ range 12, ∑ L ∈ range 12, if al S K L then |D.Ao K L I J + D.Ao I J K L| * D.rho (S + 2 ^ K + 2 ^ L) else 0) / (2 * D.rho (S + 2 ^ I + 2 ^ J))
def c2 (S I J : ℕ) : ℝ := D.co S I J + ∑ k ∈ range 6, D.ck S I J k + ∑ g ∈ range 8, D.e g (I / 2) (J / 2) / D.w S g (I / 2) (J / 2)
def ch (S I : ℕ) : ℝ := (∑ K ∈ range 12, if oc S K = 0 ∧ K ≠ I then |D.Tm S K I + D.Tm S I K| * D.rho (S + 2 ^ K) else 0) / (2 * D.rho (S + 2 ^ I))
def cd (S I : ℕ) : ℝ := D.Tm S I I - D.ch S I - 1 / D.w1 S (I / 2)
  - ∑ J ∈ range 12, ((if al S I J then D.c1 S I J else 0) + if oc S J = 0 then 0 else D.c2 (S - 2 ^ J) I J)
structure Pos : Prop where
  rho : ∀ S, 0 < D.rho S
  w1 : ∀ S, ∀ i < 6, 0 < D.w1 S i
  wm : ∀ S, ∀ i < 6, ∀ j < 6, 0 < D.wm S i j
  w : ∀ S, ∀ i < 6, ∀ j < 6, ∀ g < 8, 0 < D.w S g i j ∧ 0 < D.u S g i j
  om : ∀ i < 6, ∀ j < 6, ∀ k < 8, 0 < D.om i j k

lemma fold (f : ℕ → Vec) (hf : ∀ a b, f a b = -f b a) :
    ∑ I ∈ range 12, ∑ J ∈ range 12, ∑ K ∈ range 12, ∑ L ∈ range 12, D.A K L I J * f L K * f J I =
    ∑ I ∈ range 12, ∑ J ∈ range 12, (∑ K ∈ range 12, ∑ L ∈ range 12, D.Ao K L I J * f L K * f J I + ∑ K ∈ range 12, D.As K I J * f J K * f J I) := by
  let Z (A : ℕ → ℕ → ℕ → ℕ → ℝ) := ∑ I ∈ range 12, ∑ J ∈ range 12, ∑ K ∈ range 12, ∑ L ∈ range 12, A K L I J * f L K * f J I
  have s1 (A) : Z A = Z fun K L I J => -A L K I J := sum_congr rfl fun I _ => sum_congr rfl fun J _ =>
    sum_comm.trans (sum_congr rfl fun K _ => sum_congr rfl fun L _ => by rw [hf K L]; /-> A : ℕ → ℕ → ℕ → ℕ → ℝ;  I : ℕ;  x✝³ : I ∈ range 12;  J : ℕ;  x✝² : J ∈ range 12;  K : ℕ;  x✝¹ : K ∈ range 12;  L : ℕ;  x✝ : L ∈ range 12  ⊢ A L K I J * -f L K * f J I = (fun K L I J => -A L K I J) K L I J * f L K * f J I -/ ring)
  have s2 (A) : Z A = Z fun K L I J => -A K L J I := sum_comm.trans (sum_congr rfl fun I _ => sum_congr rfl fun J _ =>
    sum_congr rfl fun K _ => sum_congr rfl fun L _ => by rw [hf I J]; /-> A : ℕ → ℕ → ℕ → ℕ → ℝ;  I : ℕ;  x✝³ : I ∈ range 12;  J : ℕ;  x✝² : J ∈ range 12;  K : ℕ;  x✝¹ : K ∈ range 12;  L : ℕ;  x✝ : L ∈ range 12  ⊢ A K L J I * f L K * -f J I = (fun K L I J => -A K L J I) K L I J * f L K * f J I -/ ring)
  have ad (A B) : Z A + Z B = Z fun K L I J => A K L I J + B K L I J := by simp only [Z, add_mul, sum_add_distrib]
  have s4 (A) : 4 * Z A = Z fun K L I J => A K L I J + -A L K I J + -(A K L J I + -A L K J I) := by
    rw [← ad, ← s2 fun K L I J => A K L I J + -A L K I J, ← ad, ← s1]; /-> ⊢ 4 * Z A = Z A + Z A + (Z A + Z A) -/ ring
  trans Z fun K L I J => D.Ao K L I J + if L = J then D.As K I J else 0
  --> ⊢ … = Z fun K L I J => D.Ao K L I J + if L = J then D.As K I J else 0
  · apply mul_left_cancel₀ four_ne_zero
    --> ⊢ 4 * ∑ I ∈ range 12, ∑ J ∈ range 12, ∑ K ∈ range 12, ∑ L ∈ range 12, D.A K L I J * f L K * f J I = 4 * Z fun K L I J => D.Ao K L I J + if L = J then D.As K I J else 0
    refine (s4 D.A).trans (Eq.trans (congrArg Z ?_) (s4 _).symm)
    --> ⊢ (fun K L I J => D.A K L I J + -D.A L K I J + -(D.A K L J I + -D.A L K J I)) = fun K L I J => (D.Ao K L I J + if L = J then D.As K I J else 0) + -(D.Ao L K I J + if K = J then D.As L I J else 0) + -((D.Ao K L J I + if L = I then D.As K J I else 0) + -(D.Ao L K J I + if K = I then D.As L J I else 0))
    ext K L I J
    --> K L I J : ℕ
    --> ⊢ D.A K L I J + -D.A L K I J + -(D.A K L J I + -D.A L K J I) = (D.Ao K L I J + if L = J then D.As K I J else 0) + -(D.Ao L K I J + if K = J then D.As L I J else 0) + -((D.Ao K L J I + if L = I then D.As K J I else 0) + -(D.Ao L K J I + if K = I then D.As L J I else 0))
    simp only [Ao, As, Ab]
    by_cases a : K = I <;> by_cases b : K = J <;> by_cases c : L = I <;> by_cases d : L = J <;>
      (try replace a := eq_true (p := K = I) a) <;> (try replace b := eq_true (p := K = J) b) <;>
      (try replace c := eq_true (p := L = I) c) <;> (try replace d := eq_true (p := L = J) d) <;>
      simp only [a, b, c, d, or_true, or_false, if_true, if_false] <;>
      (try simp only [eq_iff_iff, iff_true] at a b c d) <;> subst_vars <;> ring
  --> ⊢ (Z fun K L I J => D.Ao K L I J + if L = J then D.As K I J else 0) = …
  · refine sum_congr rfl fun I _ => sum_congr rfl fun J hJ => ?_
    --> I : ℕ;  x✝ : I ∈ range 12;  J : ℕ;  hJ : J ∈ range 12
    --> ⊢ ∑ K ∈ range 12, ∑ L ∈ range 12, (fun K L I J => …) K L I J * f L K * f J I = … + …
    simp only [add_mul, sum_add_distrib, ite_mul, zero_mul, sum_ite_eq', hJ, if_true]
end SN

/-- The operators of the effective Hamiltonian. -/
structure SO where
  hq : ℕ → LF
  hQ : Vec → ℝ
  b : ℕ → ℕ → ℕ → LF
  X : ℕ → Vec → ℝ
  G : ℕ → ℕ → ℕ → (ℕ → Vec) → ℝ
  R : ℕ → ℕ → ℕ → Vec → ℝ
  p : ℕ → ℕ → ℕ → LF
  t : ℕ → ℕ → ℕ → LF
  b0 : ℕ → LF

def W1 (D : SN) (O : SO) (v : Vec) : ℝ := ∑ I ∈ range 12, (∑ K ∈ range 12, D.h K I * v K * v I + 2 * v I * O.hq (I / 2) (xq (I % 2) v))
  + ∑ σ ∈ range 2, O.hQ (xq σ v)
def W2 (D : SN) (O : SO) (f : ℕ → Vec) : ℝ := ∑ I ∈ range 12, ∑ J ∈ range 12, (∑ K ∈ range 12, ∑ L ∈ range 12, D.A K L I J * f L K * f J I
    + ∑ k ∈ range 6, 2 * f J I * O.b (I / 2) (J / 2) k (xq (I % 2) (f (2 * k + J % 2)))
    + ∑ g ∈ range 8, 2 * f J I * O.G g (I / 2) (J / 2) fun q => xq (I % 2) (f (12 + (2 * q + J % 2))))
  + ∑ J ∈ range 12, ∑ σ ∈ range 2, O.X (J / 2) (xq σ (f J))
def SO.bs (O : SO) (I J : ℕ) (x : Vec) : ℝ := O.b (I / 2) (J / 2) (J / 2) x - (if I % 2 = J % 2 then 1 else 0) * O.b (J / 2) (I / 2) (J / 2) x
  - ∑ g ∈ range 8, O.t g (J / 2) (I / 2) x
def Gen (D : SN) (O : SO) (S i j : ℕ) (x : Vec) : ℝ := D.wm S i j * ∑ k ∈ range 8, D.om i j k * O.b i j k x ^ 2
  + ∑ g ∈ range 8, (D.w S g i j + D.u S g i j) * O.R g i j x

section
variable {K : ℕ} {D : SN} {O : SO} (P : D.Pos)
  (hC : ∀ i < 6, ∀ j < 6, ∀ g < 8, Chan K (O.R g i j) (O.G g i j) (O.p g i j) (O.t g i j) (D.e g i j) (D.dd g i j))
  (h6 : ∀ i < 6, ∀ j < 6, ∀ x, O.b i j 6 x = O.b i j j x - ∑ g ∈ range 8, O.t g j i x + ∑ g ∈ range 8, O.p g i j x)
  (h7 : ∀ i < 6, ∀ j < 6, ∀ x, O.b i j 7 x = O.b j i j x)
include P

lemma pieceK {I J k} (hI : I < 12) (hJ : J < 12) (hk : k < 6) :
    Le2 K (fun S f => (if 2 * k + J % 2 ≠ I ∧ 2 * k + J % 2 ≠ J then 2 * f J I * O.b (I / 2) (J / 2) k (xq (I % 2) (f (2 * k + J % 2))) else 0) + D.ck S I J k * f J I ^ 2)
      (fun S v => if al S I J then -(D.wm S (I / 2) (J / 2) * (D.om (I / 2) (J / 2) k * O.b (I / 2) (J / 2) k (xq (I % 2) v) ^ 2)) else 0) := by
  have hK : 2 * k + J % 2 < 12 := by omega
  have p (S) := mul_pos (P.wm S (I / 2) (by omega) (J / 2) (by omega)) (P.om (I / 2) (by omega) (J / 2) (by omega) k (by omega))
  --> p : ∀ (S : ℕ), 0 < D.wm S (I / 2) (J / 2) * D.om (I / 2) (J / 2) k
  simp only [← mul_assoc]
  --> ⊢ Le2 K … fun S v => if al S I J then -(D.wm S (I / 2) (J / 2) * D.om (I / 2) (J / 2) k * …) else 0
  have np (S) (y : ℝ) : (if al S I J then -(D.wm S (I / 2) (J / 2) * D.om (I / 2) (J / 2) k * y ^ 2) else 0) ≤ 0 := by
    split_ifs; /-> h✝ : al S I J  ⊢ -(D.wm S (I / 2) (J / 2) * D.om (I / 2) (J / 2) k * y ^ 2) ≤ 0 -/ exacts [neg_nonpos.2 (mul_nonneg (p S).le (sq_nonneg _)), le_rfl]
  refine (Le2.tr hK (fun S v => if al S I J then -(D.wm S (I / 2) (J / 2) * D.om (I / 2) (J / 2) k * O.b (I / 2) (J / 2) k (xq (I % 2) v) ^ 2) else 0)
    (by simp) (by simp)).mono (fun S f ok => ?_) (fun S v _ => ?_)
  --> S : ℕ;  f : ℕ → Vec;  ok : Ok2 S f
  --> ⊢ (if al (ins S (2 * k + J % 2)) I J then -(D.wm (ins S (2 * k + J % 2)) (I / 2) (J / 2) * D.om (I / 2) (J / 2) k * … ^ 2) else 0) ≤ (if 2 * k + J % 2 ≠ I ∧ 2 * k + J % 2 ≠ J then 2 * f J I * (O.b (I / 2) (J / 2) k) ((xq (I % 2)) (f (2 * k + J % 2))) else 0) + D.ck S I J k * f J I ^ 2
  · by_cases a : 2 * k + J % 2 ≠ I ∧ 2 * k + J % 2 ≠ J
    swap; /-> a : ¬(2 * k + J % 2 ≠ I ∧ 2 * k + J % 2 ≠ J) -/ exact (np _ _).trans (by simp only [SN.ck, a]; /-> ⊢ 0 ≤ (if False then … else 0) + (if oc S (2 * k + J % 2) = 0 ∧ False then 1 / (D.wm (S + 2 ^ (2 * k + J % 2)) (I / 2) (J / 2) * D.om (I / 2) (J / 2) k) else 0) * f J I ^ 2 -/ simp)
    --> a : 2 * k + J % 2 ≠ I ∧ 2 * k + J % 2 ≠ J
    by_cases b : al S I J
    swap; /-> b : ¬al S I J -/ exact (np _ _).trans (by simp [ok.z hI hJ b])
    --> b : al S I J
    by_cases c : oc S (2 * k + J % 2) = 0
    swap; /-> c : ¬oc S (2 * k + J % 2) = 0 -/ exact (np _ _).trans (by simp [SN.ck, c, ok.2 _ hK c])
    --> c : oc S (2 * k + J % 2) = 0
    rw [ins, if_pos c, if_pos ⟨(oc_add hK hI c).2 ⟨a.1.symm, b.1⟩, (oc_add hK hJ c).2 ⟨a.2.symm, b.2.1⟩, b.2.2⟩, if_pos a, SN.ck, if_pos ⟨c, a⟩]
    --> ⊢ -(D.wm (S + 2 ^ (2 * k + J % 2)) (I / 2) (J / 2) * D.om (I / 2) (J / 2) k * …) ≤ … + 1 / (D.wm (S + 2 ^ (2 * k + J % 2)) (I / 2) (J / 2) * D.om (I / 2) (J / 2) k) * f J I ^ 2
    exact amgm (p _) _ _
  --> S : ℕ;  v : Vec;  x✝ : Ok1 S v
  --> ⊢ (if al S I J then … else 0) ≤ if oc S (2 * k + J % 2) = 0 then 0 else if al S I J then -(D.wm S (I / 2) (J / 2) * D.om (I / 2) (J / 2) k * (O.b (I / 2) (J / 2) k) ((xq (I % 2)) v) ^ 2) else 0
  · by_cases c : oc S (2 * k + J % 2) = 0
    --> c : oc S (2 * k + J % 2) = 0
    · rw [if_pos c]; /-> ⊢ (if al S I J then -(D.wm S (I / 2) (J / 2) * D.om (I / 2) (J / 2) k * (O.b (I / 2) (J / 2) k) ((xq (I % 2)) v) ^ 2) else 0) ≤ 0 -/ exact np _ _
    --> c : ¬oc S (2 * k + J % 2) = 0
    · rw [if_neg c]

include hC h6 h7
lemma level2 : Le2 K (fun _ => W2 D O) (fun S v => ∑ I ∈ range 12, ∑ J ∈ range 12,
      ((if oc S J = 0 then 0 else ∑ K ∈ range 12, D.As K I J * v K * v I) + 2 * v I * (if I = J then 0 else O.bs I J (xq (I % 2) v))
       - (if al S I J then Gen D O S (I / 2) (J / 2) (xq (I % 2) v) else 0)
       - ((if al S I J then D.c1 S I J else 0) + if oc S J = 0 then 0 else D.c2 (S - 2 ^ J) I J) * v I ^ 2)
    + ∑ J ∈ range 12, if oc S J = 0 then 0 else ∑ σ ∈ range 2, O.X (J / 2) (xq σ v)) ∨ ¬(∀ k x, O.X k (-x) = O.X k x ∧ O.X k 0 = 0) := by
  rw [or_iff_not_imp_right, not_not]; intro hX
  --> hX : ∀ (k : ℕ) (x : Vec), O.X k (-x) = O.X k x ∧ O.X k 0 = 0  ⊢ Le2 K (fun x => W2 D O) …
  have h2 {I} (h : I < 12) : I / 2 < 6 := by omega
  refine ((Le2.sum (n := 12) fun I hI => Le2.sum (n := 12) fun J hJ =>
    ((Le2.tr hJ (fun S v => ∑ K ∈ range 12, D.As K I J * v K * v I + 2 * v I * O.bs I J (xq (I % 2) v) - D.c2 (S - 2 ^ J) I J * v I ^ 2)
      (fun S v => by simp only [SO.bs, map_neg, Pi.neg_apply, sum_neg_distrib, mul_neg, neg_mul, neg_neg]; ring) (by simp)).add
    (Le2.sum (n := 6) fun k hk => pieceK (O := O) P hI hJ hk)).add
    (Le2.sum (n := 8) fun g hg => (hC _ (h2 hI) _ (h2 hJ) g hg).le2 hI hJ (fun S => D.w S g (I / 2) (J / 2)) (fun S => D.u S g (I / 2) (J / 2))
      (fun S => (P.w S _ (h2 hI) _ (h2 hJ) g hg).1) (fun S => (P.w S _ (h2 hI) _ (h2 hJ) g hg).2))).add
    (Le2.sum (n := 12) fun J hJ => Le2.tr hJ (fun _ v => ∑ σ ∈ range 2, O.X (J / 2) (xq σ v))
      (by simp [fun k x => (hX k x).1]) (by simp [fun k => (hX k 0).2]))).mono (fun S f ok => ?_) (fun S v ok => ?_)
  --> S : ℕ;  f : ℕ → Vec;  ok : Ok2 S f  ⊢ (long)
  · rw [W2]; apply add_le_add _ le_rfl
    have o := offd (range 12 ×ˢ range 12) (fun k i => D.Ao k.1 k.2 i.1 i.2) (fun i => f i.2 i.1) (fun i => D.rho (S + 2 ^ i.1 + 2 ^ i.2))
      (fun i => al S i.1 i.2) (fun _ => P.rho _) (fun i hi => by simp only [mem_product, mem_range] at hi; /-> i : ℕ × ℕ;  hi : i.1 < 12 ∧ i.2 < 12  ⊢ ¬al S i.1 i.2 → f i.2 i.1 = 0 -/ exact ok.z hi.1 hi.2)
    --> o : 0 ≤ ∑ i ∈ range 12 ×ˢ range 12, (∑ k ∈ range 12 ×ˢ range 12, D.Ao k.1 k.2 i.1 i.2 * f k.2 k.1 * f i.2 i.1 + (∑ k ∈ range 12 ×ˢ range 12, if al S k.1 k.2 then |D.Ao k.1 k.2 i.1 i.2 + D.Ao i.1 i.2 k.1 k.2| * D.rho (S + 2 ^ k.1 + 2 ^ k.2) else 0) / (2 * D.rho (S + 2 ^ i.1 + 2 ^ i.2)) * f i.2 i.1 ^ 2)
    --> ⊢ (long)
    simp only [sum_product] at o
    --> o : 0 ≤ ∑ x ∈ range 12, ∑ x_1 ∈ range 12, (∑ x_2 ∈ range 12, ∑ x_3 ∈ range 12, D.Ao x_2 x_3 x x_1 * f x_3 x_2 * f x_1 x + (∑ x_2 ∈ range 12, ∑ x_3 ∈ range 12, if al S x_2 x_3 then |D.Ao x_2 x_3 x x_1 + D.Ao x x_1 x_2 x_3| * D.rho (S + 2 ^ x_2 + 2 ^ x_3) else 0) / (2 * D.rho (S + 2 ^ x + 2 ^ x_1)) * f x_1 x ^ 2)
    --> ⊢ (long)
    let y (I J : ℕ) : ℝ := 2 * f J I * ((if I % 2 = J % 2 then 1 else 0) * O.b (J / 2) (I / 2) (J / 2) (xq (I % 2) (f J)) + ∑ g ∈ range 8, O.t g (J / 2) (I / 2) (xq (I % 2) (f J)))
    have sy : ∑ I ∈ range 12, ∑ J ∈ range 12, y I J = ∑ I ∈ range 12, ∑ J ∈ range 12, y J I := sum_comm
    have lin {a b c d e g k : ℝ} (h1 : 0 ≤ c) (h2 : d = e) (h3 : g = k) (h : a + c + d + g = b + e + k) : a ≤ b := by linarith
    refine lin o sy (D.fold f ok.1) ?_
    simp only [← sum_add_distrib (s := range 12)]
    refine sum_congr rfl fun I hI => sum_congr rfl fun J hJ => ?_
    --> I : ℕ;  hI : I ∈ range 12;  J : ℕ;  hJ : J ∈ range 12  ⊢ (long)
    rw [mem_range] at hI hJ
    --> hI : I < 12;  hJ : J < 12  ⊢ (long)
    have e1 : D.c2 (ins S J - 2 ^ J) I J * f J I ^ 2 = D.c2 S I J * f J I ^ 2 := by
      by_cases c : oc S J = 0
      --> c : oc S J = 0
      · simp [ins, c]
      --> c : ¬oc S J = 0
      · simp [ok.2 J hJ c]
    have e2 (F : ℕ → ℝ) (h : I = J → ∀ k, F k = 0) : (∑ k ∈ range 6, if 2 * k + J % 2 ≠ I ∧ 2 * k + J % 2 ≠ J then F k else 0) =
        ∑ k ∈ range 6, F k - F (J / 2) - (if J % 2 = I % 2 then 1 else 0) * F (I / 2) := by
      by_cases e : I = J
      --> e : I = J
      · simp [h e]
      --> e : ¬I = J
      rw [← sum_ite_eq_of_mem (range 6) _ F (mem_range.2 (h2 hI)), ← sum_ite_eq_of_mem (range 6) _ F (mem_range.2 (h2 hJ)),
        mul_sum, ← sum_sub_distrib, ← sum_sub_distrib]
      --> ⊢ … = ∑ x ∈ range 6, ((F x - if J / 2 = x then F x else 0) - (if J % 2 = I % 2 then 1 else 0) * if I / 2 = x then F x else 0)
      exact sum_congr rfl fun k _ => by split_ifs <;> first | (exfalso; omega) | simp
    have e3 : (if J % 2 = I % 2 then (1:ℝ) else 0) * (2 * f J I * O.b (I / 2) (J / 2) (I / 2) (xq (I % 2) (f (2 * (I / 2) + J % 2)))) =
        -(2 * f I J * ((if J % 2 = I % 2 then 1 else 0) * O.b (I / 2) (J / 2) (I / 2) (xq (J % 2) (f I)))) := by
      split_ifs with h
      --> h : J % 2 = I % 2  ⊢ 1 * … = -(2 * f I J * (1 * …))
      · rw [h, Nat.div_add_mod, ok.1 I J]; /-> ⊢ 1 * (2 * f J I * (O.b (I / 2) (J / 2) (I / 2)) ((xq (I % 2)) (f I))) = -(2 * -f J I * (1 * (O.b (I / 2) (J / 2) (I / 2)) ((xq (I % 2)) (f I)))) -/ ring
      --> h : ¬J % 2 = I % 2  ⊢ 0 * … = -(2 * f I J * (0 * …))
      · simp
    rw [e1]; simp only [sum_add_distrib]
    rw [e2 _ (fun e k => by rw [ok.z hI hJ (fun h => h.2.2 e)]; simp), e3, Nat.div_add_mod]
    simp only [SN.c2, SN.co, SO.bs, y, ← sum_mul, ← mul_sum]; ring
  --> S : ℕ;  v : Vec;  ok : Ok1 S v  ⊢ (long)
  · refine add_le_add (sum_le_sum fun I hI => sum_le_sum fun J hJ => ?_) le_rfl
    --> I : ℕ;  hI : I ∈ range 12;  J : ℕ;  hJ : J ∈ range 12  ⊢ (long)
    rw [mem_range] at hI hJ
    --> hI : I < 12;  hJ : J < 12  ⊢ (long)
    by_cases a : al S I J
    --> a : al S I J  ⊢ (long)
    · simp only [if_pos a, if_pos a.2.1, if_neg a.2.2, Gen, SN.c1, SO.bs]
      have p (k) (h : k < 8) := mul_pos (P.wm S _ (h2 hI) _ (h2 hJ)) (P.om _ (h2 hI) _ (h2 hJ) k h)
      --> p : ∀ k < 8, 0 < D.wm S (I / 2) (J / 2) * D.om (I / 2) (J / 2) k  ⊢ (long)
      have a6 := amgm (p 6 (by omega)) (-v I) (O.b (I / 2) (J / 2) 6 (xq (I % 2) v))
      --> a6 : -(D.wm S (I / 2) (J / 2) * D.om (I / 2) (J / 2) 6 * (O.b (I / 2) (J / 2) 6) ((xq (I % 2)) v) ^ 2) ≤ 2 * -v I * (O.b (I / 2) (J / 2) 6) ((xq (I % 2)) v) + 1 / (D.wm S (I / 2) (J / 2) * D.om (I / 2) (J / 2) 6) * (-v I) ^ 2
      --> ⊢ (long)
      have a7 := amgm (p 7 (by omega)) (v I) (O.b (I / 2) (J / 2) 7 (xq (I % 2) v))
      --> a7 : -(D.wm S (I / 2) (J / 2) * D.om (I / 2) (J / 2) 7 * (O.b (I / 2) (J / 2) 7) ((xq (I % 2)) v) ^ 2) ≤ 2 * v I * (O.b (I / 2) (J / 2) 7) ((xq (I % 2)) v) + 1 / (D.wm S (I / 2) (J / 2) * D.om (I / 2) (J / 2) 7) * v I ^ 2
      --> ⊢ (long)
      have a8 := amgm (p 7 (by omega)) 0 (O.b (I / 2) (J / 2) 7 (xq (I % 2) v))
      --> a8 : -(D.wm S (I / 2) (J / 2) * D.om (I / 2) (J / 2) 7 * (O.b (I / 2) (J / 2) 7) ((xq (I % 2)) v) ^ 2) ≤ 2 * 0 * (O.b (I / 2) (J / 2) 7) ((xq (I % 2)) v) + 1 / (D.wm S (I / 2) (J / 2) * D.om (I / 2) (J / 2) 7) * 0 ^ 2
      --> ⊢ (long)
      rw [sum_range_succ (fun k => D.om (I / 2) (J / 2) k * O.b (I / 2) (J / 2) k (xq (I % 2) v) ^ 2) 7, sum_range_succ _ 6]
      simp only [h6 _ (h2 hI) _ (h2 hJ), h7 _ (h2 hI) _ (h2 hJ), sum_neg_distrib, sum_add_distrib, ← sum_mul, ← mul_sum] at a6 a7 a8 ⊢
      --> a6 : -(… * ((O.b (I / 2) (J / 2) (J / 2)) ((xq (I % 2)) v) - ∑ g ∈ range 8, (O.t g (J / 2) (I / 2)) ((xq (I % 2)) v) + ∑ g ∈ range 8, (O.p g (I / 2) (J / 2)) ((xq (I % 2)) v)) ^ 2) ≤ 2 * -v I * ((O.b (I / 2) (J / 2) (J / 2)) ((xq (I % 2)) v) - ∑ g ∈ range 8, (O.t g (J / 2) (I / 2)) ((xq (I % 2)) v) + ∑ g ∈ range 8, (O.p g (I / 2) (J / 2)) ((xq (I % 2)) v)) + …
      --> a7 : -(… * (O.b (J / 2) (I / 2) (J / 2)) ((xq (I % 2)) v) ^ 2) ≤ 2 * v I * (O.b (J / 2) (I / 2) (J / 2)) ((xq (I % 2)) v) + …
      --> a8 : -(… * (O.b (J / 2) (I / 2) (J / 2)) ((xq (I % 2)) v) ^ 2) ≤ 2 * 0 * (O.b (J / 2) (I / 2) (J / 2)) ((xq (I % 2)) v) + …
      --> ⊢ (long)
      split_ifs <;> linarith
    --> a : ¬al S I J  ⊢ (long)
    · simp only [if_neg a, sum_const_zero]
      --> ⊢ … - 0 - (0 + …) * v I ^ 2 ≤ (if oc S J = 0 then 0 else ∑ K ∈ range 12, D.As K I J * v K * v I + 2 * v I * O.bs I J ((xq (I % 2)) v) - D.c2 (S - 2 ^ J) I J * v I ^ 2) + 0 + 0
      by_cases b : oc S I = 0
      swap; /-> b : ¬oc S I = 0 -/ simp [ok I hI b]
      --> b : oc S I = 0
      by_cases e : I = J
      --> e : I = J
      · subst e; /-> hJ : I < 12;  a : ¬al S I I  ⊢ ((if oc S I = 0 then 0 else ∑ K ∈ range 12, D.As K I I * v K * v I) + 2 * v I * if I = I then 0 else O.bs I I ((xq (I % 2)) v)) - 0 - (0 + if oc S I = 0 then 0 else D.c2 (S - 2 ^ I) I I) * v I ^ 2 ≤ (if oc S I = 0 then 0 else ∑ K ∈ range 12, D.As K I I * v K * v I + 2 * v I * O.bs I I ((xq (I % 2)) v) - D.c2 (S - 2 ^ I) I I * v I ^ 2) + 0 + 0 -/ simp [b]
      --> e : ¬I = J
      simp only [if_neg e, if_neg fun h => a ⟨b, h, e⟩]; /-> ⊢ … - 0 - (0 + D.c2 (S - 2 ^ J) I J) * v I ^ 2 ≤ ∑ K ∈ range 12, D.As K I J * v K * v I + 2 * v I * O.bs I J ((xq (I % 2)) v) - D.c2 (S - 2 ^ J) I J * v I ^ 2 + 0 + 0 -/ linarith

theorem sector (hX : ∀ k x, O.X k (-x) = O.X k x ∧ O.X k 0 = 0)
    (h0 : ∀ I < 12, ∀ x, O.b0 (I / 2) x = O.hq (I / 2) x + ∑ J ∈ range 12, if I = J then 0 else O.bs I J x)
    (H1 : ℕ → Vec → ℝ) (Dq : ℕ → ℕ → Vec → ℝ) (ep : ℕ → ℕ → ℝ)
    (hH : ∀ S < 4096, ∀ v, Ok1 S v → W1 D O v + ∑ σ ∈ range 2, Dq S σ (xq σ v) - ∑ I ∈ range 12, ep S I * v I ^ 2 ≤ H1 S v)
    (m : ℕ → ℝ) (Pq : ℕ → ℕ → Vec → ℝ) (pp : ℕ → ℝ) (hP : Le1 K (fun S v => -∑ σ ∈ range 2, Pq S σ (xq σ v)) fun S => -pp S)
    (hF : ∀ S < 4096, ∀ σ < 2, ∀ x, 0 ≤ O.hQ x + Dq S σ x + ∑ J ∈ range 12, (if oc S J = 0 then 0 else O.X (J / 2) x)
      - ∑ i ∈ range 6, ((if oc S (2 * i + σ) = 0 then D.w1 S i * O.b0 i x ^ 2 else 0) + ∑ J ∈ range 12, if al S (2 * i + σ) J then Gen D O S i (J / 2) x else 0)
      + m S * ∑ p ∈ range K, x p ^ 2 + Pq S σ x)
    (E : ℕ → ℝ) (hE : ∀ S < 4096, E S ≤ ∑ I ∈ range 12, (if oc S I = 0 then 0 else D.cd (S - 2 ^ I) I - ep (S - 2 ^ I) I) - m S * (12 - ∑ I ∈ range 12, (oc S I : ℝ))
      - pp S) (c) (hc : Anti c) :
    EE (12 + 2 * K) 12 (fun l => E (sec l) * c l ^ 2) ≤ EE (12 + 2 * K) 11 (fun l => H1 (sec l) fun m => c (m :: l))
      + EE (12 + 2 * K) 10 fun l => W2 D O fun k m => c (m :: k :: l) := by
  have L2 := (level2 P hC h6 h7).resolve_right (not_not.2 hX)
  have fin {Φ} (L2 : Le2 K (fun _ => W2 D O) Φ) (L1 : Le1 K (fun S v => H1 S v + Φ S v) E) :
      EE (12 + 2 * K) 12 (fun l => E (sec l) * c l ^ 2) ≤ EE (12 + 2 * K) 11 (fun l => H1 (sec l) fun m => c (m :: l))
      + EE (12 + 2 * K) 10 fun l => W2 D O fun k m => c (m :: k :: l) := by
    have a := L1 c hc; have b := L2 c hc
    --> a : (EE (12 + 2 * K) 12 fun l => E (sec l) * c l ^ 2) ≤ EE (12 + 2 * K) 11 fun l => (fun S v => H1 S v + Φ S v) (sec l) fun m => c (m :: l)
    --> b : (EE (12 + 2 * K) 11 fun l => Φ (sec l) fun m => c (m :: l)) ≤ EE (12 + 2 * K) 10 fun l => (fun x => W2 D O) (sec l) fun k m => c (m :: k :: l)
    simp only [EE_add, EE_mul] at a b; /-> b : … ≤ EE (12 + 2 * K) 10 fun l => W2 D O fun k m => c (m :: k :: l);  a : … ≤ (EE (12 + 2 * K) 11 fun l => H1 (sec l) fun m => c (m :: l)) + EE (12 + 2 * K) 11 fun l => Φ (sec l) fun m => c (m :: l) -/ linarith
  refine fin L2 ((((Le1.sum (n := 12) fun I hI => Le1.tr hI fun S => D.cd S I - ep S I).add (Le1.num fun S => -m S)).add
    hP).mono
    (fun S hS v ok => ?_) (fun S hS => (hE S hS).trans_eq (by ring)))
  --> S : ℕ;  hS : S < 4096;  v : Vec;  ok : Ok1 S v  ⊢ (long)
  have f := sum_nonneg (s := range 2) fun σ h => hF S hS σ (mem_range.1 h) (xq σ v)
  --> f : 0 ≤ ∑ i ∈ range 2, ((O.hQ ((xq i) v) + Dq S i ((xq i) v) + ∑ J ∈ range 12, if oc S J = 0 then 0 else O.X (J / 2) ((xq i) v)) - ∑ i_1 ∈ range 6, ((if oc S (2 * i_1 + i) = 0 then D.w1 S i_1 * (O.b0 i_1) ((xq i) v) ^ 2 else 0) + ∑ J ∈ range 12, if al S (2 * i_1 + i) J then Gen D O S i_1 (J / 2) ((xq i) v) else 0) + m S * ∑ p ∈ range K, (xq i) v p ^ 2 + Pq S i ((xq i) v))
  --> ⊢ (long)
  have o := offd (range 12) (fun k i => if k = i then 0 else D.Tm S k i) v (fun i => D.rho (S + 2 ^ i)) (fun i => oc S i = 0) (fun _ => P.rho _)
    (fun i hi => ok i (mem_range.1 hi))
  --> o : 0 ≤ ∑ i ∈ range 12, (∑ k ∈ range 12, (if k = i then 0 else D.Tm S k i) * v k * v i + (∑ k ∈ range 12, if oc S k = 0 then |(if k = i then 0 else D.Tm S k i) + if i = k then 0 else D.Tm S i k| * D.rho (S + 2 ^ k) else 0) / (2 * D.rho (S + 2 ^ i)) * v i ^ 2)
  --> ⊢ (long)
  let Y (I : ℕ) := (if oc S I = 0 then D.w1 S (I / 2) * O.b0 (I / 2) (xq (I % 2) v) ^ 2 else 0) + ∑ J ∈ range 12, if al S I J then Gen D O S (I / 2) (J / 2) (xq (I % 2) v) else 0
  have y : ∑ σ ∈ range 2, ∑ i ∈ range 6, ((if oc S (2 * i + σ) = 0 then D.w1 S i * O.b0 i (xq σ v) ^ 2 else 0) + ∑ J ∈ range 12, if al S (2 * i + σ) J then Gen D O S i (J / 2) (xq σ v) else 0) = ∑ I ∈ range 12, Y I := by
    rw [sum2 6 Y]; refine sum_congr rfl fun σ h => sum_congr rfl fun i _ => ?_
    --> σ : ℕ;  h : σ ∈ range 2;  i : ℕ;  x✝ : i ∈ range 6  ⊢ … = Y (2 * i + σ)
    rw [mem_range] at h
    --> h : σ < 2
    simp only [Y, show (2 * i + σ) / 2 = i by omega, show (2 * i + σ) % 2 = σ by omega]
  have x : ∑ σ ∈ range 2, ∑ J ∈ range 12, (if oc S J = 0 then 0 else O.X (J / 2) (xq σ v)) = ∑ J ∈ range 12, if oc S J = 0 then 0 else ∑ σ ∈ range 2, O.X (J / 2) (xq σ v) := by
    rw [sum_comm]; /-> ⊢ (∑ y ∈ range 12, ∑ x ∈ range 2, if oc S y = 0 then 0 else O.X (y / 2) ((xq x) v)) = … -/ simp only [sum_ite_irrel, sum_const_zero]
  rw [sum_add_distrib, sum_add_distrib, sum_sub_distrib, y, sum_add_distrib, x, sum_add_distrib] at f
  --> f : 0 ≤ (∑ x ∈ range 2, O.hQ ((xq x) v) + ∑ x ∈ range 2, Dq S x ((xq x) v) + ∑ J ∈ range 12, if oc S J = 0 then 0 else ∑ σ ∈ range 2, O.X (J / 2) ((xq σ) v)) - ∑ I ∈ range 12, Y I + ∑ x ∈ range 2, m S * ∑ p ∈ range K, (xq x) v p ^ 2 + ∑ x ∈ range 2, Pq S x ((xq x) v)
  --> ⊢ (long)
  grw [← hH S hS v ok]
  conv_lhs => simp only [sub_mul, sum_sub_distrib]
  simp only [W1, neg_mul, sum_neg_distrib]
  have lin {a b c d e g k p q y z : ℝ} (h1 : 0 ≤ a + y + b - c + d + e) (h2 : 0 ≤ g) (h : k + g ≤ p + q + c) : k - z + -d + -e ≤ p + a + y - z + (q + b) := by linarith
  refine lin f o ?_
  rw [← sum_add_distrib, ← sum_add_distrib, ← sum_add_distrib]
  refine sum_le_sum fun I hI => ?_
  --> I : ℕ;  hI : I ∈ range 12  ⊢ (long)
  have e1 : (∑ k ∈ range 12, if oc S k = 0 then |(if k = I then 0 else D.Tm S k I) + if I = k then 0 else D.Tm S I k| * D.rho (S + 2 ^ k) else 0) / (2 * D.rho (S + 2 ^ I)) = D.ch S I := by
    rw [SN.ch]; congr 1; refine sum_congr rfl fun k _ => ?_
    --> k : ℕ;  x✝ : k ∈ range 12
    --> ⊢ (if oc S k = 0 then … else 0) = if oc S k = 0 ∧ k ≠ I then |D.Tm S k I + D.Tm S I k| * D.rho (S + 2 ^ k) else 0
    by_cases h : k = I
    --> h : k = I
    · simp [h]
    --> h : ¬k = I
    · simp [h, Ne.symm h]
  have e2 : ∑ k ∈ range 12, (if k = I then 0 else D.Tm S k I) * v k * v I + D.Tm S I I * v I * v I =
      ∑ K ∈ range 12, D.h K I * v K * v I + ∑ J ∈ range 12, if oc S J = 0 then 0 else ∑ K ∈ range 12, D.As K I J * v K * v I := by
    trans ∑ k ∈ range 12, D.Tm S k I * v k * v I
    --> ⊢ … = ∑ k ∈ range 12, D.Tm S k I * v k * v I
    · rw [← sum_ite_eq_of_mem' (range 12) I (fun k => D.Tm S k I * v k * v I) hI, ← sum_add_distrib]
      --> ⊢ ∑ x ∈ range 12, ((if x = I then 0 else D.Tm S x I) * v x * v I + if x = I then D.Tm S x I * v x * v I else 0) = …
      exact sum_congr rfl fun k _ => by split_ifs <;> simp
    --> ⊢ ∑ k ∈ range 12, D.Tm S k I * v k * v I = …
    · simp only [SN.Tm, add_mul, sum_add_distrib, sum_mul, ite_mul, zero_mul]; rw [sum_comm]; /-> ⊢ (∑ x ∈ range 12, D.h x I * v x * v I + ∑ y ∈ range 12, ∑ x ∈ range 12, if oc S y = 0 then 0 else D.As x I y * v x * v I) = ∑ x ∈ range 12, D.h x I * v x * v I + … -/ simp only [sum_ite_irrel, sum_const_zero]
  rw [mem_range] at hI
  --> hI : I < 12  ⊢ (long)
  have e3 : -(if oc S I = 0 then D.w1 S (I / 2) * O.b0 (I / 2) (xq (I % 2) v) ^ 2 else 0) ≤ 2 * v I * O.b0 (I / 2) (xq (I % 2) v) + 1 / D.w1 S (I / 2) * v I ^ 2 := by
    split_ifs with h
    --> h : oc S I = 0  ⊢ -(D.w1 S (I / 2) * (O.b0 (I / 2)) ((xq (I % 2)) v) ^ 2) ≤ …
    · exact amgm (P.w1 _ _ (by omega)) _ _
    --> h : ¬oc S I = 0  ⊢ -0 ≤ 2 * v I * (O.b0 (I / 2)) ((xq (I % 2)) v) + 1 / D.w1 S (I / 2) * v I ^ 2
    · simp [ok I hI h]
  nth_rw 2 [h0 I hI] at e3
  --> e3 : … ≤ 2 * v I * ((O.hq (I / 2)) ((xq (I % 2)) v) + ∑ J ∈ range 12, if I = J then 0 else O.bs I J ((xq (I % 2)) v)) + 1 / D.w1 S (I / 2) * v I ^ 2
  --> ⊢ (long)
  rw [e1, sum_sub_distrib, sum_sub_distrib, sum_add_distrib, ← sum_mul _ _ (v I ^ 2), ← mul_sum, SN.cd]
  simp only [Y]; linarith
end

end Q
end

noncomputable section
open Finset
namespace Q

def cr (β : Vec) : (List ℕ → ℝ) → List ℕ → ℝ
  | _, [] => 0
  | u, m :: l => β m * u l - cr β (fun l => u (m :: l)) l
lemma cr_neg (β c l) : cr β (fun l => -c l) l = -cr β c l := by
  induction l generalizing c with
  --> ⊢ cr β (fun l => -c l) [] = -cr β c []
  | nil => simp [cr]
  --> m : ℕ;  ih : ∀ (c : List ℕ → ℝ), cr β (fun l => -c l) l = -cr β c l
  --> ⊢ cr β (fun l => -c l) (m :: l) = -cr β c (m :: l)
  | cons m l ih => simp only [cr, ih]; /-> ⊢ β m * -c l - -cr β (fun l => c (m :: l)) l = -(β m * c l - cr β (fun l => c (m :: l)) l) -/ ring
lemma cr_sum (β n) (a : Vec) (c : ℕ → List ℕ → ℝ) (l) : cr β (fun l => ∑ k ∈ range n, a k * c k l) l = ∑ k ∈ range n, a k * cr β (c k) l := by
  induction l generalizing c with
  --> ⊢ cr β (fun l => ∑ k ∈ range n, a k * c k l) [] = ∑ k ∈ range n, a k * cr β (c k) []
  | nil => simp [cr]
  --> m : ℕ
  --> ih : ∀ (c : ℕ → List ℕ → ℝ), cr β (fun l => ∑ k ∈ range n, a k * c k l) l = ∑ k ∈ range n, a k * cr β (c k) l
  --> ⊢ cr β (fun l => ∑ k ∈ range n, a k * c k l) (m :: l) = ∑ k ∈ range n, a k * cr β (c k) (m :: l)
  | cons m l ih => simp only [cr, ih, mul_sub, sum_sub_distrib, mul_sum, mul_left_comm]
lemma Anti.cr {c} (h : Anti c) (β) : Anti (cr β c) := fun k l x y => by
  --> ⊢ Q.cr β c (k ++ x :: y :: l) = -Q.cr β c (k ++ y :: x :: l)
  induction k generalizing c with
  --> ⊢ Q.cr β c ([] ++ x :: y :: l) = -Q.cr β c ([] ++ y :: x :: l)
  | nil => simp only [List.nil_append, Q.cr, h.sw y, cr_neg]; /-> ⊢ β x * c (y :: l) - (β y * c (x :: l) - Q.cr β (fun l => c (x :: y :: l)) l) = -(β y * c (x :: l) - (β x * c (y :: l) - -Q.cr β (fun l => c (x :: y :: l)) l)) -/ ring
  --> m : ℕ;  ih : ∀ {c : List ℕ → ℝ}, Anti c → Q.cr β c (k ++ x :: y :: l) = -Q.cr β c (k ++ y :: x :: l)
  --> ⊢ Q.cr β c (m :: k ++ x :: y :: l) = -Q.cr β c (m :: k ++ y :: x :: l)
  | cons m k ih => simp only [List.cons_append, Q.cr, ih (h.cons m), h k l x y]; /-> ⊢ β m * -c (k ++ y :: x :: l) - -Q.cr β (fun l => c (m :: l)) (k ++ y :: x :: l) = -(β m * c (k ++ y :: x :: l) - Q.cr β (fun l => c (m :: l)) (k ++ y :: x :: l)) -/ ring
def ann (N : ℕ) (β : Vec) (c : List ℕ → ℝ) (l : List ℕ) : ℝ := ∑ m ∈ range N, β m * c (m :: l)
lemma Anti.ann {c} (h : Anti c) (N β) : Anti (ann N β c) := fun k l x y => by
  --> ⊢ Q.ann N β c (k ++ x :: y :: l) = -Q.ann N β c (k ++ y :: x :: l)
  rw [Q.ann, Q.ann, ← sum_neg_distrib]; /-> ⊢ ∑ m ∈ range N, β m * c (m :: (k ++ x :: y :: l)) = ∑ x_1 ∈ range N, -(β x_1 * c (x_1 :: (k ++ y :: x :: l))) -/ exact sum_congr rfl fun j _ => by rw [← mul_neg]; /-> j : ℕ;  x✝ : j ∈ range N  ⊢ β j * c (j :: (k ++ x :: y :: l)) = β j * -c (j :: (k ++ y :: x :: l)) -/ exact congrArg _ (h.cons _ k l x y)
lemma cr_adj0 {N n β c u} (hc : Anti c) : EE N (n + 1) (fun l => c l * cr β u l) = EE N n fun l => ann N β c l * u l := by
  induction n generalizing c u with
  --> ⊢ (EE N (0 + 1) fun l => c l * cr β u l) = EE N 0 fun l => ann N β c l * u l
  | zero => simp [EE, cr, ann, sum_mul]; /-> ⊢ ∑ m ∈ range N, c [m] * (β m * u []) = ∑ i ∈ range N, β i * c [i] * u [] -/ exact sum_congr rfl fun _ _ => by ring
  | succ n ih =>
    --> ih : ∀ {c u : List ℕ → ℝ}, Anti c → (EE N (n + 1) fun l => c l * cr β u l) = EE N n fun l => ann N β c l * u l
    --> ⊢ (EE N (n + 1 + 1) fun l => c l * cr β u l) = EE N (n + 1) fun l => ann N β c l * u l
    have e (m l) : c (m :: l) * cr β u (m :: l) = β m * c (m :: l) * u l + -1 * (c (m :: l) * cr β (fun l => u (m :: l)) l) := by rw [cr]; /-> ⊢ c (m :: l) * (β m * u l - cr β (fun l => u (m :: l)) l) = … -/ ring
    have f (m l) : -1 * (ann N β (fun l => c (m :: l)) l * u (m :: l)) = ann N β c (m :: l) * u (m :: l) := by simp [ann, hc.sw m]
    rw [EE]; simp only [e, EE_add, EE_mul, sum_add_distrib]
    --> ⊢ ((∑ x ∈ range N, EE N (n + 1) fun l => β x * c (x :: l) * u l) + ∑ x ∈ range N, -1 * EE N (n + 1) fun l => c (x :: l) * cr β (fun l => u (x :: l)) l) / (↑(n + 1) + 1) = …
    simp only [fun m => ih (u := fun l => u (m :: l)) (hc.cons m)]; simp only [← EE_mul, f]
    --> ⊢ (… + ∑ x ∈ range N, EE N n fun l => ann N β c (x :: l) * u (x :: l)) / (↑(n + 1) + 1) = …
    rw [EE_succ (F := fun l => ann N β c l * u l), ← EE_sum]; simp only [← sum_mul, ann]; push_cast; rw [div_eq_iff (by positivity)]; /-> ⊢ ((EE N (n + 1) fun l => (∑ i ∈ range N, β i * c (i :: l)) * u l) + (↑n + 1) * EE N (n + 1) fun l => (∑ m ∈ range N, β m * c (m :: l)) * u l) = (EE N (n + 1) fun l => (∑ m ∈ range N, β m * c (m :: l)) * u l) * (↑n + 1 + 1) -/ ring
def IQ (N n : ℕ) (g : ℕ → ℝ) (u v : List ℕ → ℝ) : ℝ := EE N n fun l => g (sec l) * (u l * v l)
lemma IQ_comm (N n g u v) : IQ N n g u v = IQ N n g v u := EE_cg fun _ _ => by ring
lemma IQ_nn {g : ℕ → ℝ} (g0 : ∀ S, 0 ≤ g S) (N n u) : 0 ≤ IQ N n g u u := le_of_eq_of_le EE_zero.symm (EE_mono fun _ _ => mul_nonneg (g0 _) (mul_self_nonneg _))
lemma IQ_sum (N n g k) (u : ℕ → List ℕ → ℝ) (v) : IQ N n g v (fun l => ∑ r ∈ range k, u r l) = ∑ r ∈ range k, IQ N n g v (u r) := by simp only [IQ, mul_sum, EE_sum]
lemma IQ_sum2 (N n g k) (u : ℕ → List ℕ → ℝ) : IQ N n g (fun l => ∑ r ∈ range k, u r l) (fun l => ∑ r ∈ range k, u r l) = ∑ r ∈ range k, ∑ s ∈ range k, IQ N n g (u r) (u s) := by
  rw [IQ_sum]; /-> ⊢ ∑ r ∈ range k, IQ N n g (fun l => ∑ r ∈ range k, u r l) (u r) = … -/ exact sum_congr rfl fun _ _ => by rw [IQ_comm, IQ_sum]
lemma cr_adj {N n g c u} {β : Vec} (hβ : ∀ m < 12, β m = 0) (hc : Anti c) : IQ N (n + 1) g c (cr β u) = IQ N n g (ann N β c) u := by
  simp only [IQ, ← mul_assoc]
  --> ⊢ (EE N (n + 1) fun l => g (sec l) * c l * cr β u l) = EE N n fun l => g (sec l) * ann N β c l * u l
  rw [cr_adj0 (c := fun l => g (sec l) * c l) fun k l a b => by dsimp only; /-> k l : List ℕ;  a b : ℕ  ⊢ g (sec (k ++ a :: b :: l)) * c (k ++ a :: b :: l) = -(g (sec (k ++ b :: a :: l)) * c (k ++ b :: a :: l)) -/ rw [sec_sw, hc k l a b, mul_neg]]
  --> ⊢ (EE N n fun l => ann N β (fun l => g (sec l) * c l) l * u l) = EE N n fun l => g (sec l) * ann N β c l * u l
  refine EE_cg fun l _ => ?_; congr 1; rw [ann, ann, mul_sum]; refine sum_congr rfl fun m _ => ?_
  --> l : List ℕ;  x✝¹ : l.length = n;  m : ℕ;  x✝ : m ∈ range N
  --> ⊢ β m * (g (sec (m :: l)) * c (m :: l)) = g (sec l) * (β m * c (m :: l))
  by_cases h : m < 12; simp [hβ m h]; rw [sec, if_neg h]; /-> h : ¬m < 12  ⊢ β m * (g (sec l) * c (m :: l)) = g (sec l) * (β m * c (m :: l)) -/ ring
lemma car {N n g u v} {α β : Vec} (hα : ∀ m < 12, α m = 0) (hβ : ∀ m < 12, β m = 0) (hu : Anti u) (hv : Anti v) :
    IQ N (n + 2) g (cr α u) (cr β v) = (∑ m ∈ range N, β m * α m) * IQ N (n + 1) g u v - IQ N n g (ann N α v) (ann N β u) := by
  rw [cr_adj hβ (hu.cr _), ← cr_adj hα hv, eq_sub_iff_add_eq]; simp only [IQ, ← EE_add, ← EE_mul]
  --> ⊢ (EE N (n + 1) fun l => g (sec l) * (ann N β (cr α u) l * v l) + g (sec l) * (v l * cr α (ann N β u) l)) = EE N (n + 1) fun l => (∑ m ∈ range N, β m * α m) * (g (sec l) * (u l * v l))
  refine EE_cg fun l _ => ?_; unfold ann; simp only [cr, cr_sum, mul_sub, sum_sub_distrib, ← mul_assoc (β _), ← sum_mul]; /-> l : List ℕ;  x✝ : l.length = n + 1  ⊢ g (sec l) * (((∑ i ∈ range N, β i * α i) * u l - ∑ x ∈ range N, β x * cr α (fun l => u (x :: l)) l) * v l) + g (sec l) * (v l * ∑ k ∈ range N, β k * cr α (fun l => u (k :: l)) l) = … -/ ring
def up (σ : ℕ) (β : Vec) (m : ℕ) : ℝ := if m < 12 then 0 else if (m - 12) % 2 = σ then β ((m - 12) / 2) else 0
lemma up_z (σ β) : ∀ m < 12, up σ β m = 0 := fun _ h => if_pos h
lemma up_sum {σ} (hσ : σ < 2) (K β) (v : Vec) : ∑ m ∈ range (12 + 2 * K), up σ β m * v m = ∑ p ∈ range K, β p * v (12 + (2 * p + σ)) := by
  rw [sum_range_add, sum_eq_zero fun m h => by simp [up, mem_range.1 h], sum2]
  --> ⊢ 0 + ∑ σ_1 ∈ range 2, ∑ p ∈ range K, up σ β (12 + (2 * p + σ_1)) * v (12 + (2 * p + σ_1)) = …
  have hh (p) : (2 * p + 1) / 2 = p := by omega
  interval_cases σ <;> simp [sum_range_succ, hh, up]
def dot (K : ℕ) (a b : Vec) : ℝ := ∑ p ∈ range K, a p * b p
lemma up_dot {σ τ} (hσ : σ < 2) (hτ : τ < 2) (K α β) : ∑ m ∈ range (12 + 2 * K), up σ α m * up τ β m = if σ = τ then dot K α β else 0 := by
  have hh (p) : (2 * p + 1) / 2 = p := by omega
  rw [up_sum hσ]; /-> ⊢ ∑ p ∈ range K, α p * up τ β (12 + (2 * p + σ)) = if σ = τ then dot K α β else 0 -/ interval_cases σ <;> interval_cases τ <;> simp [up, dot, hh]

/-- The two-particle anticommutator bound. -/
lemma pair_bound {K σ τ g X c} (hσ : σ < 2) (hτ : τ < 2) (ne : σ ≠ τ) (g0 : ∀ S, 0 ≤ g S) (hX : Anti X) (hc : Anti c) (n) (α β : ℕ → Vec) :
    0 ≤ IQ (12 + 2 * K) 12 g c c + 2 * ∑ r ∈ range n, IQ (12 + 2 * K) 10 g (ann (12 + 2 * K) (up τ (β r)) (ann (12 + 2 * K) (up σ (α r)) c)) X
      + (∑ r ∈ range n, ∑ s ∈ range n, dot K (α s) (α r) * dot K (β s) (β r)) * IQ (12 + 2 * K) 10 g X X
      + (∑ r ∈ range n, dot K (β r) (β r)) * ∑ r ∈ range n, IQ (12 + 2 * K) 9 g (ann (12 + 2 * K) (up σ (α r)) X) (ann (12 + 2 * K) (up σ (α r)) X) := by
  set N := 12 + 2 * K with hN
  --> ⊢ 0 ≤ IQ N 12 g c c + 2 * ∑ r ∈ range n, IQ N 10 g (ann N (up τ (β r)) (ann N (up σ (α r)) c)) X + … * IQ N 10 g X X + (∑ r ∈ range n, dot K (β r) (β r)) * ∑ r ∈ range n, IQ N 9 g (ann N (up σ (α r)) X) (ann N (up σ (α r)) X)
  let Y (r) := cr (up σ (α r)) (cr (up τ (β r)) X)
  let a (r) := ann N (up σ (α r)) X
  let b (r) := ann N (up τ (β r)) X
  let t (r) := ann N (up τ (β r)) (a r)
  have h1 : 0 ≤ IQ N 12 g c c + 2 * IQ N 12 g c (fun l => ∑ r ∈ range n, Y r l) + IQ N 12 g (fun l => ∑ r ∈ range n, Y r l) fun l => ∑ r ∈ range n, Y r l := by
    refine (IQ_nn g0 N 12 fun l => c l + ∑ r ∈ range n, Y r l).trans_eq ?_
    --> ⊢ (IQ N 12 g (fun l => c l + ∑ r ∈ range n, Y r l) fun l => c l + ∑ r ∈ range n, Y r l) = …
    simp only [IQ, ← EE_add, ← EE_mul]; /-> ⊢ (EE N 12 fun l => g (sec l) * ((c l + ∑ r ∈ range n, Y r l) * (c l + ∑ r ∈ range n, Y r l))) = EE N 12 fun l => g (sec l) * (c l * c l) + 2 * (g (sec l) * (c l * ∑ r ∈ range n, Y r l)) + g (sec l) * ((∑ r ∈ range n, Y r l) * ∑ r ∈ range n, Y r l) -/ exact EE_cg fun _ _ => by ring
  have h2 (r) : IQ N 12 g c (Y r) = IQ N 10 g (ann N (up τ (β r)) (ann N (up σ (α r)) c)) X := (cr_adj (up_z _ _) hc).trans (cr_adj (up_z _ _) (hc.ann _ _))
  have h3 (r s) : IQ N 12 g (Y r) (Y s) = dot K (α s) (α r) * dot K (β s) (β r) * IQ N 10 g X X - dot K (α s) (α r) * IQ N 9 g (b r) (b s)
      - dot K (β r) (β s) * IQ N 9 g (a r) (a s) + IQ N 8 g (t s) (t r) := by
    have e (r s) : ann N (up σ (α r)) (cr (up τ (β s)) X) = fun l => -cr (up τ (β s)) (a r) l := by
      ext l; simp only [a]; unfold ann; simp only [cr, cr_sum, mul_sub, sum_sub_distrib, ← mul_assoc, ← sum_mul, hN, up_dot hσ hτ, if_neg ne]; /-> l : List ℕ  ⊢ 0 * X l - ∑ x ∈ range (12 + 2 * K), up σ (α r) x * cr (up τ (β s)) (fun l => X (x :: l)) l = -∑ k ∈ range (12 + 2 * K), up σ (α r) k * cr (up τ (β s)) (fun l => X (k :: l)) l -/ ring
    have ng (u v : List ℕ → ℝ) : IQ N 10 g (fun l => -u l) (fun l => -v l) = IQ N 10 g u v := by simp [IQ]
    rw [car (up_z _ _) (up_z _ _) (hX.cr _) (hX.cr _), car (up_z _ _) (up_z _ _) hX hX, e, e, ng, car (up_z _ _) (up_z _ _) (hX.ann _ _) (hX.ann _ _), up_dot hσ hσ, up_dot hτ hτ, up_dot hτ hτ]
    --> ⊢ (if σ = σ then dot K (α s) (α r) else 0) * ((if τ = τ then dot K (β s) (β r) else 0) * IQ N (9 + 1) g X X - IQ N 9 g (ann N (up τ (β r)) X) (ann N (up τ (β s)) X)) - ((if τ = τ then dot K (β r) (β s) else 0) * IQ N (8 + 1) g (ann N (up σ (α r)) X) (ann N (up σ (α s)) X) - IQ N 8 g (ann N (up τ (β s)) (ann N (up σ (α s)) X)) (ann N (up τ (β r)) (ann N (up σ (α r)) X))) = …
    simp only [if_true, a, b, t]; /-> ⊢ dot K (α s) (α r) * (dot K (β s) (β r) * IQ N (9 + 1) g X X - …) - (dot K (β r) (β s) * … - …) = … - dot K (α s) (α r) * IQ N 9 g (ann N (up τ (β r)) X) (ann N (up τ (β s)) X) - dot K (β r) (β s) * IQ N 9 g (ann N (up σ (α r)) X) (ann N (up σ (α s)) X) + IQ N 8 g (ann N (up τ (β s)) (ann N (up σ (α s)) X)) (ann N (up τ (β r)) (ann N (up σ (α r)) X)) -/ ring
  have h4 (α : ℕ → Vec) (b : ℕ → List ℕ → ℝ) : 0 ≤ ∑ r ∈ range n, ∑ s ∈ range n, dot K (α r) (α s) * IQ N 9 g (b r) (b s) := by
    refine (sum_nonneg (s := range K) fun p _ => IQ_nn g0 N 9 fun l => ∑ r ∈ range n, α r p * b r l).trans_eq ?_
    --> ⊢ (∑ i ∈ range K, IQ N 9 g (fun l => ∑ r ∈ range n, α r i * b r l) fun l => ∑ r ∈ range n, α r i * b r l) = …
    simp only [IQ_sum2, dot, sum_mul]; rw [sum_comm]; refine sum_congr rfl fun r _ => sum_comm.trans (sum_congr rfl fun s _ => sum_congr rfl fun p _ => ?_)
    --> r : ℕ;  x✝² : r ∈ range n;  s : ℕ;  x✝¹ : s ∈ range n;  p : ℕ;  x✝ : p ∈ range K
    --> ⊢ (IQ N 9 g (fun l => α r p * b r l) fun l => α s p * b s l) = α r p * α s p * IQ N 9 g (b r) (b s)
    simp only [IQ, ← EE_mul]; /-> ⊢ (EE N 9 fun l => g (sec l) * (α r p * b r l * (α s p * b s l))) = EE N 9 fun l => α r p * α s p * (g (sec l) * (b r l * b s l)) -/ exact EE_cg fun _ _ => by ring
  have dc (x y) : dot K x y = dot K y x := sum_congr rfl fun _ _ => mul_comm _ _
  have h5 : ∑ r ∈ range n, ∑ s ∈ range n, IQ N 8 g (t s) (t r) ≤ (∑ r ∈ range n, dot K (β r) (β r)) * ∑ r ∈ range n, IQ N 9 g (a r) (a r) := by
    refine le_trans ?_ (sum_sq_le_sum_mul_sum_of_sq_le_mul (range n) (r := fun r => √(IQ N 8 g (t r) (t r))) (fun _ _ => sum_nonneg fun _ _ => mul_self_nonneg _) (fun _ _ => IQ_nn g0 _ _ _) fun r _ => ?_)
    --> ⊢ ∑ r ∈ range n, ∑ s ∈ range n, IQ N 8 g (t s) (t r) ≤ (∑ i ∈ range n, √(IQ N 8 g (t i) (t i))) ^ 2
    · rw [sq, sum_mul_sum]; refine sum_le_sum fun r _ => sum_le_sum fun s _ => ?_
      --> r : ℕ;  x✝¹ : r ∈ range n;  s : ℕ;  x✝ : s ∈ range n
      --> ⊢ IQ N 8 g (t s) (t r) ≤ √(IQ N 8 g (t r) (t r)) * √(IQ N 8 g (t s) (t s))
      rw [← Real.sqrt_mul (IQ_nn g0 _ _ _)]; apply Real.le_sqrt_of_sq_le
      --> ⊢ IQ N 8 g (t s) (t r) ^ 2 ≤ IQ N 8 g (t r) (t r) * IQ N 8 g (t s) (t s)
      have := discrim_le_zero (a := IQ N 8 g (t r) (t r)) (b := 2 * IQ N 8 g (t s) (t r)) (c := IQ N 8 g (t s) (t s)) fun x => (IQ_nn g0 N 8 fun l => x * t r l + t s l).trans_eq (by
        --> x : ℝ
        --> ⊢ (IQ N 8 g (fun l => x * t r l + t s l) fun l => x * t r l + t s l) = IQ N 8 g (t r) (t r) * (x * x) + 2 * IQ N 8 g (t s) (t r) * x + IQ N 8 g (t s) (t s)
        rw [mul_comm _ (x * x), mul_comm (2 * _) x]; simp only [IQ, ← EE_mul, ← EE_add]; /-> ⊢ (EE N 8 fun l => g (sec l) * ((x * t r l + t s l) * (x * t r l + t s l))) = EE N 8 fun l => x * x * (g (sec l) * (t r l * t r l)) + x * (2 * (g (sec l) * (t s l * t r l))) + g (sec l) * (t s l * t s l) -/ exact EE_cg fun _ _ => by ring)
      --> this : discrim (IQ N 8 g (t r) (t r)) (2 * IQ N 8 g (t s) (t r)) (IQ N 8 g (t s) (t s)) ≤ 0
      rw [discrim] at this; /-> this : (2 * IQ N 8 g (t s) (t r)) ^ 2 - 4 * IQ N 8 g (t r) (t r) * IQ N 8 g (t s) (t s) ≤ 0 -/ linarith
    --> r : ℕ;  x✝ : r ∈ range n  ⊢ √(IQ N 8 g (t r) (t r)) ^ 2 ≤ dot K (β r) (β r) * IQ N 9 g (a r) (a r)
    · rw [Real.sq_sqrt (IQ_nn g0 _ _ _)]
      --> ⊢ IQ N 8 g (t r) (t r) ≤ dot K (β r) (β r) * IQ N 9 g (a r) (a r)
      have := pauli (K := K) (n := 8) (c := a r) hτ (hX.ann _ _) (β r) g g0
      --> this : (EE (12 + 2 * K) 8 fun l => g (sec l) * (∑ p ∈ range K, β r p * a r ((12 + (2 * p + τ)) :: l)) ^ 2) ≤ (∑ p ∈ range K, β r p ^ 2) * EE (12 + 2 * K) (8 + 1) fun l => g (sec l) * a r l ^ 2
      have e (l) : t r l = ∑ p ∈ range K, β r p * a r ((12 + (2 * p + τ)) :: l) := up_sum hτ K (β r) _
      simp only [sq] at this; simp only [IQ, e, dot]; exact this
  have h6 := h4 α b; conv at h6 => enter [2, 2, r, 2, s]; rw [dc]
  --> h6 : 0 ≤ ∑ r ∈ range n, ∑ s ∈ range n, dot K (α s) (α r) * IQ N 9 g (b r) (b s)
  rw [IQ_sum2, IQ_sum] at h1; simp only [h2, h3, sum_add_distrib, sum_sub_distrib, ← sum_mul _ _ (IQ N 10 g X X)] at h1
  --> h1 : 0 ≤ IQ N 12 g c c + 2 * ∑ x ∈ range n, IQ N 10 g (ann N (up τ (β x)) (ann N (up σ (α x)) c)) X + ((∑ i ∈ range n, ∑ i_1 ∈ range n, dot K (α i_1) (α i) * dot K (β i_1) (β i)) * IQ N 10 g X X - ∑ x ∈ range n, ∑ x_1 ∈ range n, dot K (α x_1) (α x) * IQ N 9 g (b x) (b x_1) - ∑ x ∈ range n, ∑ x_1 ∈ range n, dot K (β x) (β x_1) * IQ N 9 g (a x) (a x_1) + ∑ x ∈ range n, ∑ x_1 ∈ range n, IQ N 8 g (t x_1) (t x))
  linarith [h4 β a]

def Hole (K : ℕ) (R : Vec → ℝ) (G : (ℕ → Vec) → ℝ) (e b : ℝ) : Prop := ∃ (n : ℕ) (α β : ℕ → Vec), (∀ x, R x = ∑ r ∈ range n, dot K (α r) x ^ 2) ∧
  (∀ F, G F = ∑ r ∈ range n, dot K (β r) fun q => dot K (α r) (F q)) ∧ ∑ r ∈ range n, ∑ s ∈ range n, dot K (α s) (α r) * dot K (β s) (β r) ≤ e ∧ ∑ r ∈ range n, dot K (β r) (β r) ≤ b

lemma Hole.le {K R G e b I J c} (h : Hole K R G e b) (hI : I < 12) (hJ : J < 12) (ne : I % 2 ≠ J % 2) (w : ℕ → ℝ) (w0 : ∀ S, 0 < w S) {k : ℝ} (hk : ∀ S, b ≤ k * w S) (hc : Anti c) :
    0 ≤ EE (12 + 2 * K) 12 (fun l => ((if al (sec l) I J then w (sec l) else 0) + if oc (sec l) I = 0 then 0 else if oc (sec l - 2 ^ I) J = 0 then 0 else e / w (sec l - 2 ^ I - 2 ^ J)) * c l ^ 2)
      + EE (12 + 2 * K) 11 (fun l => k * R (xq (I % 2) fun m => c (m :: l)))
      + EE (12 + 2 * K) 10 fun l => 2 * c (I :: J :: l) * G fun q => xq (I % 2) fun m => c (m :: (12 + (2 * q + J % 2)) :: l) := by
  obtain ⟨n, α, β, hR, hG, he, hb⟩ := h
  --> n : ℕ;  α β : ℕ → Vec;  hR : ∀ (x : Vec), R x = ∑ r ∈ range n, dot K (α r) x ^ 2
  --> hG : ∀ (F : ℕ → Vec), G F = ∑ r ∈ range n, dot K (β r) fun q => dot K (α r) (F q)
  --> he : ∑ r ∈ range n, ∑ s ∈ range n, dot K (α s) (α r) * dot K (β s) (β r) ≤ e
  --> hb : ∑ r ∈ range n, dot K (β r) (β r) ≤ b
  have hσ := Nat.mod_lt I two_pos; have hτ := Nat.mod_lt J two_pos
  --> hσ : I % 2 < 2;  hτ : J % 2 < 2
  have g0 (S) : 0 ≤ if al S I J then w S else 0 := by have := w0 S; /-> this : 0 < w S -/ positivity
  have P := pair_bound (K := K) (X := fun l => c (I :: J :: l) / w (sec l)) hσ hτ ne g0
    (fun k l a b => by dsimp only; rw [sec_sw, ← neg_div]; congr 1; exact (hc.cons I).cons J k l a b) hc n α β
  have ok (l) (h : ¬al (sec l) I J) : c (I :: J :: l) = 0 :=
    Ok2.z (f := fun k m => c (m :: k :: l)) ⟨fun _ _ => hc.sw _ _ _, fun I hI k => funext fun m => (hc.cons m).ok l I hI k⟩ hI hJ h
  have b0 : 0 ≤ ∑ r ∈ range n, dot K (β r) (β r) := sum_nonneg fun _ _ => sum_nonneg fun _ _ => mul_self_nonneg _
  have k0 : 0 ≤ k := nonneg_of_mul_nonneg_left (b0.trans (hb.trans (hk 0))) (w0 0)
  have lin {a b c d a' b' c' d' : ℝ} (h : 0 ≤ a + b + c + d) (h1 : a = a') (h2 : b = b') (h3 : c ≤ c') (h4 : d ≤ d') : 0 ≤ a' + c' + d' + b' := by linarith
  simp only [add_mul, EE_add]
  --> ⊢ 0 ≤ (((EE (12 + 2 * K) 12 fun l => … * c l ^ 2) + EE (12 + 2 * K) 12 fun l => (if oc (sec l) I = 0 then 0 else …) * c l ^ 2) + …) + …
  refine lin P (EE_cg fun _ _ => by ring) ?_ ?_ ?_
  --> ⊢ (2 * ∑ r ∈ range n, IQ (12 + 2 * K) 10 (fun S => if al S I J then w S else 0) (ann (12 + 2 * K) (up (J % 2) (β r)) (ann (12 + 2 * K) (up (I % 2) (α r)) c)) fun l => c (I :: J :: l) / w (sec l)) = …
  · simp only [IQ, ← EE_sum, ← EE_mul]; refine EE_cg fun l _ => ?_
    --> l : List ℕ;  x✝ : l.length = 10
    --> ⊢ 2 * ∑ i ∈ range n, (if al (sec l) I J then w (sec l) else 0) * (ann (12 + 2 * K) (up (J % 2) (β i)) (ann (12 + 2 * K) (up (I % 2) (α i)) c) l * (c (I :: J :: l) / w (sec l))) = …
    by_cases a : al (sec l) I J
    swap; /-> a : ¬al (sec l) I J -/ simp [ok l a]
    --> a : al (sec l) I J
    have := w0 (sec l)
    --> this : 0 < w (sec l)
    simp only [if_pos a, ← mul_sum, ← sum_mul, ann, up_sum hσ, up_sum hτ, hG, dot, xq_apply]; /-> ⊢ 2 * (w (sec l) * ((∑ i ∈ range n, ∑ p ∈ range K, β i p * ∑ p_1 ∈ range K, α i p_1 * c ((12 + (2 * p_1 + I % 2)) :: (12 + (2 * p + J % 2)) :: l)) * (c (I :: J :: l) / w (sec l)))) = 2 * c (I :: J :: l) * ∑ r ∈ range n, ∑ p ∈ range K, β r p * ∑ p_1 ∈ range K, α r p_1 * c ((12 + (2 * p_1 + I % 2)) :: (12 + (2 * p + J % 2)) :: l) -/ field_simp
  --> ⊢ ((∑ r ∈ range n, ∑ s ∈ range n, dot K (α s) (α r) * dot K (β s) (β r)) * IQ (12 + 2 * K) 10 (fun S => if al S I J then w S else 0) (fun l => c (I :: J :: l) / w (sec l)) fun l => c (I :: J :: l) / w (sec l)) ≤ …
  · have t1 := transfer (K := K) (n := 11) hI (hc.sy fun S => if oc (S - 2 ^ I) J = 0 then 0 else e / w (S - 2 ^ I - 2 ^ J)) fun l h => by simp [hc.nodup h]
    --> t1 : (EE (12 + 2 * K) (11 + 1) fun l => if oc (sec l) I = 0 then 0 else (if oc (sec l - 2 ^ I) J = 0 then 0 else e / w (sec l - 2 ^ I - 2 ^ J)) * c l ^ 2) = EE (12 + 2 * K) 11 fun l => (if oc (sec (I :: l) - 2 ^ I) J = 0 then 0 else e / w (sec (I :: l) - 2 ^ I - 2 ^ J)) * c (I :: l) ^ 2
    have t2 := transfer (K := K) (n := 10) hJ ((hc.cons I).sy fun S => e / w (S - 2 ^ J)) fun l h => by simp [show c (I :: l) = 0 from (hc.cons I).nodup h]
    --> t2 : (EE (12 + 2 * K) (10 + 1) fun l => if oc (sec l) J = 0 then 0 else e / w (sec l - 2 ^ J) * c (I :: l) ^ 2) = EE (12 + 2 * K) 10 fun l => e / w (sec (J :: l) - 2 ^ J) * c (I :: J :: l) ^ 2
    have s {c J} (hc : Anti c) (hJ : J < 12) (d : ℕ → ℝ) (l) : d (sec l) * c (J :: l) ^ 2 = d (sec (J :: l) - 2 ^ J) * c (J :: l) ^ 2 := by
      by_cases h : oc (sec l) J = 0; simp [sec, hJ, ins, h]; /-> h : ¬oc (sec l) J = 0 -/ simp [show c (J :: l) = 0 from hc.ok l J hJ h]
    refine (mul_le_mul_of_nonneg_right he (IQ_nn g0 _ _ _)).trans_eq (Eq.trans ?_ (t2.symm.trans (Eq.trans (EE_cg fun l _ => ?_) (t1.symm.trans (EE_cg fun l _ => by simp)))))
    --> ⊢ (e * …) = EE (12 + 2 * K) 10 fun l => e / w (sec (J :: l) - 2 ^ J) * c (I :: J :: l) ^ 2
    · rw [IQ, ← EE_mul]; refine EE_cg fun l _ => Eq.trans ?_ (s (hc.cons I) hJ (fun S => e / w S) l)
      --> l : List ℕ;  x✝ : l.length = 10
      --> ⊢ e * ((if al (sec l) I J then w (sec l) else 0) * (c (I :: J :: l) / w (sec l) * (c (I :: J :: l) / w (sec l)))) = e / w (sec l) * c (I :: J :: l) ^ 2
      have := w0 (sec l); split_ifs with a; field_simp; /-> this : 0 < w (sec l);  a : ¬al (sec l) I J  ⊢ e * (0 * (c (I :: J :: l) / w (sec l) * (c (I :: J :: l) / w (sec l)))) = e / w (sec l) * c (I :: J :: l) ^ 2 -/ simp [ok l a]
    --> l : List ℕ;  x✝ : l.length = 10 + 1
    --> ⊢ (if oc (sec l) J = 0 then 0 else e / w (sec l - 2 ^ J) * c (I :: l) ^ 2) = (if oc (sec (I :: l) - 2 ^ I) J = 0 then 0 else e / w (sec (I :: l) - 2 ^ I - 2 ^ J)) * c (I :: l) ^ 2
    · exact Eq.trans (by simp) (s hc hI (fun S => if oc S J = 0 then 0 else e / w (S - 2 ^ J)) l)
  --> ⊢ (∑ r ∈ range n, dot K (β r) (β r)) * ∑ r ∈ range n, IQ (12 + 2 * K) 9 (fun S => if al S I J then w S else 0) (ann (12 + 2 * K) (up (I % 2) (α r)) fun l => c (I :: J :: l) / w (sec l)) (ann (12 + 2 * K) (up (I % 2) (α r)) fun l => c (I :: J :: l) / w (sec l)) ≤ …
  · simp only [hR, mul_sum _ _ k, EE_sum]; rw [mul_sum]; refine sum_le_sum fun r _ => ?_
    --> r : ℕ;  x✝ : r ∈ range n
    --> ⊢ (∑ r ∈ range n, dot K (β r) (β r)) * … ≤ EE (12 + 2 * K) 11 fun l => k * dot K (α r) ((xq (I % 2)) fun m => c (m :: l)) ^ 2
    have u := hc.ann (12 + 2 * K) (up (I % 2) (α r))
    --> u : Anti (ann (12 + 2 * K) (up (I % 2) (α r)) c)
    have t {c J} (n) (hc : Anti c) (hJ : J < 12) : EE (12 + 2 * K) n (fun l => k * c (J :: l) ^ 2) ≤ EE (12 + 2 * K) (n + 1) fun l => k * c l ^ 2 :=
      (transfer hJ (hc.sy fun _ => k) fun l h => by simp [hc.nodup h]).symm.trans_le (EE_mono fun l _ => by split_ifs; positivity; rfl)
    refine le_trans ?_ (((t 9 (u.cons I) hJ).trans (t 10 u hI)).trans_eq (by simp only [ann, up_sum hσ, dot, xq_apply]))
    --> ⊢ … ≤ EE (12 + 2 * K) 9 fun l => k * ann (12 + 2 * K) (up (I % 2) (α r)) c (I :: J :: l) ^ 2
    rw [IQ, ← EE_mul]; refine EE_mono fun l _ => ?_
    --> l : List ℕ;  x✝ : l.length = 9
    --> ⊢ (∑ r ∈ range n, dot K (β r) (β r)) * ((if al (sec l) I J then w (sec l) else 0) * (ann (12 + 2 * K) (up (I % 2) (α r)) (fun l => c (I :: J :: l) / w (sec l)) l * ann (12 + 2 * K) (up (I % 2) (α r)) (fun l => c (I :: J :: l) / w (sec l)) l)) ≤ …
    have s (m) : c (I :: J :: m :: l) = c (m :: I :: J :: l) := by rw [hc.sw m]; /-> ⊢ c (I :: J :: m :: l) = -c (I :: m :: J :: l) -/ exact hc [I] l J m
    have := w0 (sec l)
    --> this : 0 < w (sec l)
    simp only [ann, up_sum hσ]; simp only [sec, if_neg (Nat.not_lt.2 (Nat.le_add_right 12 _)), s, ← mul_div_assoc, ← sum_div]
    --> ⊢ (∑ r ∈ range n, dot K (β r) (β r)) * (… * ((∑ i ∈ range K, α r i * c ((12 + (2 * i + I % 2)) :: I :: J :: l)) / w (sec l) * ∑ i ∈ range K, α r i * c ((12 + (2 * i + I % 2)) :: I :: J :: l))) / w (sec l) ≤ k * (∑ p ∈ range K, α r p * c ((12 + (2 * p + I % 2)) :: I :: J :: l)) ^ 2
    generalize ∑ p ∈ range K, α r p * c ((12 + (2 * p + I % 2)) :: I :: J :: l) = y
    --> y : ℝ  ⊢ (∑ r ∈ range n, dot K (β r) (β r)) * (… * (y / w (sec l) * y)) / w (sec l) ≤ k * y ^ 2
    split_ifs
    swap; simp; /-> h✝ : ¬al (sec l) I J  ⊢ 0 ≤ k * y ^ 2 -/ positivity
    --> h✝ : al (sec l) I J
    --> ⊢ (∑ r ∈ range n, dot K (β r) (β r)) * (w (sec l) * (y / w (sec l) * y)) / w (sec l) ≤ k * y ^ 2
    field_simp; /-> ⊢ (∑ r ∈ range n, dot K (β r) (β r)) * y ^ 2 ≤ w (sec l) * y ^ 2 * k -/ nlinarith [mul_le_mul_of_nonneg_right (hb.trans (hk (sec l))) (sq_nonneg y)]

def mate (I : ℕ) : ℕ := 2 * (I / 2) + (1 - I % 2)

/-- The sector theorem, with the terms that involve only the two electrons of one orbital. -/
theorem sector2 {K} {Ea : ℕ → ℝ} {H1 : Vec → ℝ} {H2 W : (ℕ → Vec) → ℝ} (b0 : ℕ → LF) (XB Rh : ℕ → Vec → ℝ) (Gh : ℕ → (ℕ → Vec) → ℝ) (eh eb kd : ℕ → ℝ) (wh : ℕ → ℕ → ℝ)
    (hX : ∀ k x, XB k (-x) = XB k x ∧ XB k 0 = 0) (hh : ∀ i < 6, Hole K (Rh i) (Gh i) (eh i) (eb i)) (hw : ∀ i < 6, ∀ S, 0 < wh S i ∧ eb i ≤ kd i * wh S i)
    (h2 : ∀ S f, Ok2 S f → W f + ∑ I ∈ range 12, (2 * f (mate I) I * b0 (I / 2) (xq (I % 2) (f (mate I))) + (if oc S I = 0 then 0 else XB (I / 2) (xq (I % 2) (f (mate I))))
      + 2 * f (mate I) I * Gh (I / 2) fun q => xq (I % 2) (f (12 + (2 * q + mate I % 2)))) ≤ H2 f)
    {E : ℝ} (hE : ∀ S < 4096, E + ∑ I ∈ range 12, ((if al S I (mate I) then wh S (I / 2) else 0) +
      if oc S I = 0 then 0 else if oc (S - 2 ^ I) (mate I) = 0 then 0 else eh (I / 2) / wh (S - 2 ^ I - 2 ^ mate I) (I / 2)) ≤ Ea S) {c} (hc : Anti c)
    (h : EE (12 + 2 * K) 12 (fun l => Ea (sec l) * c l ^ 2) ≤ EE (12 + 2 * K) 11 (fun l => (fun S (v : Vec) => H1 v + ∑ I ∈ range 12,
      ((if oc S (mate I) = 0 then 0 else 2 * v I * b0 (I / 2) (xq (I % 2) v) + if oc S I = 0 then 0 else XB (I / 2) (xq (I % 2) v)) + -1 * (kd (I / 2) * Rh (I / 2) (xq (I % 2) v)))) (sec l) fun m => c (m :: l))
      + EE (12 + 2 * K) 10 fun l => W fun k m => c (m :: k :: l)) :
    E * EE (12 + 2 * K) 12 (fun l => c l ^ 2) ≤ EE (12 + 2 * K) 11 (fun l => H1 fun m => c (m :: l)) + EE (12 + 2 * K) 10 fun l => H2 fun k m => c (m :: k :: l) := by
  have hm {I} (h : I < 12) : mate I < 12 ∧ I % 2 ≠ mate I % 2 ∧ I / 2 < 6 := by unfold mate; /-> ⊢ 2 * (I / 2) + (1 - I % 2) < 12 ∧ I % 2 ≠ (2 * (I / 2) + (1 - I % 2)) % 2 ∧ I / 2 < 6 -/ omega
  have a := sum_nonneg (s := range 12) fun I hI => have k := hm (mem_range.1 hI); (hh _ k.2.2).le (mem_range.1 hI) k.1 k.2.1 (fun S => wh S (I / 2)) (fun S => (hw _ k.2.2 S).1) (fun S => (hw _ k.2.2 S).2) hc
  have b := Le2.sum (K := K) (n := 12) (fun I hI => (Le2.tr (hm hI).1 (fun S v => 2 * v I * b0 (I / 2) (xq (I % 2) v) + if oc S I = 0 then 0 else XB (I / 2) (xq (I % 2) v))
    (by simp [fun k x => (hX k x).1]) (by simp [fun k => (hX k 0).2])).mono
    (W' := fun S f => 2 * f (mate I) I * b0 (I / 2) (xq (I % 2) (f (mate I))) + if oc S I = 0 then 0 else XB (I / 2) (xq (I % 2) (f (mate I)))) (fun S f _ => by
      --> I : ℕ;  hI : I < 12;  S : ℕ;  f : ℕ → Vec;  x✝ : Ok2 S f
      --> ⊢ (2 * f (mate I) I * (b0 (I / 2)) ((xq (I % 2)) (f (mate I))) + if oc (ins S (mate I)) I = 0 then 0 else XB (I / 2) ((xq (I % 2)) (f (mate I)))) ≤ 2 * f (mate I) I * (b0 (I / 2)) ((xq (I % 2)) (f (mate I))) + if oc S I = 0 then 0 else XB (I / 2) ((xq (I % 2)) (f (mate I)))
      have : oc (ins S (mate I)) I = 0 ↔ oc S I = 0 := by
        unfold ins; split_ifs with k; rw [oc_add (hm hI).1 hI k, and_iff_right (by unfold mate; omega)]; /-> k : ¬oc S (mate I) = 0  ⊢ oc S I = 0 ↔ oc S I = 0 -/ rfl
      simp only [this, le_rfl]) fun _ _ _ => le_rfl) c hc
  have d := EE_mono (N := 12 + 2 * K) (n := 10) fun l _ => h2 (sec l) (fun k m => c (m :: k :: l)) ⟨fun _ _ => hc.sw _ _ _, fun I hI k => funext fun m => (hc.cons m).ok l I hI k⟩
  have e := EE_mono (N := 12 + 2 * K) (n := 12) fun l _ => mul_le_mul_of_nonneg_right (hE _ (sec_lt l)) (sq_nonneg (c l))
  --> e : (EE (12 + 2 * K) 12 fun l => (E + ∑ I ∈ range 12, ((if al (sec l) I (mate I) then wh (sec l) (I / 2) else 0) + if oc (sec l) I = 0 then 0 else if oc (sec l - 2 ^ I) (mate I) = 0 then 0 else eh (I / 2) / wh (sec l - 2 ^ I - 2 ^ mate I) (I / 2))) * c l ^ 2) ≤ EE (12 + 2 * K) 12 fun l => Ea (sec l) * c l ^ 2
  simp only [add_mul E, sum_mul] at e
  --> e : (EE (12 + 2 * K) 12 fun l => E * c l ^ 2 + ∑ i ∈ range 12, ((if al (sec l) i (mate i) then wh (sec l) (i / 2) else 0) + if oc (sec l) i = 0 then 0 else if oc (sec l - 2 ^ i) (mate i) = 0 then 0 else eh (i / 2) / wh (sec l - 2 ^ i - 2 ^ mate i) (i / 2)) * c l ^ 2) ≤ …
  simp only [EE_add, EE_sum, EE_mul (a := E)] at e
  --> e : ((E * EE (12 + 2 * K) 12 fun l => c l ^ 2) + ∑ i ∈ range 12, EE (12 + 2 * K) 12 fun l => …) ≤ …
  simp only [EE_add, EE_sum, sum_add_distrib, EE_mul (a := -1), ← mul_sum _ _ (-1 : ℝ)] at a b d h
  --> h : … ≤ (EE (12 + 2 * K) 11 fun l => H1 fun m => c (m :: l)) + ((∑ i ∈ range 12, EE (12 + 2 * K) 11 fun l => if oc (sec l) (mate i) = 0 then 0 else 2 * c (i :: l) * (b0 (i / 2)) ((xq (i % 2)) fun m => c (m :: l)) + if oc (sec l) i = 0 then 0 else XB (i / 2) ((xq (i % 2)) fun m => c (m :: l))) + -1 * ∑ i ∈ range 12, EE (12 + 2 * K) 11 fun l => kd (i / 2) * Rh (i / 2) ((xq (i % 2)) fun m => c (m :: l))) + …
  linarith

end Q
end

noncomputable section
open Real MeasureTheory Finset
namespace Q

abbrev Cf (n : ℕ) := Fin n → Space
def consE (n) : Space × Cf n ≃ᵐ Cf (n + 1) := (MeasurableEquiv.piFinSuccAbove (fun _ => Space) 0).symm
lemma consE_apply (n p) : consE n p = Fin.cons p.1 p.2 := by simp [consE]; rfl
lemma consE_mp (n) : MeasurePreserving (consE n) := (volume_preserving_piFinSuccAbove (fun _ : Fin (n + 1) => Space) 0).symm
def cons2E (n) : (Space × Space) × Cf n ≃ᵐ Cf (n + 2) :=
  MeasurableEquiv.prodAssoc.trans (((MeasurableEquiv.refl Space).prodCongr (consE n)).trans (consE (n + 1)))
lemma cons2E_apply (n p) : cons2E n p = Fin.cons p.1.1 (Fin.cons p.1.2 p.2) :=
  (consE_apply _ _).trans (congrArg _ (consE_apply _ _))
lemma cons2E_mp (n) : MeasurePreserving (cons2E n) :=
  ((consE_mp (n + 1)).comp ((MeasurePreserving.id volume).prod (consE_mp n))).comp (measurePreserving_prodAssoc volume volume volume)
lemma HI.cons {n} {F : Cf (n + 1) → ℝ} {v} (h : HI F v) : HI (fun x : Cf n => ∫ y, F (Fin.cons y x)) v := by
  have := h.comp (consE_mp n) (consE n).measurableEmbedding
  simp only [consE_apply] at this
  exact ⟨this.1.integral_prod_right, (integral_prod_symm _ this.1).symm.trans this.2⟩
lemma HI.cons2 {n} {F : Cf (n + 2) → ℝ} {v} (h : HI F v) : HI (fun x : Cf n => ∫ y : Space × Space, F (Fin.cons y.1 (Fin.cons y.2 x))) v := by
  have := h.comp (cons2E_mp n) (cons2E n).measurableEmbedding
  --> this : HI (fun y => F ((cons2E n) y)) v
  simp only [cons2E_apply] at this
  --> this : HI (fun y => F (Fin.cons y.1.1 (Fin.cons y.1.2 y.2))) v
  exact ⟨this.1.integral_prod_right, (integral_prod_symm _ this.1).symm.trans this.2⟩
lemma perm_ex {n} (p : Equiv.Perm (Fin n)) : ∃ T : Cf n ≃ᵐ Cf n, MeasurePreserving T ∧ ∀ x, T x = x ∘ p :=
  ⟨_, (volume_measurePreserving_piCongrLeft (fun _ : Fin n => Space) p).symm, fun _ => rfl⟩
lemma int_perm {n} (p : Equiv.Perm (Fin n)) (F : Cf n → ℝ) : ∫ x : Cf n, F (x ∘ p) = ∫ x, F x := by
  obtain ⟨T, a, b⟩ := perm_ex p; simp only [← b]; exact a.integral_comp' F
lemma perm01 {i j : Fin 12} (h : i ≠ j) : ∃ p : Equiv.Perm (Fin 12), p 0 = i ∧ p 1 = j := by
  refine ⟨Equiv.swap 0 i * Equiv.swap 1 (Equiv.swap 0 i j), ?_⟩; revert i j; decide
lemma HI.prod {n} {f : Fin n → Space → ℝ} {u : Fin n → ℝ} (h : ∀ k, HI (f k) (u k)) : HI (fun x : Cf n => ∏ k, f k (x k)) (∏ k, u k) :=
  ⟨Integrable.fintype_prod fun k => (h k).1, by rw [integral_fintype_prod_volume_eq_prod]; simp only [fun k => (h k).2]⟩
lemma HI.pair {f : Fin 12 → Space → ℝ} {u : Fin 12 → ℝ} (h : ∀ k, HI (f k) (u k)) {i j} (ne : i ≠ j) {K : Space × Space → ℝ} {v}
    (hK : HI (fun p => K p * (f i p.1 * f j p.2)) v) :
    HI (fun x : Cf 12 => K (x i, x j) * ∏ k, f k (x k)) (v * ∏ k, if k = i ∨ k = j then 1 else u k) := by
  obtain ⟨p, rfl, rfl⟩ := perm01 ne
  --> p : Equiv.Perm (Fin 12);  ne : p 0 ≠ p 1
  --> hK : HI (fun p_1 => K p_1 * (f (p 0) p_1.1 * f (p 1) p_1.2)) v
  --> ⊢ HI (fun x => K (x (p 0), x (p 1)) * ∏ k, f k (x k)) (v * ∏ k, if k = p 0 ∨ k = p 1 then 1 else u k)
  obtain ⟨T, a, b⟩ := perm_ex p
  --> T : Cf 12 ≃ᵐ Cf 12;  a : MeasurePreserving (⇑T) volume volume;  b : ∀ (x : Cf 12), T x = x ∘ ⇑p
  have h1 := HI.prod fun k : Fin 10 => h (p k.succ.succ)
  --> h1 : HI (fun x => ∏ k, f (p k.succ.succ) (x k)) (∏ k, u (p k.succ.succ))
  have h2 : HI (fun z : (Space × Space) × Cf 10 => K z.1 * (f (p 0) z.1.1 * f (p 1) z.1.2) * ∏ k : Fin 10, f (p k.succ.succ) (z.2 k)) (v * ∏ k : Fin 10, u (p k.succ.succ)) :=
    ⟨hK.1.mul_prod h1.1, by rw [← hK.2, ← h1.2, ← integral_prod_mul]; /-> ⊢ ∫ (x : (Space × Space) × Cf 10), (fun z => K z.1 * (f (p 0) z.1.1 * f (p 1) z.1.2) * ∏ k, f (p k.succ.succ) (z.2 k)) x = ∫ (z : (Space × Space) × Cf 10), K z.1 * (f (p 0) z.1.1 * f (p 1) z.1.2) * ∏ k, f (p k.succ.succ) (z.2 k) ∂volume.prod volume -/ rfl⟩
  refine ((h2.comp (cons2E_mp 10).symm (cons2E 10).symm.measurableEmbedding).comp a T.measurableEmbedding).cg (fun x => ?_) ?_
  --> x : Cf 12
  --> ⊢ … = K ((cons2E 10).symm (T x)).1 * (f (p 0) ((cons2E 10).symm (T x)).1.1 * f (p 1) ((cons2E 10).symm (T x)).1.2) * ∏ k, f (p k.succ.succ) (((cons2E 10).symm (T x)).2 k)
  · have e : (cons2E 10).symm (x ∘ p) = ((x (p 0), x (p 1)), fun k => x (p k.succ.succ)) := rfl
    rw [b, e, ← Equiv.prod_comp p, Fin.prod_univ_succ, Fin.prod_univ_succ]; simp only [mul_assoc]; /-> ⊢ K (x (p 0), x (p 1)) * (f (p 0) (x (p 0)) * (f (p (Fin.succ 0)) (x (p (Fin.succ 0))) * ∏ i, f (p i.succ.succ) (x (p i.succ.succ)))) = K (x (p 0), x (p 1)) * (f (p 0) (x (p 0)) * (f (p 1) (x (p 1)) * ∏ x_1, f (p x_1.succ.succ) (x (p x_1.succ.succ)))) -/ rfl
  --> ⊢ (v * ∏ k, if k = p 0 ∨ k = p 1 then 1 else u k) = v * ∏ k, u (p k.succ.succ)
  · rw [← Equiv.prod_comp p, Fin.prod_univ_succ, Fin.prod_univ_succ]; /-> ⊢ v * ((if p 0 = p 0 ∨ p 0 = p 1 then 1 else u (p 0)) * ((if p (Fin.succ 0) = p 0 ∨ p (Fin.succ 0) = p 1 then 1 else u (p (Fin.succ 0))) * ∏ i, if p i.succ.succ = p 0 ∨ p i.succ.succ = p 1 then 1 else u (p i.succ.succ))) = v * ∏ k, u (p k.succ.succ) -/ simp [Fin.succ_succ_ne_one]

def CC {X : Type*} [TopologicalSpace X] (F : X → ℝ) : Prop := Continuous F ∧ HasCompactSupport F
section
variable {X : Type*} [TopologicalSpace X] {F G : X → ℝ}
lemma CC.add (h : CC F) (k : CC G) : CC fun x => F x + G x := ⟨h.1.add k.1, h.2.add k.2⟩
lemma CC.mul (h : CC F) (k : Continuous G) : CC fun x => G x * F x := ⟨k.mul h.1, h.2.mul_left⟩
lemma CC.sq (h : CC F) : CC fun x => F x ^ 2 := by simpa only [pow_two] using h.mul h.1
lemma CC.zero : CC fun _ : X => (0:ℝ) := ⟨continuous_const, HasCompactSupport.zero⟩
variable [MeasureSpace X] [OpensMeasurableSpace X]
lemma CC.int [IsFiniteMeasureOnCompacts (volume : Measure X)] (h : CC F) : Integrable F := h.1.integrable_of_hasCompactSupport h.2
lemma CC.wint {w : X → ℝ} (h : CC F) (i : Integrable fun x => w x * G x) (c : Continuous G) (p : ∀ x, 0 < G x) : Integrable fun x => w x * F x := by
  have k := h.mul (c.inv₀ fun x => (p x).ne')
  --> k : CC fun x => G⁻¹ x * F x
  obtain ⟨C, hC⟩ := k.1.bounded_above_of_compact_support k.2
  --> C : ℝ;  hC : ∀ (x : X), ‖G⁻¹ x * F x‖ ≤ C
  exact (i.mul_bdd k.1.aestronglyMeasurable (ae_of_all _ hC)).congr (ae_of_all _ fun x => by have := p x; simp; /-> x : X;  this : 0 < G x  ⊢ w x * G x * ((G x)⁻¹ * F x) = w x * F x -/ field_simp)
end
lemma CC.one {F : Cf 12 → ℝ} (h : CC F) {w} (t : Tame w) (i) : Integrable fun x => w (x i) * F x := by
  let g := gs 1 0
  refine h.wint (G := fun x => ∏ k, g (x k) * g (x k)) ?_ (by have := g.continuous; /-> this : Continuous ⇑g  ⊢ Continuous fun x => ∏ k, g (x k) * g (x k) -/ fun_prop)
    fun x => prod_pos fun k _ => by simp only [g, gs_apply one_pos]; /-> x : Cf 12;  k : Fin 12;  x✝ : k ∈ univ  ⊢ 0 < nd 1 0 (x k) * nd 1 0 (x k) -/ exact mul_pos (nd_pos one_pos _ _) (nd_pos one_pos _ _)
  --> ⊢ Integrable (fun x => w (x i) * ∏ k, g (x k) * g (x k)) volume
  have := Integrable.fintype_prod (μ := fun _ => volume) (f := fun k y => (if k = i then w y else 1) * (g y * g y)) fun k => by
    --> k : Fin 12  ⊢ Integrable (fun y => (if k = i then w y else 1) * (g y * g y)) volume
    split_ifs; /-> h✝ : k = i  ⊢ Integrable (fun y => w y * (g y * g y)) volume -/ exacts [t g g, tame_one g g]
  --> this : Integrable (fun x => ∏ i_1, (if i_1 = i then w (x i_1) else 1) * (g (x i_1) * g (x i_1))) (Measure.pi fun x => volume)
  exact this.congr (ae_of_all _ fun x => by dsimp only; rw [prod_mul_distrib]; /-> x : Fin 12 → Space  ⊢ (∏ x_1, if x_1 = i then w (x x_1) else 1) * ∏ x_1, g (x x_1) * g (x x_1) = w (x i) * ∏ k, g (x k) * g (x k) -/ simp)
def Tame2 (U : Space × Space → ℝ) : Prop := Integrable fun p => U p * (nd 1 0 p.1 * nd 1 0 p.2)
lemma CC.two {F : Cf 12 → ℝ} (h : CC F) {U} (t : Tame2 U) {i j} (ne : i ≠ j) : Integrable fun x => U (x i, x j) * F x :=
  h.wint (HI.pair (fun _ => nd_int one_pos 0) ne (HI.of t)).1 (by fun_prop) fun _ => prod_pos fun _ _ => nd_pos one_pos _ _
lemma CC.slice {n} {F : Cf (n + 1) → ℝ} (h : CC F) (x : Cf n) : CC fun y => F (Fin.cons y x) :=
  ⟨h.1.comp (by fun_prop), .of_support_subset_isCompact (h.2.image (continuous_apply 0)) fun y hy => ⟨_, subset_tsupport F hy, rfl⟩⟩
lemma CC.slice2 {n} {F : Cf (n + 2) → ℝ} (h : CC F) (x : Cf n) : CC fun y : Space × Space => F (Fin.cons y.1 (Fin.cons y.2 x)) :=
  ⟨h.1.comp (by fun_prop), .of_support_subset_isCompact (h.2.image (f := fun z => (z 0, z 1)) (by fun_prop)) fun y hy => ⟨_, subset_tsupport F hy, rfl⟩⟩
lemma CC.part {n} {F : Cf (n + 1) → ℝ} (h : CC F) (g : V) : CC fun x : Cf n => ∫ y, g y * F (Fin.cons y x) := by
  obtain ⟨C, hC⟩ := h.1.bounded_above_of_compact_support h.2
  --> C : ℝ;  hC : ∀ (x : Cf (n + 1)), ‖F x‖ ≤ C
  have := h.1; have := g.continuous
  --> this✝ : Continuous F;  this : Continuous ⇑g
  refine ⟨continuous_of_dominated (bound := fun y => ‖g y‖ * C) (fun x => by fun_prop) (fun x => ae_of_all _ fun y => by rw [norm_mul]; /-> x : Cf n;  y : Space  ⊢ ‖g y‖ * ‖F (Fin.cons y x)‖ ≤ ‖g y‖ * C -/ grw [hC])
    (g.integrable.norm.mul_const C) (ae_of_all _ fun y => by fun_prop), .intro (h.2.image (f := Fin.tail) (by fun_prop)) fun x hx => ?_⟩
  --> x : Cf n;  hx : x ∉ Fin.tail '' tsupport F  ⊢ ∫ (y : Space), g y * F (Fin.cons y x) = 0
  have z (y) : F (Fin.cons y x) = 0 := by by_contra k; /-> k : ¬F (Fin.cons y x) = 0  ⊢ False -/ exact hx ⟨_, subset_tsupport F k, by simp⟩
  simp [z]

inductive Lin {ι : Type} : ((ι → ℝ) → ℝ) → Prop
  | zero : Lin fun _ => 0
  | pr (i) : Lin fun x => x i
  | add {f g} : Lin f → Lin g → Lin fun x => f x + g x
  | mul {f} (c : ℝ) : Lin f → Lin fun x => c * f x
inductive Quad {ι : Type} : ((ι → ℝ) → ℝ) → Prop
  | pr {f g} : Lin f → Lin g → Quad fun x => f x * g x
  | add {f g} : Quad f → Quad g → Quad fun x => f x + g x
lemma Lin.sum {ι} {s : Finset ℕ} {f : ℕ → (ι → ℝ) → ℝ} (h : ∀ i, Lin (f i)) : Lin fun x => ∑ i ∈ s, f i x := by
  induction s using Finset.induction with
  --> ⊢ Lin fun x => ∑ i ∈ ∅, f i x
  | empty => exact .zero
  --> a : ℕ;  k : a ∉ s;  ih : Lin fun x => ∑ i ∈ s, f i x  ⊢ Lin fun x => ∑ i ∈ insert a s, f i x
  | insert a s k ih => simp only [sum_insert k]; /-> ⊢ Lin fun x => f a x + ∑ i ∈ s, f i x -/ exact (h a).add ih
lemma Quad.sum {ι} {s : Finset ℕ} {f : ℕ → (ι → ℝ) → ℝ} (h : ∀ i, Quad (f i)) : Quad fun x => ∑ i ∈ s, f i x := by
  induction s using Finset.induction with
  --> ⊢ Quad fun x => ∑ i ∈ ∅, f i x
  | empty => simpa using Quad.pr (ι := ι) .zero .zero
  --> a : ℕ;  k : a ∉ s;  ih : Quad fun x => ∑ i ∈ s, f i x  ⊢ Quad fun x => ∑ i ∈ insert a s, f i x
  | insert a s k ih => simp only [sum_insert k]; /-> ⊢ Quad fun x => f a x + ∑ i ∈ s, f i x -/ exact (h a).add ih
lemma Quad.mul {ι} {f : (ι → ℝ) → ℝ} (c : ℝ) (h : Quad f) : Quad fun x => c * f x := by
  induction h with
  --> a : Lin f✝;  b : Lin g✝  ⊢ Quad fun x => c * (fun x => f✝ x * g✝ x) x
  | pr a b => simp only [← mul_assoc]; /-> ⊢ Quad fun x => c * f✝ x * g✝ x -/ exact .pr (a.mul c) b
  --> a✝¹ : Quad f✝;  a✝ : Quad g✝;  a : Quad fun x => c * f✝ x;  b : Quad fun x => c * g✝ x
  --> ⊢ Quad fun x => c * (fun x => f✝ x + g✝ x) x
  | add _ _ a b => simp only [mul_add]; /-> ⊢ Quad fun x => c * f✝ x + c * g✝ x -/ exact a.add b

lemma hs_prod {A B : Type*} {f : A × B → ℝ} {g : A → ℝ} {v} (p : ∀ x, 0 ≤ f x) (h : ∀ a, HasSum (fun b => f (a, b)) (g a)) (k : HasSum g v) : HasSum f v := by
  have s : Summable f := (summable_prod_of_nonneg p).2 ⟨fun a => (h a).summable, by simp only [fun a => (h a).tsum_eq]; exact k.summable⟩
  exact (s.hasSum.prod_fiberwise h).unique k ▸ s.hasSum

abbrev Sp (n : ℕ) := (Fin n → Fin 2) → Cf n → ℝ
lemma sum_cons' {n} (F : (Fin (n + 1) → Fin 2) → ℝ) : ∑ s, F s = ∑ σ ∈ range 2, ∑ s, F (Fin.cons (Fin.ofNat 2 σ) s) := by
  rw [← (Fin.consEquiv fun _ => Fin 2).sum_comp, Fintype.sum_prod_type, sum_range]; /-> ⊢ ∑ x, ∑ y, F ((Fin.consEquiv fun x => Fin 2) (x, y)) = ∑ i, ∑ s, F (Fin.cons (Fin.ofNat 2 ↑i) s) -/ simp [Fin.consEquiv]
section
variable (e : ℕ → V)
def cof {n} (Ψ : Sp n) (m : Fin n → ℕ) : ℝ := ∫ x : Cf n, (∏ k, e (m k / 2) (x k)) * Ψ (fun k => Fin.ofNat 2 (m k)) x
def an {n} (p σ : ℕ) (Ψ : Sp (n + 1)) : Sp n := fun s x => ∫ y, e p y * Ψ (Fin.cons (Fin.ofNat 2 σ) s) (Fin.cons y x)
variable {e}
lemma cof_int {n} {F : Cf n → ℝ} (h : CC F) (m : Fin n → ℕ) : Integrable fun x : Cf n => (∏ k, e (m k / 2) (x k)) * F x :=
  (h.mul (continuous_finset_prod _ fun k _ => (e _).continuous.comp (continuous_apply k))).int
lemma an_cc {n} {Ψ : Sp (n + 1)} (h : ∀ s, CC (Ψ s)) (p σ s) : CC (an e p σ Ψ s) := (h _).part _
lemma cof_cons {n} {Ψ : Sp (n + 1)} (h : ∀ s, CC (Ψ s)) (p) {σ} (hσ : σ < 2) (I) : cof e Ψ (Fin.cons (2 * p + σ) I) = cof e (an e p σ Ψ) I := by
  rw [cof, ← (HI.of (cof_int (h _) _)).cons.2, cof]; refine congrArg _ (funext fun x => ?_)
  --> x : Cf n
  --> ⊢ (fun x => ∫ (y : Space), (∏ k, (e (Fin.cons (2 * p + σ) I k / 2)) (Fin.cons y x k)) * Ψ (fun k => Fin.ofNat 2 (Fin.cons (2 * p + σ) I k)) (Fin.cons y x)) x = (∏ k, (e (I k / 2)) (x k)) * an e p σ Ψ (fun k => Fin.ofNat 2 (I k)) x
  rw [an, ← integral_const_mul]; refine congrArg _ (funext fun y => ?_)
  --> y : Space
  --> ⊢ … = (∏ k, (e (I k / 2)) (x k)) * ((e p) y * Ψ (Fin.cons (Fin.ofNat 2 σ) fun k => Fin.ofNat 2 (I k)) (Fin.cons y x))
  have : (fun k => Fin.ofNat 2 ((Fin.cons (2 * p + σ) I : Fin (n + 1) → ℕ) k)) = Fin.cons (Fin.ofNat 2 σ) fun k => Fin.ofNat 2 (I k) := by
    ext k; /-> k : Fin (n + 1)  ⊢ ↑(Fin.ofNat 2 (Fin.cons (2 * p + σ) I k)) = ↑(Fin.cons (Fin.ofNat 2 σ) (fun k => Fin.ofNat 2 (I k)) k) -/ cases k using Fin.cases <;> simp
  rw [this, Fin.prod_univ_succ]; simp only [Fin.cons_zero, Fin.cons_succ, show (2 * p + σ) / 2 = p by omega]; /-> ⊢ ((e p) y * ∏ x_1, (e (I x_1 / 2)) (x x_1)) * … = (∏ x_1, (e (I x_1 / 2)) (x x_1)) * ((e p) y * Ψ (Fin.cons (Fin.ofNat 2 σ) fun k => Fin.ofNat 2 (I k)) (Fin.cons y x)) -/ ring
variable (P : Pars e)
include P
lemma pars1 {n} {F : Cf (n + 1) → ℝ} (h : CC F) : HasSum (fun p => ∫ x : Cf n, (∫ y, e p y * F (Fin.cons y x)) ^ 2) (∫ x, F x ^ 2) := by
  have s (x) := P.sum _ ((h.slice x).1.memLp_of_hasCompactSupport (h.slice x).2)
  --> s : ∀ (x : Cf n), HasSum (fun p => (∫ (x_1 : Space), (e p) x_1 * F (Fin.cons x_1 x)) ^ 2) (∫ (x_1 : Space), F (Fin.cons x_1 x) ^ 2)
  have i := (HI.of h.sq.int).cons
  --> i : HI (fun x => ∫ (y : Space), F (Fin.cons y x) ^ 2) (∫ (x : Cf (n + 1)), F x ^ 2)
  rw [← i.2]
  --> ⊢ HasSum … (∫ (x : Cf n), (fun x => ∫ (y : Space), F (Fin.cons y x) ^ 2) x)
  exact hasSum_integral_of_dominated_convergence (fun p x => (∫ y, e p y * F (Fin.cons y x)) ^ 2) (fun p => (h.part _).sq.1.aestronglyMeasurable)
    (fun p => ae_of_all _ fun x => by simp) (ae_of_all _ fun x => (s x).summable) (by simp only [fun x => (s x).tsum_eq]; exact i.1) (ae_of_all _ s)
lemma parsn {n} {Ψ : Sp n} (h : ∀ s, CC (Ψ s)) : HasSum (fun I => cof e Ψ I ^ 2) (∑ s, ∫ x, Ψ s x ^ 2) := by
  induction n with
  | zero =>
    --> Ψ : Sp 0;  h : ∀ (s : Fin 0 → Fin 2), CC (Ψ s)
    --> ⊢ HasSum (fun I => cof e Ψ I ^ 2) (∑ s, ∫ (x : Cf 0), Ψ s x ^ 2)
    convert hasSum_fintype fun I => cof e Ψ I ^ 2
    --> ⊢ ∑ s, ∫ (x : Cf 0), Ψ s x ^ 2 = ∑ b, cof e Ψ b ^ 2
    have : IsProbabilityMeasure (volume : Measure (Cf 0)) := ⟨by simp [volume_pi]⟩
    simp [cof, integral_unique]; /-> ⊢ Ψ default default ^ 2 = Ψ (fun k => ↑(default k)) default ^ 2 -/ congr <;> exact Subsingleton.elim _ _
  | succ n ih =>
    --> ih : ∀ {Ψ : Sp n}, (∀ (s : Fin n → Fin 2), CC (Ψ s)) → HasSum (fun I => cof e Ψ I ^ 2) (∑ s, ∫ (x : Cf n), Ψ s x ^ 2)
    --> Ψ : Sp (n + 1);  h : ∀ (s : Fin (n + 1) → Fin 2), CC (Ψ s)
    --> ⊢ HasSum (fun I => cof e Ψ I ^ 2) (∑ s, ∫ (x : Cf (n + 1)), Ψ s x ^ 2)
    rw [← (Fin.consEquiv fun _ => ℕ).hasSum_iff]
    --> ⊢ HasSum ((fun I => cof e Ψ I ^ 2) ∘ ⇑(Fin.consEquiv fun x => ℕ)) (∑ s, ∫ (x : Cf (n + 1)), Ψ s x ^ 2)
    refine hs_prod (g := fun m => ∑ s, ∫ x, an e (m / 2) (m % 2) Ψ s x ^ 2) (fun _ => sq_nonneg _) (fun m => (ih (an_cc h _ _)).congr_fun fun I => ?_) ?_
    --> m : ℕ;  I : Fin n → ℕ
    --> ⊢ ((fun I => cof e Ψ I ^ 2) ∘ ⇑(Fin.consEquiv fun x => ℕ)) (m, I) = cof e (an e (m / 2) (m % 2) Ψ) I ^ 2
    · rw [← cof_cons h _ (Nat.mod_lt _ two_pos), Nat.div_add_mod]; /-> ⊢ ((fun I => cof e Ψ I ^ 2) ∘ ⇑(Fin.consEquiv fun x => ℕ)) (m, I) = cof e Ψ (Fin.cons m I) ^ 2 -/ rfl
    --> ⊢ HasSum (fun m => ∑ s, ∫ (x : Cf n), an e (m / 2) (m % 2) Ψ s x ^ 2) (∑ s, ∫ (x : Cf (n + 1)), Ψ s x ^ 2)
    rw [sum_cons', sum_range_succ, sum_range_one]
    --> ⊢ HasSum … ((∑ s, ∫ (x : Cf (n + 1)), Ψ (Fin.cons (Fin.ofNat 2 0) s) x ^ 2) + ∑ s, ∫ (x : Cf (n + 1)), Ψ (Fin.cons (Fin.ofNat 2 1) s) x ^ 2)
    apply HasSum.even_add_odd
    --> ⊢ HasSum (fun k => ∑ s, ∫ (x : Cf n), an e (2 * k / 2) (2 * k % 2) Ψ s x ^ 2) …
    · simp only [Nat.mul_div_cancel_left _ two_pos, Nat.mul_mod_right]; /-> ⊢ HasSum (fun k => ∑ x, ∫ (x_1 : Cf n), an e k 0 Ψ x x_1 ^ 2) … -/ exact hasSum_sum fun s _ => pars1 P (h _)
    --> ⊢ HasSum (fun k => ∑ s, ∫ (x : Cf n), an e ((2 * k + 1) / 2) ((2 * k + 1) % 2) Ψ s x ^ 2) (∑ s, …)
    · simp only [show ∀ k, (2 * k + 1) / 2 = k by omega, show ∀ k, (2 * k + 1) % 2 = 1 by omega]; /-> ⊢ HasSum (fun k => ∑ x, ∫ (x_1 : Cf n), an e k 1 Ψ x x_1 ^ 2) … -/ exact hasSum_sum fun s _ => pars1 P (h _)
lemma parsq {n ι} {Ψ : ι → Sp n} (h : ∀ a s, CC (Ψ a s)) {q} (hq : Quad q) :
    (∀ s, Integrable fun x => q fun a => Ψ a s x) ∧ HasSum (fun I => q fun a => cof e (Ψ a) I) (∑ s, ∫ x, q fun a => Ψ a s x) := by
  have L {f} (hf : Lin f) : (∀ s, CC fun x => f fun a => Ψ a s x) ∧ ∀ I, cof e (fun s x => f fun a => Ψ a s x) I = f fun a => cof e (Ψ a) I := by
    induction hf with
    --> ⊢ (∀ (s : Fin n → Fin 2), CC fun x => (fun x => 0) fun a => Ψ a s x) ∧ ∀ (I : Fin n → ℕ), cof e (fun s x => (fun x => 0) fun a => Ψ a s x) I = (fun x => 0) fun a => cof e (Ψ a) I
    | zero => exact ⟨fun _ => .zero, by simp [cof]⟩
    --> i : ι
    --> ⊢ (∀ (s : Fin n → Fin 2), CC fun x => (fun x => x i) fun a => Ψ a s x) ∧ ∀ (I : Fin n → ℕ), cof e (fun s x => (fun x => x i) fun a => Ψ a s x) I = (fun x => x i) fun a => cof e (Ψ a) I
    | pr i => exact ⟨h i, fun _ => rfl⟩
    --> a✝¹ : Lin f✝;  a✝ : Lin g✝
    --> a : (∀ (s : Fin n → Fin 2), CC fun x => f✝ fun a => Ψ a s x) ∧ ∀ (I : Fin n → ℕ), cof e (fun s x => f✝ fun a => Ψ a s x) I = f✝ fun a => cof e (Ψ a) I
    --> b : (∀ (s : Fin n → Fin 2), CC fun x => g✝ fun a => Ψ a s x) ∧ ∀ (I : Fin n → ℕ), cof e (fun s x => g✝ fun a => Ψ a s x) I = g✝ fun a => cof e (Ψ a) I
    --> ⊢ (∀ (s : Fin n → Fin 2), CC fun x => (fun x => f✝ x + g✝ x) fun a => Ψ a s x) ∧ ∀ (I : Fin n → ℕ), cof e (fun s x => (fun x => f✝ x + g✝ x) fun a => Ψ a s x) I = (fun x => f✝ x + g✝ x) fun a => cof e (Ψ a) I
    | add _ _ a b => exact ⟨fun s => (a.1 s).add (b.1 s), fun I => by
        --> I : Fin n → ℕ
        dsimp only; rw [← a.2, ← b.2]; simp only [cof, mul_add]; /-> ⊢ (∫ (x : Cf n), ((∏ k, (e (I k / 2)) (x k)) * f✝ fun a => Ψ a (fun k => Fin.ofNat 2 (I k)) x) + (∏ k, (e (I k / 2)) (x k)) * g✝ fun a => Ψ a (fun k => Fin.ofNat 2 (I k)) x) = (∫ (x : Cf n), (∏ k, (e (I k / 2)) (x k)) * f✝ fun a => Ψ a (fun k => Fin.ofNat 2 (I k)) x) + ∫ (x : Cf n), (∏ k, (e (I k / 2)) (x k)) * g✝ fun a => Ψ a (fun k => Fin.ofNat 2 (I k)) x -/ exact integral_add (cof_int (a.1 _) _) (cof_int (b.1 _) _)⟩
    --> c : ℝ;  a✝ : Lin f✝
    --> a : (∀ (s : Fin n → Fin 2), CC fun x => f✝ fun a => Ψ a s x) ∧ ∀ (I : Fin n → ℕ), cof e (fun s x => f✝ fun a => Ψ a s x) I = f✝ fun a => cof e (Ψ a) I
    --> ⊢ (∀ (s : Fin n → Fin 2), CC fun x => (fun x => c * f✝ x) fun a => Ψ a s x) ∧ ∀ (I : Fin n → ℕ), cof e (fun s x => (fun x => c * f✝ x) fun a => Ψ a s x) I = (fun x => c * f✝ x) fun a => cof e (Ψ a) I
    | mul c _ a => exact ⟨fun s => (a.1 s).mul continuous_const, fun I => by
        --> I : Fin n → ℕ
        dsimp only; rw [← a.2]; /-> ⊢ cof e (fun s x => c * f✝ fun a => Ψ a s x) I = c * cof e (fun s x => f✝ fun a => Ψ a s x) I -/ simp only [cof, mul_left_comm _ c, integral_const_mul]⟩
  induction hq with
  --> a✝¹ : Quad f✝;  a✝ : Quad g✝
  --> a : (∀ (s : Fin n → Fin 2), Integrable (fun x => f✝ fun a => Ψ a s x) volume) ∧ HasSum (fun I => f✝ fun a => cof e (Ψ a) I) (∑ s, ∫ (x : Cf n), f✝ fun a => Ψ a s x)
  --> b : (∀ (s : Fin n → Fin 2), Integrable (fun x => g✝ fun a => Ψ a s x) volume) ∧ HasSum (fun I => g✝ fun a => cof e (Ψ a) I) (∑ s, ∫ (x : Cf n), g✝ fun a => Ψ a s x)
  --> ⊢ (∀ (s : Fin n → Fin 2), Integrable (fun x => (fun x => f✝ x + g✝ x) fun a => Ψ a s x) volume) ∧ HasSum (fun I => (fun x => f✝ x + g✝ x) fun a => cof e (Ψ a) I) (∑ s, ∫ (x : Cf n), (fun x => f✝ x + g✝ x) fun a => Ψ a s x)
  | add _ _ a b => exact ⟨fun s => (a.1 s).add (b.1 s), by simp only [fun s => integral_add (a.1 s) (b.1 s), sum_add_distrib]; /-> ⊢ HasSum (fun I => (f✝ fun a => cof e (Ψ a) I) + g✝ fun a => cof e (Ψ a) I) (∑ x, ∫ (a : Cf n), f✝ fun a_1 => Ψ a_1 x a ∂volume + ∑ x, ∫ (a : Cf n), g✝ fun a_1 => Ψ a_1 x a ∂volume) -/ exact a.2.add b.2⟩
  | @pr f g a b =>
    --> f g : (ι → ℝ) → ℝ;  a : Lin f;  b : Lin g
    --> ⊢ (∀ (s : Fin n → Fin 2), Integrable (fun x => (fun x => f x * g x) fun a => Ψ a s x) volume) ∧ HasSum (fun I => (fun x => f x * g x) fun a => cof e (Ψ a) I) (∑ s, ∫ (x : Cf n), (fun x => f x * g x) fun a => Ψ a s x)
    have S {f} (hf : Lin f) := parsn P (L hf).1
    --> S : ∀ {f : (ι → ℝ) → ℝ}, Lin f → HasSum (fun I => cof e (fun s x => f fun a => Ψ a s x) I ^ 2) (∑ s, ∫ (x : Cf n), (f fun a => Ψ a s x) ^ 2)
    have i {f} (hf : Lin f) (s) := HI.of ((L hf).1 s).sq.int
    --> i : ∀ {f : (ι → ℝ) → ℝ}, Lin f → ∀ (s : Fin n → Fin 2), HI (fun x => (f fun a => Ψ a s x) ^ 2) (∫ (x : Cf n), (f fun a => Ψ a s x) ^ 2)
    have j (s) := ((((i (a.add b) s).sub (i a s)).sub (i b s)).mul (1 / 2)).cg (g := fun x => (f fun a => Ψ a s x) * g fun a => Ψ a s x) (fun x => by ring) rfl
    --> j : ∀ (s : Fin n → Fin 2), HI (fun x => (f fun a => Ψ a s x) * g fun a => Ψ a s x) (1 / 2 * (((∫ (x : Cf n), ((f fun a => Ψ a s x) + g fun a => Ψ a s x) ^ 2) - ∫ (x : Cf n), (f fun a => Ψ a s x) ^ 2) - ∫ (x : Cf n), (g fun a => Ψ a s x) ^ 2))
    refine ⟨fun s => (j s).1, ?_⟩
    --> ⊢ HasSum (fun I => (fun x => f x * g x) fun a => cof e (Ψ a) I) (∑ s, ∫ (x : Cf n), (fun x => f x * g x) fun a => Ψ a s x)
    simp only [fun s => (j s).2, ← mul_sum, sum_sub_distrib]
    --> ⊢ HasSum (fun I => (f fun a => cof e (Ψ a) I) * g fun a => cof e (Ψ a) I) (1 / 2 * (((∑ x, ∫ (x_1 : Cf n), ((f fun a => Ψ a x x_1) + g fun a => Ψ a x x_1) ^ 2) - ∑ x, ∫ (x_1 : Cf n), (f fun a => Ψ a x x_1) ^ 2) - ∑ x, ∫ (x_1 : Cf n), (g fun a => Ψ a x x_1) ^ 2))
    refine ((((S (a.add b)).sub (S a)).sub (S b)).mul_left (1 / 2)).congr_fun fun I => ?_
    --> I : Fin n → ℕ
    --> ⊢ ((f fun a => cof e (Ψ a) I) * g fun a => cof e (Ψ a) I) = 1 / 2 * (cof e (fun s x => (f fun a => Ψ a s x) + g fun a => Ψ a s x) I ^ 2 - cof e (fun s x => f fun a => Ψ a s x) I ^ 2 - cof e (fun s x => g fun a => Ψ a s x) I ^ 2)
    rw [(L (a.add b)).2, (L a).2, (L b).2]; /-> ⊢ … = 1 / 2 * (((f fun a => cof e (Ψ a) I) + g fun a => cof e (Ψ a) I) ^ 2 - (f fun a => cof e (Ψ a) I) ^ 2 - (g fun a => cof e (Ψ a) I) ^ 2) -/ ring
end

lemma EE_eq (N n) (F : List ℕ → ℝ) : EE N n F = (∑ I ∈ Fintype.piFinset fun _ : Fin n => range N, F (List.ofFn I)) / n.factorial := by
  induction n generalizing F with
  --> ⊢ EE N 0 F = (∑ I ∈ Fintype.piFinset fun x => range N, F (List.ofFn I)) / ↑(Nat.factorial 0)
  | zero => simp [EE]
  | succ n ih =>
    --> ih : ∀ (F : List ℕ → ℝ), EE N n F = (∑ I ∈ Fintype.piFinset fun x => range N, F (List.ofFn I)) / ↑n.factorial
    --> ⊢ EE N (n + 1) F = (∑ I ∈ Fintype.piFinset fun x => range N, F (List.ofFn I)) / ↑(n + 1).factorial
    simp only [EE, ih, ← sum_div, div_div, Nat.factorial_succ]; push_cast; rw [mul_comm, ← sum_product']; congr 1
    --> ⊢ ∑ x ∈ range N ×ˢ Fintype.piFinset fun x => range N, F (x.1 :: List.ofFn x.2) = ∑ I ∈ Fintype.piFinset fun x => range N, F (List.ofFn I)
    exact sum_equiv (Fin.consEquiv fun _ => ℕ) (by simp [Fin.forall_fin_succ]) (by simp)
lemma box_lim (n) : Filter.Tendsto (fun K => Fintype.piFinset fun _ : Fin n => range (12 + 2 * K)) .atTop .atTop :=
  Filter.tendsto_atTop_finset_of_monotone (fun a b h => Fintype.piFinset_subset _ _ fun _ => range_mono (by omega))
    fun I => ⟨univ.sup I, by simp only [Fintype.mem_piFinset, mem_range]; intro k; have := le_sup (f := I) (mem_univ k); /-> k : Fin n;  this : I k ≤ univ.sup I  ⊢ I k < 12 + 2 * univ.sup I -/ omega⟩

def spin (k : Fin 12) : Fin 2 := if k.val < 6 then 0 else 1
def sgn (p : Equiv.Perm (Fin 12)) : ℝ := (Equiv.Perm.sign p : ℤ)
lemma sgn_mul (p q) : sgn (p * q) = sgn p * sgn q := by simp [sgn]
lemma sgn_sq (p) : sgn p ^ 2 = 1 := by rcases Int.units_eq_one_or (Equiv.Perm.sign p) with h | h <;> simp [sgn, h]
lemma sgn_swap {i j} (h : i ≠ j) : sgn (Equiv.swap i j) = -1 := by simp [sgn, h]
lemma spin_eq : ∀ i j, spin i = spin j ↔ (i.val < 6 ↔ j.val < 6) := by decide
lemma spin_swap {i j} (h : spin i = spin j) (k) : spin (Equiv.swap i j k) = spin k := by rw [Equiv.swap_apply_def]; /-> ⊢ spin (if k = i then j else if k = j then i else k) = spin k -/ split_ifs <;> simp_all
lemma pauli_perm {ψ : Cf 12 → ℝ} (h : Pauli 6 ψ) (p : Equiv.Perm (Fin 12)) (hp : ∀ k, spin (p k) = spin k) (x : Cf 12) : ψ (x ∘ p) = sgn p * ψ x := by
  induction hn : p.support.card using Nat.strong_induction_on generalizing p x with
  | _ n ih =>
  --> n : ℕ
  --> ih : ∀ m < n, ∀ (p : Equiv.Perm (Fin 12)), (∀ (k : Fin 12), spin (p k) = spin k) → ∀ (x : Cf 12), #p.support = m → ψ (x ∘ ⇑p) = sgn p * ψ x
  --> hn : #p.support = n
  by_cases e : p = 1
  --> e : p = 1
  · simp [e, sgn]
  --> e : ¬p = 1
  obtain ⟨k, hk⟩ : ∃ k, p k ≠ k := by by_contra! z; /-> z : ∀ (k : Fin 12), p k = k  ⊢ False -/ exact e (Equiv.ext z)
  have := ih _ (hn ▸ Equiv.Perm.card_support_swap_mul hk) (Equiv.swap k (p k) * p) (fun j => (spin_swap (hp k).symm _).trans (hp j)) (x ∘ Equiv.swap k (p k)) rfl
  --> this : ψ ((x ∘ ⇑(Equiv.swap k (p k))) ∘ ⇑(Equiv.swap k (p k) * p)) = sgn (Equiv.swap k (p k) * p) * ψ (x ∘ ⇑(Equiv.swap k (p k)))
  rw [h _ _ hk.symm ((spin_eq _ _).1 (hp k).symm), sgn_mul, sgn_swap hk.symm] at this
  --> this : ψ ((x ∘ ⇑(Equiv.swap k (p k))) ∘ ⇑(Equiv.swap k (p k) * p)) = -1 * sgn p * -ψ x
  simpa [Function.comp_def] using this

lemma spinor {ψ : Cf 12 → ℝ} (h : Pauli 6 ψ) : ∃ Ψ : Sp 12, Ψ spin = ψ ∧ (∀ s, ∃ (κ : ℝ) (p : Equiv.Perm (Fin 12)), Ψ s = fun x => κ * ψ (x ∘ p)) ∧
    ∀ s x (p : Equiv.Perm (Fin 12)), Ψ s x = sgn p * Ψ (s ∘ p) (x ∘ p) := by
  classical
  have ex (s : Fin 12 → Fin 2) : ∃ F : Cf 12 → ℝ, (∀ p : Equiv.Perm (Fin 12), s ∘ p = spin → F = fun x => sgn p * ψ (x ∘ p)) ∧ ((¬∃ p : Equiv.Perm (Fin 12), s ∘ p = spin) → F = 0) := by
    by_cases k : ∃ p : Equiv.Perm (Fin 12), s ∘ p = spin
    swap; /-> k : ¬∃ p, s ∘ ⇑p = spin -/ exact ⟨0, fun p hp => absurd ⟨p, hp⟩ k, fun _ => rfl⟩
    --> k : ∃ p, s ∘ ⇑p = spin
    have ⟨q, hq⟩ := k
    --> q : Equiv.Perm (Fin 12);  hq : s ∘ ⇑q = spin
    refine ⟨fun x => sgn q * ψ (x ∘ q), fun p hp => funext fun x => ?_, fun n => absurd k n⟩
    --> p : Equiv.Perm (Fin 12);  hp : s ∘ ⇑p = spin;  x : Cf 12  ⊢ sgn q * ψ (x ∘ ⇑q) = sgn p * ψ (x ∘ ⇑p)
    obtain ⟨r, rfl⟩ : ∃ r, p = q * r := ⟨q⁻¹ * p, by simp⟩
    --> ⊢ sgn q * ψ (x ∘ ⇑q) = sgn (q * r) * ψ (x ∘ ⇑(q * r))
    have := pauli_perm h r (fun k => (congrFun hq _).symm.trans (congrFun hp k)) (x ∘ q)
    --> this : ψ ((x ∘ ⇑q) ∘ ⇑r) = sgn r * ψ (x ∘ ⇑q)
    erw [this]; rw [sgn_mul]; /-> ⊢ sgn q * ψ (x ∘ ⇑q) = sgn q * sgn r * (sgn r * ψ (x ∘ ⇑q)) -/ linear_combination -sgn q * ψ (x ∘ q) * sgn_sq r
  choose Ψ a b using ex
  --> Ψ : (Fin 12 → Fin 2) → Cf 12 → ℝ
  --> a : ∀ (s : Fin 12 → Fin 2) (p : Equiv.Perm (Fin 12)), s ∘ ⇑p = spin → Ψ s = fun x => sgn p * ψ (x ∘ ⇑p)
  --> b : ∀ (s : Fin 12 → Fin 2), (¬∃ p, s ∘ ⇑p = spin) → Ψ s = 0
  refine ⟨Ψ, by simpa [sgn] using a spin 1 rfl, fun s => ?_, fun s x p => ?_⟩
  --> s : Fin 12 → Fin 2  ⊢ ∃ κ p, Ψ s = fun x => κ * ψ (x ∘ ⇑p)
  · by_cases k : ∃ p : Equiv.Perm (Fin 12), s ∘ p = spin
    --> k : ∃ p, s ∘ ⇑p = spin
    · exact ⟨_, _, a s _ k.choose_spec⟩
    --> k : ¬∃ p, s ∘ ⇑p = spin
    · exact ⟨0, 1, by rw [b s k]; ext; /-> x✝ : Cf 12  ⊢ 0 x✝ = 0 * ψ (x✝ ∘ ⇑1) -/ simp⟩
  --> s : Fin 12 → Fin 2;  x : Cf 12;  p : Equiv.Perm (Fin 12)
  · by_cases k : ∃ q : Equiv.Perm (Fin 12), (s ∘ p) ∘ q = spin
    --> k : ∃ q, (s ∘ ⇑p) ∘ ⇑q = spin
    · obtain ⟨q, hq⟩ := k
      --> q : Equiv.Perm (Fin 12);  hq : (s ∘ ⇑p) ∘ ⇑q = spin
      rw [a _ q hq, a s (p * q) hq, sgn_mul]; /-> ⊢ (fun x => sgn p * sgn q * ψ (x ∘ ⇑(p * q))) x = sgn p * (fun x => sgn q * ψ (x ∘ ⇑q)) (x ∘ ⇑p) -/ exact mul_assoc _ _ _
    --> k : ¬∃ q, (s ∘ ⇑p) ∘ ⇑q = spin
    · rw [b _ k, b s fun ⟨q, hq⟩ => k ⟨p⁻¹ * q, by rw [← hq]; ext; simp⟩]; /-> ⊢ 0 x = sgn p * 0 (x ∘ ⇑p) -/ simp

def A1 (v : Space → ℝ) (i : Fin 12) (F : Cf 12 → ℝ) : ℝ := ∫ x, (∑ k, lineDeriv ℝ F x (Pi.single i (ek k)) ^ 2) / 2 - v (x i) * F x ^ 2
def A2 (U : Space × Space → ℝ) (i j : Fin 12) (F : Cf 12 → ℝ) : ℝ := ∫ x, U (x i, x j) * F x ^ 2
lemma A1_perm (v i) (F : Cf 12 → ℝ) (κ : ℝ) (p : Equiv.Perm (Fin 12)) : A1 v (p i) (fun x => κ * F (x ∘ p)) = κ ^ 2 * A1 v i F := by
  rw [A1, A1, ← integral_const_mul]; refine Eq.trans ?_ (int_perm p _); congr; ext x
  --> x : Cf 12
  --> ⊢ (∑ k, lineDeriv ℝ (fun x => κ * F (x ∘ ⇑p)) x (Pi.single (p i) (ek k)) ^ 2) / 2 - v (x (p i)) * (κ * F (x ∘ ⇑p)) ^ 2 = κ ^ 2 * ((∑ k, lineDeriv ℝ F (x ∘ ⇑p) (Pi.single i (ek k)) ^ 2) / 2 - v ((x ∘ ⇑p) i) * F (x ∘ ⇑p) ^ 2)
  have e (k) (t : ℝ) : (x + t • (Pi.single (p i) (ek k) : Cf 12)) ∘ p = x ∘ p + t • (Pi.single i (ek k) : Cf 12) := by funext j; /-> j : Fin 12  ⊢ ((x + t • Pi.single (p i) (ek k)) ∘ ⇑p) j = (x ∘ ⇑p + t • Pi.single i (ek k)) j -/ simp [Pi.single_apply]
  simp only [lineDeriv, e, deriv_const_mul_field, mul_pow, ← mul_sum, Function.comp_apply]; /-> ⊢ (κ ^ 2 * ∑ i_1, deriv (fun y => F (x ∘ ⇑p + y • Pi.single i (ek i_1))) 0 ^ 2) / 2 - v (x (p i)) * (κ ^ 2 * F (x ∘ ⇑p) ^ 2) = κ ^ 2 * ((∑ k, deriv (fun t => F (x ∘ ⇑p + t • Pi.single i (ek k))) 0 ^ 2) / 2 - v (x (p i)) * F (x ∘ ⇑p) ^ 2) -/ ring
lemma A2_perm (U i j) (F : Cf 12 → ℝ) (κ : ℝ) (p : Equiv.Perm (Fin 12)) : A2 U (p i) (p j) (fun x => κ * F (x ∘ p)) = κ ^ 2 * A2 U i j F := by
  rw [A2, A2, ← integral_const_mul]; refine Eq.trans ?_ (int_perm p _); congr; ext x; simp; /-> x : Cf 12  ⊢ U (x (p i), x (p j)) * (κ * F (x ∘ ⇑p)) ^ 2 = κ ^ 2 * (U (x (p i), x (p j)) * F (x ∘ ⇑p) ^ 2) -/ ring
lemma A1_hi {v} (t : Tame v) (i) {F : Cf 12 → ℝ} (c : CC F) (d : ContDiff ℝ (⊤ : ℕ∞) F) :
    HI (fun x => (∑ k, fderiv ℝ F x (Pi.single i (ek k)) ^ 2) / 2 - v (x i) * F x ^ 2) (A1 v i F) :=
  ⟨((integrable_finset_sum _ fun k _ => (CC.sq ⟨(d.continuous_fderiv (by simp)).clm_apply continuous_const, c.2.fderiv_apply ℝ _⟩).int).div_const 2).sub (c.sq.one t i),
    by simp only [A1, fun x y => (d.differentiable (by simp) x).lineDeriv_eq_fderiv (v := y)]⟩

def TwoOK (e : ℕ → V) (U : Space × Space → ℝ) (q2 : (ℕ × ℕ → ℝ) → ℝ) : Prop := Quad q2 ∧
  ∀ f : Space × Space → ℝ, CC f → q2 (fun a => ∫ z, e a.2 z * ∫ y, e a.1 y * f (y, z)) ≤ ∫ p, U p * f p ^ 2

def vn (y : Space) : ℝ := (nuclei.map fun n => n.1 / ‖y - n.2‖).sum
abbrev mol := molecule 12 6 nuclei
lemma pot_eq (x : Cf 12) : mol.potential x = ∑ i, (∑ j, (if i = j then 0 else 1 / ‖x i - x j‖ / 2) - vn (x i)) + nuclearRepulsion nuclei := by
  simp only [molecule, coulomb, vn, sum_sub_distrib]; congr 2
  --> ⊢ ∑ x_1, ∑ j < x_1, 1 / ‖x x_1 - x j‖ = ∑ x_1, ∑ j, if x_1 = j then 0 else 1 / ‖x x_1 - x j‖ / 2
  have e (i : Fin 12) : Iio i = univ.filter (· < i) := by ext; /-> ⊢ a✝ ∈ Iio i ↔ a✝ ∈ {x | x < i} -/ simp
  simp only [e, sum_filter]
  --> ⊢ (∑ x_1, ∑ a, if a < x_1 then 1 / ‖x x_1 - x a‖ else 0) = …
  apply mul_left_cancel₀ two_ne_zero; rw [two_mul]; nth_rw 1 [sum_comm]
  --> ⊢ ((∑ y, ∑ x_1, if y < x_1 then 1 / ‖x x_1 - x y‖ else 0) + ∑ x_1, …) = 2 * …
  simp only [← sum_add_distrib, mul_sum]
  --> ⊢ ∑ x_1, ∑ x_2, ((if x_1 < x_2 then 1 / ‖x x_2 - x x_1‖ else 0) + if x_2 < x_1 then 1 / ‖x x_1 - x x_2‖ else 0) = ∑ x_1, ∑ i, 2 * if x_1 = i then 0 else 1 / ‖x x_1 - x i‖ / 2
  refine sum_congr rfl fun i _ => sum_congr rfl fun j _ => ?_
  --> i : Fin 12;  x✝¹ : i ∈ univ;  j : Fin 12;  x✝ : j ∈ univ
  --> ⊢ ((if i < j then 1 / ‖x j - x i‖ else 0) + if j < i then 1 / ‖x i - x j‖ else 0) = 2 * if i = j then 0 else 1 / ‖x i - x j‖ / 2
  rw [norm_sub_rev (x j)]; /-> ⊢ ((if i < j then 1 / ‖x i - x j‖ else 0) + …) = … -/ split_ifs <;> first | (exfalso; omega) | ring
lemma kinetic_eq (F : Cf 12 → ℝ) (x) : kinetic mol.mass F x = ∑ i, (∑ k, fderiv ℝ F x (Pi.single i (ek k)) ^ 2) / 2 := by
  simp only [kinetic, molecule, mul_one, sum_div, ek]
lemma tame_vn : Tame vn := by
  unfold vn
  --> ⊢ Tame fun y => (List.map (fun n => n.1 / ‖y - n.2‖) nuclei).sum
  induction nuclei with
  --> ⊢ Tame fun y => (List.map (fun n => n.1 / ‖y - n.2‖) []).sum
  | nil => intro f g; /-> f g : V  ⊢ Integrable (fun x => (fun y => (List.map (fun n => n.1 / ‖y - n.2‖) []).sum) x * (f x * g x)) volume -/ simp
  --> a : ℝ × Space;  l : List (ℝ × Space);  ih : Tame fun y => (List.map (fun n => n.1 / ‖y - n.2‖) l).sum
  --> ⊢ Tame fun y => (List.map (fun n => n.1 / ‖y - n.2‖) (a :: l)).sum
  | cons a l ih => convert (tame_coul a.2).lin ih a.1 (-1) using 2; /-> x✝ : Space  ⊢ (List.map (fun n => n.1 / ‖x✝ - n.2‖) (a :: l)).sum = a.1 * (1 / ‖x✝ - a.2‖) - -1 * (List.map (fun n => n.1 / ‖x✝ - n.2‖) l).sum -/ simp [div_eq_mul_inv]
lemma tame2_coul : Tame2 fun p => 1 / ‖p.1 - p.2‖ := (avg_coul.two one_pos one_pos 0 0).1

end Q
end

noncomputable section
open Real MeasureTheory Finset
namespace Q

def Aop (N : ℕ) (a : ℕ → ℕ → ℝ) : (List ℕ → ℝ) → List ℕ → ℝ
  | _, [] => 0
  | c, m :: l => ∑ k ∈ range N, a m k * c (k :: l) + Aop N a (fun l => c (m :: l)) l
lemma Aop_neg (N a c l) : Aop N a (fun l => -c l) l = -Aop N a c l := by
  induction l generalizing c with
  --> ⊢ Aop N a (fun l => -c l) [] = -Aop N a c []
  | nil => simp [Aop]
  --> m : ℕ;  ih : ∀ (c : List ℕ → ℝ), Aop N a (fun l => -c l) l = -Aop N a c l
  --> ⊢ Aop N a (fun l => -c l) (m :: l) = -Aop N a c (m :: l)
  | cons m l ih => simp only [Aop, ih, mul_neg, sum_neg_distrib, neg_add]
lemma Anti.lin {c} (h : Anti c) (n) (a : Vec) (f : ℕ → ℕ) : Anti fun l => ∑ k ∈ range n, a k * c (f k :: l) := fun k l x y => by
  --> ⊢ (fun l => ∑ k ∈ range n, a k * c (f k :: l)) (k ++ x :: y :: l) = -(fun l => ∑ k ∈ range n, a k * c (f k :: l)) (k ++ y :: x :: l)
  dsimp only; rw [← sum_neg_distrib]; /-> ⊢ ∑ k_1 ∈ range n, a k_1 * c (f k_1 :: (k ++ x :: y :: l)) = ∑ x_1 ∈ range n, -(a x_1 * c (f x_1 :: (k ++ y :: x :: l))) -/ exact sum_congr rfl fun j _ => by rw [← mul_neg]; /-> j : ℕ;  x✝ : j ∈ range n  ⊢ a j * c (f j :: (k ++ x :: y :: l)) = a j * -c (f j :: (k ++ y :: x :: l)) -/ exact congrArg _ (h.cons _ k l x y)
lemma Anti.aop {c} (h : Anti c) (N a) : Anti (Aop N a c) := fun k l x y => by
  --> ⊢ Aop N a c (k ++ x :: y :: l) = -Aop N a c (k ++ y :: x :: l)
  induction k generalizing c with
  --> ⊢ Aop N a c ([] ++ x :: y :: l) = -Aop N a c ([] ++ y :: x :: l)
  | nil => simp only [List.nil_append, Aop, h.sw y, h.sw _ x, Aop_neg, mul_neg, sum_neg_distrib]; /-> ⊢ ∑ k ∈ range N, a x k * c (k :: y :: l) + (∑ x_1 ∈ range N, a y x_1 * c (x :: x_1 :: l) + Aop N a (fun l => c (x :: y :: l)) l) = -(-∑ x_1 ∈ range N, a y x_1 * c (x :: x_1 :: l) + (-∑ x_1 ∈ range N, a x x_1 * c (x_1 :: y :: l) + -Aop N a (fun l => c (x :: y :: l)) l)) -/ ring
  --> m : ℕ;  ih : ∀ {c : List ℕ → ℝ}, Anti c → Aop N a c (k ++ x :: y :: l) = -Aop N a c (k ++ y :: x :: l)
  --> ⊢ Aop N a c (m :: k ++ x :: y :: l) = -Aop N a c (m :: k ++ y :: x :: l)
  | cons m k ih => simp only [List.cons_append, Aop, ih (h.cons m), neg_add]; congr 1; /-> ⊢ ∑ k_1 ∈ range N, a m k_1 * c (k_1 :: (k ++ x :: y :: l)) = -∑ k_1 ∈ range N, a m k_1 * c (k_1 :: (k ++ y :: x :: l)) -/ exact h.lin N (a m) id k l x y
lemma Aop_adj {N n a c d} (hc : Anti c) (hd : Anti d) :
    EE N (n + 1) (fun l => d l * Aop N a c l) = EE N n fun l => ∑ m ∈ range N, d (m :: l) * ∑ k ∈ range N, a m k * c (k :: l) := by
  induction n generalizing c d with
  --> ⊢ (EE N (0 + 1) fun l => d l * Aop N a c l) = EE N 0 …
  | zero => simp [EE, Aop]
  | succ n ih =>
    --> ih : ∀ {c d : List ℕ → ℝ}, Anti c → Anti d → (EE N (n + 1) fun l => d l * Aop N a c l) = EE N n fun l => ∑ m ∈ range N, d (m :: l) * ∑ k ∈ range N, a m k * c (k :: l)
    --> ⊢ (EE N (n + 1 + 1) fun l => d l * Aop N a c l) = EE N (n + 1) …
    rw [EE]; simp only [Aop, mul_add, EE_add, sum_add_distrib]
    --> ⊢ ((∑ x ∈ range N, EE N (n + 1) fun l => d (x :: l) * ∑ k ∈ range N, a x k * c (k :: l)) + ∑ x ∈ range N, EE N (n + 1) fun l => d (x :: l) * Aop N a (fun l => c (x :: l)) l) / (↑(n + 1) + 1) = …
    have this (m) := ih (hc.cons m) (hd.cons m)
    --> this : ∀ (m : ℕ), (EE N (n + 1) fun l => d (m :: l) * Aop N a (fun l => c (m :: l)) l) = EE N n fun l => ∑ m_1 ∈ range N, d (m :: m_1 :: l) * ∑ k ∈ range N, a m_1 k * c (m :: k :: l)
    simp only [this]
    --> ⊢ (… + ∑ x ∈ range N, EE N n fun l => ∑ m ∈ range N, d (x :: m :: l) * ∑ k ∈ range N, a m k * c (x :: k :: l)) / (↑(n + 1) + 1) = …
    have e := EE_succ (N := N) (n := n) (F := fun l => ∑ m ∈ range N, d (m :: l) * ∑ k ∈ range N, a m k * c (k :: l))
    --> e : (∑ m ∈ range N, EE N n fun l => ∑ m_1 ∈ range N, d (m_1 :: m :: l) * ∑ k ∈ range N, a m_1 k * c (k :: m :: l)) = (↑n + 1) * EE N (n + 1) fun l => ∑ m ∈ range N, d (m :: l) * ∑ k ∈ range N, a m k * c (k :: l)
    conv_lhs at e => enter [2, x, 3, l, 2, b]; rw [hd.sw]; enter [2, 2, k]; rw [hc.sw]
    --> e : (∑ x ∈ range N, EE N n fun l => ∑ b ∈ range N, -d (x :: b :: l) * ∑ k ∈ range N, a b k * -c (x :: k :: l)) = …
    simp only [mul_neg, sum_neg_distrib, neg_mul, neg_neg] at e
    --> e : (∑ x ∈ range N, EE N n fun l => ∑ x_1 ∈ range N, d (x :: x_1 :: l) * ∑ x_2 ∈ range N, a x_1 x_2 * c (x :: x_2 :: l)) = …
    rw [e, ← EE_sum]; push_cast; rw [div_eq_iff (by positivity)]; /-> ⊢ ((EE N (n + 1) fun l => ∑ i ∈ range N, d (i :: l) * ∑ k ∈ range N, a i k * c (k :: l)) + (↑n + 1) * EE N (n + 1) fun l => ∑ i ∈ range N, d (i :: l) * ∑ k ∈ range N, a i k * c (k :: l)) = (EE N (n + 1) fun l => ∑ i ∈ range N, d (i :: l) * ∑ k ∈ range N, a i k * c (k :: l)) * (↑n + 1 + 1) -/ ring
def spn (a : ℕ → ℕ → ℝ) (m k : ℕ) : ℝ := if m % 2 = k % 2 then a (m / 2) (k / 2) else 0
def av (L : ℕ) (a : ℕ → ℕ → ℝ) (x : Vec) (p : ℕ) : ℝ := ∑ q ∈ range L, a p q * x q
lemma spn_sum (K a p) {σ} (h : σ ∈ range 2) (v : Vec) : ∑ k ∈ range (12 + 2 * K), spn a (2 * p + σ) k * v k = av (6 + K) a (fun q => v (2 * q + σ)) p := by
  rw [show 12 + 2 * K = 2 * (6 + K) by ring, sum2]; rw [mem_range] at h
  --> h : σ < 2
  --> ⊢ ∑ σ_1 ∈ range 2, ∑ p_1 ∈ range (6 + K), spn a (2 * p + σ) (2 * p_1 + σ_1) * v (2 * p_1 + σ_1) = …
  have hh (p) : (2 * p + 1) / 2 = p := by omega
  interval_cases σ <;> simp [sum_range_succ (n := 1), spn, hh, av]
lemma AA1 {K n a c d} (hc : Anti c) (hd : Anti d) : EE (12 + 2 * K) (n + 1) (fun l => d l * Aop (12 + 2 * K) (spn a) c l) =
    ∑ σ ∈ range 2, EE (12 + 2 * K) n fun l => ∑ p ∈ range (6 + K), d ((2 * p + σ) :: l) * av (6 + K) a (fun q => c ((2 * q + σ) :: l)) p := by
  rw [Aop_adj hc hd, ← EE_sum]; refine EE_cg fun l _ => ?_
  --> l : List ℕ;  x✝ : l.length = n
  --> ⊢ ∑ m ∈ range (12 + 2 * K), d (m :: l) * ∑ k ∈ range (12 + 2 * K), spn a m k * c (k :: l) = ∑ i ∈ range 2, ∑ p ∈ range (6 + K), d ((2 * p + i) :: l) * av (6 + K) a (fun q => c ((2 * q + i) :: l)) p
  conv_lhs => arg 1; rw [show 12 + 2 * K = 2 * (6 + K) by ring]
  --> ⊢ ∑ m ∈ range (2 * (6 + K)), … = …
  rw [sum2]; /-> ⊢ ∑ σ ∈ range 2, ∑ p ∈ range (6 + K), d ((2 * p + σ) :: l) * ∑ k ∈ range (12 + 2 * K), spn a (2 * p + σ) k * c (k :: l) = … -/ exact sum_congr rfl fun σ h => sum_congr rfl fun p _ => by rw [spn_sum _ _ _ h]
lemma AA2 {K a b c} (hc : Anti c) : EE (12 + 2 * K) 12 (fun l => Aop (12 + 2 * K) (spn b) c l * Aop (12 + 2 * K) (spn a) c l) =
    ∑ σ ∈ range 2, (EE (12 + 2 * K) 11 (fun l => ∑ p ∈ range (6 + K), av (6 + K) b (fun q => c ((2 * q + σ) :: l)) p * av (6 + K) a (fun q => c ((2 * q + σ) :: l)) p) +
    ∑ τ ∈ range 2, EE (12 + 2 * K) 10 fun l => ∑ p ∈ range (6 + K), ∑ q ∈ range (6 + K),
      av (6 + K) a (fun p => c ((2 * p + σ) :: (2 * q + τ) :: l)) p * av (6 + K) b (fun q => c ((2 * p + σ) :: (2 * q + τ) :: l)) q) := by
  rw [AA1 hc (hc.aop _ _)]; refine sum_congr rfl fun σ h => ?_
  --> σ : ℕ;  h : σ ∈ range 2
  --> ⊢ (EE (12 + 2 * K) 11 fun l => ∑ p ∈ range (6 + K), Aop (12 + 2 * K) (spn b) c ((2 * p + σ) :: l) * …) = (EE (12 + 2 * K) 11 fun l => ∑ p ∈ range (6 + K), av (6 + K) b (fun q => c ((2 * q + σ) :: l)) p * av (6 + K) a (fun q => c ((2 * q + σ) :: l)) p) + …
  simp only [Aop, spn_sum _ _ _ h, add_mul, sum_add_distrib, EE_add]; congr 1
  --> ⊢ (EE (12 + 2 * K) 11 fun l => ∑ x ∈ range (6 + K), Aop (12 + 2 * K) (spn b) (fun l => c ((2 * x + σ) :: l)) l * av (6 + K) a (fun q => c ((2 * q + σ) :: l)) x) = …
  rw [EE_sum]; conv_rhs => enter [2, τ]; rw [EE_sum]
  --> ⊢ (∑ i ∈ range (6 + K), EE (12 + 2 * K) 11 fun l => Aop (12 + 2 * K) (spn b) (fun l => c ((2 * i + σ) :: l)) l * av (6 + K) a (fun q => c ((2 * q + σ) :: l)) i) = ∑ τ ∈ range 2, ∑ i ∈ range (6 + K), EE (12 + 2 * K) 10 fun l => ∑ q ∈ range (6 + K), av (6 + K) a … i * av (6 + K) b (fun q => c ((2 * i + σ) :: (2 * q + τ) :: l)) q
  rw [sum_comm]; refine sum_congr rfl fun p _ => ?_
  --> p : ℕ;  x✝ : p ∈ range (6 + K)
  --> ⊢ (EE (12 + 2 * K) 11 fun l => Aop (12 + 2 * K) (spn b) (fun l => c ((2 * p + σ) :: l)) l * av (6 + K) a (fun q => c ((2 * q + σ) :: l)) p) = ∑ x ∈ range 2, EE (12 + 2 * K) 10 fun l => ∑ q ∈ range (6 + K), av (6 + K) a (fun p => c ((2 * p + σ) :: (2 * q + x) :: l)) p * av (6 + K) b (fun q => c ((2 * p + σ) :: (2 * q + x) :: l)) q
  exact (EE_cg fun l _ => mul_comm _ _).trans (AA1 (hc.cons _) (hc.lin _ (a p) fun q => 2 * q + σ))

def cL (e : ℕ → V) (Ψ : Sp 12) (l : List ℕ) : ℝ := if l.length = 12 then cof e Ψ fun k => l.getD k 0 else 0
lemma cL_eq (e Ψ) (I : Fin 12 → ℕ) : cL e Ψ (List.ofFn I) = cof e Ψ I := by
  simp only [cL, List.length_ofFn, if_true]; congr; ext k; simp only [List.getD_eq_getElem?_getD, List.getElem?_ofFn]; /-> k : Fin 12  ⊢ (if h : ↑k < 12 then some (I ⟨↑k, h⟩) else none).getD 0 = I k -/ simp
lemma cL_anti (e) {Ψ : Sp 12} (cov : ∀ s x (p : Equiv.Perm (Fin 12)), Ψ s x = sgn p * Ψ (s ∘ p) (x ∘ p)) : Anti (cL e Ψ) := fun k l a b => by
    --> ⊢ cL e Ψ (k ++ a :: b :: l) = -cL e Ψ (k ++ b :: a :: l)
    simp only [cL, List.length_append, List.length_cons]; split_ifs with h
    swap; /-> h : ¬k.length + (l.length + 1 + 1) = 12  ⊢ 0 = -0 -/ simp
    --> h : k.length + (l.length + 1 + 1) = 12
    --> ⊢ (cof e Ψ fun k_1 => (k ++ a :: b :: l).getD (↑k_1) 0) = -cof e Ψ fun k_1 => (k ++ b :: a :: l).getD (↑k_1) 0
    let q : Equiv.Perm (Fin 12) := Equiv.swap ⟨k.length, by omega⟩ ⟨k.length + 1, by omega⟩
    have e1 (t : Fin 12) : (k ++ b :: a :: l).getD t 0 = (k ++ a :: b :: l).getD (q t) 0 := by
      simp only [q, Equiv.swap_apply_def, Fin.ext_iff]; /-> ⊢ (k ++ b :: a :: l).getD (↑t) 0 = (k ++ a :: b :: l).getD (↑(if ↑t = k.length then ⟨k.length + 1, ⋯⟩ else if ↑t = k.length + 1 then ⟨k.length, ⋯⟩ else t)) 0 -/ split_ifs <;> grind
    simp only [e1, cof, ← integral_neg]
    --> ⊢ ∫ (x : Cf 12), (∏ x_1, (e ((k ++ a :: b :: l).getD (↑x_1) 0 / 2)) (x x_1)) * Ψ (fun k_1 => Fin.ofNat 2 ((k ++ a :: b :: l).getD (↑k_1) 0)) x = ∫ (a_1 : Cf 12), -((∏ x, (e ((k ++ a :: b :: l).getD (↑(q x)) 0 / 2)) (a_1 x)) * Ψ (fun k_1 => Fin.ofNat 2 ((k ++ a :: b :: l).getD (↑(q k_1)) 0)) a_1)
    refine Eq.trans ?_ (int_perm q _); congr; ext x
    --> x : Cf 12
    --> ⊢ … = -((∏ x_1, (e ((k ++ a :: b :: l).getD (↑(q x_1)) 0 / 2)) ((x ∘ ⇑q) x_1)) * Ψ … (x ∘ ⇑q))
    rw [cov _ x q, sgn_swap (by simp), ← Equiv.prod_comp q]; simp only [Function.comp_def]; /-> ⊢ (∏ i, (e ((k ++ a :: b :: l).getD (↑(q i)) 0 / 2)) (x (q i))) * (-1 * Ψ (fun x => Fin.ofNat 2 ((k ++ a :: b :: l).getD (↑(q x)) 0)) fun x_1 => x (q x_1)) = -((∏ x_1, … (x (q x_1))) * Ψ (fun x => Fin.ofNat 2 ((k ++ a :: b :: l).getD (↑(q x)) 0)) fun x_1 => x (q x_1)) -/ ring
def mulV (g f : V) : V := SchwartzMap.smulLeftCLM ℝ g f
lemma mulV_apply (g f : V) (x) : mulV g f x = g x * f x := SchwartzMap.smulLeftCLM_apply_apply g.hasTemperateGrowth f x

theorem reduce {e v U q2} (P : Pars e) (tv : Tame v) (tU : Tame2 U) (h2 : TwoOK e U q2) (E Λ : ℝ)
    (n L : ℕ) (g : ℕ → V) (g0 : ℕ → ℝ) (am : ℕ → ℕ → ℕ → ℝ) (an0 : ∀ r p q, am r p q = -am r q p) (az : ∀ r p q, L ≤ q → am r p q = 0)
    (hL : ∀ᶠ K in .atTop, ∃ q1, Quad q1 ∧ (∀ x, 0 ≤ q1 x) ∧ (∀ f : V, q1 (fun p => ip (e p) f) + ∑ r ∈ range n, ∑ p ∈ range L, ip (e p) (mulV (g r) f) * av L (am r) (fun q => ip (e q) f) p ≤ kin f f - wf tv f f + Λ * ip f f) ∧
      ∀ c, Anti c → (E + 12 * Λ) * EE (12 + 2 * K) 12 (fun l => c l ^ 2)
        + (∑ r ∈ range n, EE (12 + 2 * K) 12 fun l => Aop (12 + 2 * K) (spn (am r)) c l * Aop (12 + 2 * K) (spn (am r)) c l) / 2 ≤ ∑ σ ∈ range 2, EE (12 + 2 * K) 11 (fun l => q1 fun p => c ((2 * p + σ) :: l))
        + (∑ σ ∈ range 2, ∑ τ ∈ range 2, EE (12 + 2 * K) 10 fun l => q2 fun a => c ((2 * a.1 + σ) :: (2 * a.2 + τ) :: l)) / 2)
    {ψ : Cf 12 → ℝ} (d : ContDiff ℝ (⊤ : ℕ∞) ψ) (cs : HasCompactSupport ψ) (pa : Pauli 6 ψ) (nr : ∫ x, ψ x ^ 2 = 1) :
    E ≤ ∑ i, (A1 v i ψ + ∑ j, if i = j then 0 else A2 U i j ψ / 2) + (∑ r ∈ range n, ∫ x : Cf 12, ((∑ i, g r (x i) - g0 r) * ψ x) ^ 2) / 2 := by
  obtain ⟨Ψ, s0, hs, cov⟩ := spinor pa
  --> Ψ : Sp 12;  s0 : Ψ spin = ψ;  hs : ∀ (s : Fin 12 → Fin 2), ∃ κ p, Ψ s = fun x => κ * ψ (x ∘ ⇑p)
  --> cov : ∀ (s : Fin 12 → Fin 2) (x : Cf 12) (p : Equiv.Perm (Fin 12)), Ψ s x = sgn p * Ψ (s ∘ ⇑p) (x ∘ ⇑p)
  choose κ p hp using hs
  --> κ : (Fin 12 → Fin 2) → ℝ;  p : (Fin 12 → Fin 2) → Equiv.Perm (Fin 12)
  --> hp : ∀ (s : Fin 12 → Fin 2), Ψ s = fun x => κ s * ψ (x ∘ ⇑(p s))
  have dΨ (s) : ContDiff ℝ (⊤ : ℕ∞) (Ψ s) := by rw [hp]; /-> ⊢ ContDiff ℝ ↑⊤ fun x => κ s * ψ (x ∘ ⇑(p s)) -/ exact contDiff_const.mul (d.comp (contDiff_pi.2 fun k => contDiff_apply ℝ _ _))
  have cΨ (s) : CC (Ψ s) := ⟨(dΨ s).continuous, by rw [hp]; /-> s : Fin 12 → Fin 2  ⊢ HasCompactSupport fun x => κ s * ψ (x ∘ ⇑(p s)) -/ exact (cs.comp_homeomorph (Homeomorph.piCongrLeft (Y := fun _ => Space) (p s)).symm).mul_left⟩
  have nΨ (s) : ∫ x, Ψ s x ^ 2 = κ s ^ 2 := by simp only [hp s, mul_pow, integral_const_mul, int_perm (p s) fun x => ψ x ^ 2, nr, mul_one]
  set N := ∑ s, ∫ x, Ψ s x ^ 2 with hN
  have N0 : 0 < N := sum_pos' (fun _ _ => by positivity) ⟨spin, mem_univ _, by simp [s0, nr]⟩
  have rs (q : Equiv.Perm (Fin 12)) (F : (Fin 12 → Fin 2) → ℝ) : ∑ s : Fin 12 → Fin 2, F (s ∘ q) = ∑ s, F s := (Equiv.arrowCongr q.symm (Equiv.refl _)).sum_comp F
  have a1 (i) : ∑ s, A1 v i (Ψ s) = ∑ s, A1 v 0 (Ψ s) := by
    obtain ⟨q, rfl⟩ : ∃ q : Equiv.Perm (Fin 12), q 0 = i := ⟨Equiv.swap 0 i, by simp⟩
    --> ⊢ ∑ s, A1 v (q 0) (Ψ s) = ∑ s, A1 v 0 (Ψ s)
    refine Eq.trans (sum_congr rfl fun s _ => ?_) (rs q _)
    --> s : Fin 12 → Fin 2;  x✝ : s ∈ univ  ⊢ A1 v (q 0) (Ψ s) = A1 v 0 (Ψ (s ∘ ⇑q))
    rw [funext fun x => cov s x q, A1_perm, sgn_sq, one_mul]
  have a2 (i j) : ∑ s, (if i = j then 0 else A2 U i j (Ψ s) / 2) = if i = j then 0 else (∑ s, A2 U 0 1 (Ψ s)) / 2 := by
    split_ifs with h; /-> h : i = j  ⊢ ∑ x, 0 = 0 -/ exact sum_const_zero
    --> h : ¬i = j  ⊢ ∑ x, A2 U i j (Ψ x) / 2 = (∑ s, A2 U 0 1 (Ψ s)) / 2
    obtain ⟨q, rfl, rfl⟩ := perm01 h
    --> q : Equiv.Perm (Fin 12);  h : ¬q 0 = q 1
    --> ⊢ ∑ x, A2 U (q 0) (q 1) (Ψ x) / 2 = (∑ s, A2 U 0 1 (Ψ s)) / 2
    rw [sum_div]; refine Eq.trans (sum_congr rfl fun s _ => ?_) (rs q _)
    --> s : Fin 12 → Fin 2;  x✝ : s ∈ univ  ⊢ A2 U (q 0) (q 1) (Ψ s) / 2 = A2 U 0 1 (Ψ (s ∘ ⇑q)) / 2
    rw [funext fun x => cov s x q, A2_perm, sgn_sq, one_mul]
  have tot : N * ∑ i, (A1 v i ψ + ∑ j, if i = j then 0 else A2 U i j ψ / 2) = 12 * ∑ s, A1 v 0 (Ψ s) + 66 * ∑ s, A2 U 0 1 (Ψ s) := by
    trans ∑ s, ∑ i, (A1 v i (Ψ s) + ∑ j, if i = j then 0 else A2 U i j (Ψ s) / 2)
    --> ⊢ … = ∑ s, ∑ i, (A1 v i (Ψ s) + ∑ j, if i = j then 0 else A2 U i j (Ψ s) / 2)
    · rw [hN, sum_mul]; refine sum_congr rfl fun s _ => ?_
      --> s : Fin 12 → Fin 2;  x✝ : s ∈ univ  ⊢ (∫ (x : Cf 12), Ψ s x ^ 2) * … = …
      rw [nΨ, hp, mul_sum]; refine Fintype.sum_equiv (p s) _ _ fun i => ?_
      --> i : Fin 12
      --> ⊢ κ s ^ 2 * … = (A1 v ((p s) i) fun x => κ s * ψ (x ∘ ⇑(p s))) + ∑ j, if (p s) i = j then 0 else (A2 U ((p s) i) j fun x => κ s * ψ (x ∘ ⇑(p s))) / 2
      rw [A1_perm, mul_add, mul_sum]; congr 1; refine Fintype.sum_equiv (p s) _ _ fun j => ?_
      --> j : Fin 12
      --> ⊢ (κ s ^ 2 * if i = j then 0 else A2 U i j ψ / 2) = if (p s) i = (p s) j then 0 else (A2 U ((p s) i) ((p s) j) fun x => κ s * ψ (x ∘ ⇑(p s))) / 2
      rw [A2_perm]; /-> ⊢ (κ s ^ 2 * if i = j then 0 else A2 U i j ψ / 2) = if (p s) i = (p s) j then 0 else κ s ^ 2 * A2 U i j ψ / 2 -/ simp [mul_div_assoc]
    --> ⊢ ∑ s, ∑ i, (A1 v i (Ψ s) + ∑ j, if i = j then 0 else A2 U i j (Ψ s) / 2) = …
    · rw [sum_comm]; conv_lhs => enter [2, i]; rw [sum_add_distrib, a1, sum_comm]; simp only [a2]
      --> ⊢ ∑ i, (∑ s, A1 v 0 (Ψ s) + ∑ x, if i = x then 0 else (∑ s, A2 U 0 1 (Ψ s)) / 2) = …
      generalize ∑ s, A1 v 0 (Ψ s) = a; generalize ∑ s, A2 U 0 1 (Ψ s) = b
      --> a b : ℝ  ⊢ ∑ i, (a + ∑ x, if i = x then 0 else b / 2) = 12 * a + 66 * b
      simp [sum_ite, filter_ne]; /-> ⊢ 12 * (11 * (b / 2)) = 66 * b -/ ring
  have hc := cL_anti e cov
  --> hc : Anti (cL e Ψ)
  have ofc {n} (m) (I : Fin n → ℕ) : m :: List.ofFn I = List.ofFn (Fin.cons m I) := by simp
  have S0 := (parsn P cΨ).comp (box_lim 12)
  --> S0 : Filter.Tendsto ((fun s => ∑ b ∈ s, (fun I => cof e Ψ I ^ 2) b) ∘ fun K => Fintype.piFinset fun x => range (12 + 2 * K)) Filter.atTop (nhds (∑ s, ∫ (x : Cf 12), Ψ s x ^ 2))
  have S2 (σ τ) := parsq P (Ψ := fun a : ℕ × ℕ => an e a.2 τ (an e a.1 σ Ψ)) (fun a => an_cc (an_cc cΨ _ _) _ _) h2.1
  --> S2 : ∀ (σ τ : ℕ), (∀ (s : Fin 10 → Fin 2), Integrable (fun x => q2 fun a => an e a.2 τ (an e a.1 σ Ψ) s x) volume) ∧ HasSum (fun I => q2 fun a => cof e (an e a.2 τ (an e a.1 σ Ψ)) I) (∑ s, ∫ (x : Cf 10), q2 fun a => an e a.2 τ (an e a.1 σ Ψ) s x)
  have b2 : ∑ σ ∈ range 2, ∑ τ ∈ range 2, ∑ s, ∫ x, q2 (fun a => an e a.2 τ (an e a.1 σ Ψ) s x) ≤ ∑ s, A2 U 0 1 (Ψ s) := by
    rw [sum_cons' fun s => A2 U 0 1 (Ψ s)]; refine sum_le_sum fun σ _ => ?_
    --> σ : ℕ;  x✝ : σ ∈ range 2  ⊢ (∑ τ ∈ range 2, …) ≤ ∑ s, A2 U 0 1 (Ψ (Fin.cons (Fin.ofNat 2 σ) s))
    rw [sum_cons' fun s => A2 U 0 1 (Ψ (Fin.cons _ s))]; refine sum_le_sum fun τ _ => sum_le_sum fun s _ => ?_
    --> τ : ℕ;  x✝¹ : τ ∈ range 2;  s : Fin 10 → Fin 2;  x✝ : s ∈ univ
    --> ⊢ (∫ (x : Cf 10), …) ≤ A2 U 0 1 (Ψ (Fin.cons (Fin.ofNat 2 σ) (Fin.cons (Fin.ofNat 2 τ) s)))
    exact (HI.of ((S2 σ τ).1 s)).le' (HI.of ((cΨ _).sq.two tU zero_ne_one)).cons2 fun x => h2.2 _ ((cΨ _).slice2 x)
  let Φ (r : ℕ) : Sp 12 := fun s x => (∑ i, g r (x i) - g0 r) * Ψ s x
  have cΦ (r s) : CC (Φ r s) := (cΨ s).mul (by have := (g r).continuous; /-> r : ℕ;  s : Fin 12 → Fin 2;  this : Continuous ⇑(g r)  ⊢ Continuous fun x => ∑ i, (g r) (x i) - g0 r -/ fun_prop)
  have gp (r) (x : Cf 12) (q : Equiv.Perm (Fin 12)) : ∑ i, g r ((x ∘ q) i) = ∑ i, g r (x i) := Equiv.sum_comp q fun i => g r (x i)
  have hd (r) : Anti (cL e (Φ r)) := cL_anti e fun s x q => by simp only [Φ, gp]; rw [cov s x q]; /-> r : ℕ;  s : Fin 12 → Fin 2;  x : Cf 12;  q : Equiv.Perm (Fin 12)  ⊢ (∑ i, (g r) (x i) - g0 r) * (sgn q * Ψ (s ∘ ⇑q) (x ∘ ⇑q)) = sgn q * ((∑ i, (g r) (x i) - g0 r) * Ψ (s ∘ ⇑q) (x ∘ ⇑q)) -/ ring
  have nΦ (r) : ∑ s, ∫ x, Φ r s x ^ 2 = N * ∫ x : Cf 12, ((∑ i, g r (x i) - g0 r) * ψ x) ^ 2 := by
    rw [hN, sum_mul]; refine sum_congr rfl fun s _ => ?_
    --> s : Fin 12 → Fin 2;  x✝ : s ∈ univ
    --> ⊢ ∫ (x : Cf 12), Φ r s x ^ 2 = (∫ (x : Cf 12), Ψ s x ^ 2) * ∫ (x : Cf 12), ((∑ i, (g r) (x i) - g0 r) * ψ x) ^ 2
    rw [nΨ, ← integral_const_mul]; refine Eq.trans (congrArg _ (funext fun x => ?_)) (int_perm (p s) _)
    --> x : Cf 12  ⊢ Φ r s x ^ 2 = κ s ^ 2 * ((∑ i, (g r) ((x ∘ ⇑(p s)) i) - g0 r) * ψ (x ∘ ⇑(p s))) ^ 2
    simp only [Φ, gp, hp s]; /-> ⊢ ((∑ i, (g r) (x i) - g0 r) * (κ s * ψ (x ∘ ⇑(p s)))) ^ 2 = κ s ^ 2 * ((∑ i, (g r) (x i) - g0 r) * ψ (x ∘ ⇑(p s))) ^ 2 -/ ring
  have S3 (r σ) := parsq P (Ψ := fun a : ℕ ⊕ ℕ => a.elim (fun p => an e p σ (Φ r)) fun p => an e p σ Ψ) (by rintro (a | a); /-> r σ a : ℕ  ⊢ ∀ (s : Fin 11 → Fin 2), CC (Sum.elim (fun p => an e p σ (Φ r)) (fun p => an e p σ Ψ) (Sum.inl a) s) -/ exacts [an_cc (cΦ r) _ _, an_cc cΨ _ _])
    (q := fun x => ∑ p ∈ range L, x (.inl p) * av L (am r) (fun q => x (.inr q)) p) (.sum fun p => .pr (.pr _) (.sum fun q => .mul _ (.pr _)))
  simp only [Sum.elim_inl, Sum.elim_inr] at S3
  --> S3 : ∀ (r σ : ℕ), (∀ (s : Fin 11 → Fin 2), Integrable (fun x => ∑ p ∈ range L, an e p σ (Φ r) s x * av L (am r) (fun q => an e q σ Ψ s x) p) volume) ∧ HasSum (fun I => ∑ p ∈ range L, cof e (an e p σ (Φ r)) I * av L (am r) (fun q => cof e (an e q σ Ψ) I) p) (∑ s, ∫ (x : Cf 11), ∑ p ∈ range L, an e p σ (Φ r) s x * av L (am r) (fun q => an e q σ Ψ s x) p)
  set X := ∑ σ ∈ range 2, ∑ r ∈ range n, ∑ s, ∫ x, ∑ p ∈ range L, an e p σ (Φ r) s x * av L (am r) (fun q => an e q σ Ψ s x) p with hX
  have := le_of_tendsto_of_tendsto (Filter.Tendsto.const_mul (E + 12 * Λ) S0)
    (((((tendsto_finset_sum (range 2) fun σ _ => tendsto_finset_sum (range 2) fun τ _ => (S2 σ τ).2.comp (box_lim 10)).const_mul 66).const_add
      (12 * (∑ s, A1 v 0 (Ψ s) + Λ * N - X))).add ((tendsto_finset_sum (range 2) fun σ _ => tendsto_finset_sum (range n) fun r _ => (S3 r σ).2.comp (box_lim 11)).const_mul 12)).add
      ((tendsto_finset_sum (range n) fun r _ => (parsn P (cΦ r)).comp (box_lim 12)).div_const 2))
      ((hL.and (Filter.eventually_ge_atTop L)).mono fun K ⟨⟨q1, hq, q0, le, H⟩, KL⟩ => by
    --> K : ℕ;  q1 : (ℕ → ℝ) → ℝ;  hq : Quad q1;  q0 : ∀ (x : ℕ → ℝ), 0 ≤ q1 x
    --> le : ∀ (f : V), (q1 fun p => (ip (e p)) f) + ∑ r ∈ range n, ∑ p ∈ range L, (ip (e p)) (mulV (g r) f) * av L (am r) (fun q => (ip (e q)) f) p ≤ (kin f) f - ((wf tv) f) f + Λ * (ip f) f
    --> H : ∀ (c : List ℕ → ℝ), Anti c → ((E + 12 * Λ) * EE (12 + 2 * K) 12 fun l => c l ^ 2) + (∑ r ∈ range n, EE (12 + 2 * K) 12 fun l => Aop (12 + 2 * K) (spn (am r)) c l * Aop (12 + 2 * K) (spn (am r)) c l) / 2 ≤ (∑ σ ∈ range 2, EE (12 + 2 * K) 11 fun l => q1 fun p => c ((2 * p + σ) :: l)) + (∑ σ ∈ range 2, ∑ τ ∈ range 2, EE (12 + 2 * K) 10 fun l => q2 fun a => c ((2 * a.1 + σ) :: (2 * a.2 + τ) :: l)) / 2
    --> KL : L ≤ K  ⊢ (long)
    have S1 (σ) := parsq P (Ψ := fun a : ℕ => an e a σ Ψ) (fun a => an_cc cΨ _ _) hq
    --> S1 : ∀ (σ : ℕ), (∀ (s : Fin 11 → Fin 2), Integrable (fun x => q1 fun a => an e a σ Ψ s x) volume) ∧ HasSum (fun I => q1 fun a => cof e (an e a σ Ψ) I) (∑ s, ∫ (x : Cf 11), q1 fun a => an e a σ Ψ s x)
    --> ⊢ (long)
    have b1 : ∑ σ ∈ range 2, ∑ I ∈ Fintype.piFinset fun _ : Fin 11 => range (12 + 2 * K), q1 (fun p => cL e Ψ ((2 * p + σ) :: List.ofFn I)) + X ≤ ∑ s, A1 v 0 (Ψ s) + Λ * N := by
      rw [hN, mul_sum, ← sum_add_distrib (s := univ), sum_cons', hX, ← sum_add_distrib]; refine sum_le_sum fun σ hσ => ?_
      --> σ : ℕ;  hσ : σ ∈ range 2
      --> ⊢ (∑ I ∈ …, …) + ∑ r ∈ range n, ∑ s, ∫ (x : Cf 11), ∑ p ∈ range L, an e p σ (Φ r) s x * av L (am r) (fun q => an e q σ Ψ s x) p ≤ ∑ s, (A1 v 0 (Ψ (Fin.cons (Fin.ofNat 2 σ) s)) + Λ * ∫ (x : Cf 12), Ψ (Fin.cons (Fin.ofNat 2 σ) s) x ^ 2)
      simp only [ofc, cL_eq, cof_cons cΨ _ (mem_range.1 hσ)]
      --> ⊢ (∑ x ∈ …, q1 fun p => cof e (an e p σ Ψ) x) + … ≤ …
      refine (add_le_add (sum_le_hasSum _ (fun _ _ => q0 _) (S1 σ).2) sum_comm.le).trans ?_
      --> ⊢ (∑ s, ∫ (x : Cf 11), q1 fun a => an e a σ Ψ s x) + ∑ y, ∑ x ∈ range n, ∫ (x_1 : Cf 11), ∑ p ∈ range L, an e p σ (Φ x) y x_1 * av L (am x) (fun q => an e q σ Ψ y x_1) p ≤ …
      rw [← sum_add_distrib]; refine sum_le_sum fun s _ => ?_
      --> s : Fin 11 → Fin 2;  x✝ : s ∈ univ
      --> ⊢ (∫ (x : Cf 11), q1 fun a => an e a σ Ψ s x) + ∑ x ∈ range n, ∫ (x_1 : Cf 11), ∑ p ∈ range L, an e p σ (Φ x) s x_1 * av L (am x) (fun q => an e q σ Ψ s x_1) p ≤ … + …
      refine ((HI.of ((S1 σ).1 s)).add (HI.sum fun r _ => HI.of ((S3 r σ).1 s))).le' ((A1_hi tv 0 (cΨ _) (dΨ _)).add ((HI.of (cΨ _).sq.int).mul Λ)).cons fun x => ?_
      --> x : Cf 11
      --> ⊢ (q1 fun a => an e a σ Ψ s x) + ∑ i ∈ range n, ∑ p ∈ range L, an e p σ (Φ i) s x * av L (am i) (fun q => an e q σ Ψ s x) p ≤ ∫ (y : Space), (∑ k, (fderiv ℝ (Ψ (Fin.cons (Fin.ofNat 2 σ) s)) (Fin.cons y x)) (Pi.single 0 (ek k)) ^ 2) / 2 - v (Fin.cons y x 0) * Ψ (Fin.cons (Fin.ofNat 2 σ) s) (Fin.cons y x) ^ 2 + Λ * Ψ (Fin.cons (Fin.ofNat 2 σ) s) (Fin.cons y x) ^ 2
      simp only [an]; generalize (Fin.cons (Fin.ofNat 2 σ) s : Fin 12 → Fin 2) = t
      --> t : Fin (11 + 1) → Fin 2
      --> ⊢ (q1 fun a => ∫ (y : Space), (e a) y * Ψ t (Fin.cons y x)) + ∑ i ∈ range n, ∑ p ∈ range L, (∫ (y : Space), (e p) y * Φ i t (Fin.cons y x)) * av L (am i) (fun a => ∫ (y : Space), (e a) y * Ψ t (Fin.cons y x)) p ≤ ∫ (y : Space), (∑ k, (fderiv ℝ (Ψ t) (Fin.cons y x)) (Pi.single 0 (ek k)) ^ 2) / 2 - v (Fin.cons y x 0) * Ψ t (Fin.cons y x) ^ 2 + Λ * Ψ t (Fin.cons y x) ^ 2
      let f : V := ((cΨ t).slice x).2.toSchwartzMap ((dΨ t).comp (contDiff_pi.2 fun k => by cases k using Fin.cases; /-> ⊢ ContDiff ℝ ↑⊤ fun x_1 => Fin.cons x_1 x 0 -/ exacts [contDiff_id, contDiff_const]))
      have f0 (y) : Ψ t (Fin.cons y x) = f y := rfl
      have f1 (r p) : ∫ y, e p y * Φ r t (Fin.cons y x) = ip (e p) (mulV (g r) f) + (∑ i, g r (x i) - g0 r) * ip (e p) f :=
        (((ip_hi _ _).add ((ip_hi _ _).mul _)).cg (fun y => by simp only [Φ, f0, mulV_apply]; rw [Fin.sum_univ_succ]; simp only [Fin.cons_zero, Fin.cons_succ]; ring) rfl).2
      have f2 (r) (y : Vec) : ∑ p ∈ range L, y p * av L (am r) y p = 0 := by
        apply eq_zero_of_neg_eq
        --> ⊢ -∑ p ∈ range L, y p * av L (am r) y p = ∑ p ∈ range L, y p * av L (am r) y p
        simp only [av, mul_sum, ← sum_neg_distrib]; rw [sum_comm]
        --> ⊢ ∑ y_1 ∈ range L, ∑ x ∈ range L, -(y x * (am r x y_1 * y y_1)) = ∑ p ∈ range L, ∑ i ∈ range L, y p * (am r p i * y i)
        exact sum_congr rfl fun a _ => sum_congr rfl fun b _ => by rw [an0]; /-> a : ℕ;  x✝¹ : a ∈ range L;  b : ℕ;  x✝ : b ∈ range L  ⊢ -(y b * (-am r a b * y a)) = y a * (am r a b * y b) -/ ring
      conv_lhs => simp only [f1, f0, (ip_hi (e _) f).2, add_mul, sum_add_distrib, mul_assoc, ← mul_sum, f2, mul_zero, add_zero]
      --> ⊢ (q1 fun a => (ip (e a)) f) + ∑ x ∈ range n, ∑ x_1 ∈ range L, (ip (e x_1)) (mulV (g x) f) * av L (am x) (fun a => (ip (e a)) f) x_1 ≤ …
      refine (le f).trans_eq (((((kin_hi f f).mul (1 / 2)).sub (wf_hi tv f f)).add ((ip_hi f f).mul Λ)).cg (fun y => ?_) (by ring)).2.symm
      --> y : Space  ⊢ … = 1 / 2 * ∑ k, ((dk k) f) y * ((dk k) f) y - v y * (f y * f y) + Λ * (f y * f y)
      have e1 (k) : fderiv ℝ (Ψ t) (Fin.cons y x) (Pi.single 0 (ek k)) = dk k f y := by
        rw [dk_apply, ← f.differentiableAt.lineDeriv_eq_fderiv, ← ((dΨ t).differentiable (by simp) _).lineDeriv_eq_fderiv, lineDeriv, lineDeriv]
        --> ⊢ deriv (fun t_1 => Ψ t (Fin.cons y x + t_1 • Pi.single 0 (ek k))) 0 = deriv (fun t => f (y + t • ek k)) 0
        congr 1; ext r; refine congrArg (Ψ t) (funext fun j => ?_); /-> r : ℝ;  j : Fin 12  ⊢ (Fin.cons y x + r • Pi.single 0 (ek k)) j = Fin.cons (y + r • ek k) x j -/ cases j using Fin.cases <;> simp
      simp only [e1, sq, Fin.cons_zero, show Ψ t (Fin.cons y x) = f y from rfl]; /-> ⊢ (∑ x, ((dk x) f) y * ((dk x) f) y) / 2 - v y * (f y * f y) + Λ * (f y * f y) = … -/ ring
    --> b1 : (∑ σ ∈ range 2, ∑ I ∈ Fintype.piFinset fun x => range (12 + 2 * K), q1 fun p => cL e Ψ ((2 * p + σ) :: List.ofFn I)) + X ≤ ∑ s, A1 v 0 (Ψ s) + Λ * N
    --> ⊢ (long)
    have b3 : 0 ≤ ∑ r ∈ range n, (EE (12 + 2 * K) 12 (fun l => cL e (Φ r) l ^ 2) + EE (12 + 2 * K) 12 (fun l => Aop (12 + 2 * K) (spn (am r)) (cL e Ψ) l * Aop (12 + 2 * K) (spn (am r)) (cL e Ψ) l)
        + 2 * ∑ σ ∈ range 2, (∑ I ∈ Fintype.piFinset fun _ : Fin 11 => range (12 + 2 * K), ∑ p ∈ range L, cof e (an e p σ (Φ r)) I * av L (am r) (fun q => cof e (an e q σ Ψ) I) p) / (Nat.factorial 11 : ℕ)) := by
      refine sum_nonneg fun r _ => ?_
      --> r : ℕ;  x✝ : r ∈ range n
      --> ⊢ 0 ≤ ((EE (12 + 2 * K) 12 fun l => cL e (Φ r) l ^ 2) + EE (12 + 2 * K) 12 fun l => Aop (12 + 2 * K) (spn (am r)) (cL e Ψ) l * Aop (12 + 2 * K) (spn (am r)) (cL e Ψ) l) + 2 * ∑ σ ∈ range 2, (∑ I ∈ Fintype.piFinset fun x => range (12 + 2 * K), ∑ p ∈ range L, cof e (an e p σ (Φ r)) I * av L (am r) (fun q => cof e (an e q σ Ψ) I) p) / ↑(Nat.factorial 11)
      have z (x y : Vec) : ∑ p ∈ range (6 + K), x p * av (6 + K) (am r) y p = ∑ p ∈ range L, x p * av L (am r) y p := by
        have s : range L ⊆ range (6 + K) := range_mono (by omega)
        rw [← sum_subset s fun p _ h => by simp [av, an0 r p, az r _ p (by simpa using h)]]
        --> ⊢ ∑ x_1 ∈ range L, x x_1 * av (6 + K) (am r) y x_1 = ∑ p ∈ range L, x p * av L (am r) y p
        exact sum_congr rfl fun p _ => congrArg _ (sum_subset s fun q _ h => by simp [az r _ q (by simpa using h)]).symm
      have k := (AA1 (K := K) (n := 11) (a := am r) hc (hd r)).trans (sum_congr rfl fun σ hσ => show _ =
        (∑ I ∈ Fintype.piFinset fun _ : Fin 11 => range (12 + 2 * K), ∑ p ∈ range L, cof e (an e p σ (Φ r)) I * av L (am r) (fun q => cof e (an e q σ Ψ) I) p) / (Nat.factorial 11 : ℕ) by
        simp only [EE_eq, z, ofc, cL_eq, cof_cons cΨ _ (mem_range.1 hσ), cof_cons (cΦ r) _ (mem_range.1 hσ)])
      --> k : (EE (12 + 2 * K) (11 + 1) fun l => cL e (Φ r) l * Aop (12 + 2 * K) (spn (am r)) (cL e Ψ) l) = ∑ σ ∈ range 2, (∑ I ∈ Fintype.piFinset fun x => range (12 + 2 * K), ∑ p ∈ range L, cof e (an e p σ (Φ r)) I * av L (am r) (fun q => cof e (an e q σ Ψ) I) p) / ↑(Nat.factorial 11)
      rw [← k, ← EE_mul, ← EE_add, ← EE_add]
      --> ⊢ 0 ≤ EE (12 + 2 * K) 12 fun l => cL e (Φ r) l ^ 2 + … + 2 * (cL e (Φ r) l * Aop (12 + 2 * K) (spn (am r)) (cL e Ψ) l)
      exact le_of_eq_of_le EE_zero.symm (EE_mono fun l _ => by linarith [sq_nonneg (cL e (Φ r) l + Aop (12 + 2 * K) (spn (am r)) (cL e Ψ) l)])
    --> b3 : 0 ≤ ∑ r ∈ range n, (((EE (12 + 2 * K) 12 fun l => cL e (Φ r) l ^ 2) + EE (12 + 2 * K) 12 fun l => Aop (12 + 2 * K) (spn (am r)) (cL e Ψ) l * Aop (12 + 2 * K) (spn (am r)) (cL e Ψ) l) + 2 * ∑ σ ∈ range 2, (∑ I ∈ Fintype.piFinset fun x => range (12 + 2 * K), ∑ p ∈ range L, cof e (an e p σ (Φ r)) I * av L (am r) (fun q => cof e (an e q σ Ψ) I) p) / ↑(Nat.factorial 11))
    --> ⊢ (long)
    simp only [sum_add_distrib, ← mul_sum, EE_eq, ← sum_div, cL_eq] at b3
    rw [sum_comm (s := range n) (t := range 2), show Nat.factorial 12 = 479001600 from rfl, show Nat.factorial 11 = 39916800 from rfl] at b3
    have H := H _ hc
    --> H : ((E + 12 * Λ) * EE (12 + 2 * K) 12 fun l => cL e Ψ l ^ 2) + (∑ r ∈ range n, EE (12 + 2 * K) 12 fun l => Aop (12 + 2 * K) (spn (am r)) (cL e Ψ) l * Aop (12 + 2 * K) (spn (am r)) (cL e Ψ) l) / 2 ≤ (∑ σ ∈ range 2, EE (12 + 2 * K) 11 fun l => q1 fun p => cL e Ψ ((2 * p + σ) :: l)) + (∑ σ ∈ range 2, ∑ τ ∈ range 2, EE (12 + 2 * K) 10 fun l => q2 fun a => cL e Ψ …) / 2
    --> ⊢ (long)
    simp only [EE_eq, ← sum_div, cL_eq] at H
    have e2 : ∑ σ ∈ range 2, ∑ τ ∈ range 2, ∑ I ∈ Fintype.piFinset fun _ : Fin 10 => range (12 + 2 * K), q2 (fun a => cL e Ψ ((2 * a.1 + σ) :: (2 * a.2 + τ) :: List.ofFn I)) =
        ∑ σ ∈ range 2, ∑ τ ∈ range 2, ∑ I ∈ Fintype.piFinset fun _ : Fin 10 => range (12 + 2 * K), q2 (fun a => cof e (an e a.2 τ (an e a.1 σ Ψ)) I) :=
      sum_congr rfl fun σ hσ => sum_congr rfl fun τ hτ => by simp only [ofc, cL_eq, cof_cons cΨ _ (mem_range.1 hσ), cof_cons (an_cc cΨ _ _) _ (mem_range.1 hτ)]
    --> e2 : (∑ σ ∈ range 2, ∑ τ ∈ range 2, ∑ I ∈ Fintype.piFinset fun x => range (12 + 2 * K), q2 fun a => cL e Ψ ((2 * a.1 + σ) :: (2 * a.2 + τ) :: List.ofFn I)) = ∑ σ ∈ range 2, ∑ τ ∈ range 2, ∑ I ∈ Fintype.piFinset fun x => range (12 + 2 * K), q2 fun a => cof e (an e a.2 τ (an e a.1 σ Ψ)) I
    --> ⊢ (long)
    rw [e2, show Nat.factorial 12 = 479001600 from rfl, show Nat.factorial 11 = 39916800 from rfl, show Nat.factorial 10 = 3628800 from rfl] at H
    simp only [Function.comp_apply]; push_cast at H b3; linarith)
  --> this : (E + 12 * Λ) * ∑ s, ∫ (x : Cf 12), Ψ s x ^ 2 ≤ ((12 * (∑ s, A1 v 0 (Ψ s) + Λ * N - X) + 66 * ∑ c ∈ range 2, ∑ c_1 ∈ range 2, ∑ s, ∫ (x : Cf 10), q2 fun a => an e a.2 c_1 (an e a.1 c Ψ) s x) + 12 * ∑ c ∈ range 2, ∑ c_1 ∈ range n, ∑ s, ∫ (x : Cf 11), ∑ p ∈ range L, an e p c (Φ c_1) s x * av L (am c_1) (fun q => an e q c Ψ s x) p) + (∑ c ∈ range n, ∑ s, ∫ (x : Cf 12), Φ c s x ^ 2) / 2
  simp only [nΦ, ← mul_sum] at this
  --> this : … ≤ … + (N * ∑ i ∈ range n, ∫ (x : Cf 12), ((∑ i_1, (g i) (x i_1) - g0 i) * ψ x) ^ 2) / 2
  apply le_of_mul_le_mul_left _ N0
  --> ⊢ N * E ≤ N * (… + …)
  rw [mul_add, tot]; /-> ⊢ N * E ≤ 12 * ∑ s, A1 v 0 (Ψ s) + 66 * ∑ s, A2 U 0 1 (Ψ s) + N * (… / 2) -/ linarith

lemma energy_ge {v U} (tv : Tame v) (tU : Tame2 U) (C : ℝ) (n : ℕ) (g : ℕ → V) (g0 : ℕ → ℝ) (h : ∀ x : Cf 12, ∑ i, (∑ j, (if i = j then 0 else U (x i, x j) / 2) - v (x i)) + C + (∑ r ∈ range n, (∑ i, g r (x i) - g0 r) ^ 2) / 2 ≤ mol.potential x)
    {ψ} (s : mol.IsState ψ) : ∑ i, (A1 v i ψ + ∑ j, if i = j then 0 else A2 U i j ψ / 2) + C + 1 / 2 * (∑ r ∈ range n, ∫ x : Cf 12, ((∑ i, g r (x i) - g0 r) * ψ x) ^ 2) ≤ mol.energy ψ := by
  have c : CC ψ := ⟨s.1.continuous, s.2.1⟩
  have H {v U} (tv : Tame v) (tU : Tame2 U) (C : ℝ) : HI (fun x => kinetic mol.mass ψ x + (∑ i, (∑ j, (if i = j then 0 else U (x i, x j) / 2) - v (x i)) + C) * ψ x ^ 2)
      (∑ i, (A1 v i ψ + ∑ j, if i = j then 0 else A2 U i j ψ / 2) + C) := by
    have a (i j) : HI (fun x => (if i = j then 0 else U (x i, x j) / 2) * ψ x ^ 2) (if i = j then 0 else A2 U i j ψ / 2) := by
      split_ifs with h
      --> h : i = j  ⊢ HI (fun x => 0 * ψ x ^ 2) 0
      · simp [HI]
      --> h : ¬i = j  ⊢ HI (fun x => U (x i, x j) / 2 * ψ x ^ 2) (A2 U i j ψ / 2)
      · exact ((HI.of (c.sq.two tU h)).mul (1 / 2)).cg (fun x => by ring) (by rw [A2]; /-> ⊢ (∫ (x : Cf 12), U (x i, x j) * ψ x ^ 2) / 2 = 1 / 2 * ∫ (x : Cf 12), U (x i, x j) * ψ x ^ 2 -/ ring)
    refine ((HI.sum (s := univ) fun i _ => (A1_hi tv i c s.1).add (HI.sum (s := univ) fun j _ => a i j)).add ((HI.of c.sq.int).mul C)).cg (fun x => ?_) (by rw [s.2.2.2, mul_one])
    --> x : Cf 12
    --> ⊢ … = ∑ i, ((∑ k, (fderiv ℝ ψ x) (Pi.single i (ek k)) ^ 2) / 2 - v (x i) * ψ x ^ 2 + ∑ i_1, (if i = i_1 then 0 else U (x i, x i_1) / 2) * ψ x ^ 2) + C * ψ x ^ 2
    simp only [kinetic_eq, sum_add_distrib, sum_sub_distrib, ← sum_mul]; /-> ⊢ ∑ i, … + ((∑ x_1, ∑ j, if x_1 = j then 0 else U (x x_1, x j) / 2) - ∑ x_1, v (x x_1) + C) * ψ x ^ 2 = ∑ i, (∑ k, (fderiv ℝ ψ x) (Pi.single i (ek k)) ^ 2) / 2 - (∑ x_1, v (x x_1)) * ψ x ^ 2 + (∑ i, ∑ i_1, if i = i_1 then 0 else U (x i, x i_1) / 2) * ψ x ^ 2 + C * ψ x ^ 2 -/ ring
  have := H tame_vn tame2_coul (nuclearRepulsion nuclei)
  --> this : HI (fun x => kinetic mol.mass ψ x + (∑ i, ((∑ j, if i = j then 0 else 1 / ‖(x i, x j).1 - (x i, x j).2‖ / 2) - vn (x i)) + nuclearRepulsion nuclei) * ψ x ^ 2) (∑ i, (A1 vn i ψ + ∑ j, if i = j then 0 else A2 (fun p => 1 / ‖p.1 - p.2‖) i j ψ / 2) + nuclearRepulsion nuclei)
  simp only [← pot_eq] at this
  --> this : HI (fun x => kinetic mol.mass ψ x + mol.potential x * ψ x ^ 2) …
  refine ((H tv tU C).add ((HI.sum fun r _ => HI.of (c.mul (by have := (g r).continuous; fun_prop)).sq.int).mul _)).le' (HI.of this.1) fun x => ?_
  --> x : Fin 12 → Space
  --> ⊢ kinetic mol.mass ψ x + (∑ i, ((∑ j, if i = j then 0 else U (x i, x j) / 2) - v (x i)) + C) * ψ x ^ 2 + 1 / 2 * ∑ i ∈ range n, ((∑ i_1, (g i) (x i_1) - g0 i) * ψ x) ^ 2 ≤ kinetic mol.mass ψ x + mol.potential x * ψ x ^ 2
  grw [← h x]; simp only [mul_pow, ← sum_mul]; /-> ⊢ … + 1 / 2 * ((∑ i ∈ range n, (∑ i_1, (g i) (x i_1) - g0 i) ^ 2) * ψ x ^ 2) ≤ kinetic mol.mass ψ x + (∑ i, ((∑ j, if i = j then 0 else U (x i, x j) / 2) - v (x i)) + C + (∑ r ∈ range n, (∑ i, (g r) (x i) - g0 r) ^ 2) / 2) * ψ x ^ 2 -/ linarith

end Q
end

noncomputable section
open Real MeasureTheory Finset
namespace Q

lemma pauli_mul {F ψ : Cf 12 → ℝ} (h : Pauli 6 ψ) (s : ∀ (x : Cf 12) (p : Equiv.Perm (Fin 12)), F (x ∘ p) = F x) : Pauli 6 fun x => F x * ψ x :=
  fun i j a b x => by dsimp only; /-> ⊢ F (x ∘ ⇑(Equiv.swap i j)) * ψ (x ∘ ⇑(Equiv.swap i j)) = -(F x * ψ x) -/ rw [s, h i j a b, mul_neg]

lemma cutoff {Ψ : Cf 12 → ℝ} (d : ContDiff ℝ (⊤ : ℕ∞) Ψ) (pa : Pauli 6 Ψ) {N T W E : ℝ} (hN : HI (fun x => Ψ x ^ 2) N)
    (hT : HI (kinetic mol.mass Ψ) T) (hW : HI (fun x => mol.potential x * Ψ x ^ 2) W) (lt : T + W < E * N) :
    ∃ ψ, mol.IsState ψ ∧ mol.energy ψ < E := by
  obtain ⟨z, zd, zc, z0, zs⟩ : ∃ z : Cf 12 → ℝ, ContDiff ℝ (⊤ : ℕ∞) z ∧ HasCompactSupport z ∧ z 0 = 1 ∧ ∀ (x : Cf 12) (p : Equiv.Perm (Fin 12)), z (x ∘ p) = z x := by
    let b : ContDiffBump (0 : Space) := default
    refine ⟨fun x => ∏ k, b (x k), contDiff_prod fun k _ => b.contDiff.comp (contDiff_apply ℝ _ k),
      .of_support_subset_isCompact (isCompact_univ_pi fun _ => b.hasCompactSupport) fun x hx k _ => subset_tsupport _ (prod_ne_zero_iff.1 hx k (mem_univ _)),
      prod_eq_one fun k _ => b.one_of_mem_closedBall (by simp [b.rIn_pos.le]), fun x p => Equiv.prod_comp p fun k => b (x k)⟩
  have c0 := zd.continuous
  --> c0 : Continuous z
  let D (i k) (x : Cf 12) := fderiv ℝ z x (Pi.single i (ek k))
  have c1 (i k) : Continuous (D i k) := (zd.continuous_fderiv (by simp)).clm_apply continuous_const
  obtain ⟨B, hB⟩ := (CC.sq ⟨c0, zc⟩).1.bounded_above_of_compact_support (CC.sq ⟨c0, zc⟩).2
  --> B : ℝ;  hB : ∀ (x : Cf 12), ‖z x ^ 2‖ ≤ B
  choose C hC using fun i k => (CC.sq ⟨c1 i k, zc.fderiv_apply ℝ _⟩).1.bounded_above_of_compact_support (CC.sq ⟨c1 i k, zc.fderiv_apply ℝ _⟩).2
  --> C : Fin 12 → Fin 3 → ℝ;  hC : ∀ (i : Fin 12) (k : Fin 3) (x : Cf 12), ‖D i k x ^ 2‖ ≤ C i k
  simp only [Real.norm_of_nonneg (sq_nonneg _)] at hB hC
  --> hB : ∀ (x : Cf 12), z x ^ 2 ≤ B;  hC : ∀ (i : Fin 12) (k : Fin 3) (x : Cf 12), D i k x ^ 2 ≤ C i k
  let K (t : ℝ) (x : Cf 12) := ∑ i, (∑ k, (z (t • x) * fderiv ℝ Ψ x (Pi.single i (ek k)) + t * D i k (t • x) * Ψ x) ^ 2) / 2
  have hK (c t x) : kinetic mol.mass (fun x => c * (z (t • x) * Ψ x)) x = c ^ 2 * K t x := by
    have h1 : HasFDerivAt (fun x => z (t • x)) _ x := (zd.differentiable (by simp) (t • x)).hasFDerivAt.comp x ((hasFDerivAt_id (𝕜 := ℝ) x).const_smul t)
    --> h1 : HasFDerivAt (fun x => z (t • x)) (fderiv ℝ z (t • x) ∘SL (t • ContinuousLinearMap.id ℝ (Fin 12 → Space))) x
    rw [kinetic_eq, ((h1.fun_mul (d.differentiable (by simp) x).hasFDerivAt).const_mul c).fderiv]
    --> ⊢ ∑ i, (∑ k, (c • (z (t • x) • fderiv ℝ Ψ x + Ψ x • fderiv ℝ z (t • x) ∘SL (t • ContinuousLinearMap.id ℝ (Fin 12 → Space)))) (Pi.single i (ek k)) ^ 2) / 2 = c ^ 2 * K t x
    simp only [K, sum_div, mul_sum]; refine sum_congr rfl fun i _ => sum_congr rfl fun k _ => ?_
    --> i : Fin 12;  x✝¹ : i ∈ univ;  k : Fin 3;  x✝ : k ∈ univ
    --> ⊢ … / 2 = c ^ 2 * ((z (t • x) * (fderiv ℝ Ψ x) (Pi.single i (ek k)) + t * D i k (t • x) * Ψ x) ^ 2 / 2)
    simp [D]; /-> ⊢ (c * (z (t • x) * (fderiv ℝ Ψ x) (Pi.single i (ek k))) + c * (Ψ x * (t * (fderiv ℝ z (t • x)) (Pi.single i (ek k))))) ^ 2 / 2 = c ^ 2 * ((… + t * (fderiv ℝ z (t • x)) (Pi.single i (ek k)) * Ψ x) ^ 2 / 2) -/ ring
  have iw {F v} (h : HI F v) (t : ℝ) : Integrable fun x => z (t • x) ^ 2 * F x :=
    h.1.bdd_mul (Continuous.aestronglyMeasurable (by fun_prop)) (ae_of_all _ fun x => (Real.norm_of_nonneg (sq_nonneg _)).trans_le (hB _))
  have lw {F v} (h : HI F v) : Filter.Tendsto (fun t : ℝ => ∫ x, z (t • x) ^ 2 * F x) (nhds 0) (nhds v) :=
    (continuous_of_dominated (fun t => (iw h t).1) (fun t => ae_of_all _ fun x => by rw [norm_mul, Real.norm_of_nonneg (sq_nonneg _)]; /-> F : Cf 12 → ℝ;  v : ℝ;  h : HI F v;  t : ℝ;  x : Cf 12  ⊢ z (t • x) ^ 2 * ‖F x‖ ≤ B * ‖F x‖ -/ grw [hB])
      (h.1.norm.const_mul B) (ae_of_all _ fun x => by fun_prop)).tendsto' _ _ (by simp [z0, h.2])
  have ib := (hT.1.const_mul (2 * B)).add (hN.1.const_mul (∑ i, ∑ k, C i k))
  --> ib : Integrable ((fun x => 2 * B * kinetic mol.mass Ψ x) + fun x => (∑ i, ∑ k, C i k) * Ψ x ^ 2) volume
  have mK (t) : AEStronglyMeasurable (K t) volume := by
    have := d.continuous; have := d.continuous_fderiv (by simp)
    --> this✝ : Continuous Ψ;  this : Continuous (fderiv ℝ Ψ)
    exact Continuous.aestronglyMeasurable (by simp only [K]; /-> ⊢ Continuous fun x => ∑ i, (∑ k, (z (t • x) * (fderiv ℝ Ψ x) (Pi.single i (ek k)) + t * D i k (t • x) * Ψ x) ^ 2) / 2 -/ fun_prop)
  have bK : ∀ᶠ t in nhds (0:ℝ), ∀ᵐ x, ‖K t x‖ ≤ 2 * B * kinetic mol.mass Ψ x + (∑ i, ∑ k, C i k) * Ψ x ^ 2 := by
    filter_upwards [Icc_mem_nhds (a := -1) (b := (1:ℝ)) (x := 0) (by simp) one_pos] with t ht
    --> t : ℝ;  ht : t ∈ Set.Icc (-1) 1
    refine ae_of_all _ fun x => ?_
    --> x : Cf 12
    rw [Real.norm_of_nonneg (by simp only [K]; positivity), kinetic_eq]
    --> ⊢ K t x ≤ 2 * B * ∑ i, (∑ k, (fderiv ℝ Ψ x) (Pi.single i (ek k)) ^ 2) / 2 + (∑ i, ∑ k, C i k) * Ψ x ^ 2
    simp only [K, sum_div, mul_sum, sum_mul, ← sum_add_distrib]; refine sum_le_sum fun i _ => sum_le_sum fun k _ => ?_
    --> i : Fin 12;  x✝¹ : i ∈ univ;  k : Fin 3;  x✝ : k ∈ univ
    --> ⊢ (z (t • x) * (fderiv ℝ Ψ x) (Pi.single i (ek k)) + t * D i k (t • x) * Ψ x) ^ 2 / 2 ≤ 2 * B * (… / 2) + C i k * Ψ x ^ 2
    have t1 : t ^ 2 ≤ 1 := by nlinarith [ht.1, ht.2]
    grw [add_sq_le]; simp only [mul_pow]; grw [t1, hB, hC]; /-> ⊢ 2 * (B * … + 1 * C i k * Ψ x ^ 2) / 2 ≤ 2 * B * ((fderiv ℝ Ψ x) (Pi.single i (ek k)) ^ 2 / 2) + C i k * Ψ x ^ 2 -/ linarith
  have lK := tendsto_integral_filter_of_dominated_convergence (f := kinetic mol.mass Ψ) _ (.of_forall mK) bK ib
    (ae_of_all _ fun x => Continuous.tendsto' (by simp only [K]; fun_prop) _ _ (by simp [K, z0, kinetic_eq]))
  --> lK : Filter.Tendsto (fun n => ∫ (a : Fin 12 → Space), K n a ∂volume) (nhds 0) (nhds (∫ (a : Fin 12 → Space), kinetic mol.mass Ψ a ∂volume))
  rw [hT.2] at lK
  --> lK : Filter.Tendsto (fun n => ∫ (a : Fin 12 → Space), K n a ∂volume) (nhds 0) (nhds T)
  obtain ⟨t, ⟨h1, h2⟩, t0⟩ := (((((lK.add (lw hW)).eventually_lt ((lw hN).const_mul E) lt).and bK).filter_mono (nhdsWithin_le_nhds (s := {0}ᶜ))).and eventually_mem_nhdsWithin).exists
  --> t : ℝ;  t0 : t ∈ {0}ᶜ
  --> h1 : ∫ (a : Fin 12 → Space), K t a ∂volume + ∫ (x : Cf 12), z (t • x) ^ 2 * (mol.potential x * Ψ x ^ 2) < E * ∫ (x : Cf 12), z (t • x) ^ 2 * Ψ x ^ 2
  --> h2 : ∀ᵐ (x : Cf 12), ‖K t x‖ ≤ 2 * B * kinetic mol.mass Ψ x + (∑ i, ∑ k, C i k) * Ψ x ^ 2
  set n := ∫ x, z (t • x) ^ 2 * Ψ x ^ 2 with hn
  have n0 : 0 < n := by
    refine lt_of_le_of_ne (by positivity) fun h => ?_
    --> h : 0 = n  ⊢ False
    have a := (integral_eq_zero_iff_of_nonneg (fun x => by dsimp; positivity) (iw hN t)).1 h.symm
    --> a : (fun x => z (t • x) ^ 2 * Ψ x ^ 2) =ᵐ[volume] 0
    have b : ∫ x, z (t • x) ^ 2 * (mol.potential x * Ψ x ^ 2) = 0 := integral_eq_zero_of_ae (a.mono fun x hx => by
      --> x : Cf 12;  hx : (fun x => z (t • x) ^ 2 * Ψ x ^ 2) x = 0 x
      --> ⊢ (fun x => z (t • x) ^ 2 * (mol.potential x * Ψ x ^ 2)) x = 0 x
      dsimp only at hx ⊢; rw [mul_left_comm, hx]; /-> hx : z (t • x) ^ 2 * Ψ x ^ 2 = 0 x  ⊢ mol.potential x * 0 x = 0 x -/ simp)
    have : 0 ≤ ∫ x, K t x := by simp only [K]; /-> ⊢ 0 ≤ ∫ (x : Cf 12), ∑ i, (∑ k, (z (t • x) * (fderiv ℝ Ψ x) (Pi.single i (ek k)) + t * D i k (t • x) * Ψ x) ^ 2) / 2 -/ positivity
    rw [b, ← h] at h1; /-> h1 : ∫ (a : Fin 12 → Space), K t a ∂volume + 0 < E * 0 -/ linarith
  have sq : (√n)⁻¹ ^ 2 = n⁻¹ := by rw [inv_pow, sq_sqrt n0.le]
  refine ⟨fun x => (√n)⁻¹ * (z (t • x) * Ψ x), ⟨contDiff_const.mul ((zd.comp (contDiff_const_smul t)).mul d),
    ((zc.comp_smul (c := t) t0).mul_right (f' := Ψ)).mul_left, pauli_mul (F := fun _ => (√n)⁻¹) (pauli_mul (F := fun x => z (t • x)) pa fun x p => zs (t • x) p) fun _ _ => rfl, ?_⟩, ?_⟩
  --> ⊢ ∫ (x : Fin 12 → Space), (fun x => (√n)⁻¹ * (z (t • x) * Ψ x)) x ^ 2 = 1
  · simp only [mul_pow, integral_const_mul, sq, ← hn]; /-> ⊢ n⁻¹ * n = 1 -/ field_simp
  --> ⊢ (mol.energy fun x => (√n)⁻¹ * (z (t • x) * Ψ x)) < E
  · have := ((((HI.of (ib.mono' (mK t) h2)).add (HI.of (iw hW t))).mul ((√n)⁻¹ ^ 2)).cg
      (g := fun x => kinetic mol.mass (fun x => (√n)⁻¹ * (z (t • x) * Ψ x)) x + mol.potential x * ((√n)⁻¹ * (z (t • x) * Ψ x)) ^ 2) (fun x => by rw [hK]; ring) rfl).2
    --> this : ∫ (x : Fin 12 → Space), (fun x => kinetic mol.mass (fun x => (√n)⁻¹ * (z (t • x) * Ψ x)) x + mol.potential x * ((√n)⁻¹ * (z (t • x) * Ψ x)) ^ 2) x = (√n)⁻¹ ^ 2 * ((∫ (x : Fin 12 → Space), K t x) + ∫ (x : Fin 12 → Space), z (t • x) ^ 2 * (mol.potential x * Ψ x ^ 2))
    rw [Particles.energy, this, sq, inv_mul_lt_iff₀ n0]; /-> ⊢ (∫ (x : Fin 12 → Space), K t x) + ∫ (x : Fin 12 → Space), z (t • x) ^ 2 * (mol.potential x * Ψ x ^ 2) < n * E -/ linarith

def eps (p : Equiv.Perm (Fin 12)) : ℝ := if ∀ k, spin (p k) = spin k then sgn p else 0
def gem (k : Fin 12) : Fin 6 := Fin.ofNat 6 k
lemma gem_inj : ∀ i j, gem i = gem j → spin i = spin j → i = j := by decide
section
variable {ι : Type} [DecidableEq ι]
def dl (p q : ι) : ℝ := if p = q then 1 else 0
def RR (i j : Fin 12) (u v : Fin 12 → ι) : ℝ := ∏ k, if k = i ∨ k = j then 1 else dl (u k) (v k)
def Mx (T : ι → ι → ι → ι → ℝ) (u v : Fin 12 → ι) : ℝ := ∑ i, ∑ j, if i = j then 0 else T (u i) (v i) (u j) (v j) * RR i j u v
lemma prod_out (i : Fin 12) (F : Fin 12 → ℝ) : ∏ k, F k = F i * ∏ k, if k = i then 1 else F k := by
  rw [← prod_ite_eq_of_mem' univ i F (mem_univ _), ← prod_mul_distrib]; /-> ⊢ ∏ k, F k = ∏ x, (if x = i then F x else 1) * if x = i then 1 else F x -/ exact prod_congr rfl fun k _ => by split_ifs <;> simp
lemma hi2 {A : Type} [Fintype A] (w : A → ℝ) {W : Cf 12 → ℝ} {F : A → Cf 12 → ℝ} {v : A → A → ℝ} (h : ∀ a b, HI (fun x => W x * (F a x * F b x)) (v a b)) :
    HI (fun x => W x * (∑ a, w a * F a x) ^ 2) (∑ a : A × A, w a.1 * w a.2 * v a.1 a.2) :=
  (HI.sum fun (a : A × A) _ => (h a.1 a.2).mul _).cg (fun x => by
    --> ⊢ W x * (∑ a, w a * F a x) ^ 2 = ∑ i, w i.1 * w i.2 * (W x * (F i.1 x * F i.2 x))
    rw [sq, sum_mul_sum, Fintype.sum_prod_type]; simp only [mul_sum]; exact sum_congr rfl fun a _ => sum_congr rfl fun b _ => by ring) rfl

lemma trial {A : Type} [Fintype A] (w : A → ℝ) (u : A → Fin 12 → ι) (o : ι → V) (ER : ι → ι → ι → ι → ℝ) (E : ℝ)
    (ho : ∀ p q, ip (o p) (o q) = dl p q)
    (he : ∀ p q r s, HI (fun x : Space × Space => 1 / ‖x.1 - x.2‖ * (o p x.1 * o q x.1 * (o r x.2 * o s x.2))) (ER p q r s))
    (pa : Pauli 6 fun x : Cf 12 => ∑ a, w a * ∏ k, o (u a k) (x k))
    (lt : ∑ a : A × A, w a.1 * w a.2 * Mx (fun p q r s => ER p q r s / 2 + (kin (o p) (o q) - wf tame_vn (o p) (o q)
      + (nuclearRepulsion nuclei - E) / 12 * dl p q) * dl r s / 11) (u a.1) (u a.2) < 0) : ∃ ψ, mol.IsState ψ ∧ mol.energy ψ < E := by
  have h0 (p q) : HI (fun y => o p y * o q y) (dl p q) := ho p q ▸ ip_hi _ _
  have one (i a b) {g : Space → ℝ} {v} (h : HI g v) : HI (fun x : Cf 12 => g (x i) * ∏ k, if k = i then 1 else o (u a k) (x k) * o (u b k) (x k)) (v * RR i i (u a) (u b)) := by
    refine (HI.prod (f := fun k y => if k = i then g y else o (u a k) y * o (u b k) y) (u := fun k => if k = i then v else dl (u a k) (u b k))
      fun k => by split_ifs; exacts [h, h0 _ _]).cg (fun x => ?_) ?_ <;>
    · symm; rw [prod_out i]; simp +contextual [RR]
  have hN := hi2 w (W := fun _ => 1) (F := fun a x => ∏ k, o (u a k) (x k)) fun a b => (HI.prod fun k => h0 (u a k) (u b k)).cg (fun x => by simp [prod_mul_distrib]) rfl
  --> hN : HI (fun x => 1 * (∑ a, w a * ∏ k, (o (u a k)) (x k)) ^ 2) (∑ a, w a.1 * w a.2 * ∏ k, dl (u a.1 k) (u a.2 k))
  have hV (i) := hi2 w (W := fun x => vn (x i)) (F := fun a x => ∏ k, o (u a k) (x k)) fun a b => (one i a b (wf_hi tame_vn (o (u a i)) (o (u b i)))).cg
    (fun x => by rw [← prod_mul_distrib, prod_out i]; ring) rfl
  --> hV : ∀ (i : Fin 12), HI (fun x => vn (x i) * (∑ a, w a * ∏ k, (o (u a k)) (x k)) ^ 2) (∑ a, w a.1 * w a.2 * (((wf tame_vn) (o (u a.1 i))) (o (u a.2 i)) * RR i i (u a.1) (u a.2)))
  have hK (i j) := hi2 w (W := fun _ => 1) (F := fun a x => dk j (o (u a i)) (x i) * ∏ k, if k = i then 1 else o (u a k) (x k))
    fun a b => (one i a b (ip_hi (dk j (o (u a i))) (dk j (o (u b i))))).cg (fun x => by
      --> i : Fin 12;  j : Fin 3;  a b : A;  x : Cf 12
      --> ⊢ 1 * ((((dk j) (o (u a i))) (x i) * ∏ k, if k = i then 1 else (o (u a k)) (x k)) * (((dk j) (o (u b i))) (x i) * ∏ k, if k = i then 1 else (o (u b k)) (x k))) = ((dk j) (o (u a i))) (x i) * ((dk j) (o (u b i))) (x i) * ∏ k, if k = i then 1 else (o (u a k)) (x k) * (o (u b k)) (x k)
      rw [one_mul, mul_mul_mul_comm, ← prod_mul_distrib]; simp only [ite_mul_ite, mul_one]) rfl
  --> hK : ∀ (i : Fin 12) (j : Fin 3), HI (fun x => 1 * (∑ a, w a * (((dk j) (o (u a i))) (x i) * ∏ k, if k = i then 1 else (o (u a k)) (x k))) ^ 2) (∑ a, w a.1 * w a.2 * ((ip ((dk j) (o (u a.1 i)))) ((dk j) (o (u a.2 i))) * RR i i (u a.1) (u a.2)))
  have hU (i j) : HI (fun x : Cf 12 => (if i = j then 0 else 1 / ‖x i - x j‖ / 2) * (∑ a, w a * ∏ k, o (u a k) (x k)) ^ 2)
      (∑ a : A × A, w a.1 * w a.2 * if i = j then 0 else ER (u a.1 i) (u a.2 i) (u a.1 j) (u a.2 j) / 2 * RR i j (u a.1) (u a.2)) := by
    split_ifs with h; /-> h : i = j  ⊢ HI (fun x => 0 * (∑ a, w a * ∏ k, (o (u a k)) (x k)) ^ 2) (∑ x, w x.1 * w x.2 * 0) -/ simp [HI]
    --> h : ¬i = j
    --> ⊢ HI (fun x => 1 / ‖x i - x j‖ / 2 * …) (∑ x, w x.1 * w x.2 * (ER (u x.1 i) (u x.2 i) (u x.1 j) (u x.2 j) / 2 * RR i j (u x.1) (u x.2)))
    exact hi2 w (v := fun a b => ER (u a i) (u b i) (u a j) (u b j) / 2 * RR i j (u a) (u b)) fun a b =>
      ((HI.pair (fun k => h0 (u a k) (u b k)) h (he _ _ _ _)).mul (1 / 2)).cg (fun x => by rw [prod_mul_distrib]; ring) (by rw [RR]; /-> a b : A  ⊢ (ER (u a i) (u b i) (u a j) (u b j) / 2 * ∏ k, if k = i ∨ k = j then 1 else dl (u a k) (u b k)) = 1 / 2 * (ER (u a i) (u b i) (u a j) (u b j) * ∏ k, if k = i ∨ k = j then 1 else dl (u a k) (u b k)) -/ ring)
  refine cutoff (Ψ := fun x : Cf 12 => ∑ a, w a * ∏ k, o (u a k) (x k)) (ContDiff.sum fun a _ => contDiff_const.mul (contDiff_prod fun k _ => ((o _).smooth ⊤).comp (contDiff_apply ℝ _ k))) pa
    (hN.cg (fun x => (one_mul _).symm) rfl)
    ((HI.sum (s := univ) fun i _ => (HI.sum (s := univ) fun j _ => hK i j).mul (1 / 2)).cg (fun x => ?_) rfl)
    (((HI.sum (s := univ) fun i _ => (HI.sum (s := univ) fun j _ => hU i j).sub (hV i)).add (hN.mul (nuclearRepulsion nuclei))).cg (fun x => ?_) rfl) ?_
  --> x : Cf 12
  --> ⊢ kinetic mol.mass (fun x => ∑ a, w a * ∏ k, (o (u a k)) (x k)) x = ∑ i, 1 / 2 * ∑ i_1, 1 * (∑ a, w a * (((dk i_1) (o (u a i))) (x i) * ∏ k, if k = i then 1 else (o (u a k)) (x k))) ^ 2
  · have d (a k) : HasFDerivAt (fun x : Cf 12 => o (u a k) (x k)) _ x := ((o (u a k)).hasFDerivAt _).comp x (hasFDerivAt_apply (𝕜 := ℝ) k x)
    --> d : ∀ (a : A) (k : Fin 12), HasFDerivAt (fun x => (o (u a k)) (x k)) (fderiv ℝ (⇑(o (u a k))) (x k) ∘SL ContinuousLinearMap.proj k) x
    rw [kinetic_eq, (HasFDerivAt.fun_sum (u := univ) fun a _ => (HasFDerivAt.finset_prod (u := univ) fun k _ => d a k).const_mul (w a)).fderiv]
    --> ⊢ ∑ i, (∑ k, (∑ i, w i • ∑ i_1, (∏ j ∈ univ.erase i_1, (o (u i j)) (x j)) • fderiv ℝ (⇑(o (u i i_1))) (x i_1) ∘SL ContinuousLinearMap.proj i_1) (Pi.single i (ek k)) ^ 2) / 2 = …
    refine sum_congr rfl fun i _ => ?_
    --> i : Fin 12;  x✝ : i ∈ univ
    --> ⊢ (∑ k, (∑ i, w i • ∑ i_1, (∏ j ∈ univ.erase i_1, (o (u i j)) (x j)) • fderiv ℝ (⇑(o (u i i_1))) (x i_1) ∘SL ContinuousLinearMap.proj i_1) (Pi.single i (ek k)) ^ 2) / 2 = 1 / 2 * ∑ i_1, 1 * (∑ a, w a * (((dk i_1) (o (u a i))) (x i) * ∏ k, if k = i then 1 else (o (u a k)) (x k))) ^ 2
    rw [one_div_mul_eq_div]; congr 1; refine sum_congr rfl fun j _ => ?_
    --> j : Fin 3;  x✝ : j ∈ univ
    --> ⊢ … (Pi.single i (ek j)) ^ 2 = 1 * (∑ a, w a * (((dk j) (o (u a i))) (x i) * …)) ^ 2
    rw [one_mul, ContinuousLinearMap.sum_apply]; congr 1; refine sum_congr rfl fun a _ => ?_
    --> a : A;  x✝ : a ∈ univ
    --> ⊢ (w a • ∑ i, (∏ j ∈ univ.erase i, (o (u a j)) (x j)) • fderiv ℝ (⇑(o (u a i))) (x i) ∘SL ContinuousLinearMap.proj i) (Pi.single i (ek j)) = …
    rw [ContinuousLinearMap.smul_apply, ContinuousLinearMap.sum_apply, sum_eq_single i (fun k _ h => by simp [h]) (by simp)]
    --> ⊢ w a • (… • …) (Pi.single i (ek j)) = …
    simp [dk_apply, prod_ite, filter_ne', mul_comm]
  --> x : Cf 12
  --> ⊢ mol.potential x * (∑ a, w a * ∏ k, (o (u a k)) (x k)) ^ 2 = ∑ i, (∑ i_1, (if i = i_1 then 0 else 1 / ‖x i - x i_1‖ / 2) * (∑ a, w a * ∏ k, (o (u a k)) (x k)) ^ 2 - vn (x i) * (∑ a, w a * ∏ k, (o (u a k)) (x k)) ^ 2) + nuclearRepulsion nuclei * (1 * (∑ a, w a * ∏ k, (o (u a k)) (x k)) ^ 2)
  · rw [pot_eq]; /-> ⊢ (∑ i, ((∑ j, if i = j then 0 else 1 / ‖x i - x j‖ / 2) - vn (x i)) + nuclearRepulsion nuclei) * … = … -/ simp only [add_mul, sum_mul, sub_mul, one_mul]
  rw [← sub_neg]; refine lt_of_eq_of_lt ?_ lt
  simp only [mul_sum, sum_sub_distrib]
  simp only [sum_comm (s := (univ : Finset (Fin _))) (t := (univ : Finset (A × A)))]
  simp only [← sum_sub_distrib (s := (univ : Finset (A × A))), ← sum_add_distrib (s := (univ : Finset (A × A)))]
  refine sum_congr rfl fun ⟨a, b⟩ _ => ?_
  --> x✝¹ : A × A;  a b : A;  x✝ : (a, b) ∈ univ  ⊢ (long)
  have e1 (i) : ∏ k, dl (u a k) (u b k) = dl (u a i) (u b i) * RR i i (u a) (u b) := by rw [prod_out i]; /-> ⊢ (dl (u a i) (u b i) * ∏ k, if k = i then 1 else dl (u a k) (u b k)) = dl (u a i) (u b i) * RR i i (u a) (u b) -/ simp only [RR, or_self]
  have e2 (i) (z : ℝ) (F : Fin 12 → ℝ) : (∑ j, if i = j then 0 else (F j + z * dl (u a j) (u b j) / 11) * RR i j (u a) (u b)) =
      (∑ j, if i = j then 0 else F j * RR i j (u a) (u b)) + z * RR i i (u a) (u b) := by
    have h (y : ℝ) : y = ∑ j, if i = j then 0 else y / 11 := by simp [sum_ite, filter_ne]; /-> ⊢ y = 11 * (y / 11) -/ ring
    rw [h (z * RR i i _ _), ← sum_add_distrib]; refine sum_congr rfl fun j _ => ?_
    --> j : Fin 12;  x✝ : j ∈ univ
    --> ⊢ (if i = j then 0 else …) = (if i = j then 0 else F j * RR i j (u a) (u b)) + if i = j then 0 else z * RR i i (u a) (u b) / 11
    split_ifs with n; /-> n : i = j  ⊢ 0 = 0 + 0 -/ simp
    --> n : ¬i = j  ⊢ … = F j * RR i j (u a) (u b) + z * RR i i (u a) (u b) / 11
    have : RR i i (u a) (u b) = dl (u a j) (u b j) * RR i j (u a) (u b) := by
      rw [RR, prod_out j, if_neg (by simp [Ne.symm n])]; congr 1; /-> ⊢ (∏ k, if k = j then 1 else if k = i ∨ k = i then 1 else dl (u a k) (u b k)) = RR i j (u a) (u b) -/ exact prod_congr rfl fun k _ => by grind
    rw [this]; /-> ⊢ … = F j * RR i j (u a) (u b) + z * (dl (u a j) (u b j) * RR i j (u a) (u b)) / 11 -/ ring
  simp only [Mx, e2]; simp only [add_mul, sub_mul, mul_assoc _ (dl _ _), ← e1, kin_eq, sum_add_distrib, sum_sub_distrib, ← mul_sum, ← sum_mul, mul_assoc (1 / 2 : ℝ), sum_const, card_univ, Fintype.card_fin]
  ring

lemma antisym (T : ι → ι → ι → ι → ℝ) (u v : Fin 12 → ι) :
    ∑ p, ∑ q, eps p * eps q * Mx T (u ∘ p) (v ∘ q) = (∑ p, eps p ^ 2) * ∑ q, eps q * Mx T u (v ∘ q) := by
  rw [sum_mul_sum]; refine sum_congr rfl fun p _ => (Fintype.sum_equiv (Equiv.mulRight p) _ _ fun q => ?_).symm
  --> p : Equiv.Perm (Fin 12);  x✝ : p ∈ univ;  q : Equiv.Perm (Fin 12)
  --> ⊢ eps p ^ 2 * (eps q * Mx T u (v ∘ ⇑q)) = eps p * eps ((Equiv.mulRight p) q) * Mx T (u ∘ ⇑p) (v ∘ ⇑((Equiv.mulRight p) q))
  have : Mx T (u ∘ p) (v ∘ ⇑(q * p)) = Mx T u (v ∘ q) := Fintype.sum_equiv p _ _ fun i => Fintype.sum_equiv p _ _ fun j => by
    --> i j : Fin 12
    --> ⊢ (if i = j then 0 else T ((u ∘ ⇑p) i) ((v ∘ ⇑(q * p)) i) ((u ∘ ⇑p) j) ((v ∘ ⇑(q * p)) j) * RR i j (u ∘ ⇑p) (v ∘ ⇑(q * p))) = if p i = p j then 0 else T (u (p i)) ((v ∘ ⇑q) (p i)) (u (p j)) ((v ∘ ⇑q) (p j)) * RR (p i) (p j) u (v ∘ ⇑q)
    rw [show RR i j (u ∘ p) (v ∘ ⇑(q * p)) = RR (p i) (p j) u (v ∘ q) from Fintype.prod_equiv p _ _ fun k => by simp]; /-> ⊢ (if i = j then 0 else … * RR (p i) (p j) u (v ∘ ⇑q)) = … -/ simp
  rw [Equiv.coe_mulRight, this]
  --> ⊢ eps p ^ 2 * (eps q * Mx T u (v ∘ ⇑q)) = eps p * eps ((fun x => x * p) q) * Mx T u (v ∘ ⇑q)
  by_cases h : ∀ k, spin (p k) = spin k
  swap; /-> h : ¬∀ (k : Fin 12), spin (p k) = spin k -/ simp [eps, h]
  --> h : ∀ (k : Fin 12), spin (p k) = spin k
  have e : (∀ k, spin ((q * p) k) = spin k) ↔ ∀ k, spin (q k) = spin k := p.forall_congr fun k => by rw [h]; /-> k : Fin 12  ⊢ spin ((q * p) k) = spin k ↔ spin (q (p k)) = spin k -/ rfl
  simp only [eps, if_pos h, e, sgn_mul]; /-> ⊢ sgn p ^ 2 * ((if ∀ (k : Fin 12), spin (q k) = spin k then sgn q else 0) * Mx T u (v ∘ ⇑q)) = (sgn p * if ∀ (k : Fin 12), spin (q k) = spin k then sgn q * sgn p else 0) * Mx T u (v ∘ ⇑q) -/ split_ifs <;> ring
end

section
variable {r : ℕ}
def um (m : Fin 6 → Fin r) (k : Fin 12) : Fin 6 × Fin r := (gem k, m (gem k))
lemma two_perms {i j} (ne : i ≠ j) (m n : Fin 6 → Fin r) (F : Fin 12 → Fin 12 → ℝ) :
    ∑ q, eps q * (F (q i) (q j) * RR i j (um m) (um n ∘ q)) = (F i j - (if spin i = spin j then 1 else 0) * F j i) * RR i j (um m) (um n) := by
  rw [Fintype.sum_eq_add 1 (Equiv.swap i j) (by simpa [eq_comm (a := (1 : Equiv.Perm (Fin 12)))] using ne)]
  --> ⊢ eps 1 * (F (1 i) (1 j) * RR i j (um m) (um n ∘ ⇑1)) + eps (Equiv.swap i j) * (F ((Equiv.swap i j) i) ((Equiv.swap i j) j) * RR i j (um m) (um n ∘ ⇑(Equiv.swap i j))) = …
  · have a : RR i j (um m) (um n ∘ Equiv.swap i j) = RR i j (um m) (um n) := prod_congr rfl fun k _ => by
      --> k : Fin 12;  x✝ : k ∈ univ
      --> ⊢ (if k = i ∨ k = j then 1 else dl (um m k) ((um n ∘ ⇑(Equiv.swap i j)) k)) = if k = i ∨ k = j then 1 else dl (um m k) (um n k)
      split_ifs with h; rfl; rw [not_or] at h; /-> h : ¬k = i ∧ ¬k = j  ⊢ dl (um m k) ((um n ∘ ⇑(Equiv.swap i j)) k) = dl (um m k) (um n k) -/ simp [Equiv.swap_apply_of_ne_of_ne h.1 h.2]
    have b : (∀ k, spin (Equiv.swap i j k) = spin k) ↔ spin i = spin j := ⟨fun h => by simpa using h j, spin_swap⟩
    simp only [a, eps, b, sgn_swap ne]; simp [sgn]; /-> ⊢ (F i j * RR i j (um m) (um n) + if spin i = spin j then -(F j i * RR i j (um m) (um n)) else 0) = (F i j - if spin i = spin j then F j i else 0) * RR i j (um m) (um n) -/ split_ifs <;> ring
  --> ⊢ ∀ (x : Equiv.Perm (Fin 12)), x ≠ 1 ∧ x ≠ Equiv.swap i j → eps x * (F (x i) (x j) * RR i j (um m) (um n ∘ ⇑x)) = 0
  intro q hq
  --> q : Equiv.Perm (Fin 12);  hq : q ≠ 1 ∧ q ≠ Equiv.swap i j
  --> ⊢ eps q * (F (q i) (q j) * RR i j (um m) (um n ∘ ⇑q)) = 0
  by_contra h
  --> h : ¬eps q * (F (q i) (q j) * RR i j (um m) (um n ∘ ⇑q)) = 0  ⊢ False
  have s : ∀ k, spin (q k) = spin k := by by_contra s; /-> s : ¬∀ (k : Fin 12), spin (q k) = spin k  ⊢ False -/ simp [eps, s] at h
  have f (k) (a : k ≠ i) (b : k ≠ j) : q k = k := by
    have := prod_ne_zero_iff.1 (right_ne_zero_of_mul (right_ne_zero_of_mul h)) k (mem_univ _)
    --> this : (if k = i ∨ k = j then 1 else dl (um m k) ((um n ∘ ⇑q) k)) ≠ 0
    simp [a, b, dl, um] at this; /-> this : gem k = gem (q k) ∧ m (gem k) = n (gem (q k)) -/ exact gem_inj _ _ this.1.symm (s k)
  have g (k) (h : k = i ∨ k = j) : q k = i ∨ q k = j := by
    by_contra! z; have := q.injective (f _ z.1 z.2); /-> z : q k ≠ i ∧ q k ≠ j;  this : q k = k  ⊢ False -/ grind
  have a := g i (.inl rfl); have b := g j (.inr rfl); have c := q.injective.ne ne
  --> a : q i = i ∨ q i = j;  b : q j = i ∨ q j = j;  c : q i ≠ q j
  rcases a with a | a
  --> a : q i = i
  · exact hq.1 (Equiv.ext fun k => by have := f k; simp only [Equiv.Perm.coe_one, id]; clear h hq f g s; /-> k : Fin 12;  this : k ≠ i → k ≠ j → q k = k  ⊢ q k = k -/ grind)
  --> a : q i = j
  · exact hq.2 (Equiv.ext fun k => by have := f k; rw [Equiv.swap_apply_def]; clear h hq f g s; /-> k : Fin 12;  this : k ≠ i → k ≠ j → q k = k  ⊢ q k = if k = i then j else if k = j then i else k -/ grind)

lemma marg {X : Type} [Fintype X] [DecidableEq X] (P : Fin 6 → X → ℝ) (A B : Fin 6) (h : ∀ C, C ≠ A → C ≠ B → ∑ x, P C x = 1) (F : X → X → ℝ) :
    ∑ n : Fin 6 → X, (∏ C, P C (n C)) * F (n A) (n B) = if A = B then ∑ x, P A x * F x x else ∑ x, ∑ y, P A x * P B y * F x y := by
  trans ∑ x, ∑ y, (∏ C, ∑ z, P C z * ((if C = A then dl x z else 1) * if C = B then dl y z else 1)) * F x y
  --> ⊢ … = ∑ x, ∑ y, (∏ C, ∑ z, P C z * ((if C = A then dl x z else 1) * if C = B then dl y z else 1)) * F x y
  · simp only [Fintype.prod_sum, prod_mul_distrib, Fintype.prod_ite_eq', sum_mul]
    --> ⊢ … = ∑ x, ∑ x_1, ∑ i, (∏ x, P x (i x)) * (dl x (i A) * dl x_1 (i B)) * F x x_1
    simp only [sum_comm (s := (univ : Finset X)) (t := (univ : Finset (Fin 6 → X)))]; /-> ⊢ … = ∑ y, ∑ x, ∑ x_1, (∏ x, P x (y x)) * (dl x (y A) * dl x_1 (y B)) * F x x_1 -/ simp [dl]
  --> ⊢ ∑ x, ∑ y, (∏ C, ∑ z, P C z * ((if C = A then dl x z else 1) * if C = B then dl y z else 1)) * F x y = …
  split_ifs with e
  --> e : A = B  ⊢ … = ∑ x, P A x * F x x
  · subst e; refine sum_congr rfl fun x _ => ?_
    --> h : ∀ (C : Fin 6), C ≠ A → C ≠ A → ∑ x, P C x = 1;  x : X;  x✝ : x ∈ univ
    --> ⊢ ∑ y, (∏ C, ∑ z, P C z * ((if C = A then dl x z else 1) * if C = A then dl y z else 1)) * F x y = P A x * F x x
    conv_lhs => enter [2, y]; rw [Fintype.prod_eq_single A (fun C n => by simp [n, h C n n])]
    --> ⊢ ∑ y, (∑ z, P A z * ((if A = A then dl x z else 1) * if A = A then dl y z else 1)) * F x y = P A x * F x x
    simp [dl]
  --> e : ¬A = B  ⊢ … = ∑ x, ∑ y, P A x * P B y * F x y
  · refine sum_congr rfl fun x _ => sum_congr rfl fun y _ => ?_
    --> x : X;  x✝¹ : x ∈ univ;  y : X;  x✝ : y ∈ univ  ⊢ … = P A x * P B y * F x y
    rw [Fintype.prod_eq_mul A B e fun C n => by simp [n.1, n.2, h C n.1 n.2]]; /-> ⊢ ((∑ z, P A z * ((if A = A then dl x z else 1) * if A = B then dl y z else 1)) * ∑ z, P B z * ((if B = A then dl x z else 1) * if B = B then dl y z else 1)) * F x y = P A x * P B y * F x y -/ simp [dl, e, Ne.symm e]

lemma marg2 (c : Fin 6 → Fin r → ℝ) (hc : ∀ A, ∑ a, c A a ^ 2 = 1) {i j} (ne : i ≠ j) (F : Fin r → Fin r → Fin r → Fin r → ℝ) :
    ∑ m : (Fin 6 → Fin r) × (Fin 6 → Fin r), (∏ A, c A (m.1 A)) * (∏ A, c A (m.2 A)) * (F (m.1 (gem i)) (m.2 (gem i)) (m.1 (gem j)) (m.2 (gem j)) * RR i j (um m.1) (um m.2)) =
    if gem i = gem j then ∑ a, ∑ b, c (gem i) a * c (gem i) b * F a b a b else ∑ a, ∑ b, c (gem i) a ^ 2 * c (gem j) b ^ 2 * F a a b b := by
  let fr (i j : Fin 12) (A : Fin 6) := gem i = gem j ∧ A = gem i
  have d : ∀ i j : Fin 12, i ≠ j → ∀ A, (gem i = gem j ∧ A = gem i) ↔ ∀ k, gem k = A → k = i ∨ k = j := by decide +kernel
  have := marg (fun A (x : Fin r × Fin r) => c A x.1 * c A x.2 * if fr i j A ∨ x.1 = x.2 then 1 else 0) (gem i) (gem j)
    (fun C a _ => by simpa [fr, a, Fintype.sum_prod_type, sq] using hc C) fun x y => F x.1 x.2 y.1 y.2
  refine Eq.trans (Fintype.sum_equiv (Equiv.arrowProdEquivProdArrow _ _ _).symm _ _ fun m => ?_) (this.trans ?_)
  --> m : (Fin 6 → Fin r) × (Fin 6 → Fin r)  ⊢ (long)
  · have e : RR i j (um m.1) (um m.2) = ∏ A, if fr i j A ∨ m.1 A = m.2 A then (1:ℝ) else 0 := by
      simp only [RR, dl, ← ite_or, Fintype.prod_boole, um, Prod.mk.injEq, true_and, fr, d i j ne]
      --> ⊢ (if ∀ (i_1 : Fin 12), (i_1 = i ∨ i_1 = j) ∨ m.1 (gem i_1) = m.2 (gem i_1) then 1 else 0) = if ∀ (i_1 : Fin 6), (∀ (k : Fin 12), gem k = i_1 → k = i ∨ k = j) ∨ m.1 i_1 = m.2 i_1 then 1 else 0
      congr 1; refine propext ⟨fun h A => ?_, fun h k => (h (gem k)).imp_left fun h => h k rfl⟩
      --> h : ∀ (i_1 : Fin 12), (i_1 = i ∨ i_1 = j) ∨ m.1 (gem i_1) = m.2 (gem i_1);  A : Fin 6
      --> ⊢ (∀ (k : Fin 12), gem k = A → k = i ∨ k = j) ∨ m.1 A = m.2 A
      rw [or_iff_not_imp_right]; rintro n k rfl; /-> k : Fin 12;  n : ¬m.1 (gem k) = m.2 (gem k)  ⊢ k = i ∨ k = j -/ exact (h k).resolve_right n
    simp only [e, prod_mul_distrib, Equiv.arrowProdEquivProdArrow_symm_apply]; /-> ⊢ … * (… * ∏ A, if fr i j A ∨ m.1 A = m.2 A then 1 else 0) = (((∏ A, c A (m.1 A)) * ∏ A, c A (m.2 A)) * ∏ A, if fr i j A ∨ m.1 A = m.2 A then 1 else 0) * F (m.1 (gem i)) (m.2 (gem i)) (m.1 (gem j)) (m.2 (gem j)) -/ ring
  --> ⊢ (if gem i = gem j then ∑ x, (c (gem i) x.1 * c (gem i) x.2 * if fr i j (gem i) ∨ x.1 = x.2 then 1 else 0) * F x.1 x.2 x.1 x.2 else ∑ x, ∑ y, (c (gem i) x.1 * c (gem i) x.2 * if fr i j (gem i) ∨ x.1 = x.2 then 1 else 0) * (c (gem j) y.1 * c (gem j) y.2 * if fr i j (gem j) ∨ y.1 = y.2 then 1 else 0) * F x.1 x.2 y.1 y.2) = …
  · by_cases e : gem i = gem j <;> simp [fr, e, Fintype.sum_prod_type, sq]

def apsg (c : Fin 6 → Fin r → ℝ) (T : Fin 6 × Fin r → Fin 6 × Fin r → Fin 6 × Fin r → Fin 6 × Fin r → ℝ) : ℝ :=
  ∑ A, ∑ B, if A = B then ∑ a, ∑ b, c A a * c A b * T (A, a) (A, b) (B, a) (B, b)
    else ∑ a, ∑ b, c A a ^ 2 * c B b ^ 2 * (2 * T (A, a) (A, a) (B, b) (B, b) - T (A, a) (B, b) (B, b) (A, a))

lemma apsg_sum (c : Fin 6 → Fin r → ℝ) (hc : ∀ A, ∑ a, c A a ^ 2 = 1) (T) :
    ∑ m : (Fin 6 → Fin r) × (Fin 6 → Fin r), (∏ A, c A (m.1 A)) * (∏ A, c A (m.2 A)) * ∑ q, eps q * Mx T (um m.1) (um m.2 ∘ q) = 2 * apsg c T := by
  let Z (A B : Fin 6) (s : ℝ) := if A = B then ∑ a, ∑ b, c A a * c A b * (T (A, a) (A, b) (B, a) (B, b) - s * T (A, a) (B, b) (B, a) (A, b))
    else ∑ a, ∑ b, c A a ^ 2 * c B b ^ 2 * (T (A, a) (A, a) (B, b) (B, b) - s * T (A, a) (B, b) (B, b) (A, a))
  trans ∑ i : Fin 12, ∑ j, if i = j then 0 else Z (gem i) (gem j) (if spin i = spin j then 1 else 0)
  --> ⊢ … = ∑ i, ∑ j, if i = j then 0 else Z (gem i) (gem j) (if spin i = spin j then 1 else 0)
  · have e (m n : Fin 6 → Fin r) : ∑ q, eps q * Mx T (um m) (um n ∘ q) = ∑ i, ∑ j, if i = j then 0 else
        (T (um m i) (um n i) (um m j) (um n j) - (if spin i = spin j then 1 else 0) * T (um m i) (um n j) (um m j) (um n i)) * RR i j (um m) (um n) := by
      simp only [Mx, mul_sum]; rw [sum_comm]; refine sum_congr rfl fun i _ => ?_
      --> i : Fin 12;  x✝ : i ∈ univ
      --> ⊢ (∑ x, ∑ i_1, eps x * if i = i_1 then 0 else T (um m i) ((um n ∘ ⇑x) i) (um m i_1) ((um n ∘ ⇑x) i_1) * RR i i_1 (um m) (um n ∘ ⇑x)) = …
      rw [sum_comm]; refine sum_congr rfl fun j _ => ?_
      --> j : Fin 12;  x✝ : j ∈ univ
      --> ⊢ (∑ x, eps x * if i = j then 0 else T (um m i) ((um n ∘ ⇑x) i) (um m j) ((um n ∘ ⇑x) j) * RR i j (um m) (um n ∘ ⇑x)) = …
      by_cases h : i = j; /-> h : i = j -/ simp only [if_pos h, mul_zero, sum_const_zero]
      --> h : ¬i = j
      simp only [if_neg h]; /-> ⊢ ∑ x, eps x * (… * RR i j (um m) (um n ∘ ⇑x)) = … -/ exact two_perms h m n fun a b => T (um m i) (um n a) (um m j) (um n b)
    simp only [e]; simp only [mul_sum]; rw [sum_comm]; refine sum_congr rfl fun i _ => ?_
    --> i : Fin 12;  x✝ : i ∈ univ
    --> ⊢ (∑ x, ∑ i_1, ((∏ A, c A (x.1 A)) * ∏ A, c A (x.2 A)) * if i = i_1 then 0 else (T (um x.1 i) (um x.2 i) (um x.1 i_1) (um x.2 i_1) - (if spin i = spin i_1 then 1 else 0) * T (um x.1 i) (um x.2 i_1) (um x.1 i_1) (um x.2 i)) * RR i i_1 (um x.1) (um x.2)) = …
    rw [sum_comm]; refine sum_congr rfl fun j _ => ?_
    --> j : Fin 12;  x✝ : j ∈ univ
    --> ⊢ (∑ x, … * if i = j then 0 else (T (um x.1 i) (um x.2 i) (um x.1 j) (um x.2 j) - (if spin i = spin j then 1 else 0) * T (um x.1 i) (um x.2 j) (um x.1 j) (um x.2 i)) * RR i j (um x.1) (um x.2)) = …
    by_cases h : i = j; simp only [if_pos h, mul_zero, sum_const_zero]
    --> h : ¬i = j
    simp only [if_neg h]
    --> ⊢ ∑ x, … * (… * RR i j (um x.1) (um x.2)) = …
    exact marg2 c hc h fun a b a' b' => T (gem i, a) (gem i, b) (gem j, a') (gem j, b') - (if spin i = spin j then 1 else 0) * T (gem i, a) (gem j, b') (gem j, a') (gem i, b)
  --> ⊢ (∑ i, ∑ j, if i = j then 0 else Z (gem i) (gem j) (if spin i = spin j then 1 else 0)) = 2 * apsg c T
  have bij : Function.Bijective fun k => (gem k, spin k) := by decide
  trans ∑ i : Fin 6 × Fin 2, ∑ j, if i = j then 0 else Z i.1 j.1 (if i.2 = j.2 then 1 else 0)
  --> ⊢ … = ∑ i, ∑ j, if i = j then 0 else Z i.1 j.1 (if i.2 = j.2 then 1 else 0)
  · exact Fintype.sum_bijective _ bij _ _ fun i => Fintype.sum_bijective _ bij _ _ fun j => if_congr bij.1.eq_iff.symm rfl rfl
  --> ⊢ (∑ i, ∑ j, if i = j then 0 else Z i.1 j.1 (if i.2 = j.2 then 1 else 0)) = 2 * apsg c T
  rw [apsg, Fintype.sum_prod_type, mul_sum]; refine sum_congr rfl fun A _ => ?_
  --> A : Fin 6;  x✝ : A ∈ univ
  --> ⊢ (∑ y, ∑ j, if (A, y) = j then 0 else Z (A, y).1 j.1 (if (A, y).2 = j.2 then 1 else 0)) = 2 * ∑ B, if A = B then ∑ a, ∑ b, c A a * c A b * T (A, a) (A, b) (B, a) (B, b) else ∑ a, ∑ b, c A a ^ 2 * c B b ^ 2 * (2 * T (A, a) (A, a) (B, b) (B, b) - T (A, a) (B, b) (B, b) (A, a))
  rw [sum_comm, Fintype.sum_prod_type, mul_sum]; refine sum_congr rfl fun B _ => ?_
  --> B : Fin 6;  x✝ : B ∈ univ
  --> ⊢ (∑ y, ∑ x, if (A, x) = (B, y) then 0 else Z (A, x).1 (B, y).1 (if (A, x).2 = (B, y).2 then 1 else 0)) = 2 * …
  by_cases h : A = B <;> simp [Z, h, mul_sub, mul_left_comm _ (2:ℝ), ← mul_sum] <;> ring

theorem upper (c : Fin 6 → Fin r → ℝ) (hc : ∀ A, ∑ a, c A a ^ 2 = 1) (o : Fin 6 × Fin r → V) (ER) (E : ℝ)
    (ho : ∀ p q, ip (o p) (o q) = dl p q)
    (lt : 2 * ∑ A, ∑ a, c A a ^ 2 * (kin (o (A, a)) (o (A, a)) - wf tame_vn (o (A, a)) (o (A, a))) + apsg c ER + nuclearRepulsion nuclei < E)
    (he : ∀ p q r s, HI (fun x : Space × Space => 1 / ‖x.1 - x.2‖ * (o p x.1 * o q x.1 * (o r x.2 * o s x.2))) (ER p q r s)) :
    ∃ ψ, mol.IsState ψ ∧ mol.energy ψ < E := by
  refine trial (A := (Fin 6 → Fin r) × Equiv.Perm (Fin 12)) (fun a => (∏ A, c A (a.1 A)) * eps a.2) (fun a => um a.1 ∘ a.2) o ER E ho he ?_ ?_
  --> ⊢ Pauli 6 fun x => ∑ a, (∏ A, c A (a.1 A)) * eps a.2 * ∏ k, (o ((um a.1 ∘ ⇑a.2) k)) (x k)
  · intro i j ne s x
    --> i j : Fin 12;  ne : i ≠ j;  s : ↑i < 6 ↔ ↑j < 6;  x : Fin 12 → Space
    --> ⊢ (fun x => …) (x ∘ ⇑(Equiv.swap i j)) = -(fun x => ∑ a, (∏ A, c A (a.1 A)) * eps a.2 * ∏ k, (o ((um a.1 ∘ ⇑a.2) k)) (x k)) x
    dsimp only; rw [← sum_neg_distrib]
    --> ⊢ ∑ a, (∏ A, c A (a.1 A)) * eps a.2 * ∏ k, (o ((um a.1 ∘ ⇑a.2) k)) ((x ∘ ⇑(Equiv.swap i j)) k) = ∑ x_1, -((∏ A, c A (x_1.1 A)) * eps x_1.2 * ∏ k, (o ((um x_1.1 ∘ ⇑x_1.2) k)) (x k))
    refine Fintype.sum_equiv ((Equiv.refl _).prodCongr (Equiv.mulRight (Equiv.swap i j))) _ _ fun ⟨m, q⟩ => ?_
    --> x✝ : (Fin 6 → Fin r) × Equiv.Perm (Fin 12);  m : Fin 6 → Fin r;  q : Equiv.Perm (Fin 12)  ⊢ (long)
    have e : (∀ k, spin ((q * Equiv.swap i j) k) = spin k) ↔ ∀ k, spin (q k) = spin k := (Equiv.swap i j).forall_congr fun k => by rw [spin_swap ((spin_eq _ _).2 s)]; /-> k : Fin 12  ⊢ spin ((q * Equiv.swap i j) k) = spin k ↔ spin (q ((Equiv.swap i j) k)) = spin k -/ rfl
    have e2 : eps (q * Equiv.swap i j) = -eps q := by simp only [eps, e, sgn_mul, sgn_swap ne]; /-> ⊢ (if ∀ (k : Fin 12), spin (q k) = spin k then sgn q * -1 else 0) = -if ∀ (k : Fin 12), spin (q k) = spin k then sgn q else 0 -/ split_ifs <;> ring
    rw [← Equiv.prod_comp (Equiv.swap i j)]; simp [e2]
  --> ⊢ ∑ a, (∏ A, c A (a.1.1 A)) * eps a.1.2 * ((∏ A, c A (a.2.1 A)) * eps a.2.2) * Mx (fun p q r_1 s => ER p q r_1 s / 2 + ((kin (o p)) (o q) - ((wf tame_vn) (o p)) (o q) + (nuclearRepulsion nuclei - E) / 12 * dl p q) * dl r_1 s / 11) (um a.1.1 ∘ ⇑a.1.2) (um a.2.1 ∘ ⇑a.2.2) < 0
  have H (T) : ∑ a : ((Fin 6 → Fin r) × Equiv.Perm (Fin 12)) × (Fin 6 → Fin r) × Equiv.Perm (Fin 12), (∏ A, c A (a.1.1 A)) * eps a.1.2 * ((∏ A, c A (a.2.1 A)) * eps a.2.2) *
      Mx T (um a.1.1 ∘ a.1.2) (um a.2.1 ∘ a.2.2) = (∑ p, eps p ^ 2) * (2 * apsg c T) := by
    rw [← apsg_sum c hc, mul_sum]; simp only [mul_left_comm (∑ p, eps p ^ 2), ← antisym, Fintype.sum_prod_type]
    --> ⊢ ∑ x, ∑ x_1, ∑ x_2, ∑ x_3, (∏ x_4, c x_4 (x x_4)) * eps x_1 * ((∏ x, c x (x_2 x)) * eps x_3) * Mx T (um x ∘ ⇑x_1) (um x_2 ∘ ⇑x_3) = ∑ x, ∑ x_1, ((∏ x_2, c x_2 (x x_2)) * ∏ x, c x (x_1 x)) * ∑ x_2, ∑ x_3, eps x_2 * eps x_3 * Mx T (um x ∘ ⇑x_2) (um x_1 ∘ ⇑x_3)
    refine sum_congr rfl fun m _ => ?_
    --> m : Fin 6 → Fin r;  x✝ : m ∈ univ
    --> ⊢ ∑ x, ∑ x_1, ∑ x_2, (∏ x, c x (m x)) * eps x * ((∏ x, c x (x_1 x)) * eps x_2) * Mx T (um m ∘ ⇑x) (um x_1 ∘ ⇑x_2) = ∑ x, ((∏ x, c x (m x)) * ∏ x_1, c x_1 (x x_1)) * ∑ x_1, ∑ x_2, eps x_1 * eps x_2 * Mx T (um m ∘ ⇑x_1) (um x ∘ ⇑x_2)
    rw [sum_comm]; simp only [mul_sum]; /-> ⊢ ∑ y, ∑ x, ∑ x_1, (∏ x, c x (m x)) * eps x * ((∏ x, c x (y x)) * eps x_1) * Mx T (um m ∘ ⇑x) (um y ∘ ⇑x_1) = ∑ x, ∑ x_1, ∑ i, ((∏ x, c x (m x)) * ∏ x_2, c x_2 (x x_2)) * (eps x_1 * eps i * Mx T (um m ∘ ⇑x_1) (um x ∘ ⇑i)) -/ exact sum_congr rfl fun n _ => sum_congr rfl fun p _ => sum_congr rfl fun q _ => by ring
  refine (H _).trans_lt (mul_neg_of_pos_of_neg (sum_pos' (fun _ _ => sq_nonneg _) ⟨1, mem_univ _, by simp [eps, sgn]⟩) ?_)
  --> ⊢ (2 * apsg c fun p q r_1 s => …) < 0
  have L (h : Fin 6 × Fin r → Fin 6 × Fin r → ℝ) : apsg c (fun p q r s => ER p q r s / 2 + h p q * dl r s / 11) = apsg c ER / 2 + ∑ A, ∑ a, c A a ^ 2 * h (A, a) (A, a) := by
    rw [apsg, apsg, sum_div, ← sum_add_distrib]; refine sum_congr rfl fun A _ => ?_
    --> A : Fin 6;  x✝ : A ∈ univ  ⊢ (long)
    have k (y : ℝ) : y = ∑ B, if A = B then y / 11 else 2 * y / 11 * ∑ b, c B b ^ 2 := by simp [hc, sum_ite, filter_ne, filter_eq]; /-> ⊢ y = y / 11 + 5 * (2 * y / 11) -/ ring
    rw [k (∑ a, c A a ^ 2 * _), sum_div, ← sum_add_distrib]; refine sum_congr rfl fun B _ => ?_
    --> B : Fin 6;  x✝ : B ∈ univ  ⊢ (long)
    split_ifs with e
    --> e : A = B
    --> ⊢ ∑ a, ∑ b, c A a * c A b * (ER (A, a) (A, b) (B, a) (B, b) / 2 + h (A, a) (A, b) * dl (B, a) (B, b) / 11) = (∑ a, ∑ b, c A a * c A b * ER (A, a) (A, b) (B, a) (B, b)) / 2 + (∑ a, c A a ^ 2 * h (A, a) (A, a)) / 11
    · simp [mul_add, sum_add_distrib, dl, ite_div, sum_div, mul_div_assoc, sq]
    --> e : ¬A = B
    --> ⊢ ∑ a, ∑ b, c A a ^ 2 * c B b ^ 2 * (2 * (ER (A, a) (A, a) (B, b) (B, b) / 2 + h (A, a) (A, a) * dl (B, b) (B, b) / 11) - (ER (A, a) (B, b) (B, b) (A, a) / 2 + h (A, a) (B, b) * dl (B, b) (A, a) / 11)) = (∑ a, ∑ b, c A a ^ 2 * c B b ^ 2 * (2 * ER (A, a) (A, a) (B, b) (B, b) - ER (A, a) (B, b) (B, b) (A, a))) / 2 + (2 * ∑ a, c A a ^ 2 * h (A, a) (A, a)) / 11 * ∑ b, c B b ^ 2
    · rw [mul_sum _ _ (2:ℝ), sum_div, sum_div, sum_mul_sum]; simp only [sum_div, ← sum_add_distrib]
      --> ⊢ … = ∑ x, ∑ x_1, (c A x ^ 2 * c B x_1 ^ 2 * (2 * ER (A, x) (A, x) (B, x_1) (B, x_1) - ER (A, x) (B, x_1) (B, x_1) (A, x)) / 2 + 2 * (c A x ^ 2 * h (A, x) (A, x)) / 11 * c B x_1 ^ 2)
      exact sum_congr rfl fun a _ => sum_congr rfl fun b _ => by simp [dl, Ne.symm e]; /-> a : Fin r;  x✝¹ : a ∈ univ;  b : Fin r;  x✝ : b ∈ univ  ⊢ c A a ^ 2 * c B b ^ 2 * (2 * (ER (A, a) (A, a) (B, b) (B, b) / 2 + h (A, a) (A, a) / 11) - ER (A, a) (B, b) (B, b) (A, a) / 2) = c A a ^ 2 * c B b ^ 2 * (2 * ER (A, a) (A, a) (B, b) (B, b) - ER (A, a) (B, b) (B, b) (A, a)) / 2 + 2 * (c A a ^ 2 * h (A, a) (A, a)) / 11 * c B b ^ 2 -/ ring
  rw [L]; simp only [dl, if_true, mul_one, mul_add, sum_add_distrib, ← sum_mul, hc, sum_const, card_univ, Fintype.card_fin, nsmul_eq_mul]
  --> ⊢ 2 * (apsg c ER / 2) + (2 * ∑ x, ∑ x_1, c x x_1 ^ 2 * ((kin (o (x, x_1))) (o (x, x_1)) - ((wf tame_vn) (o (x, x_1))) (o (x, x_1))) + 2 * (↑6 * ((nuclearRepulsion nuclei - E) / 12))) < 0
  push_cast; /-> ⊢ 2 * (apsg c ER / 2) + (… + 2 * (6 * …)) < 0 -/ linarith
end

end Q
end

noncomputable section
open Real MeasureTheory Finset Numerics
namespace Q

lemma scg {ι : Type*} {s : Finset ι} {f g : ι → ℝ} (h : ∀ a ∈ s, f a = g a) : ∑ a ∈ s, f a = ∑ a ∈ s, g a := sum_congr rfl h
macro "scongr" : tactic => `(tactic| repeat ((with_reducible apply scg); intro _ _))
macro "smerge" : tactic => `(tactic| simp only [Finset.mul_sum, Finset.sum_mul, Finset.sum_div, ← Finset.sum_add_distrib, ← Finset.sum_sub_distrib, ← Finset.sum_neg_distrib])
macro "sring" : tactic => `(tactic| ((try smerge); scongr; ring))
open Lean in
macro "fct% " F:ident n:num : term => do
  let mut t : Term := F
  for _ in [0:n.getNat] do t ← `(And.right $t)
  `(And.left $t)
lemma rcg {A : Type*} [AddCommMonoid A] {n} {f g : ℕ → A} (h : ∀ a < n, f a = g a) : ∑ a ∈ range n, f a = ∑ a ∈ range n, g a := sum_congr rfl fun a k => h a (mem_range.1 k)
lemma rle {n} {f g : ℕ → ℝ} (h : ∀ a < n, f a ≤ g a) : ∑ a ∈ range n, f a ≤ ∑ a ∈ range n, g a := sum_le_sum fun a k => h a (mem_range.1 k)

def gP (a : ℕ) : Space := !₂[gx a 0, gx a 1, gx a 2]
def RA (A : ℕ) : Space := !₂[nR A 0, nR A 1, nR A 2]
def pP (a b : ℕ) : Space := !₂[px a b 0, px a b 1, px a b 2]
lemma d3 (x y z a b c : ℝ) : ‖(!₂[x, y, z] : Space) - !₂[a, b, c]‖ ^ 2 = sq3 (x - a) (y - b) (z - c) := by rw [nsq]; simp [sq3, sq]
lemma nrad_eq : nrad = rad := rfl
lemma gS_pos (a) : 0 < gS a := by unfold gS; /-> ⊢ 0 < if 0 < gsd a then gsd a else 1 -/ split_ifs <;> simp [*]
lemma gq_pos (a) : 0 < gq a := by have := gS_pos a; unfold gq PI; /-> this : 0 < gS a  ⊢ 0 < √√(2 * π * gS a) ^ 3 -/ positivity
lemma ps_pos (a b) : 0 < ps a b := by have := gS_pos a; have := gS_pos b; unfold ps; /-> this✝ : 0 < gS a;  this : 0 < gS b  ⊢ 0 < gS a * gS b / (gS a + gS b) -/ positivity
lemma F0_eq (x) : F0 x = boys 0 x := by
  unfold F0; split_ifs with h; /-> h : x < 1e-3  ⊢ boys 0 x = boys 0 x -/ rfl
  --> h : ¬x < 1e-3  ⊢ √(PI / x) / 2 * erf √x = boys 0 x
  have p : 0 < x := by linarith
  have := intervalIntegral.mul_integral_comp_mul_left (a := 0) (b := 1) (c := √x) (f := fun r => exp (-r ^ 2))
  --> this : √x * ∫ (x_1 : ℝ) in 0..1, rexp (-(√x * x_1) ^ 2) = ∫ (x : ℝ) in √x * 0..√x * 1, rexp (-x ^ 2)
  rw [mul_zero, mul_one] at this
  --> this : √x * ∫ (x_1 : ℝ) in 0..1, rexp (-(√x * x_1) ^ 2) = ∫ (x : ℝ) in 0..√x, rexp (-x ^ 2)
  rw [Numerics.erf, ← this, PI, sqrt_div pi_pos.le, boys]; simp [mul_pow, p.le]; /-> ⊢ √π / √x / 2 * (2 / √π * (√x * ∫ (x_1 : ℝ) in 0..1, rexp (-(x * x_1 ^ 2)))) = ∫ (t : ℝ) in 0..1, rexp (-(x * t ^ 2)) -/ field_simp
lemma ncoul_eq : ncoul = coul := by ext; rw [ncoul, F0_eq]; /-> x✝¹ x✝ : ℝ  ⊢ 2 / √(PI * x✝¹) * boys 0 (x✝ / x✝¹) = coul x✝¹ x✝ -/ rfl
def χ (a : ℕ) : V := gq a • gs (gS a) (gP a)
lemma χ_apply (a x) : χ a x = gq a * nd (gS a) (gP a) x := by simp [χ, gs_apply (gS_pos a)]
lemma dab_eq (a b) : dab a b = ‖gP a - gP b‖ ^ 2 := (d3 ..).symm
lemma pP_eq (a b) : pP a b = ctr (gS a) (gS b) (gP a) (gP b) := by ext k; /-> k : Fin 3  ⊢ (pP a b).ofLp k = (ctr (gS a) (gS b) (gP a) (gP b)).ofLp k -/ fin_cases k <;> simp [pP, ctr, gP, px] <;> ring
lemma ovl_eq (a b) : ovl a b = gq a * gq b * nd (gS a + gS b) (gP a) (gP b) := by rw [ovl, dab_eq, norm_sub_rev]; /-> ⊢ gq a * gq b * nrad (gS a + gS b) (‖gP b - gP a‖ ^ 2) = gq a * gq b * nd (gS a + gS b) (gP a) (gP b) -/ rfl
lemma ovl_pos (a b) : 0 < ovl a b := mul_pos (mul_pos (gq_pos a) (gq_pos b)) (rad_pos (add_pos (gS_pos a) (gS_pos b)) _)
lemma χ_mul (a b x) : χ a x * χ b x = ovl a b * nd (ps a b) (pP a b) x := by
  rw [χ_apply, χ_apply, mul_mul_mul_comm, nd_mul (gS_pos a) (gS_pos b), ovl_eq, pP_eq, ps]; /-> ⊢ gq a * gq b * (nd (gS a + gS b) (gP a) (gP b) * nd (gS a * gS b / (gS a + gS b)) (ctr (gS a) (gS b) (gP a) (gP b)) x) = gq a * gq b * nd (gS a + gS b) (gP a) (gP b) * nd (gS a * gS b / (gS a + gS b)) (ctr (gS a) (gS b) (gP a) (gP b)) x -/ ring
lemma ip_χ (a b) : ip (χ a) (χ b) = ovl a b := by simp [χ, ip_gs (gS_pos a) (gS_pos b), ovl_eq]; /-> ⊢ gq b * (gq a * nd (gS a + gS b) (gP a) (gP b)) = gq a * gq b * nd (gS a + gS b) (gP a) (gP b) -/ ring
lemma kin_χ (a b) : kin (χ a) (χ b) = kinv a b := by simp [χ, kin_gs (gS_pos a) (gS_pos b), ovl_eq, kinv, dab_eq]; /-> ⊢ gq b * (gq a * (nd (gS a + gS b) (gP a) (gP b) * ((3 - 2 * ‖gP a - gP b‖ ^ 2 / (gS a + gS b)) / (gS a + gS b)))) = gq a * gq b * nd (gS a + gS b) (gP a) (gP b) * ((3 - 2 * ‖gP a - gP b‖ ^ 2 / (gS a + gS b)) / (gS a + gS b)) -/ ring
lemma ovl_comm (a b) : ovl a b = ovl b a := by rw [← ip_χ, ← ip_χ, ip_comm]
lemma ps_comm (a b) : ps a b = ps b a := by unfold ps; /-> ⊢ gS a * gS b / (gS a + gS b) = gS b * gS a / (gS b + gS a) -/ ring
lemma pP_comm (a b) : pP a b = pP b a := by simp only [pP, px, add_comm]
lemma dco_comm (a b) : dco a b = dco b a := by rw [dco, dco, dab_eq, dab_eq, norm_sub_rev, add_comm, mul_comm (gq a)]
lemma dual_χ {ι : Type} (S : Finset ι) (n : ι → ℕ) (y : ι → ℝ) (f : V) :
    2 * ∑ a ∈ S, y a * ip (χ (n a)) f ≤ kin f f + ∑ a ∈ S, ∑ b ∈ S, y a * dco (n a) (n b) * y b := by
  convert duality S (fun a => gS (n a)) (fun a => y a * gq (n a)) (fun a => gP (n a)) (fun _ _ => gS_pos _) f using 3
  --> x✝ : ι;  a✝ : x✝ ∈ S
  --> ⊢ y x✝ * (ip (χ (n x✝))) f = y x✝ * gq (n x✝) * (ip (gs (gS (n x✝)) (gP (n x✝)))) f
  · simp [χ, mul_assoc]
  --> x✝ : ι;  a✝ : x✝ ∈ S
  --> ⊢ ∑ b ∈ S, y x✝ * dco (n x✝) (n b) * y b = ∑ b ∈ S, y x✝ * gq (n x✝) * (y b * gq (n b)) * (coul (gS (n x✝) + gS (n b)) (‖gP (n x✝) - gP (n b)‖ ^ 2) / (2 * π))
  · scongr; rw [dco, ncoul_eq, dab_eq, PI]; /-> a✝ : a✝¹ ∈ S  ⊢ y x✝ * (gq (n x✝) * gq (n a✝¹) * (coul (gS (n x✝) + gS (n a✝¹)) (‖gP (n x✝) - gP (n a✝¹)‖ ^ 2) / (2 * π))) * y a✝¹ = y x✝ * gq (n x✝) * (y a✝¹ * gq (n a✝¹)) * (coul (gS (n x✝) + gS (n a✝¹)) (‖gP (n x✝) - gP (n a✝¹)‖ ^ 2) / (2 * π)) -/ ring
lemma Avg.χ1 {K k} (h : Avg K k) (a b A) : HI (fun x => K ‖x - RA A‖ * (χ a x * χ b x)) (ovl a b * k (ps a b) (dn a b A)) :=
  ((h.one (ps_pos a b) (pP a b) (RA A)).mul (ovl a b)).cg (fun x => by rw [χ_mul]; ring) (by rw [pP, RA, d3, dn])
def eri (k : ℝ → ℝ → ℝ) (a b c d : ℕ) : ℝ := ovl a b * ovl c d * k (ps a b + ps c d) (‖pP a b - pP c d‖ ^ 2)
lemma eri_s1 (k a b c d) : eri k a b c d = eri k b a c d := by rw [eri, ovl_comm, ps_comm, pP_comm]; /-> ⊢ ovl b a * ovl c d * k (ps b a + ps c d) (‖pP b a - pP c d‖ ^ 2) = eri k b a c d -/ rfl
lemma eri_s2 (k a b c d) : eri k a b c d = eri k c d a b := by rw [eri, mul_comm (ovl a b), add_comm, norm_sub_rev]; /-> ⊢ ovl c d * ovl a b * k (ps c d + ps a b) (‖pP c d - pP a b‖ ^ 2) = eri k c d a b -/ rfl
lemma eri_s3 (k a b c d) : eri k a b c d = eri k a b d c := by rw [eri_s2, eri_s1, eri_s2]
lemma Avg.χ2 {K k} (h : Avg K k) (a b c d) : HI (fun x : Space × Space => K ‖x.1 - x.2‖ * (χ a x.1 * χ b x.1 * (χ c x.2 * χ d x.2))) (eri k a b c d) :=
  ((h.two (ps_pos a b) (ps_pos c d) (pP a b) (pP c d)).mul (ovl a b * ovl c d)).cg (fun x => by rw [χ_mul, χ_mul]; ring) rfl

lemma wc_pos (m) : 0 < wc m := exp_pos _
lemma ws_pos (m) : 0 < ws m := exp_pos _
lemma qq_nn (A) : 0 ≤ qq A := abs_nonneg _
lemma nZ_pos (A) : 0 < nZ A := by unfold nZ; positivity
def Wk (r : ℝ) : ℝ := Wav 0 (r ^ 2)
lemma Wav0 (d) : Wav 0 d = ∑ m ∈ range 3, wc m * rad (ws m) d := by simp only [Wav, add_zero, nrad_eq]
lemma Wav_nn (d) : 0 ≤ Wav 0 d := Wav0 d ▸ sum_nonneg fun m _ => (mul_pos (wc_pos m) (rad_pos (ws_pos m) _)).le
lemma Wav_anti {d e : ℝ} (h : d ≤ e) : Wav 0 e ≤ Wav 0 d := by
  rw [Wav0, Wav0]; refine rle fun m _ => ?_; have := wc_pos m; have := ws_pos m; unfold rad; /-> m : ℕ;  x✝ : m < 3;  this✝ : 0 < wc m;  this : 0 < ws m  ⊢ wc m * (rexp (-e / ws m) / √(π * ws m) ^ 3) ≤ wc m * (rexp (-d / ws m) / √(π * ws m) ^ 3) -/ gcongr
lemma avg_W : Avg Wk Wav := ⟨by unfold Wk Wav nrad; fun_prop, fun s hs P =>
  (HI.sum fun m _ => ((avg_rad (ws_pos m)).2 s hs P).mul (wc m)).cg (fun x => by rw [Wk, Wav0]; sring) rfl⟩
lemma tame_W (R : Space) : Tame fun x => Wk ‖x - R‖ :=
  tame_bd (avg_W.1.comp (by fun_prop)) (Wav 0 0) fun _ => (Real.norm_of_nonneg (Wav_nn _)).trans_le (Wav_anti (sq_nonneg _))
def vA (A : ℕ) (x : Space) : ℝ := nZ A * (1 / ‖x - RA A‖) - qq A * Wk ‖x - RA A‖
lemma tame_A (A) : Tame (vA A) := (tame_coul _).lin (tame_W _) _ _
def vv (x : Space) : ℝ := ∑ A ∈ range 6, vA A x
lemma vv_hi (f g : V) : HI (fun x => vv x * (f x * g x)) (∑ A ∈ range 6, wf (tame_A A) f g) :=
  (HI.sum fun A _ => wf_hi (tame_A A) f g).cg (fun _ => sum_mul _ _ _) rfl
lemma tame_v : Tame vv := fun f g => (vv_hi f g).1
lemma wv_eq (f g) : wf tame_v f g = ∑ A ∈ range 6, wf (tame_A A) f g := (wf_hi _ f g).2.symm.trans (vv_hi f g).2
lemma wv_χ (a b) : wf tame_v (χ a) (χ b) = pot a b := by
  rw [wv_eq]; refine rcg fun A _ => (wf_hi _ _ _).2.symm.trans ?_
  --> A : ℕ;  x✝ : A < 6
  --> ⊢ ∫ (x : Space), (fun x => vA A x * ((χ a) x * (χ b) x)) x = ovl a b * (nZ A * ncoul (ps a b) (dn a b A) - qq A * Wav (ps a b) (dn a b A))
  exact ((((avg_coul.χ1 a b A).mul (nZ A)).sub ((avg_W.χ1 a b A).mul (qq A))).cg (fun x => by rw [vA]; ring) (by rw [ncoul_eq]; ring)).2

lemma Ff_err (x) : |Ff x - boys 0 x| ≤ 1e-25 := by
  unfold Ff; extract_lets i u
  --> i : ℕ;  u : ℝ
  --> ⊢ |(if |u| < 4e-3 then bt i 0 + u * (bt i 1 + u * (bt i 2 + u * (bt i 3 + u * (bt i 4 + u * (bt i 5 + u * (bt i 6 + u * (bt i 7 + u * bt i 8))))))) else F0 x) - boys 0 x| ≤ 1e-25
  split_ifs with h
  swap; rw [F0_eq]; /-> h : ¬|u| < 4e-3  ⊢ |boys 0 x - boys 0 x| ≤ 1e-25 -/ norm_num
  --> h : |u| < 4e-3  ⊢ |… - boys 0 x| ≤ 1e-25
  have hx : x = bnode i - u := by simp [u]
  have n0 : 0 ≤ bnode i := by unfold bnode; /-> ⊢ 0 ≤ ↑i / 128 -/ positivity
  clear_value u i
  have := intervalIntegral.norm_integral_le_of_norm_le_const (a := 0) (b := 1) (C := 1e-25)
    (f := fun t : ℝ => ∑ n ∈ range 9, u ^ n / n.factorial * (t ^ (2 * n) * exp (-bnode i * t ^ 2)) - t ^ (2 * 0) * exp (-x * t ^ 2)) (fun t ht => by
      --> t : ℝ;  ht : t ∈ Set.uIoc 0 1
      --> ⊢ ‖∑ n ∈ range 9, u ^ n / ↑n.factorial * (t ^ (2 * n) * rexp (-bnode i * t ^ 2)) - t ^ (2 * 0) * rexp (-x * t ^ 2)‖ ≤ 1e-25
      rw [Set.uIoc_of_le zero_le_one] at ht
      --> ht : t ∈ Set.Ioc 0 1
      have a : |u * t ^ 2| ≤ 0.004 := by rw [abs_mul, abs_sq]; /-> ⊢ |u| * t ^ 2 ≤ 4e-3 -/ exact (mul_le_of_le_one_right (abs_nonneg _) (pow_le_one₀ ht.1.le ht.2)).trans h.le
      have b := Real.exp_bound (x := u * t ^ 2) (by linarith) (n := 9) (by norm_num)
      --> b : |rexp (u * t ^ 2) - ∑ m ∈ range 9, (u * t ^ 2) ^ m / ↑m.factorial| ≤ |u * t ^ 2| ^ 9 * (↑(Nat.succ 9) / (↑(Nat.factorial 9) * ↑9))
      grw [a] at b
      --> b : … ≤ 4e-3 ^ 9 * …
      have c : |exp (-bnode i * t ^ 2)| ≤ 1 := by simp; /-> ⊢ 0 ≤ bnode i * t ^ 2 -/ positivity
      have d := mul_le_mul c b (abs_nonneg _) zero_le_one
      --> d : |rexp (-bnode i * t ^ 2)| * |rexp (u * t ^ 2) - ∑ m ∈ range 9, (u * t ^ 2) ^ m / ↑m.factorial| ≤ 1 * (4e-3 ^ 9 * (↑(Nat.succ 9) / (↑(Nat.factorial 9) * ↑9)))
      rw [abs_sub_comm, ← abs_mul, mul_sub, ← exp_add] at d
      --> d : |rexp (-bnode i * t ^ 2) * … - rexp (-bnode i * t ^ 2 + u * t ^ 2)| ≤ …
      refine le_trans (le_of_eq (congrArg abs ?_)) (d.trans (by norm_num [Nat.factorial]))
      --> ⊢ … = rexp (-bnode i * t ^ 2) * ∑ m ∈ range 9, (u * t ^ 2) ^ m / ↑m.factorial - rexp (-bnode i * t ^ 2 + u * t ^ 2)
      congr 1; sring; rw [hx]; /-> ⊢ t ^ (2 * 0) * rexp (-(bnode i - u) * t ^ 2) = rexp (-bnode i * t ^ 2 + u * t ^ 2) -/ ring_nf)
  --> this : ‖∫ (x_1 : ℝ) in 0..1, ∑ n ∈ range 9, u ^ n / ↑n.factorial * (x_1 ^ (2 * n) * rexp (-bnode i * x_1 ^ 2)) - x_1 ^ (2 * 0) * rexp (-x * x_1 ^ 2)‖ ≤ 1e-25 * |1 - 0|
  rw [intervalIntegral.integral_sub, intervalIntegral.integral_finset_sum] at this
  · simp only [intervalIntegral.integral_const_mul, ← boys.eq_1] at this
    --> this : ‖∑ x ∈ range 9, u ^ x / ↑x.factorial * boys x (bnode i) - boys 0 x‖ ≤ 1e-25 * |1 - 0|
    refine le_trans (le_of_eq (congrArg abs ?_)) (this.trans (by norm_num))
    --> ⊢ … = ∑ x ∈ range 9, u ^ x / ↑x.factorial * boys x (bnode i) - boys 0 x
    simp only [bt, sum_range_succ, sum_range_zero]; ring
  --> ⊢ ∀ i_1 ∈ range 9, IntervalIntegrable (fun x => u ^ i_1 / ↑i_1.factorial * (x ^ (2 * i_1) * rexp (-bnode i * x ^ 2))) volume 0 1
  all_goals intros; exact Continuous.intervalIntegrable (by fun_prop) _ _

lemma taylor_eq (A) (r d : ℝ) : pol (kn A) (kp A) (d + r) = ∑ j ∈ range 13, tay A j r * d ^ j := by
  simp only [tay, sum_mul]; rw [sum_comm]; refine rcg fun n hn => ?_
  --> n : ℕ;  hn : n < kn A  ⊢ kp A n * (d + r) ^ n = ∑ x ∈ range 13, kb A n x * r ^ (n - x) * d ^ x
  rw [add_pow, sum_subset (range_mono (show n + 1 ≤ 13 by unfold kn at hn; /-> hn : n < if A < 6 then 13 else 8 -/ split_ifs at hn <;> omega))
    fun j _ h => by rw [Nat.choose_eq_zero_of_lt (by simpa using h)]; /-> j : ℕ;  x✝ : j ∈ range 13;  h : j ∉ range (n + 1)  ⊢ d ^ j * r ^ (n - j) * ↑0 = 0 -/ simp]
  --> ⊢ kp A n * ∑ x ∈ range 13, d ^ x * r ^ (n - x) * ↑(n.choose x) = ∑ x ∈ range 13, kb A n x * r ^ (n - x) * d ^ x
  simp only [kb]; /-> ⊢ … = ∑ x ∈ range 13, kp A n * ↑(n.choose x) * r ^ (n - x) * d ^ x -/ sring

variable (F : Facts)
include F
lemma kernel {A} (hA : A < 7) {r : ℝ} (hr : 0 < r) : 0 < kZ A - kq A * (r * Wk r) ∧ 1 ≤ (kZ A - kq A * (r * Wk r)) * pol (kn A) (kp A) r := by
  have q0 : 0 ≤ kq A := by have := qq_nn A; unfold kq; /-> this : 0 ≤ qq A  ⊢ 0 ≤ if A < 6 then qq A else 1 -/ positivity
  have fin {a b c d : ℝ} (h0 : 0 ≤ a) (h : 1 ≤ a * b) (h1 : a ≤ max c 0) (h2 : b ≤ d) : 0 < c ∧ 1 ≤ c * d := by
    have a0 : 0 < a := h0.lt_of_ne (by rintro rfl; /-> h0 : 0 ≤ 0;  h : 1 ≤ 0 * b;  h1 : 0 ≤ max c 0  ⊢ False -/ linarith)
    have b0 : 0 < b := by nlinarith
    have : a ≤ c := by grind
    exact ⟨by linarith, by nlinarith⟩
  have cell (n) : rg n ≤ r ∨ ∃ i < n, rg i ≤ r ∧ r ≤ rg (i + 1) := by
    induction n with
    --> ⊢ rg 0 ≤ r ∨ ∃ i < 0, rg i ≤ r ∧ r ≤ rg (i + 1)
    | zero => left; /-> ⊢ rg 0 ≤ r -/ simp [rg, hr.le]
    --> ih : rg n ≤ r ∨ ∃ i < n, rg i ≤ r ∧ r ≤ rg (i + 1)
    --> ⊢ rg (n + 1) ≤ r ∨ ∃ i < n + 1, rg i ≤ r ∧ r ≤ rg (i + 1)
    | succ n ih => rcases ih with h | ⟨i, a, b⟩; /-> h : rg n ≤ r -/ exacts [(le_total _ _).imp_right fun k => ⟨n, by omega, h, k⟩, .inr ⟨i, by omega, b⟩]
  rcases cell nrg with h | ⟨i, hi, h, h'⟩
  --> h : rg nrg ≤ r
  · obtain ⟨a, b, c⟩ := (fct% F 1) A hA
    --> a : 0 < rg nrg;  b : ∀ j < 12, 0 ≤ tay A (j + 1) (rg nrg)
    --> c : 1 ≤ max (kZ A - kq A * ∑ m ∈ range 3, wc m * nrad (ws m) 0 * ws m / rg nrg) 0 * tay A 0 (rg nrg)
    refine fin (le_max_right _ _) c (max_le_max_right _ ?_) ?_
    --> ⊢ kZ A - kq A * ∑ m ∈ range 3, wc m * nrad (ws m) 0 * ws m / rg nrg ≤ kZ A - kq A * (r * Wk r)
    · gcongr _ - _ * ?_; rw [Wk, Wav0, mul_sum]; refine rle fun m _ => ?_
      --> m : ℕ;  x✝ : m < 3  ⊢ r * (wc m * rad (ws m) (r ^ 2)) ≤ wc m * nrad (ws m) 0 * ws m / rg nrg
      have := wc_pos m; have := ws_pos m
      --> this✝ : 0 < wc m;  this : 0 < ws m
      have e : exp (-r ^ 2 / ws m) ≤ (r ^ 2 / ws m)⁻¹ := by rw [neg_div, exp_neg]; gcongr; /-> ⊢ r ^ 2 / ws m ≤ rexp (r ^ 2 / ws m) -/ linarith [add_one_le_exp (r ^ 2 / ws m)]
      rw [nrad_eq, rad, rad]; grw [e]; simp; field_simp; /-> ⊢ rg nrg ≤ r -/ exact h
    --> ⊢ tay A 0 (rg nrg) ≤ pol (kn A) (kp A) r
    · rw [← sub_add_cancel r (rg nrg), taylor_eq, sum_range_succ']
      --> ⊢ tay A 0 (rg nrg) ≤ ∑ k ∈ range 12, tay A (k + 1) (rg nrg) * (r - rg nrg) ^ (k + 1) + tay A 0 (rg nrg) * (r - rg nrg) ^ 0
      simpa using sum_nonneg fun j hj => mul_nonneg (b j (mem_range.1 hj)) (pow_nonneg (sub_nonneg.2 h) _)
  --> i : ℕ;  hi : i < nrg;  h : rg i ≤ r;  h' : r ≤ rg (i + 1)
  have k := (fct% F 0) i hi A hA
  --> k : 0 < kcell A (rg i) (rg (i + 1) - rg i)
  have r0 : 0 ≤ rg i := by unfold rg; /-> ⊢ 0 ≤ if i = 0 then 0 else |rgd i| -/ positivity
  obtain ⟨d, d0, rfl⟩ : ∃ d, 0 ≤ d ∧ r = d + rg i := ⟨r - rg i, by linarith, by ring⟩
  --> ⊢ 0 < kZ A - kq A * ((d + rg i) * Wk (d + rg i)) ∧ 1 ≤ (kZ A - kq A * ((d + rg i) * Wk (d + rg i))) * pol (kn A) (kp A) (d + rg i)
  have dh : d ≤ rg (i + 1) - rg i := by linarith
  generalize rg (i + 1) - rg i = H at k dh; generalize rg i = x at *
  --> H : ℝ;  dh : d ≤ H;  x : ℝ;  r0 : 0 ≤ x;  hr : 0 < d + x
  --> cell : ∀ (n : ℕ), rg n ≤ d + x ∨ ∃ i < n, rg i ≤ d + x ∧ d + x ≤ rg (i + 1);  h : x ≤ d + x
  --> h' : d + x ≤ rg (i + 1);  k : 0 < kcell A x H
  --> ⊢ 0 < kZ A - kq A * ((d + x) * Wk (d + x)) ∧ 1 ≤ (kZ A - kq A * ((d + x) * Wk (d + x))) * pol (kn A) (kp A) (d + x)
  have lo (z : ℝ) (n : ℕ) : -(|z| * H ^ n) ≤ z * d ^ n := by grw [← dh, ← neg_mul, neg_abs_le]
  have km {a b c e : ℝ} (h : 0 < kmin a b c e H) : 0 ≤ a + b * d ∧ 1 ≤ (a + b * d) * (c + e * d) := by
    rw [kmin, lt_min_iff] at h; /-> h : 0 < a - |b| * H ∧ 0 < a * c - |a * e + b * c| * H - |b * e| * H ^ 2 - 1 -/ exact ⟨by linarith [lo b 1], by linarith [lo (a * e + b * c) 1, lo (b * e) 2]⟩
  refine fin (km k).1 (km k).2 (le_max_of_le_left ?_) ?_
  --> ⊢ kZ A - kq A * x * kW0 x H + -kq A * (kW0 x H - x * kW1 x) * d ≤ kZ A - kq A * ((d + x) * Wk (d + x))
  · have : (d + x) * Wk (d + x) ≤ x * kW0 x H + (kW0 x H - x * kW1 x) * d := by
      rw [Wk, Wav0, kW0, kW1, nrad_eq]; smerge; refine rle fun m _ => ?_
      --> m : ℕ;  x✝ : m < 3
      --> ⊢ (d + x) * (wc m * rad (ws m) ((d + x) ^ 2)) ≤ x * (wc m * rad (ws m) (x ^ 2) * (1 + (2 * x / ws m * H) ^ 2)) + (wc m * rad (ws m) (x ^ 2) * (1 + (2 * x / ws m * H) ^ 2) - x * (wc m * rad (ws m) (x ^ 2) * (2 * x / ws m))) * d
      have := wc_pos m; have p := ws_pos m; have := rad_pos p (x ^ 2)
      --> this✝ : 0 < wc m;  p : 0 < ws m;  this : 0 < rad (ws m) (x ^ 2)
      have y0 : 0 ≤ 2 * x / ws m := by positivity
      have e : rad (ws m) ((d + x) ^ 2) ≤ rad (ws m) (x ^ 2) * (exp (2 * x / ws m * d))⁻¹ := by
        rw [rad, rad, div_mul_eq_mul_div, ← exp_neg, ← exp_add]; gcongr; field_simp; /-> ⊢ -(d + x) ^ 2 ≤ x * (-x + -(d * 2)) -/ nlinarith
      generalize 2 * x / ws m = y at *
      --> y : ℝ;  y0 : 0 ≤ y;  e : rad (ws m) ((d + x) ^ 2) ≤ rad (ws m) (x ^ 2) * (rexp (y * d))⁻¹
      --> ⊢ … ≤ x * (wc m * rad (ws m) (x ^ 2) * (1 + (y * H) ^ 2)) + (wc m * rad (ws m) (x ^ 2) * (1 + (y * H) ^ 2) - x * (wc m * rad (ws m) (x ^ 2) * y)) * d
      have e2 : (exp (y * d))⁻¹ ≤ 1 + (y * H) ^ 2 - y * d := by
        grw [← add_one_le_exp, ← dh]; field_simp; /-> ⊢ 1 ≤ (y * d + 1) * (1 + y ^ 2 * d ^ 2 - y * d) -/ nlinarith [show 0 ≤ (y * d) ^ 3 by positivity]
      grw [e, e2]; /-> ⊢ (d + x) * (wc m * (rad (ws m) (x ^ 2) * (1 + (y * H) ^ 2 - y * d))) ≤ … -/ nlinarith [show 0 ≤ wc m * rad (ws m) (x ^ 2) * y * d ^ 2 by positivity]
    nlinarith
  --> ⊢ tay A 0 x - ∑ j ∈ range 11, |tay A (j + 2) x| * H ^ (j + 2) + tay A 1 x * d ≤ pol (kn A) (kp A) (d + x)
  · rw [taylor_eq, sum_range_succ' _ 12, sum_range_succ' _ 11]
    --> ⊢ … ≤ ∑ k ∈ range 11, tay A (k + 1 + 1) x * d ^ (k + 1 + 1) + tay A (0 + 1) x * d ^ (0 + 1) + tay A 0 x * d ^ 0
    have := rle (n := 11) fun j _ => lo (tay A (j + 2) x) (j + 2)
    --> this : ∑ a ∈ range 11, -(|tay A (a + 2) x| * H ^ (a + 2)) ≤ ∑ a ∈ range 11, tay A (a + 2) x * d ^ (a + 2)
    rw [sum_neg_distrib] at this; simp only [zero_add]; /-> this : -∑ x_1 ∈ range 11, |tay A (x_1 + 2) x| * H ^ (x_1 + 2) ≤ ∑ a ∈ range 11, tay A (a + 2) x * d ^ (a + 2)  ⊢ … ≤ … + tay A 1 x * d ^ 1 + tay A 0 x * d ^ 0 -/ linarith

lemma kernel2 {A} (hA : A < 7) {r : ℝ} (hr : 0 < r) (z f : ℝ) :
    2 * (z * f) ≤ (kZ A * (1 / r) - kq A * Wk r) * (f * f) + r * pol (kn A) (kp A) r * (z * z) := by
  obtain ⟨a, b⟩ := kernel F hA hr
  --> a : 0 < kZ A - kq A * (r * Wk r);  b : 1 ≤ (kZ A - kq A * (r * Wk r)) * pol (kn A) (kp A) r
  have e : kZ A - kq A * (r * Wk r) = (kZ A * (1 / r) - kq A * Wk r) * r := by field_simp
  rw [e] at a b; generalize kZ A * (1 / r) - kq A * Wk r = u at *
  --> u : ℝ;  a : 0 < u * r;  b : 1 ≤ u * r * pol (kn A) (kp A) r;  e : kZ A - kq A * (r * Wk r) = u * r
  --> ⊢ 2 * (z * f) ≤ u * (f * f) + r * pol (kn A) (kp A) r * (z * z)
  apply le_of_mul_le_mul_left _ (pos_of_mul_pos_left a hr.le)
  --> ⊢ u * (2 * (z * f)) ≤ u * (u * (f * f) + r * pol (kn A) (kp A) r * (z * z))
  nlinarith [sq_nonneg (u * f - z), mul_self_nonneg z]

def mix (v : ℕ) (c : ℕ → ℝ) (x : Space) : ℝ := ∑ k ∈ range (mn v), c k * exp (-‖x - gP (mo v + k)‖ ^ 2 / gS (mo v + k))
def tau (v : ℕ) (x : Space) : ℝ := (1 + eta v) * ∑ A ∈ range 6, (nZ A / max ‖x - RA A‖ 0.0003 - qq A * Wk ‖x - RA A‖) - kap v
def InC (x H : ℕ) (X : ℝ) : Prop := x ≤ X ∧ X ≤ x + H
def OnC (P : Space → Prop) (H x y z : ℕ) : Prop := ∀ X Y Z, InC x H X → InC y H Y → InC z H Z → P !₂[cood X, cood Y, cood Z]

lemma on_cube {m P} (hm : m < 2) (h : ∀ H x y z, okC m H x y z = 0 → OnC P H x y z) (p : Space) (hp : ∀ k, |p k| ≤ 64) : P p := by
  have T (d) : ∀ x y z, otree d m x y z = 0 → OnC P (2 ^ d) x y z := by
    induction d with
    --> ⊢ ∀ (x y z : ℕ), otree 0 m x y z = 0 → OnC P (2 ^ 0) x y z
    | zero => intro x y z e; rw [otree] at e; /-> x y z : ℕ;  e : (if okC m (2 ^ 0) x y z = 0 then 0 else if 0 = 0 then 1 else ∑ a ∈ range 2, ∑ b ∈ range 2, ∑ c ∈ range 2, otree (0 - 1) m (x + a * 2 ^ (0 - 1)) (y + b * 2 ^ (0 - 1)) (z + c * 2 ^ (0 - 1))) = 0 -/ exact h _ _ _ _ (by simpa using e)
    | succ d ih =>
      --> ih : ∀ (x y z : ℕ), otree d m x y z = 0 → OnC P (2 ^ d) x y z
      --> ⊢ ∀ (x y z : ℕ), otree (d + 1) m x y z = 0 → OnC P (2 ^ (d + 1)) x y z
      intro x y z e; rw [otree] at e
      --> x y z : ℕ
      --> e : (if okC m (2 ^ (d + 1)) x y z = 0 then 0 else if d + 1 = 0 then 1 else ∑ a ∈ range 2, ∑ b ∈ range 2, ∑ c ∈ range 2, otree (d + 1 - 1) m (x + a * 2 ^ (d + 1 - 1)) (y + b * 2 ^ (d + 1 - 1)) (z + c * 2 ^ (d + 1 - 1))) = 0
      by_cases k : okC m (2 ^ (d + 1)) x y z = 0; /-> k : okC m (2 ^ (d + 1)) x y z = 0 -/ exact h _ _ _ _ k
      --> k : ¬okC m (2 ^ (d + 1)) x y z = 0
      simp only [k, if_false, Nat.add_one_ne_zero, sum_eq_zero_iff, Nat.add_sub_cancel] at e
      --> e : ∀ i ∈ range 2, ∀ i_1 ∈ range 2, ∀ i_2 ∈ range 2, otree d m (x + i * 2 ^ d) (y + i_1 * 2 ^ d) (z + i_2 * 2 ^ d) = 0
      have s {x X} (h : InC x (2 ^ (d + 1)) X) : ∃ a ∈ range 2, InC (x + a * 2 ^ d) (2 ^ d) X := by
        unfold InC at *; push_cast at *; rw [pow_succ] at h
        --> h : ↑x ≤ X ∧ X ≤ ↑x + 2 ^ d * 2  ⊢ ∃ a ∈ range 2, ↑x + ↑a * 2 ^ d ≤ X ∧ X ≤ ↑x + ↑a * 2 ^ d + 2 ^ d
        rcases le_total X (x + 2 ^ d) with k | k
        --> k : X ≤ ↑x + 2 ^ d
        exacts [⟨0, by simp, by simpa using ⟨h.1, k⟩⟩, ⟨1, by simp, by simpa using ⟨k, by linarith⟩⟩]
      intro X Y Z a b c
      --> X Y Z : ℝ;  a : InC x (2 ^ (d + 1)) X;  b : InC y (2 ^ (d + 1)) Y;  c : InC z (2 ^ (d + 1)) Z
      --> ⊢ P !₂[cood X, cood Y, cood Z]
      obtain ⟨_, a1, a2⟩ := s a; obtain ⟨_, b1, b2⟩ := s b; obtain ⟨_, c1, c2⟩ := s c
      --> a1 : w✝² ∈ range 2;  a2 : InC (x + w✝² * 2 ^ d) (2 ^ d) X;  b1 : w✝¹ ∈ range 2
      --> b2 : InC (y + w✝¹ * 2 ^ d) (2 ^ d) Y;  c1 : w✝ ∈ range 2;  c2 : InC (z + w✝ * 2 ^ d) (2 ^ d) Z
      exact ih _ _ _ (e _ a1 _ b1 _ c1) _ _ _ a2 b2 c2
  have s (k) : ∃ a < 32, ∃ X, InC (a * 4194304) (2 ^ 22) X ∧ cood X = p k := by
    have := abs_le.1 (hp k)
    --> this : -64 ≤ p.ofLp k ∧ p.ofLp k ≤ 64
    have a := Nat.floor_le (a := (p k + 64) / 4) (by linarith); have b := Nat.lt_floor_add_one ((p k + 64) / 4)
    --> a : ↑⌊(p.ofLp k + 64) / 4⌋₊ ≤ (p.ofLp k + 64) / 4
    --> b : (p.ofLp k + 64) / 4 < ↑⌊(p.ofLp k + 64) / 4⌋₊ + 1
    refine ⟨min 31 ⌊(p k + 64) / 4⌋₊, by omega, (p k + 64) * 1048576, ?_, by rw [cood]; /-> ⊢ (p.ofLp k + 64) * 1048576 / 1048576 - 64 = p.ofLp k -/ ring⟩
    --> ⊢ InC (min 31 ⌊(p.ofLp k + 64) / 4⌋₊ * 4194304) (2 ^ 22) ((p.ofLp k + 64) * 1048576)
    unfold InC; push_cast; rw [min_def]; /-> ⊢ (if 31 ≤ ↑⌊(p.ofLp k + 64) / 4⌋₊ then 31 else ↑⌊(p.ofLp k + 64) / 4⌋₊) * 4194304 ≤ (p.ofLp k + 64) * 1048576 ∧ (p.ofLp k + 64) * 1048576 ≤ (if 31 ≤ ↑⌊(p.ofLp k + 64) / 4⌋₊ then 31 else ↑⌊(p.ofLp k + 64) / 4⌋₊) * 4194304 + 4194304 -/ split_ifs <;> constructor <;> linarith
  obtain ⟨a, _, X, a1, a2⟩ := s 0; obtain ⟨b, _, Y, b1, b2⟩ := s 1; obtain ⟨c, _, Z, c1, c2⟩ := s 2
  --> a : ℕ;  left✝² : a < 32;  X : ℝ;  a1 : InC (a * 4194304) (2 ^ 22) X;  a2 : cood X = p.ofLp 0;  b : ℕ
  --> left✝¹ : b < 32;  Y : ℝ;  b1 : InC (b * 4194304) (2 ^ 22) Y;  b2 : cood Y = p.ofLp 1;  c : ℕ
  --> left✝ : c < 32;  Z : ℝ;  c1 : InC (c * 4194304) (2 ^ 22) Z;  c2 : cood Z = p.ofLp 2
  obtain ⟨i, hi, rfl, rfl, rfl⟩ : ∃ i < 32768, i % 32 = a ∧ i / 32 % 32 = b ∧ i / 1024 = c := ⟨a + 32 * b + 1024 * c, by omega⟩
  have := T _ _ _ _ ((fct% F 4) i hi m hm) X Y Z a1 b1 c1
  --> this : P !₂[cood X, cood Y, cood Z]
  rwa [show p = !₂[cood X, cood Y, cood Z] by ext k; /-> k : Fin 3  ⊢ p.ofLp k = !₂[cood X, cood Y, cood Z].ofLp k -/ fin_cases k <;> simp [a2, b2, c2]]

omit F in lemma okV_eq (v H x y z) : okV v H x y z = okU v H x y z := by
  have g (x R) {a} (h : a < 2) : gap1 x H R ≤ sqd (x + a * H) R := Nat.mul_self_le_mul_self (by interval_cases a <;> omega)
  unfold okV okU; dsimp only
  refine rcg fun a ha => rcg fun b hb => rcg fun c hc => congrArg (· - mB v) (rcg fun k _ => ?_)
  --> a : ℕ;  ha : a < 2;  b : ℕ;  hb : b < 2;  c : ℕ;  hc : c < 2;  k : ℕ;  x✝ : k < mn v  ⊢ (long)
  have g1 := g x (md v k 0) ha; have g2 := g y (md v k 1) hb; have g3 := g z (md v k 2) hc
  --> g1 : gap1 x H (md v k 0) ≤ sqd (x + a * H) (md v k 0)
  --> g2 : gap1 y H (md v k 1) ≤ sqd (y + b * H) (md v k 1)
  --> g3 : gap1 z H (md v k 2) ≤ sqd (z + c * H) (md v k 2)  ⊢ (long)
  have t (P : Prop) [Decidable P] (p q : ℕ) (h : P → q = p) : (if (if P then p else 0) = 0 then q else if P then p else 0) = q := by by_cases k : P <;> simp [k, h]
  refine t _ _ _ fun h => ?_
  --> h : 1200 * md v k 3 + (3 * H * H / 4 + 1) ≤ gap1 z H (md v k 2) ∨ 1200 * md v k 3 + (3 * H * H / 4 + 1) ≤ gap1 x H (md v k 0) + gap1 y H (md v k 1) + gap1 z H (md v k 2)
  --> ⊢ uterm v k (3 * H * H / 4 + 1) (mdist v k (x + a * H) (y + b * H) (z + c * H)) = md v k 4 * etab 1200
  unfold uterm mdist; dsimp only; rw [if_neg (by omega), if_pos (by omega)]
lemma mix_up {v} (hv : v < 1) (p : Space) : mix v (fun k => md v k 4) p * 16777216 ≤ mB v := by
  have G := (fct% F 3) v hv
  --> G : ∀ k < mn v, gS (mo v + k) * 1099511627776 = ↑(64 * md v k 3) ∧ ∀ c < 3, gx (mo v + k) c = cood ↑(md v k c) ∧ md v k c ≤ 134217728
  have C := on_cube F (m := 2 * v) (P := fun p => mix v (fun k => md v k 4) p * 16777216 ≤ mB v) (by omega) (fun H x y z h X Y Z a b c => by
    --> H x y z : ℕ;  h : okC (2 * v) H x y z = 0;  X Y Z : ℝ;  a : InC x H X;  b : InC y H Y;  c : InC z H Z
    --> ⊢ (fun p => mix v (fun k => ↑(md v k 4)) p * 16777216 ≤ ↑(mB v)) !₂[cood X, cood Y, cood Z]
    simp only [okC, Nat.mul_mod_right, if_true, Nat.mul_div_cancel_left _ two_pos, okV_eq, okU, sum_eq_zero_iff, Nat.sub_eq_zero_iff_le] at h
    --> h : ∀ i ∈ range 2, ∀ i_1 ∈ range 2, ∀ i_2 ∈ range 2, ∑ k ∈ range (mn v), uterm v k (3 * H * H / 4 + 1) (mdist v k (x + i * H) (y + i_1 * H) (z + i_2 * H)) ≤ mB v
    --> ⊢ mix v (fun k => ↑(md v k 4)) !₂[cood X, cood Y, cood Z] * 16777216 ≤ ↑(mB v)
    have J {x X} (h : InC x H X) : ∃ l : ℕ → ℝ, (∀ a, 0 ≤ l a) ∧ ∑ a ∈ range 2, l a = 1 ∧ ∀ (R : ℕ) (s : ℝ), 0 < s →
        exp (-(X - R) ^ 2 / s) ≤ ∑ a ∈ range 2, l a * exp ((H ^ 2 / 4 - sqd (x + a * H) R) / s) := by
      obtain ⟨t, u, t0, u0, e, rfl⟩ := (Convex.mem_Icc (x := (x:ℝ)) (y := x + H) (by simp)).1 h
      --> a : InC x✝ H X;  t u : ℝ;  t0 : 0 ≤ t;  u0 : 0 ≤ u;  e : t + u = 1
      --> h : InC x H (t * ↑x + u * (↑x + ↑H))
      --> ⊢ ∃ l, (∀ (a : ℕ), 0 ≤ l a) ∧ ∑ a ∈ range 2, l a = 1 ∧ ∀ (R : ℕ) (s : ℝ), 0 < s → rexp (-(t * ↑x + u * (↑x + ↑H) - ↑R) ^ 2 / s) ≤ …
      refine ⟨fun a => if a = 0 then t else u, fun a => by positivity, by simpa [sum_range_succ], fun R s hs => ?_⟩
      --> R : ℕ;  s : ℝ;  hs : 0 < s  ⊢ … ≤ ∑ a ∈ range 2, (fun a => if a = 0 then t else u) a * …
      have q (a : ℕ) : (sqd a R : ℝ) = (a - R) ^ 2 := by rcases le_total a R with h | h <;> simp [sqd, h] <;> ring
      simp only [sum_range_succ, sum_range_zero, q, zero_add, if_true, one_ne_zero, if_false]
      --> ⊢ … ≤ t * rexp ((↑H ^ 2 / 4 - (↑(x + 0 * H) - ↑R) ^ 2) / s) + u * rexp ((↑H ^ 2 / 4 - (↑(x + 1 * H) - ↑R) ^ 2) / s)
      refine le_trans (exp_le_exp.2 ?_) (convexOn_exp.2 trivial trivial t0 u0 e)
      --> ⊢ -(t * ↑x + u * (↑x + ↑H) - ↑R) ^ 2 / s ≤ t • … + u • …
      obtain rfl := eq_sub_of_add_eq e
      --> t0 : 0 ≤ 1 - u;  e : 1 - u + u = 1;  h : InC x H ((1 - u) * ↑x + u * (↑x + ↑H))
      --> ⊢ -((1 - u) * ↑x + u * (↑x + ↑H) - ↑R) ^ 2 / s ≤ (1 - u) • … + …
      simp; field_simp; /-> ⊢ -(… * 4) ≤ (1 - u) * (↑H ^ 2 - 4 * (↑x - ↑R) ^ 2) + u * (↑H ^ 2 - 4 * (↑x + ↑H - ↑R) ^ 2) -/ nlinarith [sq_nonneg (H * (2 * u - 1))]
    obtain ⟨l1, p1, s1, j1⟩ := J a; obtain ⟨l2, p2, s2, j2⟩ := J b; obtain ⟨l3, p3, s3, j3⟩ := J c
    --> l1 : ℕ → ℝ;  p1 : ∀ (a : ℕ), 0 ≤ l1 a;  s1 : ∑ a ∈ range 2, l1 a = 1
    --> j1 : ∀ (R : ℕ) (s : ℝ), 0 < s → rexp (-(X - ↑R) ^ 2 / s) ≤ ∑ a ∈ range 2, l1 a * rexp ((↑H ^ 2 / 4 - ↑(sqd (x + a * H) R)) / s)
    --> l2 : ℕ → ℝ;  p2 : ∀ (a : ℕ), 0 ≤ l2 a;  s2 : ∑ a ∈ range 2, l2 a = 1
    --> j2 : ∀ (R : ℕ) (s : ℝ), 0 < s → rexp (-(Y - ↑R) ^ 2 / s) ≤ ∑ a ∈ range 2, l2 a * rexp ((↑H ^ 2 / 4 - ↑(sqd (y + a * H) R)) / s)
    --> l3 : ℕ → ℝ;  p3 : ∀ (a : ℕ), 0 ≤ l3 a;  s3 : ∑ a ∈ range 2, l3 a = 1
    --> j3 : ∀ (R : ℕ) (s : ℝ), 0 < s → rexp (-(Z - ↑R) ^ 2 / s) ≤ ∑ a ∈ range 2, l3 a * rexp ((↑H ^ 2 / 4 - ↑(sqd (z + a * H) R)) / s)
    trans ∑ k ∈ range (mn v), ∑ a ∈ range 2, ∑ b ∈ range 2, ∑ c ∈ range 2, l1 a * l2 b * l3 c * uterm v k (3 * H * H / 4 + 1) (mdist v k (x + a * H) (y + b * H) (z + c * H))
    --> ⊢ … ≤ ∑ k ∈ range (mn v), ∑ a ∈ range 2, ∑ b ∈ range 2, ∑ c ∈ range 2, l1 a * l2 b * l3 c * ↑(uterm v k (3 * H * H / 4 + 1) (mdist v k (x + a * H) (y + b * H) (z + c * H)))
    · rw [mix, sum_mul]; refine rle fun k hk => ?_
      --> k : ℕ;  hk : k < mn v
      --> ⊢ ↑(md v k 4) * rexp (-‖!₂[cood X, cood Y, cood Z] - gP (mo v + k)‖ ^ 2 / gS (mo v + k)) * 16777216 ≤ …
      obtain ⟨g1, g2⟩ := G k hk
      --> g1 : gS (mo v + k) * 1099511627776 = ↑(64 * md v k 3)
      --> g2 : ∀ c < 3, gx (mo v + k) c = cood ↑(md v k c) ∧ md v k c ≤ 134217728
      push_cast at g1
      --> g1 : gS (mo v + k) * 1099511627776 = 64 * ↑(md v k 3)
      have u0 : (0:ℝ) < md v k 3 := by linarith [gS_pos (mo v + k)]
      have s0 : (0:ℝ) < 64 * md v k 3 := by positivity
      rw [show -‖(!₂[cood X, cood Y, cood Z] : Space) - gP (mo v + k)‖ ^ 2 / gS (mo v + k) =
        -(X - md v k 0) ^ 2 / (64 * md v k 3) + (-(Y - md v k 1) ^ 2 / (64 * md v k 3) + -(Z - md v k 2) ^ 2 / (64 * md v k 3)) by
          rw [gP, d3, (g2 0 (by omega)).1, (g2 1 (by omega)).1, (g2 2 (by omega)).1, ← g1]; simp only [sq3, cood]; ring, exp_add, exp_add]
      --> ⊢ ↑(md v k 4) * (rexp (-(X - ↑(md v k 0)) ^ 2 / (64 * ↑(md v k 3))) * (rexp (-(Y - ↑(md v k 1)) ^ 2 / (64 * ↑(md v k 3))) * rexp (-(Z - ↑(md v k 2)) ^ 2 / (64 * ↑(md v k 3))))) * 16777216 ≤ …
      grw [mul_le_mul_of_nonneg (j1 _ _ s0) (mul_le_mul_of_nonneg (j2 _ _ s0) (j3 _ _ s0) (exp_pos _).le (sum_nonneg fun a _ => mul_nonneg (p3 a) (exp_pos _).le)) (exp_pos _).le
        (mul_nonneg (sum_nonneg fun a _ => mul_nonneg (p2 a) (exp_pos _).le) (sum_nonneg fun a _ => mul_nonneg (p3 a) (exp_pos _).le))]
      --> ⊢ ↑(md v k 4) * ((∑ a ∈ range 2, l1 a * rexp ((↑H ^ 2 / 4 - ↑(sqd (x + a * H) (md v k 0))) / (64 * ↑(md v k 3)))) * ((∑ a ∈ range 2, l2 a * rexp ((↑H ^ 2 / 4 - ↑(sqd (y + a * H) (md v k 1))) / (64 * ↑(md v k 3)))) * ∑ a ∈ range 2, l3 a * rexp ((↑H ^ 2 / 4 - ↑(sqd (z + a * H) (md v k 2))) / (64 * ↑(md v k 3))))) * 16777216 ≤ …
      simp only [sum_mul]; simp only [mul_sum, sum_mul]
      --> ⊢ ∑ x_1 ∈ range 2, ∑ x_2 ∈ range 2, ∑ i ∈ range 2, ↑(md v k 4) * (l1 x_1 * rexp ((↑H ^ 2 / 4 - ↑(sqd (x + x_1 * H) (md v k 0))) / (64 * ↑(md v k 3))) * (l2 x_2 * rexp ((↑H ^ 2 / 4 - ↑(sqd (y + x_2 * H) (md v k 1))) / (64 * ↑(md v k 3))) * (l3 i * rexp ((↑H ^ 2 / 4 - ↑(sqd (z + i * H) (md v k 2))) / (64 * ↑(md v k 3)))))) * 16777216 ≤ …
      refine sum_le_sum fun a ha => sum_le_sum fun b hb => sum_le_sum fun c hc => ?_
      --> a : ℕ;  ha : a ∈ range 2;  b : ℕ;  hb : b ∈ range 2;  c : ℕ;  hc : c ∈ range 2
      --> ⊢ ↑(md v k 4) * (l1 a * rexp ((↑H ^ 2 / 4 - ↑(sqd (x + a * H) (md v k 0))) / (64 * ↑(md v k 3))) * (l2 b * rexp ((↑H ^ 2 / 4 - ↑(sqd (y + b * H) (md v k 1))) / (64 * ↑(md v k 3))) * (l3 c * rexp ((↑H ^ 2 / 4 - ↑(sqd (z + c * H) (md v k 2))) / (64 * ↑(md v k 3)))))) * 16777216 ≤ …
      have := p1 a; have := p2 b; have := p3 c
      --> this✝¹ : 0 ≤ l1 a;  this✝ : 0 ≤ l2 b;  this : 0 ≤ l3 c
      have U (h2 d : ℕ) (h : uterm v k h2 d ≤ mB v) : md v k 4 * (exp ((h2 - d) / (64 * md v k 3)) * 16777216) ≤ uterm v k h2 d := by
        unfold uterm at h ⊢; dsimp only at h ⊢
        --> h : (if d + 64 * md v k 3 < h2 then mB v + 1 else md v k 4 * etab (if 1200 * md v k 3 ≤ d + 64 * md v k 3 - h2 then 1200 else (d + 64 * md v k 3 - h2) / md v k 3)) ≤ mB v
        --> ⊢ … ≤ ↑(if d + 64 * md v k 3 < h2 then mB v + 1 else md v k 4 * etab (if 1200 * md v k 3 ≤ d + 64 * md v k 3 - h2 then 1200 else (d + 64 * md v k 3 - h2) / md v k 3))
        have n : ¬d + 64 * md v k 3 < h2 := fun n => by rw [if_pos n] at h; /-> h : mB v + 1 ≤ mB v;  n : d + 64 * md v k 3 < h2  ⊢ False -/ omega
        rw [if_neg n]
        --> ⊢ … ≤ ↑(md v k 4 * …)
        generalize hm : (if 1200 * md v k 3 ≤ d + 64 * md v k 3 - h2 then 1200 else (d + 64 * md v k 3 - h2) / md v k 3) = m
        --> m : ℕ
        --> hm : (if 1200 * md v k 3 ≤ d + 64 * md v k 3 - h2 then 1200 else (d + 64 * md v k 3 - h2) / md v k 3) = m
        --> ⊢ ↑(md v k 4) * (rexp ((↑h2 - ↑d) / (64 * ↑(md v k 3))) * 16777216) ≤ ↑(md v k 4 * etab m)
        have m1 : m < 1201 ∧ m * md v k 3 + h2 ≤ d + 64 * md v k 3 := by
          subst hm; split_ifs; /-> h✝ : 1200 * md v k 3 ≤ d + 64 * md v k 3 - h2  ⊢ 1200 < 1201 ∧ 1200 * md v k 3 + h2 ≤ d + 64 * md v k 3 -/ omega
          --> h✝ : ¬1200 * md v k 3 ≤ d + 64 * md v k 3 - h2
          --> ⊢ (d + 64 * md v k 3 - h2) / md v k 3 < 1201 ∧ (d + 64 * md v k 3 - h2) / md v k 3 * md v k 3 + h2 ≤ d + 64 * md v k 3
          exact ⟨Nat.div_lt_of_lt_mul (by omega), by have := Nat.div_mul_le_self (d + 64 * md v k 3 - h2) (md v k 3); /-> this : (d + 64 * md v k 3 - h2) / md v k 3 * md v k 3 ≤ d + 64 * md v k 3 - h2  ⊢ (d + 64 * md v k 3 - h2) / md v k 3 * md v k 3 + h2 ≤ d + 64 * md v k 3 -/ omega⟩
        have m2 := m1.2; rify at m2
        --> m2 : ↑m * ↑(md v k 3) + ↑h2 ≤ ↑d + 64 * ↑(md v k 3)
        rw [Nat.cast_mul]; grw [← (fct% F 2) m m1.1]; gcongr _ * (exp ?_ * _); field_simp; /-> ⊢ ↑h2 - ↑d ≤ ↑(md v k 3) * (64 - ↑m) -/ linarith
      grw [← U _ _ (le_trans (single_le_sum (f := fun k => uterm v k _ (mdist v k _ _ _)) (fun _ _ => Nat.zero_le _) (mem_range.2 hk)) (h a ha b hb c hc))]
      --> ⊢ … ≤ l1 a * l2 b * l3 c * (↑(md v k 4) * (rexp ((↑(3 * H * H / 4 + 1) - ↑…) / (64 * ↑(md v k 3))) * 16777216))
      have h3 : (3 * H * H / 4 : ℝ) ≤ (3 * H * H / 4 + 1 : ℕ) := by rw [div_le_iff₀ four_pos]; norm_cast; /-> ⊢ 3 * H * H ≤ (3 * H * H / 4 + 1) * 4 -/ omega
      grw [← h3]; simp only [mdist, Nat.cast_add]
      --> ⊢ … ≤ l1 a * l2 b * l3 c * (↑(md v k 4) * (rexp ((3 * ↑H * ↑H / 4 - (↑(sqd (x + a * H) (md v k 0)) + ↑(sqd (y + b * H) (md v k 1)) + ↑(sqd (z + c * H) (md v k 2)))) / (64 * ↑(md v k 3))) * 16777216))
      rw [show ∀ p q r s : ℝ, (3 * H * H / 4 - (p + q + r)) / s = (H ^ 2 / 4 - p) / s + (H ^ 2 / 4 - q) / s + (H ^ 2 / 4 - r) / s by intros; ring, exp_add, exp_add]
      --> ⊢ … ≤ l1 a * l2 b * l3 c * (↑(md v k 4) * (rexp ((↑H ^ 2 / 4 - ↑(sqd (x + a * H) (md v k 0))) / (64 * ↑(md v k 3))) * rexp ((↑H ^ 2 / 4 - ↑(sqd (y + b * H) (md v k 1))) / (64 * ↑(md v k 3))) * rexp ((↑H ^ 2 / 4 - ↑(sqd (z + c * H) (md v k 2))) / (64 * ↑(md v k 3))) * 16777216))
      apply le_of_eq; ring
    --> ⊢ ∑ k ∈ range (mn v), ∑ a ∈ range 2, ∑ b ∈ range 2, ∑ c ∈ range 2, l1 a * l2 b * l3 c * ↑(uterm v k (3 * H * H / 4 + 1) (mdist v k (x + a * H) (y + b * H) (z + c * H))) ≤ ↑(mB v)
    simp only [sum_comm (s := range (mn v)) (t := range 2), ← mul_sum]
    --> ⊢ ∑ x_1 ∈ range 2, ∑ x_2 ∈ range 2, ∑ x_3 ∈ range 2, l1 x_1 * l2 x_2 * l3 x_3 * ∑ i ∈ range (mn v), ↑(uterm v i (3 * H * H / 4 + 1) (mdist v i (x + x_1 * H) (y + x_2 * H) (z + x_3 * H))) ≤ ↑(mB v)
    trans ∑ a ∈ range 2, ∑ b ∈ range 2, ∑ c ∈ range 2, l1 a * l2 b * l3 c * mB v
    --> ⊢ … ≤ ∑ a ∈ range 2, ∑ b ∈ range 2, ∑ c ∈ range 2, l1 a * l2 b * l3 c * ↑(mB v)
    · exact sum_le_sum fun a ha => sum_le_sum fun b hb => sum_le_sum fun c hc => mul_le_mul_of_nonneg_left (mod_cast h a ha b hb c hc) (mul_nonneg (mul_nonneg (p1 a) (p2 b)) (p3 c))
    --> ⊢ ∑ a ∈ range 2, ∑ b ∈ range 2, ∑ c ∈ range 2, l1 a * l2 b * l3 c * ↑(mB v) ≤ ↑(mB v)
    · simp only [← sum_mul, ← mul_sum, s1, s2, s3, one_mul, le_rfl])
  --> C : ∀ (p : Space), (∀ (k : Fin 3), |p.ofLp k| ≤ 64) → mix v (fun k => ↑(md v k 4)) p * 16777216 ≤ ↑(mB v)
  refine le_trans ?_ (C (WithLp.toLp 2 fun k => max (-64) (min 64 (p k))) fun k => by simp [abs_le])
  --> ⊢ … ≤ mix v (fun k => ↑(md v k 4)) (WithLp.toLp 2 fun k => max (-64) (min 64 (p.ofLp k))) * 16777216
  gcongr; refine rle fun k hk => ?_
  --> k : ℕ;  hk : k < mn v
  --> ⊢ (fun k => ↑(md v k 4)) k * rexp (-‖p - gP (mo v + k)‖ ^ 2 / gS (mo v + k)) ≤ (fun k => ↑(md v k 4)) k * rexp (-‖… - gP (mo v + k)‖ ^ 2 / gS (mo v + k))
  have := gS_pos (mo v + k)
  --> this : 0 < gS (mo v + k)
  have c (c) (hc : c < 3) (t : ℝ) : (max (-64) (min 64 t) - gx (mo v + k) c) ^ 2 ≤ (t - gx (mo v + k) c) ^ 2 := by
    obtain ⟨a, b⟩ := (G k hk).2 c hc
    --> a : gx (mo v + k) c = cood ↑(md v k c);  b : md v k c ≤ 134217728
    rify at b; rw [cood] at a; have n := (md v k c).cast_nonneg (α := ℝ)
    --> a : gx (mo v + k) c = ↑(md v k c) / 1048576 - 64;  b : ↑(md v k c) ≤ 134217728;  n : 0 ≤ ↑(md v k c)
    have : -64 ≤ gx (mo v + k) c ∧ gx (mo v + k) c ≤ 64 := ⟨by linarith, by linarith⟩
    clear * - this; rw [sq_le_sq]; /-> ⊢ |max (-64) (min 64 t) - gx (mo v + k) c| ≤ |t - gx (mo v + k) c| -/ grind
  gcongr _ * exp (-?_ / _); rw [nsq, nsq]
  --> ⊢ (… - gP (mo v + k)).ofLp 0 ^ 2 + ((WithLp.toLp 2 fun k => max (-64) (min 64 (p.ofLp k))) - gP (mo v + k)).ofLp 1 ^ 2 + ((WithLp.toLp 2 fun k => max (-64) (min 64 (p.ofLp k))) - gP (mo v + k)).ofLp 2 ^ 2 ≤ (p - gP (mo v + k)).ofLp 0 ^ 2 + (p - gP (mo v + k)).ofLp 1 ^ 2 + (p - gP (mo v + k)).ofLp 2 ^ 2
  exact add_le_add (add_le_add (c 0 (by omega) _) (c 1 (by omega) _)) (c 2 (by omega) _)

omit F in lemma vlin (A) {r u1 u2 : ℝ} (hr : 0 ≤ r) (u0 : ℝ) (h1 : u1 ≤ r ^ 2) (h2 : r ^ 2 ≤ u2) :
    nZ A / max r 0.0003 - qq A * Wk r ≤ va A u0 u1 u2 + vb A u0 u1 u2 * (r ^ 2 - u0) := by
  have a : √u1 ≤ r := (sqrt_le_left hr).2 h1
  have b : r ≤ √u2 := le_sqrt_of_sq_le h2
  have c : 1 / max r 0.0003 ≤ 1 / max √u1 0.0003 - vk u1 u2 * (r ^ 2 - u1) := by
    rw [vk]; split_ifs with h
    --> h : √u1 < 3e-4  ⊢ 1 / max r 3e-4 ≤ 1 / max (√u1) 3e-4 - 0 * (r ^ 2 - u1)
    · rw [zero_mul, sub_zero]; /-> ⊢ 1 / max r 3e-4 ≤ 1 / max (√u1) 3e-4 -/ gcongr
    --> h : ¬√u1 < 3e-4  ⊢ 1 / max r 3e-4 ≤ 1 / max (√u1) 3e-4 - 1 / (√u1 * √u2 * (√u1 + √u2)) * (r ^ 2 - u1)
    rw [not_lt] at h; have p : 0 < √u1 := by linarith
    --> h : 3e-4 ≤ √u1
    have e := sq_sqrt (sqrt_pos.1 p).le
    --> e : √u1 ^ 2 = u1
    rw [max_eq_left h, max_eq_left (h.trans a)]; generalize √u1 = s at *; generalize √u2 = t at *; subst e
    --> s : ℝ;  a : s ≤ r;  h : 3e-4 ≤ s;  p : 0 < s;  t : ℝ;  b : r ≤ t;  h1 : s ^ 2 ≤ r ^ 2
    --> ⊢ 1 / r ≤ 1 / s - 1 / (s * t * (s + t)) * (r ^ 2 - s ^ 2)
    have r0 := p.trans_le a; have t0 := r0.trans_le b; rw [← sub_nonneg] at a b ⊢
    --> a : 0 ≤ r - s;  b : 0 ≤ t - r;  r0 : 0 < r;  t0 : 0 < t
    --> ⊢ 0 ≤ 1 / s - 1 / (s * t * (s + t)) * (r ^ 2 - s ^ 2) - 1 / r
    exact (show 0 ≤ (r - s) * (t - r) * (r + s + t) / (r * s * t * (s + t)) by positivity).trans_eq (by field_simp; /-> ⊢ (r - s) * (t - r) * (r + s + t) = r * (t * (s + t) - (r ^ 2 - s ^ 2)) - s * t * (s + t) -/ ring)
  have d : Wav 0 u0 - (∑ m ∈ range 3, wc m * nrad (ws m) u0 / ws m) * (r ^ 2 - u0) ≤ Wk r := by
    rw [Wk, Wav0, Wav0, nrad_eq]; smerge; refine rle fun m _ => ?_
    --> m : ℕ;  x✝ : m < 3
    --> ⊢ wc m * rad (ws m) u0 - wc m * rad (ws m) u0 / ws m * (r ^ 2 - u0) ≤ wc m * rad (ws m) (r ^ 2)
    have := wc_pos m; have := rad_pos (ws_pos m) u0
    --> this✝ : 0 < wc m;  this : 0 < rad (ws m) u0
    rw [show rad (ws m) (r ^ 2) = rad (ws m) u0 * exp ((u0 - r ^ 2) / ws m) by rw [rad, rad, div_mul_eq_mul_div, ← exp_add]; congr 2; /-> ⊢ -r ^ 2 / ws m = -u0 / ws m + (u0 - r ^ 2) / ws m -/ ring]
    --> ⊢ … ≤ wc m * (rad (ws m) u0 * rexp ((u0 - r ^ 2) / ws m))
    grw [← add_one_le_exp]; apply le_of_eq; /-> ⊢ … = wc m * (rad (ws m) u0 * ((u0 - r ^ 2) / ws m + 1)) -/ ring
  replace c := mul_le_mul_of_nonneg_left c (nZ_pos A).le; replace d := mul_le_mul_of_nonneg_left d (qq_nn A)
  --> c : nZ A * (1 / max r 3e-4) ≤ nZ A * (1 / max (√u1) 3e-4 - vk u1 u2 * (r ^ 2 - u1))
  --> d : qq A * (Wav 0 u0 - (∑ m ∈ range 3, wc m * nrad (ws m) u0 / ws m) * (r ^ 2 - u0)) ≤ qq A * Wk r
  rw [va, vb, div_eq_mul_one_div (nZ A), div_eq_mul_one_div (nZ A)]; /-> ⊢ nZ A * (1 / max r 3e-4) - qq A * Wk r ≤ nZ A * (1 / max (√u1) 3e-4) - nZ A * vk u1 u2 * (u0 - u1) - qq A * Wav 0 u0 + (qq A * ∑ m ∈ range 3, wc m * nrad (ws m) u0 / ws m - nZ A * vk u1 u2) * (r ^ 2 - u0) -/ linarith
omit F in lemma ma_nn (v k) : 0 ≤ ma v k := by have := gS_pos (mo v + k); unfold ma; /-> this : 0 < gS (mo v + k)  ⊢ 0 ≤ 2 * (↑(md v k 4) / 1048576) / gS (mo v + k) -/ positivity
lemma mix_lo {v} (hv : v < 1) (p : Space) : tau v p ≤ mix v (ma v) p := by
  have m0 (p) : 0 ≤ mix v (ma v) p := sum_nonneg fun k _ => mul_nonneg (ma_nn _ _) (exp_pos _).le
  have e0 : 0 < eta v := exp_pos _
  by_cases hp : ∀ k, |p k| ≤ 64
  swap
  --> hp : ¬∀ (k : Fin 3), |p.ofLp k| ≤ 64
  · push Not at hp; obtain ⟨k, hk⟩ := hp
    --> k : Fin 3;  hk : 64 < |p.ofLp k|
    have : ∑ A ∈ range 6, (nZ A / max ‖p - RA A‖ 0.0003 - qq A * Wk ‖p - RA A‖) ≤ ∑ A ∈ range 6, nZ A / 56 := rle fun A hA => by
      --> A : ℕ;  hA : A < 6  ⊢ nZ A / max ‖p - RA A‖ 3e-4 - qq A * Wk ‖p - RA A‖ ≤ nZ A / 56
      have := nZ_pos A
      --> this : 0 < nZ A
      refine (sub_le_self _ (mul_nonneg (qq_nn A) (Wav_nn _))).trans ?_
      --> ⊢ nZ A / max ‖p - RA A‖ 3e-4 ≤ nZ A / 56
      gcongr; refine le_max_of_le_left (le_trans ?_ (PiLp.norm_apply_le _ k))
      --> ⊢ 56 ≤ ‖(p - RA A).ofLp k‖
      have : |RA A k| ≤ 8 := by clear * - hA; interval_cases A <;> fin_cases k <;> norm_num [RA, nR, abs_le]
      exact le_trans (by linarith) (abs_sub_abs_le_abs_sub (p k) (RA A k))
    grw [tau, this, ← m0]; have := ((fct% F 5).1 v hv).2.1; norm_num [sum_range_succ, nZ]; /-> this : (1 + eta v) / 4 ≤ kap v  ⊢ (1 + eta v) * (1 / 4) ≤ kap v -/ linarith
  --> hp : ∀ (k : Fin 3), |p.ofLp k| ≤ 64
  refine on_cube F (m := 2 * v + 1) (P := fun p => tau v p ≤ mix v (ma v) p) (by omega) (fun H x y z h X Y Z a b c => ?_) p hp
  --> H x y z : ℕ;  h : okC (2 * v + 1) H x y z = 0;  X Y Z : ℝ;  a : InC x H X;  b : InC y H Y
  --> c : InC z H Z  ⊢ (fun p => tau v p ≤ mix v (ma v) p) !₂[cood X, cood Y, cood Z]
  simp only [okC, show (2 * v + 1) % 2 = 1 by omega, show (2 * v + 1) / 2 = v by omega, one_ne_zero, if_false, okL, okR, ite_eq_left_iff, imp_false, not_not] at h
  --> ⊢ tau v !₂[cood X, cood Y, cood Z] ≤ mix v (ma v) !₂[cood X, cood Y, cood Z]
  have s {x X} (h : InC x H X) : |cood X - (cood x + H / 2097152)| ≤ H / 2097152 := by rw [abs_le, cood, cood]; /-> ⊢ -(↑H / 2097152) ≤ X / 1048576 - 64 - (↑x / 1048576 - 64 + ↑H / 2097152) ∧ X / 1048576 - 64 - (↑x / 1048576 - 64 + ↑H / 2097152) ≤ ↑H / 2097152 -/ constructor <;> linarith [h.1, h.2]
  replace a := s a; replace b := s b; replace c := s c; clear s
  --> a : |cood X - (cood ↑x + ↑H / 2097152)| ≤ ↑H / 2097152
  --> b : |cood Y - (cood ↑y + ↑H / 2097152)| ≤ ↑H / 2097152
  --> c : |cood Z - (cood ↑z + ↑H / 2097152)| ≤ ↑H / 2097152
  generalize (H:ℝ) / 2097152 = w at *
  --> w : ℝ;  a : |cood X - (cood ↑x + w)| ≤ w;  b : |cood Y - (cood ↑y + w)| ≤ w
  --> c : |cood Z - (cood ↑z + w)| ≤ w
  generalize cood x + w = x at *; generalize cood y + w = y at *; generalize cood z + w = z at *
  --> x : ℝ;  a : |cood X - x| ≤ w;  y : ℝ;  b : |cood Y - y| ≤ w;  z : ℝ;  c : |cood Z - z| ≤ w
  generalize cood X = X at *; generalize cood Y = Y at *; generalize cood Z = Z at *
  --> a : |X - x| ≤ w;  b : |Y - y| ≤ w;  c : |Z - z| ≤ w  ⊢ tau v !₂[X, Y, Z] ≤ mix v (ma v) !₂[X, Y, Z]
  have q {d : ℝ} (h : |d| ≤ w) : d ^ 2 ≤ w ^ 2 := by rw [← sq_abs]; /-> ⊢ |d| ^ 2 ≤ w ^ 2 -/ gcongr
  let B (A) := vb A (du0 A x y z) (du1 A w x y z) (du2 A w x y z)
  let G (c) (t : ℝ) := (1 + eta v) * ∑ A ∈ range 6, B A * (t - nR A c)
  have T : tau v !₂[X, Y, Z] ≤ ((1 + eta v) * ∑ A ∈ range 6, (va A (du0 A x y z) (du1 A w x y z) (du2 A w x y z) + max (B A) 0 * (3 * w * w)) - kap v)
      + 2 * ((X - x) * G 0 x + (Y - y) * G 1 y + (Z - z) * G 2 z) := by
    rw [tau, sub_add_eq_add_sub, sub_le_sub_iff_right]; simp only [G]; smerge; refine rle fun A _ => ?_
    --> A : ℕ;  x✝ : A < 6
    --> ⊢ (1 + eta v) * (nZ A / max ‖!₂[X, Y, Z] - RA A‖ 3e-4 - qq A * Wk ‖!₂[X, Y, Z] - RA A‖) ≤ (1 + eta v) * … + 2 * ((X - x) * ((1 + eta v) * (B A * (x - nR A 0))) + (Y - y) * ((1 + eta v) * (B A * (y - nR A 1))) + (Z - z) * ((1 + eta v) * (B A * (z - nR A 2))))
    have lo {X x : ℝ} (h : |X - x| ≤ w) (R : ℝ) : max (|x - R| - w) 0 * max (|x - R| - w) 0 ≤ (X - R) * (X - R) := by rw [← abs_le_iff_mul_self_le]; clear * - h; /-> ⊢ |max (|x - R| - w) 0| ≤ |X - R| -/ grind
    have hi {X x : ℝ} (h : |X - x| ≤ w) (R : ℝ) : (X - R) * (X - R) ≤ (|x - R| + w) * (|x - R| + w) := by rw [← abs_le_iff_mul_self_le]; clear * - h; /-> ⊢ |X - R| ≤ ||x - R| + w| -/ grind
    have L := vlin A (norm_nonneg ((!₂[X, Y, Z] : Space) - RA A)) (du0 A x y z) (u1 := du1 A w x y z) (u2 := du2 A w x y z)
      (by rw [RA, d3]; exact add_le_add (add_le_add (lo a _) (lo b _)) (lo c _)) (by rw [RA, d3]; /-> ⊢ sq3 (X - nR A 0) (Y - nR A 1) (Z - nR A 2) ≤ du2 A w x y z -/ exact add_le_add (add_le_add (hi a _) (hi b _)) (hi c _))
    --> L : nZ A / max ‖!₂[X, Y, Z] - RA A‖ 3e-4 - qq A * Wk ‖!₂[X, Y, Z] - RA A‖ ≤ va A (du0 A x y z) (du1 A w x y z) (du2 A w x y z) + vb A (du0 A x y z) (du1 A w x y z) (du2 A w x y z) * (‖!₂[X, Y, Z] - RA A‖ ^ 2 - du0 A x y z)
    have e : ‖(!₂[X, Y, Z] : Space) - RA A‖ ^ 2 - du0 A x y z = 2 * ((X - x) * (x - nR A 0) + (Y - y) * (y - nR A 1) + (Z - z) * (z - nR A 2)) + ((X - x) ^ 2 + (Y - y) ^ 2 + (Z - z) ^ 2) := by
      rw [RA, d3, du0, sq3, sq3]; /-> ⊢ (X - nR A 0) * (X - nR A 0) + (Y - nR A 1) * (Y - nR A 1) + (Z - nR A 2) * (Z - nR A 2) - ((x - nR A 0) * (x - nR A 0) + (y - nR A 1) * (y - nR A 1) + (z - nR A 2) * (z - nR A 2)) = … -/ ring
    have m : B A * ((X - x) ^ 2 + (Y - y) ^ 2 + (Z - z) ^ 2) ≤ max (B A) 0 * (3 * w * w) :=
      mul_le_mul (le_max_left _ _) (by linarith only [q a, q b, q c]) (by positivity) (le_max_right _ _)
    rw [e] at L; simp only [B] at m ⊢
    --> L : … ≤ … + … * (2 * ((X - x) * (x - nR A 0) + (Y - y) * (y - nR A 1) + (Z - z) * (z - nR A 2)) + ((X - x) ^ 2 + (Y - y) ^ 2 + (Z - z) ^ 2))
    --> m : vb A (du0 A x y z) (du1 A w x y z) (du2 A w x y z) * … ≤ max (vb A (du0 A x y z) (du1 A w x y z) (du2 A w x y z)) 0 * (3 * w * w)
    --> ⊢ … ≤ (1 + eta v) * (… + max (vb A (du0 A x y z) (du1 A w x y z) (du2 A w x y z)) 0 * (3 * w * w)) + 2 * ((X - x) * ((1 + eta v) * (vb A (du0 A x y z) (du1 A w x y z) (du2 A w x y z) * (x - nR A 0))) + (Y - y) * ((1 + eta v) * (vb A (du0 A x y z) (du1 A w x y z) (du2 A w x y z) * (y - nR A 1))) + (Z - z) * ((1 + eta v) * (vb A (du0 A x y z) (du1 A w x y z) (du2 A w x y z) * (z - nR A 2))))
    linarith only [mul_le_mul_of_nonneg_left (add_le_add L m) (show 0 ≤ 1 + eta v by positivity)]
  have k {s p q r t : ℝ} (h : t ≤ s - 2 * w * (|p| + |q| + |r|)) : t + 2 * ((X - x) * p + (Y - y) * q + (Z - z) * r) ≤ s := by
    have u {d : ℝ} (h : |d| ≤ w) (p : ℝ) : d * p ≤ w * |p| := by grw [← h, ← abs_mul, ← le_abs_self]
    linarith only [h, u a p, u b q, u c r]
  rcases h with h | h; exact T.trans ((k h).trans (m0 _))
  have k2 {s p q r p' q' r' t m : ℝ} (h : t ≤ s - 2 * w * (|p + p'| + |q + q'| + |r + r'|)) (g : s - 2 * ((X - x) * p + (Y - y) * q + (Z - z) * r) ≤ m) :
      t + 2 * ((X - x) * p' + (Y - y) * q' + (Z - z) * r') ≤ m := by linarith only [k h, g]
  unfold mlow at h; refine T.trans (k2 h ?_)
  clear h T k k2
  have inc (q) (hq : q < 32768) (f : ℕ → ℝ) (f0 : ∀ k, 0 ≤ f k) : ∑ j ∈ range (nbn q), f (nbl (nbo q + j)) ≤ ∑ k ∈ range (mn v), f k := by
    obtain ⟨i1, i2⟩ := (fct% F 18) q hq
    --> i1 : nbl (nbo q + nbn q) ≤ mn 0;  i2 : ∀ j < nbn q, nbl (nbo q + j) < nbl (nbo q + (j + 1))
    have mo {a b} (h : a ≤ b) : ∑ k ∈ range a, f k ≤ ∑ k ∈ range b, f k := sum_le_sum_of_subset_of_nonneg (range_mono h) fun _ _ _ => f0 _
    have r (n) (h : n ≤ nbn q) : ∑ j ∈ range n, f (nbl (nbo q + j)) ≤ ∑ k ∈ range (nbl (nbo q + n)), f k := by
      induction n with
      --> h : 0 ≤ nbn q  ⊢ ∑ j ∈ range 0, f (nbl (nbo q + j)) ≤ ∑ k ∈ range (nbl (nbo q + 0)), f k
      | zero => exact sum_nonneg (s := range _) fun _ _ => f0 _
      --> ih : n ≤ nbn q → ∑ j ∈ range n, f (nbl (nbo q + j)) ≤ ∑ k ∈ range (nbl (nbo q + n)), f k
      --> h : n + 1 ≤ nbn q
      --> ⊢ ∑ j ∈ range (n + 1), f (nbl (nbo q + j)) ≤ ∑ k ∈ range (nbl (nbo q + (n + 1))), f k
      | succ n ih => refine le_trans ?_ (mo (i2 n h)); rw [sum_range_succ, sum_range_succ]; /-> ⊢ ∑ x ∈ range n, f (nbl (nbo q + x)) + f (nbl (nbo q + n)) ≤ ∑ x ∈ range (nbl (nbo q + n)), f x + f (nbl (nbo q + n)) -/ exact add_le_add (ih (by omega)) le_rfl
    exact (r _ le_rfl).trans (mo (by rwa [show v = 0 by omega]))
  rw [mix]; smerge
  refine le_trans (rle fun j _ => ?_) (inc _ (Nat.mod_lt _ (by norm_num)) _ fun k => mul_nonneg (ma_nn v k) (exp_pos _).le)
  --> j : ℕ
  --> x✝ : j < nbn (((x✝¹ + H / 2) / 1048576 % 32 + 32 * ((y✝ + H / 2) / 1048576 % 32) + 1024 * ((z✝ + H / 2) / 1048576)) % 32768)
  --> ⊢ (long)
  split_ifs with hk; /-> hk : 480 * md v (nbl (nbo (((x✝¹ + H / 2) / 1048576 % 32 + 32 * ((y✝ + H / 2) / 1048576 % 32) + 1024 * ((z✝ + H / 2) / 1048576)) % 32768) + j)) 3 - mdist v (nbl (nbo (((x✝¹ + H / 2) / 1048576 % 32 + 32 * ((y✝ + H / 2) / 1048576 % 32) + 1024 * ((z✝ + H / 2) / 1048576)) % 32768) + j)) (x✝¹ + H / 2) (y✝ + H / 2) (z✝ + H / 2) = 0  ⊢ (long) -/ simpa using mul_nonneg (ma_nn v _) (exp_pos _).le
  --> hk : ¬480 * md v (nbl (nbo (((x✝¹ + H / 2) / 1048576 % 32 + 32 * ((y✝ + H / 2) / 1048576 % 32) + 1024 * ((z✝ + H / 2) / 1048576)) % 32768) + j)) 3 - mdist v (nbl (nbo (((x✝¹ + H / 2) / 1048576 % 32 + 32 * ((y✝ + H / 2) / 1048576 % 32) + 1024 * ((z✝ + H / 2) / 1048576)) % 32768) + j)) (x✝¹ + H / 2) (y✝ + H / 2) (z✝ + H / 2) = 0
  --> ⊢ (long)
  clear hk; generalize nbl _ = k
  --> k : ℕ  ⊢ (long)
  have := ma_nn v k; have := gS_pos (mo v + k)
  --> this✝ : 0 ≤ ma v k;  this : 0 < gS (mo v + k)  ⊢ (long)
  have q {d : ℝ} (h : |d| ≤ w) : d ^ 2 ≤ w ^ 2 := by rw [← sq_abs]; gcongr
  have t (u z : ℝ) : exp u * (z - u + 1) ≤ exp z := by grw [add_one_le_exp, ← exp_add]; /-> ⊢ rexp (u + (z - u)) ≤ rexp z -/ simp
  rw [gP, d3]
  refine le_trans ?_ (mul_le_mul_of_nonneg_left (t (-sq3 (x - gx (mo v + k) 0) (y - gx (mo v + k) 1) (z - gx (mo v + k) 2) / gS (mo v + k)) _) (ma_nn v k))
  have ep := exp_pos (-sq3 (x - gx (mo v + k) 0) (y - gx (mo v + k) 1) (z - gx (mo v + k) 2) / gS (mo v + k))
  --> ep : 0 < rexp (-sq3 (x - gx (mo v + k) 0) (y - gx (mo v + k) 1) (z - gx (mo v + k) 2) / gS (mo v + k))
  --> ⊢ (long)
  generalize exp (-sq3 (x - gx (mo v + k) 0) (y - gx (mo v + k) 1) (z - gx (mo v + k) 2) / gS (mo v + k)) = E at *
  --> E : ℝ;  ep : 0 < E  ⊢ (long)
  unfold sq3; field_simp
  --> ⊢ ma v k * (gS (mo v + k) - 3 * w ^ 2 - 2 * ((X - x) * (x - gx (mo v + k) 0) + (Y - y) * (y - gx (mo v + k) 1) + (Z - z) * (z - gx (mo v + k) 2))) ≤ ma v k * (-((X - gx (mo v + k) 0) ^ 2 + (Y - gx (mo v + k) 1) ^ 2 + (Z - gx (mo v + k) 2) ^ 2) - -((x - gx (mo v + k) 0) ^ 2 + (y - gx (mo v + k) 1) ^ 2 + (z - gx (mo v + k) 2) ^ 2) + gS (mo v + k))
  linarith [mul_le_mul_of_nonneg_left (add_le_add (add_le_add (q a) (q b)) (q c)) (ma_nn v k)]

omit F in lemma v_hardy {r : ℝ} (hr : 0 < r) (f : V) : ∃ u, HI (fun x => (∑ A ∈ range 6, (nZ A / max ‖x - RA A‖ r - qq A * Wk ‖x - RA A‖)) * (f x * f x)) u ∧
    wf tame_v f f ≤ u + 28 * r * kin f f := by
  choose u h1 h2 using fun A => hardy (RA A) hr f
  --> u : ℕ → ℝ;  h1 : ∀ (A : ℕ), HI (fun x => 1 / max ‖x - RA A‖ r * (f x * f x)) (u A)
  --> h2 : ∀ (A : ℕ), ((wf ⋯) f) f ≤ u A + 2 * r * (kin f) f
  refine ⟨_, (HI.sum (s := range 6) fun A _ => ((h1 A).mul (nZ A)).sub ((wf_hi (tame_W (RA A)) f f).mul (qq A))).cg (fun x => by sring) rfl, ?_⟩
  --> ⊢ ((wf tame_v) f) f ≤ ∑ i ∈ range 6, (nZ i * u i - qq i * ((wf ⋯) f) f) + 28 * r * (kin f) f
  rw [wv_eq, show (28:ℝ) = ∑ A ∈ range 6, 2 * nZ A by norm_num [sum_range_succ, nZ]]; smerge; refine rle fun A _ => ?_
  --> A : ℕ;  x✝ : A < 6  ⊢ ((wf ⋯) f) f ≤ nZ A * u A - qq A * ((wf ⋯) f) f + 2 * nZ A * r * (kin f) f
  have := (wf_hi (tame_A A) f f).le' (((wf_hi (tame_coul (RA A)) f f).mul (nZ A)).sub ((wf_hi (tame_W (RA A)) f f).mul (qq A))) fun x => by rw [vA]; /-> x : Space  ⊢ (nZ A * (1 / ‖x - RA A‖) - qq A * Wk ‖x - RA A‖) * (f x * f x) ≤ nZ A * (1 / ‖x - RA A‖ * (f x * f x)) - qq A * (Wk ‖x - RA A‖ * (f x * f x)) -/ linarith
  --> this : ((wf ⋯) f) f ≤ nZ A * ((wf ⋯) f) f - qq A * ((wf ⋯) f) f
  nlinarith [h2 A, nZ_pos A]

lemma crude0 {v} (hv : v < 1) (f : V) : (1 + eta v) * wf tame_v f f ≤ (1 - th2 v - thp v) * kin f f + kap v * ip f f +
    ∑ k ∈ range (mn v), ma v k / (gq (mo v + k) ^ 2 * nrad (gS (mo v + k)) 0) * ip (χ (mo v + k)) f ^ 2 := by
  obtain ⟨u, u1, u2⟩ := v_hardy (r := 0.0003) (by norm_num) f
  --> u : ℝ
  --> u1 : HI (fun x => (∑ A ∈ range 6, (nZ A / max ‖x - RA A‖ 3e-4 - qq A * Wk ‖x - RA A‖)) * (f x * f x)) u
  --> u2 : ((wf tame_v) f) f ≤ u + 28 * 3e-4 * (kin f) f
  choose w w1 w2 using fun k => poincare (gS_pos (mo v + k)) (gP (mo v + k)) f
  --> w : ℕ → ℝ
  --> w1 : ∀ (k : ℕ), HI (fun x => nd (gS (mo v + k)) (gP (mo v + k)) x * (f x * f x - gS (mo v + k) / 2 * ∑ k, ((dk k) f) x * ((dk k) f) x)) (w k)
  --> w2 : ∀ (k : ℕ), w k ≤ (ip (gs (gS (mo v + k)) (gP (mo v + k)))) f ^ 2
  have r0 (k) := rad_pos (gS_pos (mo v + k)) 0
  --> r0 : ∀ (k : ℕ), 0 < rad (gS (mo v + k)) 0
  have e0 : 0 < eta v := exp_pos _
  have a := ((u1.mul (1 + eta v)).sub ((ip_hi f f).mul (kap v))).le'
    ((HI.sum (s := range (mn v)) fun k _ => (w1 k).mul (ma v k / rad (gS (mo v + k)) 0)).add ((kin_hi f f).mul (mB v / 17592186044416))) (fun x => by
      --> x : Space
      --> ⊢ (1 + eta v) * ((∑ A ∈ range 6, (nZ A / max ‖x - RA A‖ 3e-4 - qq A * Wk ‖x - RA A‖)) * (f x * f x)) - kap v * (f x * f x) ≤ ∑ i ∈ range (mn v), ma v i / rad (gS (mo v + i)) 0 * (nd (gS (mo v + i)) (gP (mo v + i)) x * (f x * f x - gS (mo v + i) / 2 * ∑ k, ((dk k) f) x * ((dk k) f) x)) + ↑(mB v) / 17592186044416 * ∑ k, ((dk k) f) x * ((dk k) f) x
      have a := mul_le_mul_of_nonneg_right (mix_lo F hv x) (mul_self_nonneg (f x))
      --> a : tau v x * (f x * f x) ≤ mix v (ma v) x * (f x * f x)
      have b := mul_le_mul_of_nonneg_right (mix_up F hv x) (sum_nonneg (s := univ) fun k _ => mul_self_nonneg (dk k f x))
      --> b : mix v (fun k => ↑(md v k 4)) x * 16777216 * ∑ i, ((dk i) f) x * ((dk i) f) x ≤ ↑(mB v) * ∑ i, ((dk i) f) x * ((dk i) f) x
      generalize ∑ k, dk k f x * dk k f x = D at *
      --> D : ℝ;  b : mix v (fun k => ↑(md v k 4)) x * 16777216 * D ≤ ↑(mB v) * D
      --> ⊢ … ≤ ∑ i ∈ range (mn v), ma v i / rad (gS (mo v + i)) 0 * (… * (f x * f x - gS (mo v + i) / 2 * D)) + ↑(mB v) / 17592186044416 * D
      have e : ∑ k ∈ range (mn v), ma v k / rad (gS (mo v + k)) 0 * (nd (gS (mo v + k)) (gP (mo v + k)) x * (f x * f x - gS (mo v + k) / 2 * D)) =
          mix v (ma v) x * (f x * f x) - mix v (fun k => md v k 4) x * D / 1048576 := by
        unfold mix; smerge; refine rcg fun k _ => ?_
        --> k : ℕ;  x✝ : k < mn v
        --> ⊢ … = ma v k * rexp (-‖x - gP (mo v + k)‖ ^ 2 / gS (mo v + k)) * (f x * f x) - ↑(md v k 4) * rexp (-‖x - gP (mo v + k)‖ ^ 2 / gS (mo v + k)) * D / 1048576
        have := gS_pos (mo v + k); simp only [nd, rad, ma, neg_zero, zero_div, exp_zero]; /-> this : 0 < gS (mo v + k)  ⊢ 2 * (↑(md v k 4) / 1048576) / gS (mo v + k) / (1 / √(π * gS (mo v + k)) ^ 3) * (… / √(π * gS (mo v + k)) ^ 3 * (f x * f x - gS (mo v + k) / 2 * D)) = 2 * (↑(md v k 4) / 1048576) / gS (mo v + k) * … * (f x * f x) - ↑(md v k 4) * rexp (-‖x - gP (mo v + k)‖ ^ 2 / gS (mo v + k)) * D / 1048576 -/ field_simp
      rw [e]; rw [tau] at a; /-> a : ((1 + eta v) * ∑ A ∈ range 6, (nZ A / max ‖x - RA A‖ 3e-4 - qq A * Wk ‖x - RA A‖) - kap v) * (f x * f x) ≤ mix v (ma v) x * (f x * f x)  ⊢ … ≤ mix v (ma v) x * (f x * f x) - mix v (fun k => ↑(md v k 4)) x * D / 1048576 + ↑(mB v) / 17592186044416 * D -/ linarith)
  --> a : (1 + eta v) * u - kap v * (ip f) f ≤ ∑ i ∈ range (mn v), ma v i / rad (gS (mo v + i)) 0 * w i + ↑(mB v) / 17592186044416 * (2 * (kin f) f)
  have b : ∑ k ∈ range (mn v), ma v k / rad (gS (mo v + k)) 0 * w k ≤ ∑ k ∈ range (mn v), ma v k / (gq (mo v + k) ^ 2 * nrad (gS (mo v + k)) 0) * ip (χ (mo v + k)) f ^ 2 :=
    rle fun k _ => by
      --> k : ℕ;  x✝ : k < mn v  ⊢ ma v k / rad (gS (mo v + k)) 0 * w k ≤ …
      have := r0 k; have := ma_nn v k; have := gq_pos (mo v + k)
      --> this✝¹ : 0 < rad (gS (mo v + k)) 0;  this✝ : 0 ≤ ma v k;  this : 0 < gq (mo v + k)
      grw [w2]; simp [χ, nrad_eq]; apply le_of_eq; /-> ⊢ ma v k / rad (gS (mo v + k)) 0 * (ip (gs (gS (mo v + k)) (gP (mo v + k)))) f ^ 2 = ma v k / (gq (mo v + k) ^ 2 * rad (gS (mo v + k)) 0) * (gq (mo v + k) * (ip (gs (gS (mo v + k)) (gP (mo v + k)))) f) ^ 2 -/ field_simp
  have c := mul_le_mul_of_nonneg_right ((fct% F 5).1 v hv).1 (kin_nn f)
  --> c : (2 * (↑(mB v) / 17592186044416) + (1 + eta v) * 84e-4 + th2 v + thp v) * (kin f) f ≤ 1 * (kin f) f
  grw [u2]; /-> ⊢ (1 + eta v) * (u + 28 * 3e-4 * (kin f) f) ≤ … -/ linarith

end Q
end

noncomputable section
open Real MeasureTheory Finset Numerics
namespace Q

def qf (n : ℕ) (A : ℕ → ℕ → ℝ) (x y : Vec) : ℝ := ∑ a ∈ range n, ∑ b ∈ range n, x a * A a b * y b
def tv (n : ℕ) (U : ℕ → Vec) (x : Vec) (a : ℕ) : ℝ := ∑ c ∈ range n, x c * U c a
def lc (n : ℕ) (u : ℕ → V) (c : Vec) : V := ∑ a ∈ range n, c a • u a
def el (f : V) (a : ℕ) : ℝ := ip (χ a) f
section
variable {n m : ℕ} {A B : ℕ → ℕ → ℝ} {x y x' y' : Vec}
lemma qf_cg (h : ∀ a < n, ∀ b < n, A a b = B a b) : qf n A x y = qf n B x y := rcg fun a i => rcg fun b j => by rw [h a i b j]
lemma qf_cv (h : ∀ a < n, x a = x' a) (k : ∀ a < n, y a = y' a) : qf n A x y = qf n A x' y' := rcg fun a i => rcg fun b j => by rw [h a i, k b j]
lemma qf_T : qf n A x y = qf n (fun a b => A b a) y x := by rw [qf, sum_comm, qf]; /-> ⊢ ∑ y_1 ∈ range n, ∑ x_1 ∈ range n, x x_1 * A x_1 y_1 * y y_1 = ∑ a ∈ range n, ∑ b ∈ range n, y a * A b a * x b -/ sring
lemma qf_comm (h : ∀ a b, A a b = A b a) : qf n A x y = qf n A y x := qf_T.trans (qf_cg fun _ _ _ _ => h _ _)
lemma qf_row : qf n A x y = ∑ a ∈ range n, x a * ∑ b ∈ range n, A a b * y b := by unfold qf; /-> ⊢ ∑ a ∈ range n, ∑ b ∈ range n, x a * A a b * y b = ∑ a ∈ range n, x a * ∑ b ∈ range n, A a b * y b -/ sring
lemma qf_l (U) : qf n A (tv m U x) y = ∑ c ∈ range m, x c * qf n A (U c) y := by
  simp only [qf_row, tv, sum_mul, mul_assoc]; rw [sum_comm]; /-> ⊢ ∑ y_1 ∈ range m, ∑ x_1 ∈ range n, x y_1 * (U y_1 x_1 * ∑ b ∈ range n, A x_1 b * y b) = ∑ x_1 ∈ range m, x x_1 * ∑ a ∈ range n, U x_1 a * ∑ b ∈ range n, A a b * y b -/ simp only [← mul_sum]
lemma qf_tv (U W) : qf n A (tv m U x) (tv m W y) = qf m (fun c d => qf n A (U c) (W d)) x y := by
  rw [qf_l, qf_row]; refine rcg fun c _ => ?_; rw [qf_T, qf_l]; congr 1; /-> c : ℕ;  x✝ : c < m  ⊢ ∑ c_1 ∈ range m, y c_1 * qf n (fun a b => A b a) (W c_1) (U c) = ∑ b ∈ range m, qf n A (U c) (W b) * y b -/ exact rcg fun d _ => by rw [← qf_T, mul_comm]
lemma dot_tv (U) : ∑ a ∈ range n, tv m U x a * y a = ∑ c ∈ range m, x c * ∑ a ∈ range n, U c a * y a := by
  simp only [tv, sum_mul, mul_sum, mul_assoc]; /-> ⊢ ∑ a ∈ range n, ∑ x_1 ∈ range m, x x_1 * (U x_1 a * y a) = ∑ x_1 ∈ range m, ∑ i ∈ range n, x x_1 * (U x_1 i * y i) -/ exact sum_comm
lemma qf_add : qf n (fun a b => A a b + B a b) x y = qf n A x y + qf n B x y := by unfold qf; /-> ⊢ ∑ a ∈ range n, ∑ b ∈ range n, x a * (fun a b => A a b + B a b) a b * y b = ∑ a ∈ range n, ∑ b ∈ range n, x a * A a b * y b + ∑ a ∈ range n, ∑ b ∈ range n, x a * B a b * y b -/ sring
lemma qf_sub : qf n (fun a b => A a b - B a b) x y = qf n A x y - qf n B x y := by unfold qf; /-> ⊢ ∑ a ∈ range n, ∑ b ∈ range n, x a * (fun a b => A a b - B a b) a b * y b = ∑ a ∈ range n, ∑ b ∈ range n, x a * A a b * y b - ∑ a ∈ range n, ∑ b ∈ range n, x a * B a b * y b -/ sring
lemma qf_mul {c : ℝ} : qf n (fun a b => c * A a b) x y = c * qf n A x y := by unfold qf; /-> ⊢ ∑ a ∈ range n, ∑ b ∈ range n, x a * (fun a b => c * A a b) a b * y b = c * ∑ a ∈ range n, ∑ b ∈ range n, x a * A a b * y b -/ sring
lemma qf_sum {A : ℕ → ℕ → ℕ → ℝ} : qf n (fun a b => ∑ k ∈ range m, A k a b) x y = ∑ k ∈ range m, qf n (A k) x y := by
  induction m with
  --> ⊢ qf n (fun a b => ∑ k ∈ range 0, A k a b) x y = ∑ k ∈ range 0, qf n (A k) x y
  | zero => simp [qf]
  --> ih : qf n (fun a b => ∑ k ∈ range m, A k a b) x y = ∑ k ∈ range m, qf n (A k) x y
  --> ⊢ qf n (fun a b => ∑ k ∈ range (m + 1), A k a b) x y = ∑ k ∈ range (m + 1), qf n (A k) x y
  | succ m ih => simp only [sum_range_succ, qf_add, ih]
lemma qf_diag {d : Vec} : qf n (fun a b => if a = b then d a else 0) x y = ∑ a ∈ range n, d a * (x a * y a) := rcg fun a h => by simp [h]; /-> ⊢ x a * d a * y a = d a * (x a * y a) -/ ring
lemma qf_one {u : Vec} : qf n (fun a b => u a * u b) x x = (∑ a ∈ range n, u a * x a) ^ 2 := by rw [sq, sum_mul_sum, qf]; /-> ⊢ ∑ a ∈ range n, ∑ b ∈ range n, x a * (u a * u b) * x b = ∑ i ∈ range n, ∑ j ∈ range n, u i * x i * (u j * x j) -/ sring
lemma tri (h : ∀ a b, A a b = A b a) : ∑ a ∈ range n, ∑ b ∈ range (a + 1), hlf a b * A a b = ∑ a ∈ range n, ∑ b ∈ range n, A a b := by
  induction n with
  | zero => rfl
  | succ n ih =>
    rw [sum_range_succ, ih, sum_range_succ, rcg (f := fun b => hlf n b * A n b) (g := fun b => A n b + A b n) fun b k => by rw [hlf, if_neg k.ne', h b]; ring]
    simp only [sum_range_succ, sum_add_distrib, hlf, if_true]; ring
lemma sum_le_ite {a} (h : a < n) : (∑ b ∈ range n, if b ≤ a then x b else 0) = ∑ b ∈ range (a + 1), x b := by
  rw [← sum_filter]; congr 1; ext; simp; /-> ⊢ a✝ ≤ a → a✝ < n -/ omega
lemma psd_half (p : psd n fun a b => if b ≤ a then hlf a b * B a b else 0) (e : ∀ a b, b ≤ a → B a b = A a b) (h : ∀ a b, A a b = A b a) (x) : 0 ≤ qf n A x x := by
  rw [qf, ← tri fun a b => by rw [h]; ring]; refine (p x).trans_eq (rcg fun a ha => ?_)
  --> a : ℕ;  ha : a < n
  --> ⊢ ∑ j ∈ range n, x a * (fun a b => if b ≤ a then hlf a b * B a b else 0) a j * x j = ∑ b ∈ range (a + 1), hlf a b * (x a * A a b * x b)
  rw [← sum_le_ite ha]; refine rcg fun b _ => ?_; dsimp only; split_ifs with k; rw [e a b k]; ring; /-> b : ℕ;  x✝ : b < n;  k : ¬b ≤ a  ⊢ x a * 0 * x b = 0 -/ simp
lemma lowsym (h : ∀ a b, A a b = A b a) (e : ∀ a b, b ≤ a → B a b = A a b) (a b) : B (max a b) (min a b) = A a b := by
  rw [e _ _ min_le_max]; rcases le_total a b with k | k <;> simp [k, h b a]
lemma sum_from (a) (h : ∀ j < a, x j = 0) : ∑ t ∈ range (n - a), x (a + t) = ∑ j ∈ range n, x j := by
  rw [← sum_Ico_eq_sum_range]; /-> ⊢ ∑ k ∈ Ico a n, x k = ∑ j ∈ range n, x j -/ exact sum_subset (by intro; simp) fun j p q => h j (by simp at p q; /-> j : ℕ;  p : j < n;  q : a ≤ j → n ≤ j  ⊢ j < a -/ omega)
lemma sum_pad {E : Type*} [AddCommMonoid E] (h : m ≤ n) (x : ℕ → E) : (∑ a ∈ range n, if a < m then x a else 0) = ∑ a ∈ range m, x a := by
  rw [← sum_filter]; congr 1; ext; simp; omega
lemma lc_l (T : BF) (u g) : T (lc n u x) g = ∑ a ∈ range n, x a * T (u a) g := by simp [lc]
lemma lc_r (T : BF) (u g) : T g (lc n u x) = ∑ a ∈ range n, T g (u a) * x a := by simp [lc, mul_comm]
lemma lc_qf (T : BF) (u) : T (lc n u x) (lc n u y) = qf n (fun a b => T (u a) (u b)) x y := by rw [lc_l, qf_row]; /-> ⊢ ∑ a ∈ range n, x a * (T (u a)) (lc n u y) = ∑ a ∈ range n, x a * ∑ b ∈ range n, (T (u a)) (u b) * y b -/ simp only [lc_r]
lemma lc_apply (u p) : lc n u x p = ∑ a ∈ range n, x a * u a p := by simp [lc, SchwartzMap.sum_apply]
lemma lc_lc (u U) : lc m (fun c => lc n u (U c)) x = lc n u (tv m U x) := by simp only [lc, tv, smul_sum, sum_smul, mul_smul]; /-> ⊢ ∑ a ∈ range m, ∑ x_1 ∈ range n, x a • U a x_1 • u x_1 = ∑ a ∈ range n, ∑ x_1 ∈ range m, x x_1 • U x_1 a • u a -/ exact sum_comm
lemma ip_lc (f) : ip (lc n χ x) f = ∑ a ∈ range n, x a * el f a := lc_l _ _ _
end

lemma Rm_comm (m a b) : Rm m a b = Rm m b a := by rw [Rm, Rm, max_comm, min_comm]
lemma Om_comm (v m a b) : Om v m a b = Om v m b a := by rw [Om, Om, max_comm, min_comm]
lemma Rm6 : Rm 6 = dco := funext₂ (lowsym (B := Rl 6) dco_comm fun a b h => by simp [Rl, h])
lemma Rm7 : Rm 7 = ovl := funext₂ (lowsym (B := Rl 7) ovl_comm fun a b h => by simp [Rl, h])
lemma inv_le {v m} {l : Vec} {c : ℝ} (h : ∀ z : Vec, 2 * ∑ a ∈ range (nDim v), z a * l a ≤ c + qf (nDim v) (Rm m) z z) : qf (nDim v) (Om v m) l l ≤ c := by
  have Ec (a b) : Em m a b = Em m b a := by rw [Em, Em, max_comm, min_comm]
  have e1 (a b) : Om v m a b = qf (nDim v) (Em m) (Lt m a) (Lt m b) :=
    lowsym (B := Ol v m) (A := fun a b => qf (nDim v) (Em m) (Lt m a) (Lt m b)) (fun _ _ => qf_comm Ec) (fun a b k => by
      --> a b : ℕ;  k : b ≤ a  ⊢ Ol v m a b = qf (nDim v) (Em m) (Lt m a) (Lt m b)
      have z {a j} (h : j < a) : Lt m a j = 0 := if_neg h.not_ge
      rw [Ol, if_pos k, qf_row]; refine Eq.trans (rcg fun t ht => ?_) (sum_from a fun j hj => by simp [z hj])
      --> t : ℕ;  ht : t < nDim v - a
      --> ⊢ Lt m a (a + t) * Numerics.LE v m b (a + t) = Lt m a (a + t) * ∑ b_1 ∈ range (nDim v), Em m (a + t) b_1 * Lt m b b_1
      rw [Numerics.LE, if_pos (by omega)]; congr 1
      --> ⊢ ∑ t_1 ∈ range (nDim v - b), Lt m b (b + t_1) * Em m (a + t) (b + t_1) = …
      exact Eq.trans (rcg fun t ht => mul_comm _ _) (sum_from (x := fun j => Em m (a + t) j * Lt m b j) b fun j hj => by simp [z hj])) a b
  have e2 (j i) (hj : j < nDim v) (k : i ≤ j) : Em m j i = (if j = i then 2 else 0) - qf (nDim v) (Rm m) (Lf m i) (Lf m j) := by
    rw [Em, max_eq_left k, min_eq_right k, El, if_pos k, qf_row, ← sum_le_ite (k.trans_lt hj)]; congr 1
    --> ⊢ (∑ b ∈ range (nDim v), if b ≤ i then RL m j b * Lf m i b else 0) = ∑ a ∈ range (nDim v), Lf m i a * ∑ b ∈ range (nDim v), Rm m a b * Lf m j b
    refine rcg fun a _ => ?_
    --> a : ℕ;  x✝ : a < nDim v
    --> ⊢ (if a ≤ i then RL m j a * Lf m i a else 0) = Lf m i a * ∑ b ∈ range (nDim v), Rm m a b * Lf m j b
    split_ifs with p; swap; /-> p : ¬a ≤ i  ⊢ 0 = Lf m i a * ∑ b ∈ range (nDim v), Rm m a b * Lf m j b -/ simp [Lf, p]
    --> p : a ≤ i  ⊢ RL m j a * Lf m i a = Lf m i a * ∑ b ∈ range (nDim v), Rm m a b * Lf m j b
    rw [RL, if_pos (p.trans k), mul_comm, ← sum_le_ite hj]; congr 1
    --> ⊢ (∑ b ∈ range (nDim v), if b ≤ j then Rm m a b * Lf m j b else 0) = ∑ b ∈ range (nDim v), Rm m a b * Lf m j b
    refine rcg fun b _ => ?_; split_ifs with p; rfl; /-> b : ℕ;  x✝ : b < nDim v;  p : ¬b ≤ j  ⊢ 0 = Rm m a b * Lf m j b -/ simp [Lf, p]
  rw [qf_cg fun a _ b _ => e1 a b, ← qf_tv, qf_cg (B := fun j i => (if j = i then 2 else 0) - qf (nDim v) (Rm m) (Lf m j) (Lf m i)) fun j hj i hi => by
    --> j : ℕ;  hj : j < nDim v;  i : ℕ;  hi : i < nDim v
    --> ⊢ Em m j i = (if j = i then 2 else 0) - qf (nDim v) (Rm m) (Lf m j) (Lf m i)
    rcases le_total i j with k | k
    --> k : i ≤ j
    · rw [e2 j i hj k, qf_comm (Rm_comm m)]
    --> k : j ≤ i
    · rw [Ec, e2 i j hi k]; simp only [eq_comm], qf_sub, ← qf_tv, qf_diag, ← mul_sum]
  --> ⊢ 2 * ∑ i ∈ range (nDim v), tv (nDim v) (Lt m) l i * tv (nDim v) (Lt m) l i - qf (nDim v) (Rm m) (tv (nDim v) (Lf m) (tv (nDim v) (Lt m) l)) (tv (nDim v) (Lf m) (tv (nDim v) (Lt m) l)) ≤ c
  have := h (tv (nDim v) (Lf m) (tv (nDim v) (Lt m) l))
  --> this : 2 * ∑ a ∈ range (nDim v), tv (nDim v) (Lf m) (tv (nDim v) (Lt m) l) a * l a ≤ c + qf (nDim v) (Rm m) (tv (nDim v) (Lf m) (tv (nDim v) (Lt m) l)) (tv (nDim v) (Lf m) (tv (nDim v) (Lt m) l))
  rw [dot_tv] at this
  --> this : 2 * ∑ c ∈ range (nDim v), tv (nDim v) (Lt m) l c * ∑ a ∈ range (nDim v), Lf m c a * l a ≤ …
  have e (c) : ∑ a ∈ range (nDim v), Lf m c a * l a = tv (nDim v) (Lt m) l c := rcg fun _ _ => mul_comm _ _
  simp only [e] at this; /-> this : 2 * ∑ x ∈ range (nDim v), tv (nDim v) (Lt m) l x * tv (nDim v) (Lt m) l x ≤ … -/ linarith
lemma YS_le (f : V) : qf M (Om 0 7) (el f) (el f) ≤ ip f f := inv_le (v := 0) fun z => by
  --> ⊢ 2 * ∑ a ∈ range (nDim 0), z a * el f a ≤ (ip f) f + qf (nDim 0) (Rm 7) z z
  have := ip_nn (f - lc (nDim 0) χ z)
  --> this : 0 ≤ (ip (f - lc (nDim 0) χ z)) (f - lc (nDim 0) χ z)
  simp only [map_sub, LinearMap.sub_apply, ip_comm f (lc _ _ _), lc_qf, ip_χ] at this
  --> this : 0 ≤ (ip f) f - (ip (lc (nDim 0) χ z)) f - ((ip (lc (nDim 0) χ z)) f - qf (nDim 0) (fun a b => ovl a b) z z)
  rw [ip_lc] at this; rw [Rm7]; /-> this : 0 ≤ (ip f) f - ∑ a ∈ range (nDim 0), z a * el f a - (∑ a ∈ range (nDim 0), z a * el f a - …)  ⊢ 2 * ∑ a ∈ range (nDim 0), z a * el f a ≤ (ip f) f + qf (nDim 0) ovl z z -/ linarith
lemma nkav_eq (A) : nkav A = kav 13 (kp A) := by
  ext s d; simp only [nkav, kav, mom, ncoul_eq, PI]
  --> s d : ℝ
  --> ⊢ kern13 A s d (coul s d) (s / √(π * s) * rexp (-(d / s))) = ∑ j ∈ range 13, kp A j * mrec s d (coul s d) (s / √(π * s) * rexp (-(d / s))) 1 (j + 2)
  generalize coul s d = m; generalize s / √(π * s) * exp (-(d / s)) = e
  --> m e : ℝ  ⊢ kern13 A s d m e = ∑ j ∈ range 13, kp A j * mrec s d m e 1 (j + 2)
  simp only [kern13, sum_range_succ, sum_range_zero, mrec]; norm_num only; ring

def hh : BF := kin - wf tame_v
lemma hh_eq (f g) : hh f g = kin f g - wf tame_v f g := rfl
def ct (i x : ℕ) : V := χ (xi i x) - lc Mc χ (kx i x)
def ZH (v : ℕ) (f : V) : ℝ := qf M (Hm v) (el f) (el f)
lemma Hm_comm (v a b) : Hm v a b = Hm v b a := by simp only [Hm, and_comm, add_comm]
lemma Dp_comm (i x y) : Dp i x y = Dp i y x := by rw [Dp, Dp, max_comm, min_comm]

section
variable (F : Facts)
include F
lemma YV_le (v) (f : V) : qf (nDim v) (YV v) (el f) (el f) ≤ wf tame_v f f := by
  unfold YV; rw [qf_sum, wv_eq]; refine rle fun A hA => inv_le fun z => ?_
  --> A : ℕ;  hA : A < 6;  z : Vec
  --> ⊢ 2 * ∑ a ∈ range (nDim v), z a * el f a ≤ ((wf ⋯) f) f + qf (nDim v) (Rm A) z z
  have e (a b) : Rm A a b = ovl a b * kav 13 (kp A) (ps a b) (dn a b A) :=
    lowsym (B := Rl A) (A := fun a b => ovl a b * kav 13 (kp A) (ps a b) (dn a b A)) (fun a b => by simp only [ovl_comm a, ps_comm a, dn, px, add_comm])
      (fun a b h => by simp [Rl, h, hA, nkav_eq]) a b
  rw [← ip_lc]
  --> ⊢ 2 * (ip (lc (nDim v) χ z)) f ≤ ((wf ⋯) f) f + qf (nDim v) (Rm A) z z
  refine ((ip_hi _ f).mul 2).le ((wf_hi (tame_A A) f f).add ((HI.sum (s := range (nDim v)) fun a _ => HI.sum (s := range (nDim v)) fun b _ =>
    ((avg_pol 13 (kp A)).χ1 a b A).mul (z a * z b)).cg (g := fun x => ‖x - RA A‖ * pol 13 (kp A) ‖x - RA A‖ * (lc (nDim v) χ z x * lc (nDim v) χ z x))
    (fun x => by rw [lc_apply, sum_mul_sum]; sring) (by simp only [qf, e]; sring))) ?_
  --> ⊢ ∀ᵐ (x : Space), 2 * ((lc (nDim v) χ z) x * f x) ≤ vA A x * (f x * f x) + ‖x - RA A‖ * pol 13 (kp A) ‖x - RA A‖ * ((lc (nDim v) χ z) x * (lc (nDim v) χ z) x)
  filter_upwards [Measure.ae_ne volume (RA A)] with x hx
  --> x : Space;  hx : x ≠ RA A
  simpa only [kZ, kq, kn, if_pos hA, vA] using kernel2 F (A := A) (by omega) (r := ‖x - RA A‖) (by simpa [sub_eq_zero]) _ (f x)

lemma crude {v} (hv : v < 1) (f : V) : (1 + eta v) * wf tame_v f f ≤ (1 - thp v) * kin f f + kap v * ip f f + qf (nDim v) (Nm v) (el f) (el f) := by
  have c0 := crude0 F hv f
  --> c0 : (1 + eta v) * ((wf tame_v) f) f ≤ (1 - th2 v - thp v) * (kin f) f + kap v * (ip f) f + ∑ k ∈ range (mn v), ma v k / (gq (mo v + k) ^ 2 * nrad (gS (mo v + k)) 0) * (ip (χ (mo v + k))) f ^ 2
  have t0 : 0 < th2 v := exp_pos _
  have L0 (r) : 0 < Lam v r := exp_pos _
  let y (k) := ma v k / (gq (mo v + k) ^ 2 * nrad (gS (mo v + k)) 0) * el f (mo v + k)
  let t := tv (mn v) (Bz v) y
  let z := tv (nz v) (zd v) t
  have p1 := psd_half ((fct% F 7) v hv) (fun _ _ _ => rfl) (fun a b => by
    --> a b : ℕ
    --> ⊢ (if a = b then th2 v * gq (mo v + a) ^ 2 * nrad (gS (mo v + a)) 0 / ma v a else 0) - dco (mo v + a) (mo v + b) + ∑ r ∈ range (nz v), Bz v a r * Bz v b r = (if b = a then th2 v * gq (mo v + b) ^ 2 * nrad (gS (mo v + b)) 0 / ma v b else 0) - dco (mo v + b) (mo v + a) + ∑ r ∈ range (nz v), Bz v b r * Bz v a r
    by_cases h : a = b; rw [h]; simp only [if_neg h, if_neg (Ne.symm h), dco_comm (mo v + a), mul_comm]) y
  --> p1 : 0 ≤ qf (mn v) (fun x x_1 => (if x = x_1 then th2 v * gq (mo v + x) ^ 2 * nrad (gS (mo v + x)) 0 / ma v x else 0) - dco (mo v + x) (mo v + x_1) + ∑ r ∈ range (nz v), Bz v x r * Bz v x_1 r) y y
  have p2 : 0 ≤ qf _ _ t t := (fct% F 6) v hv t
  --> p2 : 0 ≤ qf (nz v) (fun r s => (if r = s then 1 - th2 v / Lam v r else 0) - ∑ b ∈ range (nDim v), zd v r b * Dz v s b) t t
  simp only [Dz, ← qf_row, Rm6] at p2
  --> p2 : 0 ≤ qf (nz v) (fun r s => (if r = s then 1 - th2 v / Lam v r else 0) - qf (nDim v) dco (zd v r) (zd v s)) t t
  rw [qf_sub, ← qf_tv, qf_diag] at p2
  --> p2 : 0 ≤ ∑ a ∈ range (nz v), (1 - th2 v / Lam v a) * (t a * t a) - qf (nDim v) dco (tv (nz v) (zd v) t) (tv (nz v) (zd v) t)
  rw [qf_add, qf_sub, qf_diag, qf_sum] at p1; simp only [qf_one] at p1
  --> p1 : 0 ≤ ∑ a ∈ range (mn v), th2 v * gq (mo v + a) ^ 2 * nrad (gS (mo v + a)) 0 / ma v a * (y a * y a) - qf (mn v) (fun x x_1 => dco (mo v + x) (mo v + x_1)) y y + ∑ x ∈ range (nz v), (∑ a ∈ range (mn v), Bz v a x * y a) ^ 2
  have d := dual_χ ((range (mn v)).disjSum (range (nDim v))) (Sum.elim (mo v + ·) id) (Sum.elim y (-z)) (th2 v • f)
  --> d : 2 * ∑ a ∈ (range (mn v)).disjSum (range (nDim v)), Sum.elim y (-z) a * (ip (χ (Sum.elim (fun x => mo v + x) id a))) (th2 v • f) ≤ (kin (th2 v • f)) (th2 v • f) + ∑ a ∈ (range (mn v)).disjSum (range (nDim v)), ∑ b ∈ (range (mn v)).disjSum (range (nDim v)), Sum.elim y (-z) a * dco (Sum.elim (fun x => mo v + x) id a) (Sum.elim (fun x => mo v + x) id b) * Sum.elim y (-z) b
  simp only [sum_disjSum, Sum.elim_inl, Sum.elim_inr, id, Pi.neg_apply, map_smul, LinearMap.smul_apply, smul_eq_mul, sum_add_distrib, neg_mul, mul_neg, neg_neg, sum_neg_distrib,
    mul_left_comm (y _) (th2 v), mul_left_comm (z _) (th2 v), ← mul_sum] at d
  have x1 : ∑ k ∈ range (mn v), ∑ a ∈ range (nDim v), y k * dco (mo v + k) a * z a = ∑ r ∈ range (nz v), t r ^ 2 := by
    simp only [sq]; rw [dot_tv]; refine rcg fun k hk => ?_
    --> k : ℕ;  hk : k < mn v
    --> ⊢ ∑ a ∈ range (nDim v), y k * dco (mo v + k) a * z a = y k * ∑ a ∈ range (nz v), Bz v k a * t a
    simp only [mul_assoc, ← mul_sum, mul_comm (dco _ _), z]; rw [dot_tv]; congr 1; refine rcg fun r hr => ?_
    --> r : ℕ;  hr : r < nz v  ⊢ t r * ∑ a ∈ range (nDim v), zd v r a * dco (mo v + k) a = Bz v k r * t r
    rw [mul_comm, Bz, if_pos ⟨hk, hr⟩]; congr 1; /-> ⊢ ∑ a ∈ range (nDim v), zd v r a * dco (mo v + k) a = ∑ a ∈ range (nDim v), Dw v k a * zd v r a -/ exact rcg fun a ha => by rw [Dw, if_pos ⟨hk, ha⟩, mul_comm]
  have x2 : ∑ a ∈ range (nDim v), ∑ k ∈ range (mn v), z a * dco a (mo v + k) * y k = ∑ r ∈ range (nz v), t r ^ 2 := by
    rw [← x1, sum_comm]; scongr; rw [dco_comm]; /-> a✝² : a✝³ ∈ range (mn v);  a✝ : a✝¹ ∈ range (nDim v)  ⊢ z a✝¹ * dco (mo v + a✝³) a✝¹ * y a✝³ = y a✝³ * dco (mo v + a✝³) a✝¹ * z a✝¹ -/ ring
  have x3 (r) : ∑ k ∈ range (mn v), Bz v k r * y k = t r := rcg fun _ _ => mul_comm _ _
  have x4 : ∑ k ∈ range (mn v), th2 v * gq (mo v + k) ^ 2 * nrad (gS (mo v + k)) 0 / ma v k * (y k * y k) = th2 v * ∑ k ∈ range (mn v), y k * ip (χ (mo v + k)) f := by
    smerge; refine rcg fun k _ => ?_
    --> k : ℕ;  x✝ : k < mn v  ⊢ … = th2 v * (y k * (ip (χ (mo v + k))) f)
    have := gq_pos (mo v + k); have := rad_pos (gS_pos (mo v + k)) 0
    --> this✝ : 0 < gq (mo v + k);  this : 0 < rad (gS (mo v + k)) 0
    by_cases h : ma v k = 0; /-> h : ma v k = 0 -/ simp [y, h]
    --> h : ¬ma v k = 0
    simp only [y, el, nrad_eq]; /-> ⊢ th2 v * gq (mo v + k) ^ 2 * rad (gS (mo v + k)) 0 / ma v k * (ma v k / (gq (mo v + k) ^ 2 * rad (gS (mo v + k)) 0) * (ip (χ (mo v + k))) f * (ma v k / (gq (mo v + k) ^ 2 * rad (gS (mo v + k)) 0) * (ip (χ (mo v + k))) f)) = th2 v * (ma v k / (gq (mo v + k) ^ 2 * rad (gS (mo v + k)) 0) * (ip (χ (mo v + k))) f * (ip (χ (mo v + k))) f) -/ field_simp
  have x5 : 2 * (th2 v * ∑ a ∈ range (nDim v), z a * ip (χ a) f) + ∑ r ∈ range (nz v), (1 - th2 v / Lam v r) * (t r * t r) ≤
      ∑ r ∈ range (nz v), t r ^ 2 + th2 v * qf (nDim v) (Nm v) (el f) (el f) := by
    unfold Nm; rw [dot_tv, qf_sum]; simp only [qf_one]; simp only [zt, mul_assoc, ← mul_sum, el, mul_pow, sq_sqrt (L0 _).le]
    --> ⊢ 2 * (th2 v * ∑ c ∈ range (nz v), t c * ∑ a ∈ range (nDim v), zd v c a * (ip (χ a)) f) + … ≤ ∑ r ∈ range (nz v), t r ^ 2 + th2 v * ∑ x ∈ range (nz v), Lam v x * (∑ i ∈ range (nDim v), zd v x i * (ip (χ i)) f) ^ 2
    simp only [mul_sum (range (nz v)), ← sum_add_distrib (s := range (nz v))]; refine rle fun r _ => ?_
    --> r : ℕ;  x✝ : r < nz v
    --> ⊢ 2 * (th2 v * (t r * ∑ a ∈ range (nDim v), zd v r a * (ip (χ a)) f)) + (1 - th2 v / Lam v r) * (t r * t r) ≤ t r ^ 2 + th2 v * (Lam v r * (∑ i ∈ range (nDim v), zd v r i * (ip (χ i)) f) ^ 2)
    have := mul_le_mul_of_nonneg_left (amgm (L0 r) (-t r) (∑ a ∈ range (nDim v), zd v r a * ip (χ a) f)) t0.le
    --> this : th2 v * -(Lam v r * (∑ a ∈ range (nDim v), zd v r a * (ip (χ a)) f) ^ 2) ≤ th2 v * (2 * -t r * ∑ a ∈ range (nDim v), zd v r a * (ip (χ a)) f + 1 / Lam v r * (-t r) ^ 2)
    simp only [div_eq_mul_inv] at this ⊢; /-> this : … ≤ th2 v * (… + 1 * (Lam v r)⁻¹ * (-t r) ^ 2)  ⊢ … + (1 - th2 v * (Lam v r)⁻¹) * (t r * t r) ≤ … -/ linarith
  have x6 : ∑ k ∈ range (mn v), ma v k / (gq (mo v + k) ^ 2 * nrad (gS (mo v + k)) 0) * ip (χ (mo v + k)) f ^ 2 = ∑ k ∈ range (mn v), y k * ip (χ (mo v + k)) f := by
    simp only [y, el]; /-> ⊢ … = ∑ k ∈ range (mn v), ma v k / (gq (mo v + k) ^ 2 * nrad (gS (mo v + k)) 0) * (ip (χ (mo v + k))) f * (ip (χ (mo v + k))) f -/ sring
  rw [x1, x2] at d; simp only [x3, x4] at p1; rw [x6] at c0
  --> c0 : (1 + eta v) * ((wf tame_v) f) f ≤ … + ∑ k ∈ range (mn v), y k * (ip (χ (mo v + k))) f
  --> d : 2 * (th2 v * ∑ i ∈ range (mn v), y i * (ip (χ (mo v + i))) f + -(th2 v * ∑ i ∈ range (nDim v), z i * (ip (χ i)) f)) ≤ th2 v * (th2 v * (kin f) f) + (∑ x ∈ range (mn v), ∑ x_1 ∈ range (mn v), y x * dco (mo v + x) (mo v + x_1) * y x_1 + -∑ r ∈ range (nz v), t r ^ 2 + -(∑ r ∈ range (nz v), t r ^ 2 + -∑ x ∈ range (nDim v), ∑ x_1 ∈ range (nDim v), z x * dco x x_1 * z x_1))
  --> p1 : 0 ≤ th2 v * ∑ k ∈ range (mn v), y k * (ip (χ (mo v + k))) f - … + ∑ x ∈ range (nz v), t x ^ 2
  have : ∑ k ∈ range (mn v), y k * ip (χ (mo v + k)) f ≤ th2 v * kin f f + qf (nDim v) (Nm v) (el f) (el f) := by
    apply le_of_mul_le_mul_left _ t0; unfold qf at p1 p2; /-> p2 : 0 ≤ … - ∑ a ∈ range (nDim v), ∑ b ∈ range (nDim v), tv (nz v) (zd v) t a * dco a b * tv (nz v) (zd v) t b;  p1 : 0 ≤ … - ∑ a ∈ range (mn v), ∑ b ∈ range (mn v), y a * … a b * y b + ∑ x ∈ range (nz v), t x ^ 2  ⊢ th2 v * … ≤ th2 v * (th2 v * (kin f) f + qf (nDim v) (Nm v) (el f) (el f)) -/ linarith
  linarith

lemma Mc_le : Mc ≤ M := (fct% F 5).2
lemma onebody {v} (hv : v < 1) (f : V) : ∃ g : V, (∀ a, el g a = thp v * el f a + (1 - thp v) * ∑ c ∈ range (nDim v), el f c * ∑ b ∈ range (nDim v), ovl a b * Ud v c b) ∧
    ZH v f + (kin g g - qf (nDim v) (Om v 6) (el g) (el g)) / thp v ≤ hh f f + kap v * ip f f := by
  have t0 : 0 < thp v := exp_pos _
  have e0 : 0 < eta v := exp_pos _
  have nM : nDim v ≤ M := by have := Mc_le F; unfold nDim; /-> this : Mc ≤ M  ⊢ (if v = 0 then M else Mc) ≤ M -/ split_ifs <;> omega
  let w := tv (nDim v) (Ud v) (el f)
  let u := lc (nDim v) χ w
  have eu (a) : el u a = ∑ c ∈ range (nDim v), el f c * ∑ b ∈ range (nDim v), ovl a b * Ud v c b := by
    rw [el, ip_comm, lc_l, dot_tv]; /-> ⊢ ∑ c ∈ range (nDim v), el f c * ∑ a_1 ∈ range (nDim v), Ud v c a_1 * (ip (χ a_1)) (χ a) = … -/ simp only [ip_χ, ovl_comm _ a, mul_comm]
  have eb : ∀ a < nDim v, tv (nDim v) (Bm v) (el f) a = el u a := fun a ha => by
    --> a : ℕ;  ha : a < nDim v  ⊢ tv (nDim v) (Bm v) (el f) a = el u a
    rw [eu]; /-> ⊢ tv (nDim v) (Bm v) (el f) a = ∑ c ∈ range (nDim v), el f c * ∑ b ∈ range (nDim v), ovl a b * Ud v c b -/ exact rcg fun c hc => by rw [Bm, dm2, if_pos ⟨hc, ha⟩, Rm7]
  have z1 : ZH v f = qf (nDim v) (Hn v) (el f) (el f) := by
    trans (qf (nDim v) (Hn v) (el f) (el f) + qf (nDim v) (fun a b => Hn v b a) (el f) (el f)) / 2
    --> ⊢ ZH v f = (qf (nDim v) (Hn v) (el f) (el f) + qf (nDim v) (fun a b => Hn v b a) (el f) (el f)) / 2
    · simp only [ZH, qf, Hm, ite_and, mul_ite, ite_mul, mul_zero, zero_mul, sum_ite_irrel, sum_const_zero, sum_pad nM]; /-> ⊢ ∑ a ∈ range (nDim v), ∑ a_1 ∈ range (nDim v), el f a * ((Hn v a a_1 + Hn v a_1 a) / 2) * el f a_1 = (∑ a ∈ range (nDim v), ∑ b ∈ range (nDim v), el f a * Hn v a b * el f b + ∑ x ∈ range (nDim v), ∑ x_1 ∈ range (nDim v), el f x * Hn v x_1 x * el f x_1) / 2 -/ sring
    --> ⊢ (qf (nDim v) (Hn v) (el f) (el f) + qf (nDim v) (fun a b => Hn v b a) (el f) (el f)) / 2 = qf (nDim v) (Hn v) (el f) (el f)
    · rw [← qf_T]; /-> ⊢ (qf (nDim v) (fun b a => Hn v a b) (el f) (el f) + …) / 2 = qf (nDim v) (fun b a => Hn v a b) (el f) (el f) -/ ring
  have z2 : ZH v f = qf (nDim v) (Am v) w w + 2 * kap v * ip u f + (qf (nDim v) (Y1 v) (el u) (el u) + 2 * qf (nDim v) (Y2 v) (el u) (el f) + qf (nDim v) (Y3 v) (el f) (el f)) := by
    rw [z1, ← qf_cv eb eb, ← qf_cv eb (fun _ _ => rfl), qf_tv, qf_tv, qf_l, ip_lc, dot_tv]
    --> ⊢ qf (nDim v) (Hn v) (el f) (el f) = qf (nDim v) (fun c d => qf (nDim v) (Am v) (Ud v c) (Ud v d)) (el f) (el f) + 2 * kap v * ∑ c ∈ range (nDim v), el f c * ∑ a ∈ range (nDim v), Ud v c a * el f a + (qf (nDim v) (fun c d => qf (nDim v) (Y1 v) (Bm v c) (Bm v d)) (el f) (el f) + 2 * ∑ c ∈ range (nDim v), el f c * qf (nDim v) (Y2 v) (Bm v c) (el f) + qf (nDim v) (Y3 v) (el f) (el f))
    rw [qf_cg (B := fun c d => qf (nDim v) (Am v) (Ud v c) (Ud v d) + 2 * kap v * Ud v c d + (qf (nDim v) (Y1 v) (Bm v c) (Bm v d) + 2 * (∑ a ∈ range (nDim v), Bm v c a * Y2 v a d) + Y3 v c d))]
    --> ⊢ qf (nDim v) (fun c d => … + 2 * kap v * Ud v c d + (… + 2 * ∑ a ∈ range (nDim v), Bm v c a * Y2 v a d + Y3 v c d)) (el f) (el f) = qf (nDim v) (fun c d => qf (nDim v) (Am v) (Ud v c) (Ud v d)) (el f) (el f) + 2 * kap v * ∑ c ∈ range (nDim v), el f c * ∑ a ∈ range (nDim v), Ud v c a * el f a + (qf (nDim v) (fun c d => qf (nDim v) (Y1 v) (Bm v c) (Bm v d)) (el f) (el f) + … + qf (nDim v) (Y3 v) (el f) (el f))
    · simp only [qf_add, qf_mul, ← qf_row]; congr 4
      --> ⊢ qf (nDim v) (fun a b => ∑ a_1 ∈ range (nDim v), Bm v a a_1 * Y2 v a_1 b) (el f) (el f) = …
      rw [qf_row]; refine rcg fun c _ => ?_; rw [qf, sum_comm]; /-> c : ℕ;  x✝ : c < nDim v  ⊢ el f c * ∑ b ∈ range (nDim v), (∑ a ∈ range (nDim v), Bm v c a * Y2 v a b) * el f b = el f c * ∑ y ∈ range (nDim v), ∑ x ∈ range (nDim v), Bm v c x * Y2 v x y * el f y -/ simp only [sum_mul]
    --> ⊢ ∀ a < nDim v, ∀ b < nDim v, Hn v a b = qf (nDim v) (Am v) (Ud v a) (Ud v b) + 2 * kap v * Ud v a b + (qf (nDim v) (Y1 v) (Bm v a) (Bm v b) + 2 * ∑ a_3 ∈ range (nDim v), Bm v a a_3 * Y2 v a_3 b + Y3 v a b)
    intro c hc d hd
    --> c : ℕ;  hc : c < nDim v;  d : ℕ;  hd : d < nDim v
    --> ⊢ Hn v c d = qf (nDim v) (Am v) (Ud v c) (Ud v d) + 2 * kap v * Ud v c d + (qf (nDim v) (Y1 v) (Bm v c) (Bm v d) + 2 * ∑ a ∈ range (nDim v), Bm v c a * Y2 v a d + Y3 v c d)
    rw [Hn, dm2, if_pos ⟨hc, hd⟩, add_assoc, qf_row, qf_row]; congr 1
    --> ⊢ ∑ a ∈ range (nDim v), Ud v c a * AU v d a = ∑ a ∈ range (nDim v), Ud v c a * ∑ b ∈ range (nDim v), Am v a b * Ud v d b + 2 * kap v * Ud v c d
    · rw [← sum_ite_eq_of_mem' (range (nDim v)) d (fun a => 2 * kap v * Ud v c a) (mem_range.2 hd), ← sum_add_distrib]
      --> ⊢ … = ∑ x ∈ range (nDim v), (Ud v c x * ∑ b ∈ range (nDim v), Am v x b * Ud v d b + if x = d then 2 * kap v * Ud v c x else 0)
      exact rcg fun a ha => by rw [AU, dm2, if_pos ⟨hd, ha⟩]; /-> a : ℕ;  ha : a < nDim v  ⊢ Ud v c a * (∑ b ∈ range (nDim v), Am v a b * Ud v d b + 2 * if a = d then kap v else 0) = Ud v c a * ∑ b ∈ range (nDim v), Am v a b * Ud v d b + if a = d then 2 * kap v * Ud v c a else 0 -/ split_ifs <;> ring
    --> ⊢ ∑ a ∈ range (nDim v), Bm v c a * YB v d a + Y3 v c d = ∑ a ∈ range (nDim v), Bm v c a * ∑ b ∈ range (nDim v), Y1 v a b * Bm v d b + … + Y3 v c d
    · congr 1; rw [mul_sum, ← sum_add_distrib]; /-> ⊢ … = ∑ x ∈ range (nDim v), (Bm v c x * ∑ b ∈ range (nDim v), Y1 v x b * Bm v d b + 2 * (Bm v c x * Y2 v x d)) -/ exact rcg fun a ha => by rw [YB, dm2, if_pos ⟨hd, ha⟩]; /-> a : ℕ;  ha : a < nDim v  ⊢ Bm v c a * (∑ b ∈ range (nDim v), Y1 v a b * Bm v d b + 2 * Y2 v a d) = Bm v c a * ∑ b ∈ range (nDim v), Y1 v a b * Bm v d b + 2 * (Bm v c a * Y2 v a d) -/ ring
  have z3 : qf (nDim v) (Am v) w w = (1 - 1 / thp v) * kin u u - kap v * ip u u - (1 + 1 / eta v) * wf tame_v u u := by
    have := lowsym (B := Vl) (A := pot) (fun a b => by rw [← wv_χ, ← wv_χ, wf_comm]) fun a b h => if_pos h
    --> this : ∀ (a b : ℕ), Vl (max a b) (min a b) = pot a b
    unfold Am; /-> ⊢ qf (nDim v) (fun a b => (1 - 1 / thp v) * kinv a b - kap v * Rm 7 a b - (1 + 1 / eta v) * Vl (max a b) (min a b)) w w = … -/ simp only [u, lc_qf, kin_χ, ip_χ, wv_χ, qf_sub, qf_mul, this, Rm7]
  have ex (A : ℕ → ℕ → ℝ) (h : ∀ a b, A a b = A b a) (p q : ℝ) : qf (nDim v) A (el (p • f + q • u)) (el (p • f + q • u)) =
      p ^ 2 * qf (nDim v) A (el f) (el f) + 2 * p * q * qf (nDim v) A (el u) (el f) + q ^ 2 * qf (nDim v) A (el u) (el u) := by
    trans p ^ 2 * qf (nDim v) A (el f) (el f) + p * q * qf (nDim v) A (el u) (el f) + p * q * qf (nDim v) A (el f) (el u) + q ^ 2 * qf (nDim v) A (el u) (el u)
    --> ⊢ … = p ^ 2 * qf (nDim v) A (el f) (el f) + p * q * qf (nDim v) A (el u) (el f) + p * q * qf (nDim v) A (el f) (el u) + q ^ 2 * qf (nDim v) A (el u) (el u)
    · simp only [qf, el, map_add, map_smul, smul_eq_mul]; sring
    --> ⊢ p ^ 2 * qf (nDim v) A (el f) (el f) + p * q * qf (nDim v) A (el u) (el f) + p * q * qf (nDim v) A (el f) (el u) + q ^ 2 * qf (nDim v) A (el u) (el u) = …
    · rw [qf_comm h (x := el f) (y := el u)]; /-> ⊢ … + p * q * qf (nDim v) A (el u) (el f) + q ^ 2 * qf (nDim v) A (el u) (el u) = … -/ ring
  refine ⟨thp v • f + (1 - thp v) • u, fun a => by rw [← eu]; simp [el], ?_⟩
  --> ⊢ ZH v f + ((kin (thp v • f + (1 - thp v) • u)) (thp v • f + (1 - thp v) • u) - qf (nDim v) (Om v 6) (el (thp v • f + (1 - thp v) • u)) (el (thp v • f + (1 - thp v) • u))) / thp v ≤ (hh f) f + kap v * (ip f) f
  have a1 := crude F hv ((1:ℝ) • f + (-1:ℝ) • u)
  --> a1 : (1 + eta v) * ((wf tame_v) (1 • f + -1 • u)) (1 • f + -1 • u) ≤ (1 - thp v) * (kin (1 • f + -1 • u)) (1 • f + -1 • u) + kap v * (ip (1 • f + -1 • u)) (1 • f + -1 • u) + qf (nDim v) (Nm v) (el (1 • f + -1 • u)) (el (1 • f + -1 • u))
  have a2 := div_le_div_of_nonneg_right (YV_le F v (eta v • f + (-(1 + eta v)) • u)) e0.le
  --> a2 : qf (nDim v) (YV v) (el (eta v • f + -(1 + eta v) • u)) (el (eta v • f + -(1 + eta v) • u)) / eta v ≤ ((wf tame_v) (eta v • f + -(1 + eta v) • u)) (eta v • f + -(1 + eta v) • u) / eta v
  rw [ex (Nm v) fun a b => rcg fun _ _ => mul_comm _ _] at a1
  --> a1 : … ≤ … + (1 ^ 2 * qf (nDim v) (Nm v) (el f) (el f) + 2 * 1 * -1 * qf (nDim v) (Nm v) (el u) (el f) + (-1) ^ 2 * qf (nDim v) (Nm v) (el u) (el u))
  rw [ex (YV v) fun a b => rcg fun _ _ => Om_comm _ _ _ _] at a2
  --> a2 : (eta v ^ 2 * qf (nDim v) (YV v) (el f) (el f) + 2 * eta v * -(1 + eta v) * qf (nDim v) (YV v) (el u) (el f) + (-(1 + eta v)) ^ 2 * qf (nDim v) (YV v) (el u) (el u)) / eta v ≤ …
  rw [ex _ (Om_comm v 6), z2, z3]; unfold Y1 Y2 Y3
  simp only [qf_add, qf_sub, qf_mul, hh_eq, map_add, map_smul, LinearMap.add_apply, LinearMap.smul_apply, smul_eq_mul, kin_comm f u, ip_comm f u, wf_comm _ f u] at a1 a2 ⊢
  --> a1 : (1 + eta v) * (1 * (1 * ((wf tame_v) f) f + -1 * ((wf tame_v) u) f) + -1 * (1 * ((wf tame_v) u) f + -1 * ((wf tame_v) u) u)) ≤ (1 - thp v) * (1 * (1 * (kin f) f + -1 * (kin u) f) + -1 * (1 * (kin u) f + -1 * (kin u) u)) + kap v * (1 * (1 * (ip f) f + -1 * (ip u) f) + -1 * (1 * (ip u) f + -1 * (ip u) u)) + …
  --> a2 : … ≤ (eta v * (eta v * ((wf tame_v) f) f + -(1 + eta v) * ((wf tame_v) u) f) + -(1 + eta v) * (eta v * ((wf tame_v) u) f + -(1 + eta v) * ((wf tame_v) u) u)) / eta v
  --> ⊢ (long)
  rw [← sub_nonneg] at a1 a2 ⊢
  --> a1 : 0 ≤ … - (1 + eta v) * (1 * (1 * ((wf tame_v) f) f + -1 * ((wf tame_v) u) f) + -1 * (1 * ((wf tame_v) u) f + -1 * ((wf tame_v) u) u))
  --> a2 : 0 ≤ … - (eta v ^ 2 * qf (nDim v) (YV v) (el f) (el f) + 2 * eta v * -(1 + eta v) * qf (nDim v) (YV v) (el u) (el f) + (-(1 + eta v)) ^ 2 * qf (nDim v) (YV v) (el u) (el u)) / eta v
  --> ⊢ (long)
  refine (add_nonneg a1 a2).trans_eq ?_; field_simp; ring

lemma one0 (f : V) : ZH 0 f ≤ hh f f + kap 0 * ip f f := by
  obtain ⟨g, _, h⟩ := onebody F one_pos f
  --> g : V
  --> left✝ : ∀ (a : ℕ), el g a = thp 0 * el f a + (1 - thp 0) * ∑ c ∈ range (nDim 0), el f c * ∑ b ∈ range (nDim 0), ovl a b * Ud 0 c b
  --> h : ZH 0 f + ((kin g) g - qf (nDim 0) (Om 0 6) (el g) (el g)) / thp 0 ≤ (hh f) f + kap 0 * (ip f) f
  have := inv_le (v := 0) (m := 6) (l := el g) (c := kin g g) fun z => by rw [Rm6]; /-> z : Vec  ⊢ 2 * ∑ a ∈ range (nDim 0), z a * el g a ≤ (kin g) g + qf (nDim 0) dco z z -/ exact dual_χ _ id z g
  --> this : qf (nDim 0) (Om 0 6) (el g) (el g) ≤ (kin g) g
  exact (le_add_of_nonneg_right (div_nonneg (sub_nonneg.2 this) (exp_pos _).le)).trans h

lemma one1 (f : V) (i) (y : Vec) : ZH 0 f + (2 * ∑ x ∈ range nx, y x * ip (ct i x) f - qf nx (Dp i) y y) ≤ hh f f + kap 0 * ip f f := by
  obtain ⟨g, eg, h⟩ := onebody F one_pos f
  --> g : V
  --> eg : ∀ (a : ℕ), el g a = thp 0 * el f a + (1 - thp 0) * ∑ c ∈ range (nDim 0), el f c * ∑ b ∈ range (nDim 0), ovl a b * Ud 0 c b
  --> h : ZH 0 f + ((kin g) g - qf (nDim 0) (Om 0 6) (el g) (el g)) / thp 0 ≤ (hh f) f + kap 0 * (ip f) f
  have t0 : 0 < thp 0 := exp_pos _
  have n1 : nDim 0 = Mc := rfl
  let d := tv nx (Dx i) y
  have a := inv_le (v := 0) (m := 6) (l := el g - d) (c := kin g g + qf nx (fun x y => dco (xi i x) (xi i y)) y y - 2 * ∑ x ∈ range nx, y x * el g (xi i x)) fun z => by
    --> z : Vec
    --> ⊢ 2 * ∑ a ∈ range (nDim 0), z a * (el g - d) a ≤ (kin g) g + qf nx (fun x y => dco (xi i x) (xi i y)) y y - 2 * ∑ x ∈ range nx, y x * el g (xi i x) + qf (nDim 0) (Rm 6) z z
    have k := dual_χ ((range nx).disjSum (range Mc)) (Sum.elim (xi i) id) (Sum.elim y z) g
    --> k : 2 * ∑ a ∈ (range nx).disjSum (range Mc), Sum.elim y z a * (ip (χ (Sum.elim (xi i) id a))) g ≤ (kin g) g + ∑ a ∈ (range nx).disjSum (range Mc), ∑ b ∈ (range nx).disjSum (range Mc), Sum.elim y z a * dco (Sum.elim (xi i) id a) (Sum.elim (xi i) id b) * Sum.elim y z b
    simp only [sum_disjSum, Sum.elim_inl, Sum.elim_inr, id, sum_add_distrib] at k
    --> k : 2 * (∑ x ∈ range nx, y x * (ip (χ (xi i x))) g + ∑ x ∈ range Mc, z x * (ip (χ x)) g) ≤ (kin g) g + (∑ x ∈ range nx, ∑ x_1 ∈ range nx, y x * dco (xi i x) (xi i x_1) * y x_1 + ∑ x ∈ range Mc, ∑ x_1 ∈ range nx, z x * dco x (xi i x_1) * y x_1 + (∑ x ∈ range nx, ∑ x_1 ∈ range Mc, y x * dco (xi i x) x_1 * z x_1 + ∑ x ∈ range Mc, ∑ x_1 ∈ range Mc, z x * dco x x_1 * z x_1))
    have x1 : ∑ x ∈ range nx, ∑ a ∈ range Mc, y x * dco (xi i x) a * z a = ∑ a ∈ range Mc, z a * d a := by rw [sum_comm]; simp only [d, tv, Dx]; /-> ⊢ ∑ y_1 ∈ range Mc, ∑ x ∈ range nx, y x * dco (xi i x) y_1 * z y_1 = ∑ x ∈ range Mc, z x * ∑ c ∈ range nx, y c * dco (xi i c) x -/ sring
    have x2 : ∑ a ∈ range Mc, ∑ x ∈ range nx, z a * dco a (xi i x) * y x = ∑ a ∈ range Mc, z a * d a := by simp only [d, tv, Dx, dco_comm (xi _ _)]; /-> ⊢ … = ∑ x ∈ range Mc, z x * ∑ x_1 ∈ range nx, y x_1 * dco x (xi i x_1) -/ sring
    simp only [n1, Rm6, qf, Pi.sub_apply, mul_sub, sum_sub_distrib, el]; /-> ⊢ 2 * ∑ x ∈ range Mc, z x * (ip (χ x)) g - 2 * ∑ x ∈ range Mc, z x * d x ≤ (kin g) g + ∑ x ∈ range nx, ∑ x_1 ∈ range nx, y x * dco (xi i x) (xi i x_1) * y x_1 - 2 * ∑ x ∈ range nx, y x * (ip (χ (xi i x))) g + ∑ x ∈ range Mc, ∑ x_1 ∈ range Mc, z x * dco x x_1 * z x_1 -/ linarith
  --> a : qf (nDim 0) (Om 0 6) (el g - d) (el g - d) ≤ (kin g) g + qf nx (fun x y => dco (xi i x) (xi i y)) y y - 2 * ∑ x ∈ range nx, y x * el g (xi i x)
  rw [n1] at a h eg
  --> eg : ∀ (a : ℕ), el g a = thp 0 * el f a + (1 - thp 0) * ∑ c ∈ range Mc, el f c * ∑ b ∈ range Mc, ovl a b * Ud 0 c b
  --> h : ZH 0 f + ((kin g) g - qf Mc (Om 0 6) (el g) (el g)) / thp 0 ≤ (hh f) f + kap 0 * (ip f) f
  --> a : qf Mc (Om 0 6) (el g - d) (el g - d) ≤ …
  have b : qf Mc (Om 0 6) (el g - d) (el g - d) = qf Mc (Om 0 6) (el g) (el g) - qf Mc (Om 0 6) d (el g) - qf Mc (Om 0 6) (el g) d + qf Mc (Om 0 6) d d := by
    simp only [qf, Pi.sub_apply]; /-> ⊢ ∑ x ∈ range Mc, ∑ x_1 ∈ range Mc, (el g x - d x) * Om 0 6 x x_1 * (el g x_1 - d x_1) = ∑ a ∈ range Mc, ∑ b ∈ range Mc, el g a * Om 0 6 a b * el g b - ∑ a ∈ range Mc, ∑ b ∈ range Mc, d a * Om 0 6 a b * el g b - ∑ a ∈ range Mc, ∑ b ∈ range Mc, el g a * Om 0 6 a b * d b + ∑ a ∈ range Mc, ∑ b ∈ range Mc, d a * Om 0 6 a b * d b -/ sring
  rw [qf_comm (Om_comm 0 6) (x := el g) (y := d)] at b
  --> b : … = … - qf Mc (Om 0 6) d (el g) + qf Mc (Om 0 6) d d
  have c : thp 0 * qf nx (Dp i) y y = qf nx (fun x y => dco (xi i x) (xi i y)) y y - qf Mc (Om 0 6) d d := by
    rw [qf_tv, ← qf_mul, ← qf_sub]; refine qf_cg fun a _ b _ => ?_
    --> a : ℕ;  x✝¹ : a < nx;  b : ℕ;  x✝ : b < nx
    --> ⊢ thp 0 * Dp i a b = dco (xi i a) (xi i b) - qf Mc (Om 0 6) (Dx i a) (Dx i b)
    refine lowsym (B := fun a b => thp 0 * Dpl i a b) (A := fun a b => dco (xi i a) (xi i b) - qf Mc (Om 0 6) (Dx i a) (Dx i b))
      (fun a b => by rw [dco_comm, qf_comm (Om_comm 0 6)]) (fun a b k => ?_) a b
    --> x✝¹ : a✝ < nx;  x✝ : b✝ < nx;  k : b ≤ a
    --> ⊢ thp 0 * Dpl i a b = dco (xi i a) (xi i b) - qf Mc (Om 0 6) (Dx i a) (Dx i b)
    rw [Dpl, if_pos k, mul_div_cancel₀ _ t0.ne', qf_row]; /-> ⊢ dco (xi i a) (xi i b) - ∑ a_1 ∈ range Mc, Dx i a a_1 * OD i b a_1 = dco (xi i a) (xi i b) - ∑ a_1 ∈ range Mc, Dx i a a_1 * ∑ b_1 ∈ range Mc, Om 0 6 a_1 b_1 * Dx i b b_1 -/ rfl
  have e : thp 0 * ∑ x ∈ range nx, y x * ip (ct i x) f = ∑ x ∈ range nx, y x * el g (xi i x) - qf Mc (Om 0 6) d (el g) := by
    rw [qf_l, mul_sum, ← sum_sub_distrib]; refine rcg fun x _ => ?_
    --> x : ℕ;  x✝ : x < nx
    --> ⊢ thp 0 * (y x * (ip (ct i x)) f) = y x * el g (xi i x) - y x * qf Mc (Om 0 6) (Dx i x) (el g)
    have : qf Mc (Om 0 6) (Dx i x) (el g) = thp 0 * ∑ a ∈ range Mc, el f a * OD i x a + (1 - thp 0) * ∑ a ∈ range Mc, tv Mc (Bm 0) (el f) a * OD i x a := by
      rw [qf_comm (Om_comm 0 6), qf_row, mul_sum, mul_sum, ← sum_add_distrib]; refine rcg fun a ha => ?_
      --> a : ℕ;  ha : a < Mc
      --> ⊢ el g a * ∑ b ∈ range Mc, Om 0 6 a b * Dx i x b = thp 0 * (el f a * OD i x a) + (1 - thp 0) * (tv Mc (Bm 0) (el f) a * OD i x a)
      rw [eg, show tv Mc (Bm 0) (el f) a = ∑ c ∈ range Mc, el f c * ∑ b ∈ range Mc, ovl a b * Ud 0 c b from rcg fun c hc => by rw [Bm, dm2, n1, if_pos ⟨hc, ha⟩, Rm7]]
      --> ⊢ (thp 0 * el f a + (1 - thp 0) * ∑ c ∈ range Mc, el f c * ∑ b ∈ range Mc, ovl a b * Ud 0 c b) * … = thp 0 * (el f a * OD i x a) + (1 - thp 0) * ((∑ c ∈ range Mc, el f c * ∑ b ∈ range Mc, ovl a b * Ud 0 c b) * OD i x a)
      simp only [OD, Oc]; /-> ⊢ … = thp 0 * (el f a * ∑ b ∈ range Mc, Om 0 6 a b * Dx i x b) + (1 - thp 0) * (… * ∑ b ∈ range Mc, Om 0 6 a b * Dx i x b) -/ ring
    have k : thp 0 * ∑ c ∈ range Mc, kx i x c * el f c = thp 0 * ∑ a ∈ range Mc, el f a * OD i x a + (1 - thp 0) * (∑ c ∈ range Mc, el f c * ∑ a ∈ range Mc, Bm 0 c a * OD i x a
        - ∑ c ∈ range Mc, el f c * ∑ b ∈ range Mc, ovl (xi i x) b * Ud 0 c b) := by
      rw [← sum_sub_distrib, mul_sum, mul_sum, mul_sum, ← sum_add_distrib]; refine rcg fun c _ => ?_
      --> c : ℕ;  x✝ : c < Mc
      --> ⊢ thp 0 * (kx i x c * el f c) = thp 0 * (el f c * OD i x c) + (1 - thp 0) * (… - …)
      simp only [kx, Sx, mul_comm (Bm _ _ _)]; /-> ⊢ thp 0 * ((OD i x c + (1 - thp 0) / thp 0 * (∑ a ∈ range Mc, OD i x a * Bm 0 c a - ∑ a ∈ range Mc, ovl (xi i x) a * Ud 0 c a)) * el f c) = thp 0 * (el f c * OD i x c) + (1 - thp 0) * (el f c * ∑ x_1 ∈ range Mc, OD i x x_1 * Bm 0 c x_1 - el f c * ∑ a ∈ range Mc, ovl (xi i x) a * Ud 0 c a) -/ field_simp
    rw [this, dot_tv, eg, ct, map_sub, LinearMap.sub_apply, ip_lc, ← el.eq_1]; /-> ⊢ thp 0 * (y x * (el f (xi i x) - ∑ a ∈ range Mc, kx i x a * el f a)) = y x * (thp 0 * el f (xi i x) + (1 - thp 0) * ∑ c ∈ range Mc, el f c * ∑ b ∈ range Mc, ovl (xi i x) b * Ud 0 c b) - y x * (thp 0 * ∑ a ∈ range Mc, el f a * OD i x a + (1 - thp 0) * ∑ c ∈ range Mc, el f c * ∑ a ∈ range Mc, Bm 0 c a * OD i x a) -/ linear_combination -y x * k
  refine le_trans (add_le_add le_rfl ?_) h
  --> ⊢ … - qf nx (Dp i) y y ≤ ((kin g) g - qf Mc (Om 0 6) (el g) (el g)) / thp 0
  rw [le_div_iff₀ t0]; /-> ⊢ (… - qf nx (Dp i) y y) * thp 0 ≤ (kin g) g - qf Mc (Om 0 6) (el g) (el g) -/ linarith
end

lemma gs_gadget (n : ℕ) (u : ℕ → V) (G : ℕ → ℕ → Vec) (h0 : ∀ m a, G 0 m a = if a < n then ip (u m) (u a) else if a = n + m then 1 else 0)
    (h1 : ∀ k m a, G (k + 1) m a = G k m a - G k m k / G k k k * G k k a) (p : ∀ k < n, 0 < G k k k)
    (φ : ℕ → V) (hφ : ∀ i, φ i = lc n u fun k => G i i (n + k) / √(G i i i)) :
    (∀ i < n, ∀ j < n, ip (φ i) (φ j) = if i = j then 1 else 0) ∧ ∀ m < n, u m ∈ Submodule.span ℝ (φ '' Set.Iio n) := by
  let v (k m) := lc n u fun a => G k m (n + a)
  have v0 (m) (h : m < n) : v 0 m = u m := by simp [v, lc, h0, h]
  have v1 (k m) : v (k + 1) m = v k m - (G k m k / G k k k) • v k k := by simp only [v, lc, h1, sub_smul, sum_sub_distrib, smul_sum, mul_smul]
  have a (k) : ∀ m < n, ∀ a < n, ip (v k m) (u a) = G k m a ∨ n < k := by
    induction k with
    --> ⊢ ∀ m < n, ∀ a < n, (ip (v 0 m)) (u a) = G 0 m a ∨ n < 0
    | zero => intro m hm a ha; /-> m : ℕ;  hm : m < n;  a : ℕ;  ha : a < n -/ simp [v0 m hm, h0, ha]
    | succ k ih =>
      --> ih : ∀ m < n, ∀ a < n, (ip (v k m)) (u a) = G k m a ∨ n < k
      --> ⊢ ∀ m < n, ∀ a < n, (ip (v (k + 1) m)) (u a) = G (k + 1) m a ∨ n < k + 1
      intro m hm a ha; refine (lt_or_ge k n).imp (fun h => ?_) Nat.lt_succ_of_le
      --> m : ℕ;  hm : m < n;  a : ℕ;  ha : a < n;  h : k < n  ⊢ (ip (v (k + 1) m)) (u a) = G (k + 1) m a
      simp [v1, h1, (ih m hm a ha).resolve_right (by omega), (ih k h a ha).resolve_right (by omega)]
  have b (k) (hk : k ≤ n) : ∀ m, ∀ a < k, G k m a = 0 := by
    induction k with
    --> hk : 0 ≤ n  ⊢ ∀ (m a : ℕ), a < 0 → G 0 m a = 0
    | zero => simp
    | succ k ih =>
      --> ih : k ≤ n → ∀ (m a : ℕ), a < k → G k m a = 0;  hk : k + 1 ≤ n
      --> ⊢ ∀ (m a : ℕ), a < k + 1 → G (k + 1) m a = 0
      intro m a ha; rcases (Nat.le_of_lt_succ ha).eq_or_lt with rfl | h
      --> m a : ℕ;  ih : a ≤ n → ∀ (m a_1 : ℕ), a_1 < a → G a m a_1 = 0;  hk : a + 1 ≤ n;  ha : a < a + 1
      --> ⊢ G (a + 1) m a = 0
      · rw [h1]; have := p a hk; field_simp; /-> this : 0 < G a a a  ⊢ G a m a * (1 - 1) = 0 -/ ring
      --> m a : ℕ;  ha : a < k + 1;  h : a < k
      · simp [h1, ih (by omega) _ a h]
  have c (i) (hi : i < n) (k) (hk : k ≤ i) : ∀ m < n, ip (v i i) (v k m) = G i i m := by
    induction k with
    --> hk : 0 ≤ i  ⊢ ∀ m < n, (ip (v i i)) (v 0 m) = G i i m
    | zero => intro m hm; rw [v0 m hm]; /-> m : ℕ;  hm : m < n  ⊢ (ip (v i i)) (u m) = G i i m -/ exact (a i i hi m hm).resolve_right (by omega)
    --> ih : k ≤ i → ∀ m < n, (ip (v i i)) (v k m) = G i i m;  hk : k + 1 ≤ i
    --> ⊢ ∀ m < n, (ip (v i i)) (v (k + 1) m) = G i i m
    | succ k ih => intro m hm; /-> m : ℕ;  hm : m < n -/ simp [v1, ih (by omega) m hm, ih (by omega) k (by omega), b i hi.le i k hk]
  have e (i) : φ i = (√(G i i i))⁻¹ • v i i := by simp only [hφ, v, lc, smul_sum, smul_smul, div_eq_inv_mul]
  constructor
  --> ⊢ ∀ i < n, ∀ j < n, (ip (φ i)) (φ j) = if i = j then 1 else 0
  · have d (i) (hi : i < n) (j) (h : j ≤ i) : ip (φ i) (φ j) = if i = j then 1 else 0 := by
      simp only [e, map_smul, LinearMap.smul_apply, smul_eq_mul, c i hi j h j (by omega)]
      --> ⊢ (√(G j j j))⁻¹ * ((√(G i i i))⁻¹ * G i i j) = if i = j then 1 else 0
      split_ifs with k
      --> k : i = j  ⊢ (√(G j j j))⁻¹ * ((√(G i i i))⁻¹ * G i i j) = 1
      · subst k; have := p i hi; field_simp; /-> h : i ≤ i;  this : 0 < G i i i  ⊢ G i i i = √(G i i i) ^ 2 -/ rw [sq_sqrt this.le]
      --> k : ¬i = j  ⊢ (√(G j j j))⁻¹ * ((√(G i i i))⁻¹ * G i i j) = 0
      · simp [b i hi.le i j (by omega)]
    intro i hi j hj; rcases le_total j i with h | h; /-> i : ℕ;  hi : i < n;  j : ℕ;  hj : j < n;  h : j ≤ i -/ exact d i hi j h
    --> i : ℕ;  hi : i < n;  j : ℕ;  hj : j < n;  h : i ≤ j
    rw [ip_comm, d j hj i h]; /-> ⊢ (if j = i then 1 else 0) = if i = j then 1 else 0 -/ simp only [eq_comm]
  --> ⊢ ∀ m < n, u m ∈ Submodule.span ℝ (φ '' Set.Iio n)
  have s (k) (hk : k < n) : v k k ∈ Submodule.span ℝ (φ '' Set.Iio n) := by
    have := p k hk
    --> this : 0 < G k k k
    exact (Submodule.smul_mem_iff _ (s := (√(G k k k))⁻¹) (by positivity)).1 (Submodule.subset_span ⟨k, hk, e k⟩)
  intro m hm
  --> m : ℕ;  hm : m < n
  have t (k) (hk : k ≤ n) : u m - v k m ∈ Submodule.span ℝ (φ '' Set.Iio n) := by
    induction k with
    --> hk : 0 ≤ n  ⊢ u m - v 0 m ∈ Submodule.span ℝ (φ '' Set.Iio n)
    | zero => simp [v0 m hm]
    --> ih : k ≤ n → u m - v k m ∈ Submodule.span ℝ (φ '' Set.Iio n);  hk : k + 1 ≤ n
    --> ⊢ u m - v (k + 1) m ∈ Submodule.span ℝ (φ '' Set.Iio n)
    | succ k ih => rw [v1, ← sub_add]; /-> ⊢ u m - v k m + (G k m k / G k k k) • v k k ∈ Submodule.span ℝ (φ '' Set.Iio n) -/ exact add_mem (ih (by omega)) (Submodule.smul_mem _ _ (s k hk))
  simpa using add_mem (t m hm.le) (s m hm)

def φH (k : ℕ) : V := lc (pn k) (fun t => χ (pid k t)) (pc k)
def φ (i : ℕ) : V := lc 6 φH (C0 i)
lemma sH_eq (k a) : ip (φH k) (χ a) = sH k a := by simp only [φH, lc_l, ip_χ, sH]
lemma oH_eq (k l) : ip (φH k) (φH l) = oH k l := by rw [φH.eq_1 l, lc_r]; /-> ⊢ ∑ a ∈ range (pn l), (ip (φH k)) (χ (pid l a)) * pc l a = oH k l -/ simp only [sH_eq, oH, mul_comm]
lemma sP_eq (i a) : ip (φ i) (χ a) = sP i a := by simp only [φ, lc_l, sH_eq, sP]
lemma Ov_eq (k i) : ip (φ i) (φH k) = Ov k i := by simp only [φ, lc_l, oH_eq, Ov]
lemma φ_spec (F : Facts) : (∀ i < 6, ∀ j < 6, ip (φ i) (φ j) = if i = j then 1 else 0) ∧ ∀ m < 6, φH m ∈ Submodule.span ℝ (φ '' Set.Iio 6) :=
  gs_gadget 6 φH GS (fun m a => by rw [GS, if_pos rfl, oH_eq]) (fun k m a => by rw [GS]; simp) (fun k h => ((fct% F 8) k h).1) φ fun _ => rfl

end Q
end

noncomputable section
open Real MeasureTheory Finset Numerics
namespace Q

lemma nuclei_eq : nuclei = (List.range 6).map fun A => (nZ A, RA A) := by simp [nuclei, List.range_succ, nZ, RA, nR]
lemma vn_eq (x) : vn x = ∑ A ∈ range 6, nZ A * (1 / ‖x - RA A‖) := by
  simp [vn, nuclei_eq, List.range_succ, sum_range_succ]; /-> ⊢ nZ 0 / ‖x - RA 0‖ + (nZ 1 / ‖x - RA 1‖ + (nZ 2 / ‖x - RA 2‖ + (nZ 3 / ‖x - RA 3‖ + (nZ 4 / ‖x - RA 4‖ + nZ 5 / ‖x - RA 5‖)))) = nZ 0 * ‖x - RA 0‖⁻¹ + nZ 1 * ‖x - RA 1‖⁻¹ + nZ 2 * ‖x - RA 2‖⁻¹ + nZ 3 * ‖x - RA 3‖⁻¹ + nZ 4 * ‖x - RA 4‖⁻¹ + nZ 5 * ‖x - RA 5‖⁻¹ -/ ring
lemma dnn_eq (A B) : dnn A B = ‖RA A - RA B‖ ^ 2 := (d3 ..).symm
lemma Enuc_eq : nuclearRepulsion nuclei = Enuc := by
  simp [nuclei_eq, List.range_succ, nuclearRepulsion, Enuc, dnn_eq, sum_range_succ]; ring

def UU (p : Space × Space) : ℝ := 1 / ‖p.1 - p.2‖ - Wk ‖p.1 - p.2‖
lemma tame2_U : Tame2 UU := (((avg_coul.two one_pos one_pos 0 0).sub (avg_W.two one_pos one_pos 0 0)).cg (fun _ => sub_mul _ _ _) rfl).1
lemma ovl_self (a) : ovl a a = 1 := by
  have := gS_pos a
  --> this : 0 < gS a
  rw [ovl_eq, gq, ← mul_pow, mul_self_sqrt (sqrt_nonneg _), nd, rad, show π * (gS a + gS a) = 2 * π * gS a by ring, PI]; simp; /-> ⊢ √(2 * π * gS a) ^ 3 * (√(2 * π * gS a) ^ 3)⁻¹ = 1 -/ field_simp
lemma ovl_le (a b) : ovl a b ≤ 1 := by
  have := ip_nn (χ a - χ b); simp only [map_sub, LinearMap.sub_apply, ip_χ, ovl_self, ovl_comm b] at this; /-> this : 0 ≤ 1 - ovl a b - (ovl a b - 1) -/ linarith
lemma mrec_bd {s d m e o B : ℝ} (s0 : 0 < s) (s1 : s ≤ 50) (d0 : 0 ≤ d) (d1 : d ≤ 1444) (hm : |m| ≤ B) (he : |e| ≤ B) (ho : |o| ≤ B) :
    |∑ j ∈ range 8, kp 6 j * mrec s d m e o (j + 2)| ≤ B * ∑ j ∈ range 8, |kp 6 j| * 3800 ^ ((j + 2) / 2) := by
  have B0 := (abs_nonneg _).trans hm
  --> B0 : 0 ≤ B
  have H (n) (h : n ≤ 9) : |mrec s d m e o n| ≤ B * 3800 ^ (n / 2) := by
    induction n using Nat.strong_induction_on with
    | _ n ih =>
    --> ih : ∀ m_1 < n, m_1 ≤ 9 → |mrec s d m e o m_1| ≤ B * 3800 ^ (m_1 / 2)
    match n with
    --> ih : ∀ m_1 < 0, m_1 ≤ 9 → |mrec s d m e o m_1| ≤ B * 3800 ^ (m_1 / 2);  h : 0 ≤ 9
    --> ⊢ |mrec s d m e o 0| ≤ B * 3800 ^ (0 / 2)
    | 0 => simpa [mrec]
    --> ih : ∀ m_1 < 1, m_1 ≤ 9 → |mrec s d m e o m_1| ≤ B * 3800 ^ (m_1 / 2);  h : 1 ≤ 9
    --> ⊢ |mrec s d m e o 1| ≤ B * 3800 ^ (1 / 2)
    | 1 => simpa [mrec]
    --> ih : ∀ m_1 < 2, m_1 ≤ 9 → |mrec s d m e o m_1| ≤ B * 3800 ^ (m_1 / 2);  h : 2 ≤ 9
    --> ⊢ |mrec s d m e o 2| ≤ B * 3800 ^ (2 / 2)
    | 2 => rw [mrec]; grw [abs_add_le, abs_mul, hm, he]; rw [abs_of_pos (by positivity)]; grw [s1, d1]; norm_num; /-> ⊢ 1469 * B + B ≤ B * 3800 -/ linarith
    --> ih : ∀ m_1 < 3, m_1 ≤ 9 → |mrec s d m e o m_1| ≤ B * 3800 ^ (m_1 / 2);  h : 3 ≤ 9
    --> ⊢ |mrec s d m e o 3| ≤ B * 3800 ^ (3 / 2)
    | 3 => rw [mrec]; grw [abs_mul, ho]; rw [abs_of_pos (by positivity)]; grw [s1, d1]; norm_num; /-> ⊢ 1519 * B ≤ B * 3800 -/ linarith
    | n + 4 =>
      --> ih : ∀ m_1 < n + 4, m_1 ≤ 9 → |mrec s d m e o m_1| ≤ B * 3800 ^ (m_1 / 2);  h : n + 4 ≤ 9
      --> ⊢ |mrec s d m e o (n + 4)| ≤ B * 3800 ^ ((n + 4) / 2)
      have n5 : (n:ℝ) ≤ 5 := by norm_cast; /-> ⊢ n ≤ 5 -/ omega
      rw [mrec]; grw [abs_sub, abs_mul, abs_mul, ih _ (by omega) (by omega), ih _ (by omega) (by omega)]
      --> ⊢ |d + s * (↑n + 5 / 2)| * (B * 3800 ^ ((n + 2) / 2)) + |(↑n + 1) * (↑n + 2) * s ^ 2 / 4| * (B * 3800 ^ (n / 2)) ≤ B * 3800 ^ ((n + 4) / 2)
      rw [abs_of_pos (by positivity), abs_of_pos (by positivity), show (n + 4) / 2 = n / 2 + 2 by omega, show (n + 2) / 2 = n / 2 + 1 by omega]
      --> ⊢ (d + s * (↑n + 5 / 2)) * (B * 3800 ^ (n / 2 + 1)) + (↑n + 1) * (↑n + 2) * s ^ 2 / 4 * (B * 3800 ^ (n / 2)) ≤ B * 3800 ^ (n / 2 + 2)
      grw [s1, d1, n5, n5]; simp only [pow_add]; /-> ⊢ (1444 + 50 * (5 + 5 / 2)) * (B * (3800 ^ (n / 2) * 3800 ^ 1)) + (5 + 1) * (5 + 2) * 50 ^ 2 / 4 * (B * 3800 ^ (n / 2)) ≤ B * (3800 ^ (n / 2) * 3800 ^ 2) -/ linarith [show 0 ≤ B * 3800 ^ (n / 2) by positivity]
  rw [mul_sum]; refine (abs_sum_le_sum_abs _ _).trans (rle fun j h => ?_); /-> j : ℕ;  h : j < 8  ⊢ |kp 6 j * mrec s d m e o (j + 2)| ≤ B * (|kp 6 j| * 3800 ^ ((j + 2) / 2)) -/ grw [abs_mul, H _ (by omega), mul_left_comm]
lemma KK_eq (a c b d) : KK a c b d = if ovl a c * ovl b d < 0.0000000000000000000000001 then 0 else ovl a c * ovl b d * kf (ps a c + ps b d) (‖pP a c - pP b d‖ ^ 2) := by
  have e (a b c) : ptv a b c = pv a b c := by simp only [ptv, PT, pv, ovl_comm b, ps_comm b, px, add_comm, ite_self]
  simp only [KK, K1, K2, e, PT, pP, d3]; exact ite_self _
def kex := eri (kav 8 (kp 6))
def tA (c p t : ℕ) : ℕ := if c = 0 then ta p t else tb p t
def tB (c p t : ℕ) : ℕ := if c = 0 then tb p t else ta p t
def GE (K : ℕ → ℕ → ℕ → ℕ → ℝ) (c p q : ℕ) : ℝ := ∑ u ∈ range (tn q), tc q u * ∑ t ∈ range (tn p), tc p t * K (tA c q u) (ta p t) (tB c q u) (tb p t)
def YB (B : ℕ → ℕ → ℝ) (p : ℕ) : ℝ := ∑ t ∈ range (tn p), tc p t * B (ta p t) (tb p t)
def tr (F : ℕ → Vec) : ℕ → Vec := fun p q => F q p
lemma tr_tr (F) : tr (tr F) = F := rfl

section
variable (F : Facts)
include F
lemma KK_err {a c b d} (ha : a < NT) (hc : c < NT) (hb : b < NT) (hd : d < NT) : |kex a c b d - KK a c b d| ≤ Kerr := by
  have G {a b} (ha : a < NT) (hb : b < NT) : 2e-7 ≤ ps a b ∧ ps a b ≤ 25 ∧ ‖pP a b‖ ≤ 19 := by
    have n {a} (h : a < NT) : ‖gP a‖ ≤ 19 := le_of_sq_le_sq (by have := ((fct% F 10).2 a h).2.2; rw [nsq]; simp [gP, sq3] at this ⊢; linarith) (by norm_num)
    obtain ⟨a1, a2, -⟩ := (fct% F 10).2 a ha; obtain ⟨b1, b2, -⟩ := (fct% F 10).2 b hb
    --> a1 : 4e-7 ≤ gS a;  a2 : gS a ≤ 50;  b1 : 4e-7 ≤ gS b;  b2 : gS b ≤ 50
    have := gS_pos a; have := gS_pos b
    --> this✝ : 0 < gS a;  this : 0 < gS b
    refine ⟨by rw [ps, le_div_iff₀ (by positivity)]; nlinarith, by rw [ps, div_le_iff₀ (by positivity)]; nlinarith, ?_⟩
    --> ⊢ ‖pP a b‖ ≤ 19
    grw [pP_eq, ctr, norm_add_le, norm_smul, norm_smul, n ha, n hb]; rw [Real.norm_of_nonneg (by positivity), Real.norm_of_nonneg (by positivity)]; field_simp; /-> ⊢ gS b + gS a ≤ gS a + gS b -/ linarith
  obtain ⟨a1, a2, a3⟩ := G ha hc; obtain ⟨b1, b2, b3⟩ := G hb hd
  --> a1 : 2e-7 ≤ ps a c;  a2 : ps a c ≤ 25;  a3 : ‖pP a c‖ ≤ 19;  b1 : 2e-7 ≤ ps b d;  b2 : ps b d ≤ 25
  --> b3 : ‖pP b d‖ ≤ 19
  have d1 : ‖pP a c - pP b d‖ ^ 2 ≤ 1444 := by grw [norm_sub_le, a3, b3]; /-> ⊢ (19 + 19) ^ 2 ≤ 1444 -/ norm_num
  have d0 := sq_nonneg ‖pP a c - pP b d‖
  --> d0 : 0 ≤ ‖pP a c - pP b d‖ ^ 2
  have s1 : ps a c + ps b d ≤ 50 := by linarith
  have s2 : 4e-7 ≤ ps a c + ps b d := by linarith
  have w0 := mul_pos (ovl_pos a c) (ovl_pos b d); have w1 := mul_le_one₀ (ovl_le a c) (ovl_pos b d).le (ovl_le b d)
  --> w0 : 0 < ovl a c * ovl b d;  w1 : ovl a c * ovl b d ≤ 1
  rw [KK_eq, kex, eri, Kerr]; clear G a1 a2 a3 b1 b2 b3
  --> ⊢ |ovl a c * ovl b d * kav 8 (kp 6) (ps a c + ps b d) (‖pP a c - pP b d‖ ^ 2) - if ovl a c * ovl b d < 1e-25 then 0 else ovl a c * ovl b d * kf (ps a c + ps b d) (‖pP a c - pP b d‖ ^ 2)| ≤ 1e-25 * 2000 * ∑ j ∈ range 8, |kp 6 j| * 3800 ^ ((j + 2) / 2)
  generalize ps a c + ps b d = s at *; generalize ‖pP a c - pP b d‖ ^ 2 = x at *; generalize ovl a c * ovl b d = w at *
  --> s : ℝ;  s1 : s ≤ 50;  s2 : 4e-7 ≤ s;  x : ℝ;  d1 : x ≤ 1444;  d0 : 0 ≤ x;  w : ℝ;  w0 : 0 < w
  --> w1 : w ≤ 1  ⊢ |w * kav 8 (kp 6) s x - if w < 1e-25 then 0 else w * kf s x| ≤ …
  have s0 : 0 < s := by linarith
  have r : 1e-3 ≤ √(π * s) := le_sqrt_of_sq_le (by nlinarith [pi_gt_three])
  have r2 : |2 / √(π * s)| ≤ 2000 := by rw [abs_of_pos (by positivity)]; grw [← r]; /-> ⊢ 2 / 1e-3 ≤ 2000 -/ norm_num
  split_ifs with h
  --> h : w < 1e-25
  --> ⊢ |w * kav 8 (kp 6) s x - 0| ≤ 1e-25 * 2000 * ∑ j ∈ range 8, |kp 6 j| * 3800 ^ ((j + 2) / 2)
  · have bb : |boys 0 (x / s)| ≤ 1 := (intervalIntegral.norm_integral_le_of_norm_le_const (a := 0) (b := 1) (C := 1)
      (f := fun t : ℝ => t ^ (2 * 0) * exp (-(x / s) * t ^ 2)) fun t _ => by simp; positivity).trans (by simp)
    rw [sub_zero, abs_mul, abs_of_pos w0, mul_assoc]
    --> ⊢ w * |kav 8 (kp 6) s x| ≤ 1e-25 * (2000 * ∑ j ∈ range 8, |kp 6 j| * 3800 ^ ((j + 2) / 2))
    refine mul_le_mul h.le (mrec_bd s0 s1 d0 d1 (by grw [coul, abs_mul, bb, r2, mul_one]) ?_ (by norm_num)) (abs_nonneg _) (by norm_num)
    --> ⊢ |s / √(π * s) * rexp (-(x / s))| ≤ 2000
    rw [abs_of_pos (by positivity)]; grw [show exp (-(x / s)) ≤ 1 by simp; /-> ⊢ 0 ≤ x / s -/ positivity]
    --> ⊢ s / √(π * s) * 1 ≤ 2000
    rw [mul_one, div_le_comm₀ (by positivity) (by norm_num)]; /-> ⊢ s / 2000 ≤ √(π * s) -/ exact le_sqrt_of_sq_le (by nlinarith [pi_gt_three])
  --> h : ¬w < 1e-25
  --> ⊢ |w * kav 8 (kp 6) s x - w * kf s x| ≤ 1e-25 * 2000 * ∑ j ∈ range 8, |kp 6 j| * 3800 ^ ((j + 2) / 2)
  · have e : kav 8 (kp 6) s x - kf s x = ∑ j ∈ range 8, kp 6 j * mrec s x (2 / √(π * s) * (boys 0 (x / s) - Ff (x / s))) 0 0 (j + 2) := by
      simp only [kav, mom, kf, kern8, coul, PI, sum_range_succ, sum_range_zero, mrec]; norm_num only; ring
    grw [← mul_sub, abs_mul, abs_of_pos w0, w1, one_mul, e]
    --> ⊢ |∑ j ∈ range 8, kp 6 j * mrec s x (2 / √(π * s) * (boys 0 (x / s) - Ff (x / s))) 0 0 (j + 2)| ≤ …
    exact mrec_bd s0 s1 d0 d1 (by grw [abs_mul, r2, abs_sub_comm, Ff_err]; norm_num) (by norm_num) (by norm_num)

lemma GE_err {c p q} (hc : c < 2) (hp : p < nB) (hq : q < nB) : |GE kex c p q - (Gp (max p q) (min p q) 2 + Gp (max p q) (min p q) c)| ≤ Kerr * (l1 p * l1 q) := by
  wlog h : q ≤ p generalizing p q
  --> this : ∀ {p q : ℕ}, p < nB → q < nB → q ≤ p → |GE kex c p q - (Gp (max p q) (min p q) 2 + Gp (max p q) (min p q) c)| ≤ Kerr * (l1 p * l1 q)
  --> h : ¬q ≤ p
  · rw [max_comm, min_comm, mul_comm (l1 p), show GE kex c p q = GE kex c q p from ?_]; /-> ⊢ |GE kex c q p - (Gp (max q p) (min q p) 2 + Gp (max q p) (min q p) c)| ≤ Kerr * (l1 q * l1 p) -/ exact this hq hp (by omega)
    --> ⊢ GE kex c p q = GE kex c q p
    simp only [GE, mul_sum]; rw [sum_comm]; scongr; rw [mul_left_comm, kex, eri_s1, eri_s3]; unfold tA tB; split_ifs; rfl; /-> a✝² : a✝³ ∈ range (tn p);  a✝ : a✝¹ ∈ range (tn q);  h✝ : ¬c = 0  ⊢ tc p a✝³ * (tc q a✝¹ * eri (kav 8 (kp 6)) (ta p a✝³) (tb q a✝¹) (tb p a✝³) (ta q a✝¹)) = tc p a✝³ * (tc q a✝¹ * eri (kav 8 (kp 6)) (tb p a✝³) (ta q a✝¹) (ta p a✝³) (tb q a✝¹)) -/ rw [eri_s2]
  --> h : q ≤ p
  rw [max_eq_left h, min_eq_right h, show Gp p q 2 + Gp p q c = GE KK c p q by
    simp only [Gp, if_pos h, GE, ← sum_add_distrib]; refine rcg fun u _ => ?_
    --> u : ℕ;  x✝ : u < tn q  ⊢ (long)
    by_cases k : ta q u = tb q u <;> interval_cases c <;> simp [k, krow, tA, tB]]
  --> ⊢ |GE kex c p q - GE KK c p q| ≤ Kerr * (l1 p * l1 q)
  rw [GE, GE, l1, l1, mul_comm (∑ _ ∈ _, _), sum_mul_sum]; smerge
  --> ⊢ |∑ x ∈ range (tn q), ∑ x_1 ∈ range (tn p), (tc q x * (tc p x_1 * kex (tA c q x) (ta p x_1) (tB c q x) (tb p x_1)) - tc q x * (tc p x_1 * KK (tA c q x) (ta p x_1) (tB c q x) (tb p x_1)))| ≤ ∑ x ∈ range (tn q), ∑ i ∈ range (tn p), Kerr * (|tc q x| * |tc p i|)
  refine (abs_sum_le_sum_abs _ _).trans (rle fun u hu => (abs_sum_le_sum_abs _ _).trans (rle fun t ht => ?_))
  --> u : ℕ;  hu : u < tn q;  t : ℕ;  ht : t < tn p
  --> ⊢ |tc q u * (tc p t * kex (tA c q u) (ta p t) (tB c q u) (tb p t)) - tc q u * (tc p t * KK (tA c q u) (ta p t) (tB c q u) (tb p t))| ≤ Kerr * (|tc q u| * |tc p t|)
  have a := (fct% F 10).1 p hp t ht; have b := (fct% F 10).1 q hq u hu
  --> a : ta p t < NT ∧ tb p t < NT;  b : ta q u < NT ∧ tb q u < NT
  rw [← mul_sub, ← mul_sub, abs_mul, abs_mul]
  --> ⊢ |tc q u| * (|tc p t| * |… - …|) ≤ Kerr * (|tc q u| * |tc p t|)
  grw [KK_err F (by unfold tA; split_ifs <;> omega) a.1 (by unfold tB; split_ifs <;> omega) a.2]; /-> ⊢ |tc q u| * (|tc p t| * Kerr) ≤ Kerr * (|tc q u| * |tc p t|) -/ linarith

lemma bazley {f : Space × Space → ℝ} (hf : CC f) (y z : Vec) :
    2 * ∑ p ∈ range nB, y p * YB (fun a b => ∫ v, χ b v * ∫ u, χ a u * f (u, v)) p + 2 * ∑ p ∈ range nB, z p * YB (fun b a => ∫ v, χ b v * ∫ u, χ a u * f (u, v)) p
      ≤ (∫ p, UU p * f p ^ 2) + (qf nB (Gr 0) y y + qf nB (Gr 1) y z + qf nB (Gr 1) z y + qf nB (Gr 0) z z) := by
  have h1 (a b) : HI (fun x : Space × Space => χ a x.1 * χ b x.2 * f x) (∫ v, χ b v * ∫ u, χ a u * f (u, v)) := by
    have i := (hf.mul (G := fun x => χ a x.1 * χ b x.2) (by have := (χ a).continuous; have := (χ b).continuous; fun_prop)).int
    --> i : Integrable (fun x => (χ a) x.1 * (χ b) x.2 * f x) volume
    exact ⟨i, (integral_prod_symm _ i).trans (by simp only [← integral_const_mul, mul_left_comm (χ b _), mul_assoc])⟩
  let G (c : ℕ) (y : Vec) (x : Space × Space) := ∑ p ∈ range nB, y p * ∑ t ∈ range (tn p), tc p t * (χ (tA c p t) x.1 * χ (tB c p t) x.2)
  have h2 (c y) := (HI.sum (s := range nB) fun p _ => (HI.sum (s := range (tn p)) fun t _ => (h1 (tA c p t) (tB c p t)).mul (tc p t)).mul ((y : Vec) p)).cg
    (g := fun x => G c y x * f x) (fun x => by simp only [G]; sring) rfl
  --> h2 : ∀ (c : ℕ) (y : Vec), HI (fun x => G c y x * f x) (∑ i ∈ range nB, y i * ∑ i_1 ∈ range (tn i), tc i i_1 * ∫ (v : Space), (χ (tB c i i_1)) v * ∫ (u : Space), (χ (tA c i i_1)) u * f (u, v))
  have h3 (c d e : ℕ) (y z : Vec) (h : ∀ p q t u, kex (tA c p t) (tA d q u) (tB c p t) (tB d q u) = kex (tA e q u) (ta p t) (tB e q u) (tb p t)) :
      HI (fun x => G c y x * (G d z x * (‖x.1 - x.2‖ * pol 8 (kp 6) ‖x.1 - x.2‖))) (qf nB (GE kex e) y z) := by
    refine (HI.sum (s := range nB) fun p _ => HI.sum (s := range (tn p)) fun t _ => HI.sum (s := range nB) fun q _ => HI.sum (s := range (tn q)) fun u _ =>
      ((avg_pol 8 (kp 6)).χ2 (tA c p t) (tA d q u) (tB c p t) (tB d q u)).mul (y p * tc p t * z q * tc q u)).cg (fun x => ?_) ?_
    --> x : Space × Space
    --> ⊢ … = ∑ i ∈ range nB, ∑ i_1 ∈ range (tn i), ∑ i_2 ∈ range nB, ∑ i_3 ∈ range (tn i_2), y i * tc i i_1 * z i_2 * tc i_2 i_3 * (‖x.1 - x.2‖ * pol 8 (kp 6) ‖x.1 - x.2‖ * ((χ (tA c i i_1)) x.1 * (χ (tA d i_2 i_3)) x.1 * ((χ (tB c i i_1)) x.2 * (χ (tB d i_2 i_3)) x.2)))
    · simp only [G, mul_sum _ _ (y _), mul_sum _ _ (z _)]; simp only [sum_mul]; simp only [mul_sum]; scongr; /-> a✝⁶ : a✝⁷ ∈ range nB;  a✝⁴ : a✝⁵ ∈ range (tn a✝⁷);  a✝² : a✝³ ∈ range nB;  a✝ : a✝¹ ∈ range (tn a✝³)  ⊢ y a✝⁷ * (tc a✝⁷ a✝⁵ * ((χ (tA c a✝⁷ a✝⁵)) x.1 * (χ (tB c a✝⁷ a✝⁵)) x.2)) * (z a✝³ * (tc a✝³ a✝¹ * ((χ (tA d a✝³ a✝¹)) x.1 * (χ (tB d a✝³ a✝¹)) x.2)) * …) = y a✝⁷ * tc a✝⁷ a✝⁵ * z a✝³ * tc a✝³ a✝¹ * (… * ((χ (tA c a✝⁷ a✝⁵)) x.1 * (χ (tA d a✝³ a✝¹)) x.1 * ((χ (tB c a✝⁷ a✝⁵)) x.2 * (χ (tB d a✝³ a✝¹)) x.2))) -/ ring
    --> ⊢ qf nB (GE kex e) y z = ∑ i ∈ range nB, ∑ i_1 ∈ range (tn i), ∑ i_2 ∈ range nB, ∑ i_3 ∈ range (tn i_2), y i * tc i i_1 * z i_2 * tc i_2 i_3 * eri (kav 8 (kp 6)) (tA c i i_1) (tA d i_2 i_3) (tB c i i_1) (tB d i_2 i_3)
    · refine rcg fun p _ => ?_; rw [sum_comm]; refine rcg fun q _ => ?_; rw [sum_comm, GE]; simp only [← h]; unfold kex; /-> p : ℕ;  x✝¹ : p < nB;  q : ℕ;  x✝ : q < nB  ⊢ (y p * ∑ x ∈ range (tn q), tc q x * ∑ x_1 ∈ range (tn p), tc p x_1 * eri (kav 8 (kp 6)) (tA c p x_1) (tA d q x) (tB c p x_1) (tB d q x)) * z q = ∑ y_1 ∈ range (tn q), ∑ x ∈ range (tn p), y p * tc p x * z q * tc q y_1 * eri (kav 8 (kp 6)) (tA c p x) (tA d q y_1) (tB c p x) (tB d q y_1) -/ sring
  have s1 (a b c d) : kex a b c d = kex b a d c := by rw [kex, eri_s1, eri_s3]
  have s2 (a b c d) : kex a b c d = kex d c b a := by rw [s1, kex, eri_s2]
  have iU := HI.of (hf.sq.wint tame2_U (by fun_prop) fun _ => mul_pos (nd_pos one_pos _ _) (nd_pos one_pos _ _))
  --> iU : HI (fun x => UU x * f x ^ 2) (∫ (x : Space × Space), UU x * f x ^ 2)
  refine ((((h2 0 y).mul 2).add ((h2 1 z).mul 2)).le (iU.add ((((h3 0 0 0 y y fun _ _ _ _ => s1 ..).add (h3 0 1 1 y z fun _ _ _ _ => s1 ..)).add
    (h3 1 0 1 z y fun _ _ _ _ => s2 ..)).add (h3 1 1 0 z z fun _ _ _ _ => s2 ..))) ?_).trans (add_le_add le_rfl ?_)
  --> ⊢ ∀ᵐ (x : Space × Space), 2 * (G 0 y x * f x) + 2 * (G 1 z x * f x) ≤ UU x * f x ^ 2 + (G 0 y x * (G 0 y x * (‖x.1 - x.2‖ * pol 8 (kp 6) ‖x.1 - x.2‖)) + G 0 y x * (G 1 z x * (‖x.1 - x.2‖ * pol 8 (kp 6) ‖x.1 - x.2‖)) + G 1 z x * (G 0 y x * (‖x.1 - x.2‖ * pol 8 (kp 6) ‖x.1 - x.2‖)) + G 1 z x * (G 1 z x * (‖x.1 - x.2‖ * pol 8 (kp 6) ‖x.1 - x.2‖)))
  · have : ∀ᵐ x : Space × Space, x.2 ≠ x.1 := (Measure.ae_prod_iff_ae_ae (measurableSet_eq_fun measurable_snd measurable_fst).compl).2 (ae_of_all _ fun x => Measure.ae_ne _ x)
    filter_upwards [this] with x hx
    --> x : Space × Space;  hx : x.2 ≠ x.1
    have := kernel2 F (A := 6) (by omega) (r := ‖x.1 - x.2‖) (by simpa [sub_eq_zero] using hx.symm) (G 0 y x + G 1 z x) (f x)
    --> this : 2 * ((G 0 y x + G 1 z x) * f x) ≤ (kZ 6 * (1 / ‖x.1 - x.2‖) - kq 6 * Wk ‖x.1 - x.2‖) * (f x * f x) + ‖x.1 - x.2‖ * pol (kn 6) (kp 6) ‖x.1 - x.2‖ * ((G 0 y x + G 1 z x) * (G 0 y x + G 1 z x))
    simp only [kZ, kq, kn, lt_irrefl, if_false] at this; rw [UU]; /-> this : 2 * ((G 0 y x + G 1 z x) * f x) ≤ (1 * (1 / ‖x.1 - x.2‖) - 1 * Wk ‖x.1 - x.2‖) * (f x * f x) + ‖x.1 - x.2‖ * pol 8 (kp 6) ‖x.1 - x.2‖ * …  ⊢ … ≤ (1 / ‖x.1 - x.2‖ - Wk ‖x.1 - x.2‖) * f x ^ 2 + … -/ linarith
  --> ⊢ qf nB (GE kex 0) y y + qf nB (GE kex 1) y z + qf nB (GE kex 1) z y + qf nB (GE kex 0) z z ≤ … + qf nB (Gr 0) z z
  have K0 : 0 ≤ Kerr := by unfold Kerr; /-> ⊢ 0 ≤ 1e-25 * 2000 * ∑ j ∈ range 8, |kp 6 j| * 3800 ^ ((j + 2) / 2) -/ positivity
  have e (c) (hc : c < 2) (y z : Vec) : qf nB (GE kex c) y z + qf nB (fun p q => if c = 0 ∧ p = q then 2 * Kerr * nB * l1 p ^ 2 else 0) y z ≤
      qf nB (Gr c) y z + Kerr * ((∑ p ∈ range nB, |y p| * l1 p) * ∑ p ∈ range nB, |z p| * l1 p) := by
    rw [sum_mul_sum]; simp only [qf, mul_sum _ _ Kerr, ← sum_add_distrib]; refine rle fun p hp => rle fun q hq => ?_
    --> p : ℕ;  hp : p < nB;  q : ℕ;  hq : q < nB
    --> ⊢ y p * GE kex c p q * z q + (y p * …) * z q ≤ y p * Gr c p q * z q + Kerr * (|y p| * l1 p * (|z q| * l1 q))
    have := le_abs_self (y p * z q * (GE kex c p q - (Gp (max p q) (min p q) 2 + Gp (max p q) (min p q) c)))
    --> this : y p * z q * (GE kex c p q - (Gp (max p q) (min p q) 2 + Gp (max p q) (min p q) c)) ≤ |y p * z q * (GE kex c p q - (Gp (max p q) (min p q) 2 + Gp (max p q) (min p q) c))|
    grw [abs_mul, abs_mul, GE_err F hc hp hq] at this; rw [Gr]; /-> this : … ≤ |y p| * |z q| * (Kerr * (l1 p * l1 q))  ⊢ … ≤ y p * (Gp (max p q) (min p q) 2 + Gp (max p q) (min p q) c + if c = 0 ∧ p = q then 2 * Kerr * ↑nB * l1 p ^ 2 else 0) * z q + … -/ linarith
  have cs (y : Vec) : 2 * Kerr * (∑ p ∈ range nB, |y p| * l1 p) ^ 2 ≤ qf nB (fun p q => if 0 = 0 ∧ p = q then 2 * Kerr * nB * l1 p ^ 2 else 0) y y := by
    grw [sq_sum_le_card_mul_sum_sq]; simp only [true_and, qf_diag, card_range, mul_pow, sq_abs]; apply le_of_eq; /-> ⊢ 2 * Kerr * (↑nB * ∑ x ∈ range nB, y x ^ 2 * l1 x ^ 2) = ∑ a ∈ range nB, 2 * Kerr * ↑nB * l1 a ^ 2 * (y a * y a) -/ sring
  have zz (y z : Vec) : qf nB (fun p q => if 1 = 0 ∧ p = q then 2 * Kerr * nB * l1 p ^ 2 else 0) y z = 0 := by simp [qf]
  linarith [e 0 two_pos y y, e 0 two_pos z z, e 1 one_lt_two y z, e 1 one_lt_two z y, cs y, cs z, zz y z, zz z y,
    mul_nonneg K0 (sq_nonneg (∑ p ∈ range nB, |y p| * l1 p - ∑ p ∈ range nB, |z p| * l1 p))]
end

def Sub (u : V) : Prop := u ∈ Submodule.span ℝ (χ '' Set.Iio NT)
lemma sub_χ {a} (h : a < NT) : Sub (χ a) := Submodule.subset_span ⟨a, h, rfl⟩
lemma sub_M {a} (h : a < M) : Sub (χ a) := sub_χ (by unfold NT; /-> ⊢ a < M + 4 * nx -/ omega)
lemma sub_lc {n u x} (h : ∀ a < n, Sub (u a)) : Sub (lc n u x) := Submodule.sum_mem _ fun a k => Submodule.smul_mem _ _ (h a (mem_range.1 k))
structure Ctx (e : ℕ → V) : Prop extends Pars e where
  ph : ∀ i < 6, e i = φ i
  sp : ∀ u, Sub u → u ∈ Submodule.span ℝ (e '' Set.Iio (6 + NT))
lemma Pars.exp {e L L' u} (P : Pars e) (h : u ∈ Submodule.span ℝ (e '' Set.Iio L)) (k : L ≤ L') : u = lc L' e fun p => ip (e p) u := by
  induction h using Submodule.span_induction with
  | mem x h =>
    --> x : V;  h : x ∈ e '' Set.Iio L  ⊢ x = lc L' e fun p => (ip (e p)) x
    obtain ⟨q, hq, rfl⟩ := h
    --> q : ℕ;  hq : q ∈ Set.Iio L  ⊢ e q = lc L' e fun p => (ip (e p)) (e q)
    rw [lc, sum_eq_single_of_mem q (mem_range.2 (lt_of_lt_of_le hq k)) fun p _ n => by simp [P.orth p q n]]
    --> ⊢ e q = (ip (e q)) (e q) • e q
    rcases P.unit q with h | h <;> simp [h]
  --> ⊢ 0 = lc L' e fun p => (ip (e p)) 0
  | zero => simp [lc]
  --> x y : V;  hx✝ : x ∈ Submodule.span ℝ (e '' Set.Iio L);  hy✝ : y ∈ Submodule.span ℝ (e '' Set.Iio L)
  --> a : x = lc L' e fun p => (ip (e p)) x;  b : y = lc L' e fun p => (ip (e p)) y
  --> ⊢ x + y = lc L' e fun p => (ip (e p)) (x + y)
  | add x y _ _ a b => simp only [lc, map_add, add_smul, sum_add_distrib]; /-> ⊢ x + y = ∑ x_1 ∈ range L', (ip (e x_1)) x • e x_1 + ∑ x ∈ range L', (ip (e x)) y • e x -/ exact congrArg₂ _ a b
  --> r : ℝ;  x : V;  hx✝ : x ∈ Submodule.span ℝ (e '' Set.Iio L);  a : x = lc L' e fun p => (ip (e p)) x
  --> ⊢ r • x = lc L' e fun p => (ip (e p)) (r • x)
  | smul r x _ a => simp only [lc, map_smul, smul_assoc, ← smul_sum]; /-> ⊢ r • x = r • ∑ x_1 ∈ range L', (ip (e x_1)) x • e x_1 -/ exact congrArg _ a
lemma Ctx.z {e u p} (C : Ctx e) (h : Sub u) (k : 6 + NT ≤ p) : ip (e p) u = 0 := by
  rw [C.exp (C.sp u h) le_rfl, lc_r]; /-> ⊢ ∑ a ∈ range (6 + NT), (ip (e p)) (e a) * (ip (e a)) u = 0 -/ exact sum_eq_zero fun q hq => by rw [C.orth p q (by have := mem_range.1 hq; omega), zero_mul]
def zV (r : ℕ) : V := lc nQ (fun b => χ (bd b)) (Zc r)
def Xf (k : ℕ) (f : V) : ℝ := ∑ r ∈ range nQ, if bk r = k then ip (zV r) f ^ 2 else 0
def En (r s : ℕ) : ℝ := -1 * Ei r s
def mk (k : ℕ) (t : Vec) (r : ℕ) : ℝ := if bk r = k then t r else 0
def XBf (k : ℕ) (f : V) : ℝ := 0.98 * Ov k k ^ 2 * qf nQ Bo (mk k fun r => ip (zV r) f) (mk k fun r => ip (zV r) f)
def yav (c p k : ℕ) : V := lc (tn p) (fun t => χ (tA c p t)) fun t => tc p t * sP k (tB c p t)
def bV1 (i j k : ℕ) : V := yav 0 (6 * i + j) k + yav 1 (6 * j + i) k + lc nQ zV (zc i j k)
def xj (F : ℕ → Vec) (j : ℕ) : Vec := fun p => F (6 + p) j
def GQ (F : ℕ → Vec) : ℕ → Vec := fun q p => F (6 + p) (6 + q)
lemma sum_prod_range {E : Type*} [AddCommMonoid E] (m n) (f : ℕ → E) : ∑ p ∈ range (m * n), f p = ∑ i ∈ range n, ∑ j ∈ range m, f (m * i + j) := by
  induction n with
  | zero => simp
  | succ n ih => rw [Nat.mul_succ, sum_range_add, ih, sum_range_succ]

section
variable (e : ℕ → V) (K : ℕ)
def emb : Vec →ₗ[ℝ] V := ∑ p ∈ range K, (LinearMap.proj p : LF).smulRight (e (6 + p))
lemma emb_eq (x) : emb e K x = lc K (fun p => e (6 + p)) x := by simp [emb, lc]
lemma ip_emb (u x) : ip u (emb e K x) = ∑ p ∈ range K, ip (e (6 + p)) u * x p := by rw [emb_eq, lc_r]; /-> ⊢ ∑ a ∈ range K, (ip u) (e (6 + a)) * x a = ∑ p ∈ range K, (ip (e (6 + p))) u * x p -/ simp only [ip_comm u]
def QQ (G : ℕ → Vec) : BF := ∑ q ∈ range K, (ip.flip (emb e K (G q))).smulRight (ip (e (6 + q)))
lemma QQ_eq (G u v) : QQ e K G u v = ∑ q ∈ range K, ip (e (6 + q)) v * ip u (emb e K (G q)) := by simp [QQ, mul_comm]
attribute [irreducible] emb QQ
lemma QQ_tr (G u v) : QQ e K (tr G) u v = QQ e K G v u := by simp only [QQ_eq, ip_emb, mul_sum, tr]; rw [sum_comm]; /-> ⊢ ∑ y ∈ range K, ∑ x ∈ range K, (ip (e (6 + x))) v * ((ip (e (6 + y))) u * G y x) = ∑ x ∈ range K, ∑ i ∈ range K, (ip (e (6 + x))) u * ((ip (e (6 + i))) v * G x i) -/ sring
def BFm (F : ℕ → Vec) (u v : V) : ℝ := ∑ k ∈ range 6, ∑ l ∈ range 6, ip (φ k) u * ip (φ l) v * F k l + ∑ k ∈ range 6, ip (φ k) v * ip u (emb e K (xj F k))
  + ∑ k ∈ range 6, ip (φ k) u * ip v (emb e K (xj (tr F) k)) + QQ e K (GQ F) u v
def tt (F : ℕ → Vec) (r : ℕ) : ℝ := ∑ j ∈ range 6, Ov (bk r) j * ip (zV r) (emb e K (xj F j))
def yw (F : ℕ → Vec) (t : Vec) (p : ℕ) : ℝ := if p < 36 then F (p / 6) (p % 6) else tv nQ Zc t (p - 36)
def omg (F : ℕ → Vec) : ℝ := 2 * ∑ p ∈ range nB, yw F (tt e K F) p * YB (fun a b => BFm e K F (χ a) (χ b)) p
  + -1 * (qf nB (Gr 0) (yw F (tt e K F)) (yw F (tt e K F)) + qf nB (Gr 1) (yw F (tt e K F)) (yw (tr F) (tt e K (tr F))))
def q2f (x : ℕ × ℕ → ℝ) : ℝ := omg e K (fun p q => x (p, q)) + omg e K (tr fun p q => x (p, q))
def Yq (i j : ℕ) (G : ℕ → Vec) : ℝ := YB (fun a b => QQ e K G (χ a) (χ b)) (6 * i + j)
def alf (F : ℕ → Vec) : ℝ := ∑ i ∈ range 6, ∑ j ∈ range 6, (∑ k ∈ range 6, ∑ l ∈ range 6, Asp i j k l * F k l * F i j
  + ∑ k ∈ range 6, 2 * F i j * ip (bV1 i j k) (emb e K (xj F k)) + 2 * F i j * Yq e K i j (GQ F))
def bet (t s : Vec) : ℝ := 2 * ∑ r ∈ range nQ, t r * t r - qf nQ (ZZ 0) t t - qf nQ (ZZ 1) t s
variable {e K} (F : Facts) (C : Ctx e)
include F C

lemma q2f_K (h : NT ≤ K) : q2f e NT = q2f e K := by
  have s {u} (k : Sub u) (x : Vec) : ∑ p ∈ range NT, ip (e (6 + p)) u * x p = ∑ p ∈ range K, ip (e (6 + p)) u * x p :=
    sum_subset (range_mono h) fun p _ n => by rw [C.z k (by simpa using n), zero_mul]
  have a : tt e NT = tt e K := by ext G r; /-> G : ℕ → Vec;  r : ℕ  ⊢ tt e NT G r = tt e K G r -/ simp only [tt, ip_emb, s (u := zV r) (sub_lc fun b hb => sub_M ((fct% F 11).2.2 b hb).2)]
  have b : omg e NT = omg e K := by
    ext G; rw [omg, omg, a]; congr 2; refine rcg fun p hp => congrArg _ (rcg fun t ht => ?_)
    --> G : ℕ → Vec;  p : ℕ;  hp : p < nB;  t : ℕ;  ht : t < tn p
    --> ⊢ tc p t * (fun a b => BFm e NT G (χ a) (χ b)) (ta p t) (tb p t) = tc p t * (fun a b => BFm e K G (χ a) (χ b)) (ta p t) (tb p t)
    have k := (fct% F 10).1 p hp t ht
    --> k : ta p t < NT ∧ tb p t < NT
    simp only [BFm, QQ_eq, ip_emb, s (sub_χ k.1), s (sub_χ k.2)]
  unfold q2f; /-> ⊢ (fun x => (omg e NT fun p q => x (p, q)) + omg e NT (tr fun p q => x (p, q))) = fun x => (omg e K fun p q => x (p, q)) + omg e K (tr fun p q => x (p, q)) -/ rw [b]

lemma twoOK : TwoOK e UU (q2f e NT) := by
  constructor
  --> ⊢ Quad (q2f e NT)
  · have L (G : (ℕ × ℕ → ℝ) → ℕ → Vec) (h : ∀ p q, Lin fun x => G x p q) (p) : Lin fun x => yw (G x) (tt e NT (G x)) p := by
      unfold yw; split_ifs; /-> h✝ : p < 36  ⊢ Lin fun x => G x (p / 6) (p % 6) -/ exact h _ _
      --> h✝ : ¬p < 36  ⊢ Lin fun x => tv nQ Zc (tt e NT (G x)) (p - 36)
      simp only [tv, mul_comm _ (Zc _ _), tt, ip_emb, xj]; /-> ⊢ Lin fun x => ∑ x_1 ∈ range nQ, Zc x_1 (p - 36) * ∑ x_2 ∈ range 6, Ov (bk x_1) x_2 * ∑ p ∈ range NT, (ip (e (6 + p))) (zV x_1) * G x (6 + p) x_2 -/ exact .sum fun _ => .mul _ (.sum fun _ => .mul _ (.sum fun _ => .mul _ (h _ _)))
    have H (G : (ℕ × ℕ → ℝ) → ℕ → Vec) (h : ∀ p q, Lin fun x => G x p q) : Quad fun x => omg e NT (G x) := by
      have s (a : Vec) (u v : ℕ → ℕ) : Lin fun x => ∑ p ∈ range NT, a p * G x (u p) (v p) := .sum fun _ => .mul _ (h _ _)
      simp only [omg, qf_row, YB, BFm, QQ_eq, ip_emb]
      exact .add (.mul _ (.sum fun p => .pr (L G h p) (.sum fun _ => .mul _ (.add (.add (.add (.sum fun _ => .sum fun _ => .mul _ (h _ _))
        (.sum fun _ => .mul _ (s _ _ _))) (.sum fun _ => .mul _ (s _ _ _))) (.sum fun _ => .mul _ (s _ _ _))))))
        (.mul _ (.add (.sum fun p => .pr (L G h p) (.sum fun q => .mul _ (L G h q))) (.sum fun p => .pr (L G h p) (.sum fun q => .mul _ (L (fun x => tr (G x)) (fun _ _ => h _ _) q)))))
    exact (H (fun x p q => x (p, q)) fun _ _ => .pr _).add (H (fun x p q => x (q, p)) fun _ _ => .pr _)
  --> ⊢ ∀ (f : Space × Space → ℝ), CC f → (q2f e NT fun a => ∫ (z : Space), (e a.2) z * ∫ (y : Space), (e a.1) y * f (y, z)) ≤ ∫ (p : Space × Space), UU p * f p ^ 2
  intro f hf
  --> f : Space × Space → ℝ;  hf : CC f
  let G : ℕ → Vec := fun p q => ∫ z, e q z * ∫ y, e p y * f (y, z)
  have h1 (a b : V) : HI (fun x : Space × Space => a x.1 * b x.2 * f x) (∫ v, b v * ∫ u, a u * f (u, v)) := by
    have i := (hf.mul (G := fun x => a x.1 * b x.2) (by have := a.continuous; have := b.continuous; fun_prop)).int
    --> i : Integrable (fun x => a x.1 * b x.2 * f x) volume
    exact ⟨i, (integral_prod_symm _ i).trans (by simp only [← integral_const_mul, mul_left_comm (b _), mul_assoc])⟩
  have h2 (G u v) : BFm e NT G u v = ∑ p ∈ range (6 + NT), ∑ q ∈ range (6 + NT), ip (e p) u * ip (e q) v * G p q := by
    simp +contextual only [BFm, sum_range_add, QQ_eq, ip_emb, xj, GQ, tr, sum_add_distrib, mul_sum]
    rw [sum_comm (s := range NT) (t := range 6), sum_comm (s := range NT) (t := range NT), ← add_assoc]
    refine congrArg₂ _ (congrArg₂ _ (congrArg₂ _ (rcg fun k h => rcg fun l g => by rw [C.ph k h, C.ph l g]) ?_) ?_) (by sring) <;> exact rcg fun k h => by rw [C.ph k h]; sring
  have h3 {u v} (a : Sub u) (b : Sub v) : BFm e NT G u v = ∫ z, v z * ∫ y, u y * f (y, z) := by
    rw [h2, ← (h1 u v).2]
    --> ⊢ ∑ p ∈ range (6 + NT), ∑ q ∈ range (6 + NT), (ip (e p)) u * (ip (e q)) v * G p q = ∫ (x : Space × Space), (fun x => u x.1 * v x.2 * f x) x
    refine ((HI.sum fun p _ => HI.sum fun q _ => (h1 (e p) (e q)).mul _).cg (fun x => ?_) rfl).2.symm
    --> x : Space × Space
    --> ⊢ u x.1 * v x.2 * f x = ∑ i ∈ range (6 + NT), ∑ i_1 ∈ range (6 + NT), (ip (e i)) u * (ip (e i_1)) v * ((e i) x.1 * (e i_1) x.2 * f x)
    conv_lhs => rw [C.exp (C.sp u a) le_rfl, C.exp (C.sp v b) le_rfl, lc_apply, lc_apply, sum_mul_sum]
    --> ⊢ (∑ i ∈ range (6 + NT), ∑ j ∈ range (6 + NT), (ip (e i)) u * (e i) x.1 * ((ip (e j)) v * (e j) x.2)) * f x = …
    sring
  have h4 (u v) : BFm e NT (tr G) u v = BFm e NT G v u := by rw [h2, h2, sum_comm]; /-> ⊢ ∑ y ∈ range (6 + NT), ∑ x ∈ range (6 + NT), (ip (e x)) u * (ip (e y)) v * tr G x y = ∑ p ∈ range (6 + NT), ∑ q ∈ range (6 + NT), (ip (e p)) v * (ip (e q)) u * G p q -/ simp only [tr, mul_comm (ip _ u)]
  have B := bazley F hf (yw G (tt e NT G)) (yw (tr G) (tt e NT (tr G)))
  have y1 (y : Vec) : ∑ p ∈ range nB, y p * YB (fun a b => ∫ v, χ b v * ∫ u, χ a u * f (u, v)) p = ∑ p ∈ range nB, y p * YB (fun a b => BFm e NT G (χ a) (χ b)) p :=
    rcg fun p hp => congrArg _ (rcg fun t ht => congrArg _ (have k := (fct% F 10).1 p hp t ht; h3 (sub_χ k.1) (sub_χ k.2)).symm)
  have y2 (y : Vec) : ∑ p ∈ range nB, y p * YB (fun b a => ∫ v, χ b v * ∫ u, χ a u * f (u, v)) p = ∑ p ∈ range nB, y p * YB (fun a b => BFm e NT (tr G) (χ a) (χ b)) p :=
    rcg fun p hp => congrArg _ (rcg fun t ht => congrArg _ (have k := (fct% F 10).1 p hp t ht; (h4 _ _).trans (h3 (sub_χ k.2) (sub_χ k.1))).symm)
  rw [y1, y2] at B
  change omg e NT G + omg e NT (tr G) ≤ _
  --> ⊢ omg e NT G + omg e NT (tr G) ≤ ∫ (p : Space × Space), UU p * f p ^ 2
  rw [omg, omg, tr_tr]; linarith

lemma omg_eq (G) : omg e K G + omg e K (tr G) = alf e K G + alf e K (tr G) + (bet (tt e K G) (tt e K (tr G)) + bet (tt e K (tr G)) (tt e K G)) := by
  have sp (G t) (y : Vec) : ∑ p ∈ range nB, yw G t p * y p = ∑ i ∈ range 6, ∑ j ∈ range 6, G i j * y (6 * i + j) + ∑ r ∈ range nQ, t r * ∑ b ∈ range nQ, Zc r b * y (36 + b) := by
    rw [nB, sum_range_add, sum_prod_range 6 6, ← dot_tv]; refine congrArg₂ _ ?_ ?_
    --> ⊢ ∑ i ∈ range 6, ∑ j ∈ range 6, yw G t (6 * i + j) * y (6 * i + j) = …
    · exact rcg fun i hi => rcg fun j hj => by rw [yw, if_pos (by omega)]; /-> i : ℕ;  hi : i < 6;  j : ℕ;  hj : j < 6  ⊢ G ((6 * i + j) / 6) ((6 * i + j) % 6) * y (6 * i + j) = G i j * y (6 * i + j) -/ congr 2 <;> omega
    --> ⊢ ∑ x ∈ range nQ, yw G t (36 + x) * y (36 + x) = ∑ a ∈ range nQ, tv nQ Zc t a * y (36 + a)
    · simp [yw]
  have gc (c p q) : Gr c p q = Gr c q p := by by_cases h : p = q; rw [h]; /-> h : ¬p = q -/ simp only [Gr, max_comm, min_comm, h, Ne.symm h, and_false, if_false]
  let z (c : ℕ) (G : ℕ → Vec) (t : Vec) := ∑ i ∈ range 6, ∑ j ∈ range 6, G i j * ∑ r ∈ range nQ, t r * ZG c r (6 * i + j)
  let pp (c : ℕ) (G H : ℕ → Vec) := ∑ i ∈ range 6, ∑ j ∈ range 6, G i j * ∑ k ∈ range 6, ∑ l ∈ range 6, H k l * Gr c (6 * i + j) (6 * k + l)
  have q (c G H t s) : qf nB (Gr c) (yw G t) (yw H s) = pp c G H + z c G s + (z c H t + qf nQ (ZZ c) t s) := by
    rw [qf_row, sp]; congr 1
    --> ⊢ ∑ i ∈ range 6, ∑ j ∈ range 6, G i j * ∑ b ∈ range nB, Gr c (6 * i + j) b * yw H s b = pp c G H + z c G s
    · simp only [mul_comm (Gr _ _ _), sp, mul_add, sum_add_distrib, pp, z, ZG]
    --> ⊢ ∑ r ∈ range nQ, t r * ∑ b ∈ range nQ, Zc r b * ∑ b_1 ∈ range nB, Gr c (36 + b) b_1 * yw H s b_1 = z c H t + qf nQ (ZZ c) t s
    · have k (r) : ∑ b ∈ range nQ, Zc r b * ∑ q ∈ range nB, Gr c (36 + b) q * yw H s q = ∑ q ∈ range nB, yw H s q * ZG c r q := by
        simp only [ZG, mul_sum, gc c (36 + _)]; rw [sum_comm]; /-> ⊢ ∑ y ∈ range nB, ∑ x ∈ range nQ, Zc r x * (Gr c y (36 + x) * yw H s y) = ∑ q ∈ range nB, ∑ i ∈ range nQ, yw H s q * (Zc r i * Gr c q (36 + i)) -/ sring
      simp only [k]; simp only [sp, ← ZZ.eq_1, mul_add, sum_add_distrib, qf, z, mul_sum, sum_comm (s := range nQ) (t := range 6)]; /-> ⊢ ∑ x ∈ range 6, ∑ y ∈ range 6, ∑ x_1 ∈ range nQ, t x_1 * (H x y * ZG c x_1 (6 * x + y)) + ∑ x ∈ range nQ, ∑ i ∈ range nQ, t x * (s i * ZZ c x i) = ∑ x ∈ range 6, ∑ x_1 ∈ range 6, ∑ i ∈ range nQ, H x x_1 * (t i * ZG c i (6 * x + x_1)) + ∑ a ∈ range nQ, ∑ b ∈ range nQ, t a * ZZ c a b * s b -/ congr 1 <;> sring
  let ya (c : ℕ) (G H : ℕ → Vec) := ∑ i ∈ range 6, ∑ j ∈ range 6, G i j * ∑ k ∈ range 6, ip (yav c (6 * i + j) k) (emb e K (xj H k))
  let zp (G : ℕ → Vec) (t : Vec) := ∑ i ∈ range 6, ∑ j ∈ range 6, G i j * ∑ r ∈ range nQ, t r * (zP r i * Ov (bk r) j)
  have ph {k} (h : k < 6) (p) : ip (e (6 + p)) (φH k) = 0 := by
    refine (Submodule.span_le (p := LinearMap.ker (ip (e (6 + p))))).2 ?_ ((φ_spec F).2 k h)
    --> ⊢ φ '' Set.Iio 6 ⊆ ↑(ip (e (6 + p))).ker
    rintro _ ⟨i, hi : i < 6, rfl⟩; rw [← C.ph i hi]; /-> i : ℕ;  hi : i < 6  ⊢ e i ∈ ↑(ip (e (6 + p))).ker -/ exact C.orth _ _ (by omega)
  have y2 (G) : ∑ r ∈ range nQ, tt e K G r * ∑ b ∈ range nQ, Zc r b * YB (fun a b => BFm e K G (χ a) (χ b)) (36 + b) = zp G (tt e K G) + ∑ r ∈ range nQ, tt e K G r * tt e K G r := by
    have k (r) : ∑ b ∈ range nQ, Zc r b * YB (fun a b => BFm e K G (χ a) (χ b)) (36 + b) = ∑ i ∈ range 6, ∑ j ∈ range 6, G i j * (zP r i * Ov (bk r) j) + tt e K G r := by
      trans ∑ b ∈ range nQ, Zc r b * (∑ i ∈ range 6, ∑ j ∈ range 6, sP i (bd b) * Ov (bk r) j * G i j + ∑ j ∈ range 6, Ov (bk r) j * ip (χ (bd b)) (emb e K (xj G j)))
      --> ⊢ … = ∑ b ∈ range nQ, Zc r b * (∑ i ∈ range 6, ∑ j ∈ range 6, sP i (bd b) * Ov (bk r) j * G i j + ∑ j ∈ range 6, Ov (bk r) j * (ip (χ (bd b))) ((emb e K) (xj G j)))
      · refine rcg fun b hb => ?_
        --> b : ℕ;  hb : b < nQ
        --> ⊢ Zc r b * YB (fun a b => BFm e K G (χ a) (χ b)) (36 + b) = Zc r b * (∑ i ∈ range 6, ∑ j ∈ range 6, sP i (bd b) * Ov (bk r) j * G i j + ∑ j ∈ range 6, Ov (bk r) j * (ip (χ (bd b))) ((emb e K) (xj G j)))
        rw [Zc]; split_ifs with h; swap; /-> h : ¬bk b = bk r  ⊢ 0 * YB (fun a b => BFm e K G (χ a) (χ b)) (36 + b) = 0 * (∑ i ∈ range 6, ∑ j ∈ range 6, sP i (bd b) * Ov (bk r) j * G i j + ∑ j ∈ range 6, Ov (bk r) j * (ip (χ (bd b))) ((emb e K) (xj G j))) -/ simp
        --> h : bk b = bk r  ⊢ Zd r b * … = Zd r b * …
        congr 1; trans BFm e K G (χ (bd b)) (φH (bk b))
        --> ⊢ YB (fun a b => BFm e K G (χ a) (χ b)) (36 + b) = BFm e K G (χ (bd b)) (φH (bk b))
        · have n : tn (36 + b) = pn (bk b) := by simp [tn]
          trans ∑ t ∈ range (pn (bk b)), pc (bk b) t * BFm e K G (χ (bd b)) (χ (pid (bk b) t))
          --> ⊢ … = ∑ t ∈ range (pn (bk b)), pc (bk b) t * BFm e K G (χ (bd b)) (χ (pid (bk b) t))
          · rw [YB, n]; /-> ⊢ ∑ t ∈ range (pn (bk b)), tc (36 + b) t * BFm e K G (χ (ta (36 + b) t)) (χ (tb (36 + b) t)) = … -/ exact rcg fun t ht => by simp [tc, ta, tb, n, ht]
          --> ⊢ ∑ t ∈ range (pn (bk b)), pc (bk b) t * BFm e K G (χ (bd b)) (χ (pid (bk b) t)) = BFm e K G (χ (bd b)) (φH (bk b))
          simp only [BFm, φH, lc_r, lc_l, mul_add, sum_add_distrib, mul_sum, sum_mul, sum_comm (s := range (pn _)) (t := range 6)]
          refine congrArg₂ _ (congrArg₂ _ (congrArg₂ _ ?_ ?_) ?_) ?_ <;> sring
        --> ⊢ BFm e K G (χ (bd b)) (φH (bk b)) = … + …
        · have a (x) : ip (φH (bk b)) (emb e K x) = 0 := by simp [ip_emb, ph ((fct% F 11).2.2 b hb).1]
          simp [BFm, a, QQ_eq, ph ((fct% F 11).2.2 b hb).1, sP_eq, Ov_eq, ← h]
      --> ⊢ ∑ b ∈ range nQ, Zc r b * (∑ i ∈ range 6, ∑ j ∈ range 6, sP i (bd b) * Ov (bk r) j * G i j + ∑ j ∈ range 6, Ov (bk r) j * (ip (χ (bd b))) ((emb e K) (xj G j))) = …
      · simp only [zP, tt, zV, lc_l, mul_add, sum_add_distrib, mul_sum, sum_mul, sum_comm (s := range nQ) (t := range 6)]; /-> ⊢ ∑ x ∈ range 6, ∑ y ∈ range 6, ∑ x_1 ∈ range nQ, Zc r x_1 * (sP x (bd x_1) * Ov (bk r) y * G x y) + ∑ y ∈ range 6, ∑ x ∈ range nQ, Zc r x * (Ov (bk r) y * (ip (χ (bd x))) ((emb e K) (xj G y))) = ∑ x ∈ range 6, ∑ x_1 ∈ range 6, ∑ i ∈ range nQ, G x x_1 * (Zc r i * sP x (bd i) * Ov (bk r) x_1) + ∑ x ∈ range 6, ∑ i ∈ range nQ, Ov (bk r) x * (Zc r i * (ip (χ (bd i))) ((emb e K) (xj G x))) -/ congr 1 <;> sring
    simp only [k, zp, mul_add, sum_add_distrib]; congr 1; simp only [mul_sum, sum_comm (s := range nQ) (t := range 6)]; /-> ⊢ ∑ x ∈ range 6, ∑ y ∈ range 6, ∑ x_1 ∈ range nQ, tt e K G x_1 * (G x y * (zP x_1 x * Ov (bk x_1) y)) = ∑ x ∈ range 6, ∑ x_1 ∈ range 6, ∑ i ∈ range nQ, G x x_1 * (tt e K G i * (zP i x * Ov (bk i) x_1)) -/ sring
  have y1 (G) : alf e K G + pp 0 G G + pp 1 G (tr G) + 2 * ya 1 G (tr G) + 2 * z 0 G (tt e K G) + 2 * z 1 (tr G) (tt e K G) =
      2 * ∑ i ∈ range 6, ∑ j ∈ range 6, G i j * YB (fun a b => BFm e K G (χ a) (χ b)) (6 * i + j) + 2 * ya 1 (tr G) G + 2 * zp G (tt e K G) := by
    rw [show z 1 (tr G) (tt e K G) = _ from sum_comm, show ya 1 (tr G) G = _ from sum_comm]
    --> ⊢ … + 2 * ∑ y ∈ range 6, ∑ x ∈ range 6, tr G x y * ∑ r ∈ range nQ, tt e K G r * ZG 1 r (6 * x + y) = … + 2 * ∑ y ∈ range 6, ∑ x ∈ range 6, tr G x y * ∑ k ∈ range 6, (ip (yav 1 (6 * x + y) k)) ((emb e K) (xj G k)) + 2 * zp G (tt e K G)
    have m2 (f : ℕ → ℕ → ℝ) : 2 * ∑ i ∈ range 6, ∑ j ∈ range 6, f i j = ∑ i ∈ range 6, ∑ j ∈ range 6, 2 * f i j := by simp only [mul_sum]
    have a2 (f g : ℕ → ℕ → ℝ) : ∑ i ∈ range 6, ∑ j ∈ range 6, f i j + ∑ i ∈ range 6, ∑ j ∈ range 6, g i j = ∑ i ∈ range 6, ∑ j ∈ range 6, (f i j + g i j) := by simp only [sum_add_distrib]
    simp only [alf, pp, ya, z, zp]; rw [m2, m2, m2, m2, m2, m2, a2, a2, a2, a2, a2, a2, a2]
    refine rcg fun i _ => rcg fun j _ => ?_
    --> i : ℕ;  x✝¹ : i < 6;  j : ℕ;  x✝ : j < 6  ⊢ (long)
    have k1 (p) : YB (fun a b => BFm e K G (χ a) (χ b)) p = ∑ k ∈ range 6, ∑ l ∈ range 6, (∑ t ∈ range (tn p), tc p t * (sP k (ta p t) * sP l (tb p t))) * G k l
        + ∑ k ∈ range 6, ip (yav 0 p k) (emb e K (xj G k)) + ∑ k ∈ range 6, ip (yav 1 p k) (emb e K (xj (tr G) k)) + YB (fun a b => QQ e K (GQ G) (χ a) (χ b)) p := by
      simp only [YB, BFm, yav, lc_l, tA, tB, if_true, one_ne_zero, if_false, sP_eq, mul_add, sum_add_distrib, mul_sum, sum_mul, sum_comm (s := range (tn _)) (t := range 6)]
      refine congrArg₂ _ (congrArg₂ _ (congrArg₂ _ ?_ ?_) ?_) rfl <;> sring
    have k2 : ∑ k ∈ range 6, ip (lc nQ zV (zc i j k)) (emb e K (xj G k)) = ∑ r ∈ range nQ, tt e K G r * (zP r i * Ov (bk r) j)
        - ∑ r ∈ range nQ, tt e K G r * ZG 0 r (6 * i + j) - ∑ r ∈ range nQ, tt e K G r * ZG 1 r (6 * j + i) := by
      simp only [lc_l, zc, tt]; rw [sum_comm]; sring
    rw [k1, sum_comm (f := fun k l => tr G k l * Gr 1 _ _)]
    simp only [← sum_mul _ _ (G i j), ← mul_sum _ _ (2 * G i j), bV1, map_add, LinearMap.add_apply, sum_add_distrib, k2, Yq, Asp, sub_mul, sum_sub_distrib, tr, mul_comm (Gr _ _ _)]
    simp only [mul_assoc (2:ℝ), ← mul_sum _ _ (2:ℝ)]; ring
  have a := y1 G; have b := y1 (tr G)
  --> a : alf e K G + pp 0 G G + pp 1 G (tr G) + 2 * ya 1 G (tr G) + 2 * z 0 G (tt e K G) + 2 * z 1 (tr G) (tt e K G) = 2 * ∑ i ∈ range 6, ∑ j ∈ range 6, G i j * YB (fun a b => BFm e K G (χ a) (χ b)) (6 * i + j) + 2 * ya 1 (tr G) G + 2 * zp G (tt e K G)
  --> b : alf e K (tr G) + pp 0 (tr G) (tr G) + pp 1 (tr G) (tr (tr G)) + 2 * ya 1 (tr G) (tr (tr G)) + 2 * z 0 (tr G) (tt e K (tr G)) + 2 * z 1 (tr (tr G)) (tt e K (tr G)) = 2 * ∑ i ∈ range 6, ∑ j ∈ range 6, tr G i j * YB (fun a b => BFm e K (tr G) (χ a) (χ b)) (6 * i + j) + 2 * ya 1 (tr (tr G)) (tr G) + 2 * zp (tr G) (tt e K (tr G))
  simp only [omg, q, sp, y2, bet, tr_tr] at a b ⊢; /-> b : alf e K (tr G) + pp 0 (tr G) (tr G) + pp 1 (tr G) G + 2 * ya 1 (tr G) G + 2 * z 0 (tr G) (tt e K (tr G)) + 2 * z 1 G (tt e K (tr G)) = … + 2 * ya 1 G (tr G) + 2 * zp (tr G) (tt e K (tr G))  ⊢ (long) -/ linarith

omit C in
lemma bet_ge (G) (P R : ℕ → Prop) [DecidablePred P] [DecidablePred R] (hP : ∀ k < 6, ¬P k → xj (tr G) k = 0) (hR : ∀ k < 6, ¬R k → xj G k = 0) :
    ∑ k ∈ range 6, (∑ j ∈ range 6, xs k j * Xf k (emb e K (xj G j)) + if P k then 0 else XBf k (emb e K (xj G k))) +
    ∑ k ∈ range 6, (∑ j ∈ range 6, xs k j * Xf k (emb e K (xj (tr G) j)) + if R k then 0 else XBf k (emb e K (xj (tr G) k)))
      ≤ bet (tt e K G) (tt e K (tr G)) + bet (tt e K (tr G)) (tt e K G) := by
  let Φ (A B : ℕ → ℕ → ℝ) (t s : Vec) := qf nQ A t t + qf nQ A s s + qf nQ B t s + qf nQ B s t
  have pos (m) (h : m < 3) (t s) : 0 ≤ Φ (PA m) (PB m) t s :=
    (div_nonneg (add_nonneg (((fct% F 11).1 m h).1 (t + s)) (((fct% F 11).1 m h).2 (t - s))) two_pos.le).trans_eq (by simp only [Φ, qf, Pi.add_apply, Pi.sub_apply]; sring)
  have pos' (m) (h : m < 3) (t s) : 0 ≤ Φ (PA m) (fun r q => -1 * PB m r q) t s := (pos m h t (-s)).trans_eq (by simp only [Φ, qf, Pi.neg_apply]; /-> m : ℕ;  h : m < 3;  t s : Vec  ⊢ (long) -/ sring)
  have p0 := pos 0 (by omega); have p1 : ∀ t s, 0 ≤ Φ Bo En t s := pos' 1 (by omega); have p2 := pos' 2 (by omega)
  --> p0 : ∀ (t s : Vec), 0 ≤ Φ (PA 0) (PB 0) t s
  --> p2 : ∀ (t s : Vec), 0 ≤ Φ (PA 2) (fun r q => -1 * PB 2 r q) t s
  have en (t s) : qf nQ En t s = -1 * qf nQ Ei t s := qf_mul
  unfold PA PB at p0 p2; simp only [Φ, if_true, two_ne_zero, show (2:ℕ) ≠ 1 by omega, if_false, qf_sub, qf_diag, qf_mul, ← mul_sum] at p0 p2
  --> p0 : ∀ (t s : Vec), 0 ≤ 1 * ∑ i ∈ range nQ, t i * t i - qf nQ (ZZ 0) t t - qf nQ Bo t t + (1 * ∑ i ∈ range nQ, s i * s i - qf nQ (ZZ 0) s s - qf nQ Bo s s) + (qf nQ Ei t s - qf nQ (ZZ 1) t s) + (qf nQ Ei s t - qf nQ (ZZ 1) s t)
  --> p2 : ∀ (t s : Vec), 0 ≤ 2 * ∑ i ∈ range nQ, t i * t i - qf nQ Bo t t + (2 * ∑ i ∈ range nQ, s i * s i - qf nQ Bo s s) + -1 * (-1 * qf nQ Ei t s) + -1 * (-1 * qf nQ Ei s t)
  have bl (A : ℕ → ℕ → ℝ) (h : ∀ r s, bk r ≠ bk s → A r s = 0) (t s) : qf nQ A t s = ∑ k ∈ range 6, qf nQ A (mk k t) (mk k s) := by
    simp only [qf, sum_comm (s := range 6) (t := range nQ)]; refine rcg fun r hr => rcg fun q hq => ?_
    --> r : ℕ;  hr : r < nQ;  q : ℕ;  hq : q < nQ
    --> ⊢ t r * A r q * s q = ∑ x ∈ range 6, mk x t r * A r q * mk x s q
    by_cases k : bk r = bk q; simp [mk, k, ((fct% F 11).2.2 q hq).1]; /-> k : ¬bk r = bk q -/ simp [h r q k]
  let u (G : ℕ → Vec) (k : ℕ) (r : ℕ) := Ov k k * mk k (fun r => ip (zV r) (emb e K (xj G k))) r
  let d (G : ℕ → Vec) (k : ℕ) := mk k (tt e K G) - u G k
  have h1 (G) : ∑ k ∈ range 6, (∑ j ∈ range 6, xs k j * Xf k (emb e K (xj G j)) + 98 * ∑ r ∈ range nQ, d G k r * d G k r) ≤ ∑ r ∈ range nQ, tt e K G r * tt e K G r := by
    simp only [Xf, mul_sum, sum_comm (s := range 6) (t := range nQ), ← sum_add_distrib (s := range nQ)]; refine rle fun r hr => ?_
    --> r : ℕ;  hr : r < nQ
    --> ⊢ ∑ x ∈ range 6, ((∑ x_1 ∈ range 6, xs x x_1 * if bk r = x then (ip (zV r)) ((emb e K) (xj G x_1)) ^ 2 else 0) + 98 * (d G x r * d G x r)) ≤ tt e K G r * tt e K G r
    have h := ((fct% F 11).2.2 r hr).1
    --> h : bk r < 6
    rw [sum_eq_single_of_mem (bk r) (mem_range.2 h) fun k _ n => by simp [d, u, mk, n.symm]]
    --> ⊢ (∑ x ∈ range 6, xs (bk r) x * if bk r = bk r then (ip (zV r)) ((emb e K) (xj G x)) ^ 2 else 0) + 98 * (d G (bk r) r * d G (bk r) r) ≤ tt e K G r * tt e K G r
    have : 0 ≤ qf 6 _ _ _ := (fct% F 12).2 _ h fun j => ip (zV r) (emb e K (xj G j))
    --> this : 0 ≤ qf 6 (fun i j => Ov (bk r) i * Ov (bk r) j - 98 * (Oo (bk r) i * Oo (bk r) j) - if i = j then xs (bk r) i else 0) (fun a => (ip (zV r)) ((emb e K) (xj G a))) fun b => (ip (zV r)) ((emb e K) (xj G b))
    rw [qf_sub, qf_sub, qf_mul (c := 98), qf_one, qf_one, qf_diag] at this
    --> this : 0 ≤ (∑ a ∈ range 6, Ov (bk r) a * (ip (zV r)) ((emb e K) (xj G a))) ^ 2 - 98 * (∑ a ∈ range 6, Oo (bk r) a * (ip (zV r)) ((emb e K) (xj G a))) ^ 2 - ∑ a ∈ range 6, xs (bk r) a * ((ip (zV r)) ((emb e K) (xj G a)) * (ip (zV r)) ((emb e K) (xj G a)))
    simp only [Oo, sub_mul, sum_sub_distrib, ite_mul, zero_mul, sum_ite_eq, mem_range, h, if_true, ← tt.eq_1] at this
    --> this : 0 ≤ tt e K G r ^ 2 - 98 * (tt e K G r - Ov (bk r) (bk r) * (ip (zV r)) ((emb e K) (xj G (bk r)))) ^ 2 - …
    simp only [d, u, mk, if_true, Pi.sub_apply, sq] at this ⊢; /-> this : 0 ≤ tt e K G r * tt e K G r - 98 * (… * (tt e K G r - Ov (bk r) (bk r) * (ip (zV r)) ((emb e K) (xj G (bk r))))) - …  ⊢ ∑ x ∈ range 6, xs (bk r) x * ((ip (zV r)) ((emb e K) (xj G x)) * (ip (zV r)) ((emb e K) (xj G x))) + 98 * ((tt e K G r - Ov (bk r) (bk r) * (ip (zV r)) ((emb e K) (xj G (bk r)))) * (tt e K G r - Ov (bk r) (bk r) * (ip (zV r)) ((emb e K) (xj G (bk r))))) ≤ tt e K G r * tt e K G r -/ linarith
  have h2 := rle (n := 6) (f := fun k => (if P k then 0 else XBf k (emb e K (xj G k))) + if R k then 0 else XBf k (emb e K (xj (tr G) k)))
    (g := fun k => Φ Bo En (mk k (tt e K G)) (mk k (tt e K (tr G))) + 98 * ∑ r ∈ range nQ, d G k r * d G k r + 98 * ∑ r ∈ range nQ, d (tr G) k r * d (tr G) k r) fun k hk => by
      --> k : ℕ;  hk : k < 6
      --> ⊢ ((if P k then 0 else XBf k ((emb e K) (xj G k))) + …) ≤ Φ Bo En (mk k (tt e K G)) (mk k (tt e K (tr G))) + 98 * ∑ r ∈ range nQ, d G k r * d G k r + 98 * ∑ r ∈ range nQ, d (tr G) k r * d (tr G) k r
      have x (G) : XBf k (emb e K (xj G k)) = 0.98 * qf nQ Bo (u G k) (u G k) := by simp only [XBf, qf, u]; generalize (0.98:ℝ) = c; /-> c : ℝ  ⊢ c * Ov k k ^ 2 * ∑ a ∈ range nQ, ∑ b ∈ range nQ, mk k (fun r => (ip (zV r)) ((emb e K) (xj G k))) a * Bo a b * mk k (fun r => (ip (zV r)) ((emb e K) (xj G k))) b = c * ∑ x ∈ range nQ, ∑ x_1 ∈ range nQ, Ov k k * mk k (fun r => (ip (zV r)) ((emb e K) (xj G k))) x * Bo x x_1 * (Ov k k * mk k (fun r => (ip (zV r)) ((emb e K) (xj G k))) x_1) -/ sring
      have z (G) (h : xj G k = 0) : u G k = 0 := by ext; /-> ⊢ u G k x✝ = 0 x✝ -/ simp [u, h, mk]
      have z1 (A x) : qf nQ A 0 x = 0 ∧ qf nQ A x 0 = 0 := by simp [qf]
      trans 0.98 * Φ Bo En (u G k) (u (tr G) k)
      --> ⊢ … ≤ 0.98 * Φ Bo En (u G k) (u (tr G) k)
      · have := p1 (u G k) (u (tr G) k)
        --> this : 0 ≤ Φ Bo En (u G k) (u (tr G) k)
        simp only [x]; split_ifs with a b b
        --> a : P k;  b : R k  ⊢ 0 + 0 ≤ 0.98 * Φ Bo En (u G k) (u (tr G) k)
        · linarith
        --> a : P k;  b : ¬R k
        --> ⊢ 0 + 0.98 * qf nQ Bo (u (tr G) k) (u (tr G) k) ≤ 0.98 * Φ Bo En (u G k) (u (tr G) k)
        · simp [Φ, z _ (hR k hk b), z1]
        --> a : ¬P k;  b : R k  ⊢ 0.98 * qf nQ Bo (u G k) (u G k) + 0 ≤ 0.98 * Φ Bo En (u G k) (u (tr G) k)
        · simp [Φ, z _ (hP k hk a), z1]
        --> a : ¬P k;  b : ¬R k
        --> ⊢ 0.98 * qf nQ Bo (u G k) (u G k) + 0.98 * qf nQ Bo (u (tr G) k) (u (tr G) k) ≤ 0.98 * Φ Bo En (u G k) (u (tr G) k)
        · simp [Φ, z _ (hP k hk a), z1]
      --> ⊢ 0.98 * Φ Bo En (u G k) (u (tr G) k) ≤ …
      have i (t s u v : Vec) : 50 * Φ Bo En t s + 2450 * Φ Bo En (t - u) (s - v) = 49 * Φ Bo En u v + Φ Bo En (fun r => 50 * t r - 49 * u r) (fun r => 50 * s r - 49 * v r) := by
        simp only [Φ, qf, Pi.sub_apply]; sring
      have a := (le_add_of_nonneg_right (p1 _ _)).trans_eq (i (mk k (tt e K G)) (mk k (tt e K (tr G))) (u G k) (u (tr G) k)).symm
      --> a : 49 * Φ Bo En (u G k) (u (tr G) k) ≤ 50 * Φ Bo En (mk k (tt e K G)) (mk k (tt e K (tr G))) + 2450 * Φ Bo En (mk k (tt e K G) - u G k) (mk k (tt e K (tr G)) - u (tr G) k)
      have b := p2 (d G k) (d (tr G) k)
      --> b : 0 ≤ 2 * ∑ i ∈ range nQ, d G k i * d G k i - qf nQ Bo (d G k) (d G k) + (2 * ∑ i ∈ range nQ, d (tr G) k i * d (tr G) k i - qf nQ Bo (d (tr G) k) (d (tr G) k)) + -1 * (-1 * qf nQ Ei (d G k) (d (tr G) k)) + -1 * (-1 * qf nQ Ei (d (tr G) k) (d G k))
      simp only [Φ, d, en] at a b ⊢; linarith
  --> h2 : ∑ a ∈ range 6, ((if P a then 0 else XBf a ((emb e K) (xj G a))) + if R a then 0 else XBf a ((emb e K) (xj (tr G) a))) ≤ ∑ a ∈ range 6, (Φ Bo En (mk a (tt e K G)) (mk a (tt e K (tr G))) + 98 * ∑ r ∈ range nQ, d G a r * d G a r + 98 * ∑ r ∈ range nQ, d (tr G) a r * d (tr G) a r)
  have a := h1 G; have b := h1 (tr G); have c := p0 (tt e K G) (tt e K (tr G))
  --> a : ∑ k ∈ range 6, (∑ j ∈ range 6, xs k j * Xf k ((emb e K) (xj G j)) + 98 * ∑ r ∈ range nQ, d G k r * d G k r) ≤ ∑ r ∈ range nQ, tt e K G r * tt e K G r
  --> b : ∑ k ∈ range 6, (∑ j ∈ range 6, xs k j * Xf k ((emb e K) (xj (tr G) j)) + 98 * ∑ r ∈ range nQ, d (tr G) k r * d (tr G) k r) ≤ ∑ r ∈ range nQ, tt e K (tr G) r * tt e K (tr G) r
  simp only [Φ, sum_add_distrib, ← bl Bo fun _ _ h => if_neg h, ← bl En fun _ _ h => by simp [En, Ei, h], bet] at h2 a b ⊢; simp only [en] at h2; linarith
end

end Q
end

noncomputable section
open Real MeasureTheory Finset Numerics
namespace Q

lemma spectral (n : ℕ) {D : ℕ → ℕ → ℝ} (h : ∀ a b, D a b = D b a) : ∃ (u : ℕ → Vec) (l : Vec),
    (∀ a < n, ∀ b < n, ∑ k ∈ range n, u k a * u k b = if a = b then 1 else 0) ∧ (∀ a < n, ∀ b < n, ∑ k ∈ range n, u a k * u b k = if a = b then 1 else 0) ∧
    ∀ a < n, ∀ b < n, D a b = ∑ k ∈ range n, l k * (u k a * u k b) := by
  have H : (Matrix.of fun a b : Fin n => D a b).IsHermitian := by ext a b; /-> a b : Fin n  ⊢ (Matrix.of fun a b => D ↑a ↑b).conjTranspose a b = Matrix.of (fun a b => D ↑a ↑b) a b -/ simp [h]
  obtain ⟨U, l, h1, h2, h3⟩ : ∃ (U : Matrix (Fin n) (Fin n) ℝ) (l : Fin n → ℝ), U * star U = 1 ∧ star U * U = 1 ∧ (Matrix.of fun a b : Fin n => D a b) = U * Matrix.diagonal l * star U :=
    ⟨H.eigenvectorUnitary, H.eigenvalues, H.eigenvectorUnitary.2.2, H.eigenvectorUnitary.2.1, H.spectral_theorem⟩
  refine ⟨fun k a => if h : k < n ∧ a < n then U ⟨a, h.2⟩ ⟨k, h.1⟩ else 0, fun k => if h : k < n then l ⟨k, h⟩ else 0, fun a i b j => ?_, fun a i b j => ?_, fun a i b j => ?_⟩
  --> a : ℕ;  i : a < n;  b : ℕ;  j : b < n
  --> ⊢ ∑ k ∈ range n, (fun k a => if h : k < n ∧ a < n then U ⟨a, ⋯⟩ ⟨k, ⋯⟩ else 0) k a * (fun k a => if h : k < n ∧ a < n then U ⟨a, ⋯⟩ ⟨k, ⋯⟩ else 0) k b = if a = b then 1 else 0
  · simpa [sum_range, i, j, Matrix.mul_apply, Matrix.one_apply] using congrFun₂ h1 ⟨a, i⟩ ⟨b, j⟩
  --> a : ℕ;  i : a < n;  b : ℕ;  j : b < n
  --> ⊢ ∑ k ∈ range n, (fun k a => if h : k < n ∧ a < n then U ⟨a, ⋯⟩ ⟨k, ⋯⟩ else 0) a k * (fun k a => if h : k < n ∧ a < n then U ⟨a, ⋯⟩ ⟨k, ⋯⟩ else 0) b k = if a = b then 1 else 0
  · simpa [sum_range, i, j, Matrix.mul_apply, Matrix.one_apply] using congrFun₂ h2 ⟨a, i⟩ ⟨b, j⟩
  --> a : ℕ;  i : a < n;  b : ℕ;  j : b < n
  --> ⊢ D a b = ∑ k ∈ range n, (fun k => if h : k < n then l ⟨k, h⟩ else 0) k * ((fun k a => if h : k < n ∧ a < n then U ⟨a, ⋯⟩ ⟨k, ⋯⟩ else 0) k a * (fun k a => if h : k < n ∧ a < n then U ⟨a, ⋯⟩ ⟨k, ⋯⟩ else 0) k b)
  · refine (congrFun₂ h3 ⟨a, i⟩ ⟨b, j⟩).trans ?_; rw [Matrix.mul_apply, sum_range]; scongr; simp [i, j]; /-> a✝¹ : Fin n;  a✝ : a✝¹ ∈ univ  ⊢ U ⟨a, i⟩ a✝¹ * l a✝¹ * U ⟨b, j⟩ a✝¹ = l a✝¹ * (U ⟨a, ⋯⟩ a✝¹ * U ⟨b, ⋯⟩ a✝¹) -/ ring

lemma factor (n : ℕ) {D : ℕ → ℕ → ℝ} (h : ∀ a b, D a b = D b a) (p : ∃ R, ∀ y, -qf n D y y ≤ R) : ∃ β γ : ℕ → Vec, (∀ a < n, ∀ b < n, D a b = ∑ r ∈ range n, β r a * β r b) ∧
    ∀ (A : Vec) (R : ℝ), (∀ y : Vec, 2 * ∑ a ∈ range n, y a * A a - qf n D y y ≤ R) →
      (∀ a < n, tv n β (fun r => ∑ b ∈ range n, γ r b * A b) a = A a) ∧ ∑ r ∈ range n, (∑ b ∈ range n, γ r b * A b) ^ 2 ≤ R := by
  obtain ⟨u, l, h1, h2, h3⟩ := spectral n h
  --> u : ℕ → Vec;  l : Vec;  h1 : ∀ a < n, ∀ b < n, ∑ k ∈ range n, u k a * u k b = if a = b then 1 else 0
  --> h2 : ∀ a < n, ∀ b < n, ∑ k ∈ range n, u a k * u b k = if a = b then 1 else 0
  --> h3 : ∀ a < n, ∀ b < n, D a b = ∑ k ∈ range n, l k * (u k a * u k b)
  have q (z) : qf n D (tv n u z) (tv n u z) = ∑ k ∈ range n, l k * z k ^ 2 := by
    rw [qf_cg h3, qf_sum]; refine rcg fun k hk => ?_
    --> k : ℕ;  hk : k < n  ⊢ qf n (fun a b => l k * (u k a * u k b)) (tv n u z) (tv n u z) = l k * z k ^ 2
    rw [qf_mul, qf_one]; simp only [mul_comm (u k _)]; rw [dot_tv, rcg fun c hc => by rw [h2 c hc k hk]]; /-> ⊢ l k * (∑ a ∈ range n, z a * if a = k then 1 else 0) ^ 2 = l k * z k ^ 2 -/ simp [hk]
  have l0 (k) (hk : k < n) : 0 ≤ l k := by
    obtain ⟨R, p⟩ := p; by_contra! c
    --> R : ℝ;  p : ∀ (y : Vec), -qf n D y y ≤ R;  c : l k < 0  ⊢ False
    have := p (tv n u fun j => if j = k then √((|R| + 1) / -l k) else 0)
    --> this : -qf n D (tv n u fun j => if j = k then √((|R| + 1) / -l k) else 0) (tv n u fun j => if j = k then √((|R| + 1) / -l k) else 0) ≤ R
    have c' := neg_pos.2 c
    --> c' : 0 < -l k
    simp only [q, ite_pow, mul_ite, zero_pow two_ne_zero, mul_zero, sum_ite_eq', mem_range, hk, if_true] at this
    --> this : -(l k * √((|R| + 1) / -l k) ^ 2) ≤ R
    rw [sq_sqrt (by positivity), ← neg_mul, mul_div_cancel₀ _ c'.ne'] at this; /-> this : |R| + 1 ≤ R -/ linarith [le_abs_self R]
  refine ⟨fun r a => √(l r) * u r a, fun r a => (√(l r))⁻¹ * u r a, fun a i b j => (h3 a i b j).trans (rcg fun k hk => by rw [mul_mul_mul_comm, mul_self_sqrt (l0 k hk)]), fun A R H => ?_⟩
  --> A : Vec;  R : ℝ;  H : ∀ (y : Vec), 2 * ∑ a ∈ range n, y a * A a - qf n D y y ≤ R
  --> ⊢ (∀ a < n, tv n (fun r a => √(l r) * u r a) (fun r => ∑ b ∈ range n, (fun r a => (√(l r))⁻¹ * u r a) r b * A b) a = A a) ∧ ∑ r ∈ range n, (∑ b ∈ range n, (fun r a => (√(l r))⁻¹ * u r a) r b * A b) ^ 2 ≤ R
  replace H (z) := H (tv n u z); simp only [q, dot_tv] at H
  --> H : ∀ (z : Vec), 2 * ∑ c ∈ range n, z c * ∑ a ∈ range n, u c a * A a - ∑ k ∈ range n, l k * z k ^ 2 ≤ R
  simp only [mul_assoc, ← mul_sum]; constructor
  --> ⊢ ∀ a < n, tv n (fun r a => √(l r) * u r a) (fun r => (√(l r))⁻¹ * ∑ i ∈ range n, u r i * A i) a = A a
  · intro a ha; trans ∑ k ∈ range n, u k a * ∑ b ∈ range n, u k b * A b
    --> a : ℕ;  ha : a < n  ⊢ … = ∑ k ∈ range n, u k a * ∑ b ∈ range n, u k b * A b
    · refine rcg fun k hk => ?_
      --> k : ℕ;  hk : k < n  ⊢ … k * (fun r a => √(l r) * u r a) k a = u k a * ∑ b ∈ range n, u k b * A b
      rcases (l0 k hk).eq_or_lt with z | z; swap; /-> z : 0 < l k -/ field_simp
      --> z : 0 = l k
      suffices ∑ b ∈ range n, u k b * A b = 0 by simp [this]
      by_contra c
      --> c : ¬∑ b ∈ range n, u k b * A b = 0  ⊢ False
      have := H fun j => if j = k then (|R| + 1) / ∑ b ∈ range n, u k b * A b else 0
      --> this : 2 * ∑ c ∈ range n, (if c = k then (|R| + 1) / ∑ b ∈ range n, u k b * A b else 0) * ∑ a ∈ range n, u c a * A a - ∑ k_1 ∈ range n, l k_1 * (if k_1 = k then (|R| + 1) / ∑ b ∈ range n, u k b * A b else 0) ^ 2 ≤ R
      simp [hk, ← z, c] at this; /-> this : 2 * (|R| + 1) ≤ R -/ linarith [le_abs_self R, abs_nonneg R]
    --> a : ℕ;  ha : a < n  ⊢ ∑ k ∈ range n, u k a * ∑ b ∈ range n, u k b * A b = A a
    · simp only [mul_sum, ← mul_assoc]; rw [sum_comm, rcg fun b hb => by rw [← sum_mul, h1 a ha b hb]]; /-> ⊢ ∑ a_1 ∈ range n, (if a = a_1 then 1 else 0) * A a_1 = A a -/ simp [ha]
  --> ⊢ ∑ x ∈ range n, ((√(l x))⁻¹ * ∑ i ∈ range n, u x i * A i) ^ 2 ≤ R
  · refine le_of_eq_of_le ?_ (H fun k => (∑ b ∈ range n, u k b * A b) / l k)
    --> ⊢ … = 2 * ∑ c ∈ range n, (∑ b ∈ range n, u c b * A b) / l c * ∑ a ∈ range n, u c a * A a - ∑ k ∈ range n, l k * ((∑ b ∈ range n, u k b * A b) / l k) ^ 2
    rw [mul_sum, ← sum_sub_distrib]; refine rcg fun k hk => ?_
    --> k : ℕ;  hk : k < n
    --> ⊢ ((√(l k))⁻¹ * ∑ i ∈ range n, u k i * A i) ^ 2 = 2 * ((∑ b ∈ range n, u k b * A b) / l k * ∑ a ∈ range n, u k a * A a) - …
    rw [mul_pow, inv_pow, sq_sqrt (l0 k hk)]; by_cases z : l k = 0; simp [z]; field_simp; /-> z : ¬l k = 0  ⊢ (∑ x ∈ range n, u k x * A x) ^ 2 = (∑ x ∈ range n, u k x * A x) ^ 2 * (2 - 1) -/ ring

def SB : BF := ip - ∑ i ∈ range 6, (ip (φ i)).smulRight (ip (φ i))
lemma SB_eq (f g) : SB f g = ip f g - ∑ i ∈ range 6, ip (φ i) f * ip (φ i) g := by simp [SB]
attribute [irreducible] SB
lemma SB_comm (f g) : SB f g = SB g f := by simp only [SB_eq, ip_comm f, mul_comm]
lemma SB_χ (a b) : SB (χ a) (χ b) = sbar a b := by simp only [SB_eq, ip_χ, sP_eq, sbar]
lemma Pars.bessel {e} (P : Pars e) (L) (f : V) : ∑ p ∈ range L, ip (e p) f ^ 2 ≤ ip f f := by
  simpa only [sq, fun g => (ip_hi g f).2] using sum_le_hasSum (range L) (fun _ _ => sq_nonneg _) (P.sum f (f.memLp 2 volume))
lemma Ctx.bes {e} (C : Ctx e) (K) (f : V) : ∑ p ∈ range K, ip (e (6 + p)) f ^ 2 ≤ SB f f := by
  have := C.bessel (6 + K) f; rw [sum_range_add, rcg fun i h => by rw [C.ph i h, sq]] at this; rw [SB_eq]; /-> this : ∑ a ∈ range 6, (ip (φ a)) f * (ip (φ a)) f + ∑ x ∈ range K, (ip (e (6 + x))) f ^ 2 ≤ (ip f) f  ⊢ ∑ p ∈ range K, (ip (e (6 + p))) f ^ 2 ≤ (ip f) f - ∑ i ∈ range 6, (ip (φ i)) f * (ip (φ i)) f -/ linarith
lemma ctx_ex (F : Facts) : ∃ e, Ctx e := by
  obtain ⟨e, a, b, c⟩ := pars_ex φ χ NT (φ_spec F).1
  --> e : ℕ → V;  a : Pars e;  b : ∀ i < 6, e i = φ i
  --> c : ∀ a < NT, χ a ∈ Submodule.span ℝ (e '' Set.Iio (6 + NT))
  exact ⟨e, a, b, fun u h => Submodule.span_le.2 (by rintro _ ⟨a, h, rfl⟩; exact c a h) h⟩
lemma scatter {n} {ix : ℕ → ℕ} (h : ∀ t < n, ix t < M) (c : Vec) : lc M χ (fun a => ∑ t ∈ range n, if ix t = a then c t else 0) = lc n (fun t => χ (ix t)) c := by
  simp only [lc, sum_smul]; rw [sum_comm]; /-> ⊢ ∑ y ∈ range n, ∑ x ∈ range M, (if ix y = x then c y else 0) • χ x = ∑ x ∈ range n, c x • χ (ix x) -/ exact rcg fun t k => by simp [h t k]
lemma lc_add (n u) (x y : Vec) : lc n u (fun a => x a + y a) = lc n u x + lc n u y := by simp only [lc, add_smul, sum_add_distrib]
lemma lc_sub (n u) (x y : Vec) : lc n u (fun a => x a - y a) = lc n u x - lc n u y := by simp only [lc, sub_smul, sum_sub_distrib]
lemma lc_mul (n u) (c : ℝ) (x : Vec) : lc n u (fun a => c * x a) = c • lc n u x := by simp only [lc, mul_smul, smul_sum]
lemma lc_sum (n u m) (x : ℕ → Vec) : lc n u (fun a => ∑ k ∈ range m, x k a) = ∑ k ∈ range m, lc n u (x k) := by simp only [lc, sum_smul]; /-> ⊢ ∑ x_1 ∈ range n, ∑ i ∈ range m, x i x_1 • u x_1 = ∑ k ∈ range m, ∑ a ∈ range n, x k a • u a -/ exact sum_comm
lemma qf_two (u v : Vec) (f) : qf M (fun a b => u a * v b) (el f) (el f) = ip (lc M χ u) f * ip (lc M χ v) f := by rw [ip_lc, ip_lc, sum_mul_sum, qf]; /-> ⊢ ∑ a ∈ range M, ∑ b ∈ range M, el f a * (u a * v b) * el f b = ∑ i ∈ range M, ∑ j ∈ range M, u i * el f i * (v j * el f j) -/ sring

def mP (k t : ℕ) : Space := !₂[mz k t 0, mz k t 1, mz k t 2]
def gK (k : ℕ) : V := ∑ t ∈ range (mcn k), ∑ m ∈ range 3, (mw k t * wc m) • gs (ws m) (mP k t)
lemma gK_apply (k x) : gK k x = ∑ t ∈ range (mcn k), ∑ m ∈ range 3, mw k t * wc m * nd (ws m) (mP k t) x := by simp [gK, SchwartzMap.sum_apply, gs_apply (ws_pos _)]
def vV (r : ℕ) : V := lc M χ fun a => vp a r
def uV (k : ℕ) : V := lc M χ (uB k)
lemma mi_lt (k) : mi k < 6 := Nat.mod_lt _ (by omega)
lemma WK_eq (k l) : WK k l = ∑ t ∈ range (mcn k), ∑ u ∈ range (mcn l), mw k t * mw l u * Wk ‖mP k t - mP l u‖ := by simp only [WK, Wk, mP, d3]
lemma WK_comm (k l) : WK k l = WK l k := by rw [WK_eq, WK_eq, sum_comm]; scongr; rw [norm_sub_rev]; /-> a✝² : a✝³ ∈ range (mcn l);  a✝ : a✝¹ ∈ range (mcn k)  ⊢ mw k a✝¹ * mw l a✝³ * Wk ‖mP l a✝³ - mP k a✝¹‖ = mw l a✝³ * mw k a✝¹ * Wk ‖mP l a✝³ - mP k a✝¹‖ -/ ring
def cK (k : ℕ) : ℝ := ∑ A ∈ range 6, qq A * gK k (RA A)

lemma pot_ge (x : Cf 12) (y : Vec) : 2 * ∑ k ∈ range nK, y k * (∑ i, gK k (x i) - cK k) - qf nK WK y y ≤
    2 * (mol.potential x - (∑ i, (∑ j, (if i = j then 0 else UU (x i, x j) / 2) - vv (x i)) + Econst)) := by
  let B : (ℕ → V) →ₗ[ℝ] (ℕ → V) →ₗ[ℝ] ℝ := ∑ m ∈ range 3, wc m • ip.compl₁₂ (LinearMap.proj m) (LinearMap.proj m)
  have Be (f g) : B f g = ∑ m ∈ range 3, wc m * ip (f m) (g m) := by simp [B]
  let d (p : Space) (m : ℕ) := gs (ws m / 2) p
  have Bd (p q) : B (d p) (d q) = Wk ‖p - q‖ := by rw [Be, Wk, Wav0, norm_sub_rev]; /-> ⊢ ∑ m ∈ range 3, wc m * (ip (d p m)) (d q m) = ∑ m ∈ range 3, wc m * rad (ws m) (‖q - p‖ ^ 2) -/ simp only [d, ip_gs (half_pos (ws_pos _)) (half_pos (ws_pos _)), add_halves, nd]
  have Bc (f g) : B f g = B g f := by simp only [Be, ip_comm]
  have Bp (f) : 0 ≤ B f f := Be f f ▸ sum_nonneg fun m _ => mul_nonneg (wc_pos m).le (ip_nn _)
  clear Be; clear_value B d
  let μ (k) := ∑ t ∈ range (mcn k), mw k t • d (mP k t)
  have m1 (k p) : B (d p) (μ k) = gK k p := by simp only [μ, map_sum, map_smul, smul_eq_mul, Bd, gK_apply, Wk, Wav0, nd]; /-> ⊢ ∑ x ∈ range (mcn k), mw k x * ∑ m ∈ range 3, wc m * rad (ws m) (‖p - mP k x‖ ^ 2) = ∑ t ∈ range (mcn k), ∑ m ∈ range 3, mw k t * wc m * rad (ws m) (‖p - mP k t‖ ^ 2) -/ sring
  have m2 (k l) : B (μ l) (μ k) = WK k l := by
    simp only [μ, map_sum, map_smul, LinearMap.sum_apply, LinearMap.smul_apply, smul_eq_mul, Bd, WK_eq, norm_sub_rev (mP l _)]; /-> ⊢ ∑ x ∈ range (mcn k), mw k x * ∑ x_1 ∈ range (mcn l), mw l x_1 * Wk ‖mP k x - mP l x_1‖ = ∑ t ∈ range (mcn k), ∑ u ∈ range (mcn l), mw k t * mw l u * Wk ‖mP k t - mP l u‖ -/ sring
  clear_value μ
  have t (a b c) : 2 * (B a c - B b c) - B c c ≤ B a a - 2 * B b a + B b b := by
    have := Bp (a - b - c); simp only [map_sub, LinearMap.sub_apply] at this; /-> this : 0 ≤ (B a) a - (B b) a - (B c) a - ((B a) b - (B b) b - (B c) b) - ((B a) c - (B b) c - (B c) c) -/ linarith [Bc a b, Bc a c, Bc b c]
  have h := t (∑ i, d (x i)) (∑ A ∈ range 6, qq A • d (RA A)) (∑ k ∈ range nK, y k • μ k)
  --> h : 2 * ((B (∑ i, d (x i))) (∑ k ∈ range nK, y k • μ k) - (B (∑ A ∈ range 6, qq A • d (RA A))) (∑ k ∈ range nK, y k • μ k)) - (B (∑ k ∈ range nK, y k • μ k)) (∑ k ∈ range nK, y k • μ k) ≤ (B (∑ i, d (x i))) (∑ i, d (x i)) - 2 * (B (∑ A ∈ range 6, qq A • d (RA A))) (∑ i, d (x i)) + (B (∑ A ∈ range 6, qq A • d (RA A))) (∑ A ∈ range 6, qq A • d (RA A))
  simp only [map_sum, map_smul, LinearMap.sum_apply, LinearMap.smul_apply, smul_eq_mul, Bd, m1, m2] at h
  --> h : 2 * (∑ x_1 ∈ range nK, y x_1 * ∑ x_2, (gK x_1) (x x_2) - ∑ x ∈ range nK, y x * ∑ x_1 ∈ range 6, qq x_1 * (gK x) (RA x_1)) - ∑ x ∈ range nK, y x * ∑ x_1 ∈ range nK, y x_1 * WK x x_1 ≤ ∑ x_1, ∑ x_2, Wk ‖x x_2 - x x_1‖ - 2 * ∑ x_1, ∑ x_2 ∈ range 6, qq x_2 * Wk ‖RA x_2 - x x_1‖ + ∑ x ∈ range 6, qq x * ∑ x_1 ∈ range 6, qq x_1 * Wk ‖RA x_1 - RA x‖
  refine le_of_eq_of_le (by congr 1; simp only [cK, mul_sub, sum_sub_distrib]; unfold qf; sring) (h.trans_eq ?_)
  --> ⊢ ∑ x_1, ∑ x_2, Wk ‖x x_2 - x x_1‖ - 2 * ∑ x_1, ∑ x_2 ∈ range 6, qq x_2 * Wk ‖RA x_2 - x x_1‖ + ∑ x ∈ range 6, qq x * ∑ x_1 ∈ range 6, qq x_1 * Wk ‖RA x_1 - RA x‖ = …
  have a (i) : ∑ j, Wk ‖x j - x i‖ = Wav 0 0 + 2 * (∑ j, (if i = j then 0 else 1 / ‖x i - x j‖ / 2) - ∑ j, if i = j then 0 else UU (x i, x j) / 2) := by
    rw [← Fintype.sum_ite_eq i fun _ => Wav 0 0]; smerge; scongr; split_ifs with h; simp [h, Wk]; rw [UU, norm_sub_rev]; /-> a✝ : a✝¹ ∈ univ;  h : ¬i = a✝¹  ⊢ Wk ‖x i - x a✝¹‖ = 0 + 2 * (1 / ‖x i - x a✝¹‖ / 2 - (1 / ‖(x i, x a✝¹).1 - (x i, x a✝¹).2‖ - Wk ‖(x i, x a✝¹).1 - (x i, x a✝¹).2‖) / 2) -/ ring
  have b (p) : ∑ A ∈ range 6, qq A * Wk ‖RA A - p‖ = vn p - vv p := by
    rw [show vn p = ∑ A ∈ range 6, nZ A * (1 / ‖p - RA A‖) by simp [vn, nuclei, sum_range_succ, nZ, RA, nR]; ring]; simp only [vv, vA, norm_sub_rev p]; /-> ⊢ ∑ A ∈ range 6, qq A * Wk ‖RA A - p‖ = ∑ x ∈ range 6, nZ x * (1 / ‖RA x - p‖) - ∑ A ∈ range 6, (nZ A * (1 / ‖RA A - p‖) - qq A * Wk ‖RA A - p‖) -/ sring
  have c : ∑ A ∈ range 6, qq A * ∑ B ∈ range 6, qq B * Wk ‖RA B - RA A‖ = ∑ A ∈ range 6, ∑ B ∈ range 6, qq A * qq B * Wav 0 (dnn A B) := by
    smerge; scongr; rw [norm_sub_rev, Wk, RA, RA, d3, dnn]; /-> a✝³ : ℕ;  a✝² : a✝³ ∈ range 6;  a✝¹ : ℕ;  a✝ : a✝¹ ∈ range 6  ⊢ qq a✝³ * (qq a✝¹ * Wav 0 (sq3 (nR a✝³ 0 - nR a✝¹ 0) (nR a✝³ 1 - nR a✝¹ 1) (nR a✝³ 2 - nR a✝¹ 2))) = qq a✝³ * qq a✝¹ * Wav 0 (sq3 (nR a✝³ 0 - nR a✝¹ 0) (nR a✝³ 1 - nR a✝¹ 1) (nR a✝³ 2 - nR a✝¹ 2)) -/ ring
  rw [c]; simp only [a, b, pot_eq, Enuc_eq, Econst, sum_add_distrib, sum_sub_distrib, ← mul_sum _ _ (2:ℝ), sum_const, card_univ, Fintype.card_fin]; ring

section
variable (F : Facts)
include F
lemma φ_eq (i) : lc M χ (cP i) = φ i := by
  unfold cP pd; rw [lc_sum, φ, lc.eq_1 6]; /-> ⊢ (∑ k ∈ range 6, lc M χ fun a => C0 i k * ∑ t ∈ range (pn k), if pid k t = a then pc k t else 0) = ∑ a ∈ range 6, C0 i a • φH a -/ exact rcg fun k h => by rw [lc_mul, scatter ((fct% F 8) k h).2]; /-> k : ℕ;  h : k < 6  ⊢ C0 i k • lc (pn k) (fun t => χ (pid k t)) (pc k) = C0 i k • φH k -/ rfl
lemma ip_φ {j} (h : j < 6) (c : Vec) : ip (φ j) (lc 6 φ c) = c j := by rw [lc_r, rcg fun i k => by rw [(φ_spec F).1 j h i k]]; /-> ⊢ ∑ a ∈ range 6, (if j = a then 1 else 0) * c a = c j -/ simp [h]
lemma uV_eq (k) : uV k = vV k - lc 6 φ (uP k) := by unfold uV uB; rw [lc_sub, lc_sum]; simp only [lc_mul, φ_eq F]; /-> ⊢ (lc M χ fun a => vp a k) - ∑ x ∈ range 6, uP k x • φ x = vV k - lc 6 φ (uP k) -/ rfl
lemma uV_perp {j} (h : j < 6) (k) : ip (φ j) (uV k) = 0 := by rw [uV_eq F, map_sub, ip_φ F h, vV, lc_r]; /-> ⊢ ∑ a ∈ range M, (ip (φ j)) (χ a) * vp a k - uP k j = 0 -/ simp [uP, sP_eq]

lemma Kc_ge (f : V) : qf M Km (el f) (el f) + ∑ k ∈ range nK, (ip (uV k) (mulV (gK k) f) * ip (φ (mi k)) f - ip (φ (mi k)) (mulV (gK k) f) * ip (uV k) f)
    + (∑ k ∈ range nK, ∑ l ∈ range nK, WK k l * (ip (uV k) (uV l) * ip (φ (mi k)) f * ip (φ (mi l)) f + (if mi k = mi l then 1 else 0) * ip (uV k) f * ip (uV l) f)) / 2 ≤ epsK * ip f f := by
  have R (s k) (x : ℝ) : x * ip (lc M χ (yt s k)) f - yn s k * x ^ 2 - exp (med s k) * SB f f ≤ x * ip (lc M χ (yv s k)) (mulV (gK k) f) := by
    let y := mulV (gK k) (lc M χ (yv s k))
    have p0 (m a) : 0 < yS m a := by have := ws_pos m; have := gS_pos a; unfold yS; /-> this✝ : 0 < ws m;  this : 0 < gS a  ⊢ 0 < ws m * gS a / (ws m + gS a) -/ positivity
    have ye : y = ∑ a ∈ range M, yv s k a • ∑ t ∈ range (mcn k), ∑ m ∈ range 3, yC k a t m • gs (yS m a) !₂[yX k a t m 0, yX k a t m 1, yX k a t m 2] := by
      ext p; simp only [y, mulV_apply, lc_apply, mul_sum, SchwartzMap.sum_apply, SchwartzMap.smul_apply, smul_eq_mul, gs_apply (p0 _ _)]
      --> p : Space
      --> ⊢ ∑ i ∈ range M, (gK k) p * (yv s k i * (χ i) p) = ∑ x ∈ range M, ∑ x_1 ∈ range (mcn k), ∑ i ∈ range 3, yv s k x * (yC k x x_1 i * nd (yS i x) !₂[yX k x x_1 i 0, yX k x x_1 i 1, yX k x x_1 i 2] p)
      simp only [gK_apply, sum_mul, χ_apply]; refine rcg fun a _ => rcg fun t _ => rcg fun m _ => ?_
      --> a : ℕ;  x✝² : a < M;  t : ℕ;  x✝¹ : t < mcn k;  m : ℕ;  x✝ : m < 3
      --> ⊢ mw k t * wc m * nd (ws m) (mP k t) p * (yv s k a * (gq a * nd (gS a) (gP a) p)) = yv s k a * (yC k a t m * nd (yS m a) !₂[yX k a t m 0, yX k a t m 1, yX k a t m 2] p)
      rw [show (!₂[yX k a t m 0, yX k a t m 1, yX k a t m 2] : Space) = ctr (ws m) (gS a) (mP k t) (gP a) by ext c; /-> c : Fin 3  ⊢ !₂[yX k a t m 0, yX k a t m 1, yX k a t m 2].ofLp c = (ctr (ws m) (gS a) (mP k t) (gP a)).ofLp c -/ fin_cases c <;> simp [ctr, gP, mP, yX] <;> ring,
        show yC k a t m = mw k t * wc m * gq a * nd (ws m + gS a) (mP k t) (gP a) by rw [nd, mP, gP, d3]; rfl, yS]
      --> ⊢ … = yv s k a * (mw k t * wc m * gq a * nd (ws m + gS a) (mP k t) (gP a) * nd (ws m * gS a / (ws m + gS a)) (ctr (ws m) (gS a) (mP k t) (gP a)) p)
      linear_combination mw k t * wc m * yv s k a * gq a * nd_mul (ws_pos m) (gS_pos a) (mP k t) (gP a) p
    have iz (a b : ℝ) : (if a = 0 then 0 else a * b) = a * b := by split_ifs <;> simp [*]
    have y1 {w} (h : 0 < w) (a b c) : ip y (gs w !₂[a, b, c]) = yo s k w a b c := by
      rw [ye]; /-> ⊢ (ip (∑ a ∈ range M, yv s k a • ∑ t ∈ range (mcn k), ∑ m ∈ range 3, yC k a t m • gs (yS m a) !₂[yX k a t m 0, yX k a t m 1, yX k a t m 2])) (gs w !₂[a, b, c]) = yo s k w a b c -/ simp only [map_sum, map_smul, LinearMap.sum_apply, LinearMap.smul_apply, smul_eq_mul, ip_gs (p0 _ _) h, nd, d3, yo, iz, nrad_eq]
    have y2 : el y = yl s k := by ext b; rw [el, ip_comm, χ, map_smul, gP, y1 (gS_pos b)]; /-> b : ℕ  ⊢ gq b • yo s k (gS b) (gx b 0) (gx b 1) (gx b 2) = yl s k b -/ rfl
    have y3 : ip y y = yy s k := by
      conv_lhs => arg 2; rw [ye]
      --> ⊢ (ip y) (∑ a ∈ range M, yv s k a • ∑ t ∈ range (mcn k), ∑ m ∈ range 3, yC k a t m • gs (yS m a) !₂[yX k a t m 0, yX k a t m 1, yX k a t m 2]) = yy s k
      simp only [map_sum, map_smul, smul_eq_mul, y1 (p0 _ _), yy, iz]
    have y4 : ip (lc M χ (yv s k)) (mulV (gK k) f) = ip y f := by rw [← (ip_hi _ _).2, ← (ip_hi _ _).2]; /-> ⊢ ∫ (x : Space), (fun x => (lc M χ (yv s k)) x * (mulV (gK k) f) x) x = ∫ (x : Space), (fun x => y x * f x) x -/ simp only [y, mulV_apply, mul_left_comm _ (gK k _), mul_assoc]
    clear ye y1; clear_value y
    let ρ := y - lc M χ (yt s k)
    have r1 (j) (h : j < 6) : ip (φ j) ρ = 0 := by
      have : lc M χ (yt s k) = lc M χ (y0 s k) + lc 6 φ (yP s k) := by unfold yt; rw [lc_add, lc_sum]; simp only [lc_mul, φ_eq F]; /-> ⊢ lc M χ (y0 s k) + ∑ x ∈ range 6, yP s k x • φ x = lc M χ (y0 s k) + lc 6 φ (yP s k) -/ rfl
      simp only [ρ]; rw [this, map_sub, map_add, ip_φ F h, lc_r]; simp only [sP_eq]; rw [← φ_eq F, ip_lc, y2, yP]; /-> ⊢ ∑ a ∈ range M, cP j a * yl s k a - (∑ x ∈ range M, sP j x * y0 s k x + (∑ a ∈ range M, cP j a * yl s k a - ∑ a ∈ range M, sP j a * y0 s k a)) = 0 -/ ring
    have r2 (g) : SB ρ g = ip ρ g := by rw [SB_eq, sum_eq_zero fun j h => by rw [r1 j (mem_range.1 h), zero_mul], sub_zero]
    have r3 : yn s k = ip ρ ρ / (4 * exp (med s k)) := by
      simp only [ρ, map_sub, LinearMap.sub_apply, ip_comm y (lc _ _ _), lc_qf, ip_χ, qf_row]; rw [ip_lc, y2, y3, yn, Rm7]; /-> ⊢ (yy s k - 2 * ∑ a ∈ range M, yt s k a * yl s k a + ∑ a ∈ range M, yt s k a * ∑ b ∈ range M, ovl a b * yt s k b) / (4 * rexp (med s k)) = (yy s k - ∑ a ∈ range M, yt s k a * yl s k a - (∑ a ∈ range M, yt s k a * yl s k a - ∑ a ∈ range M, yt s k a * ∑ b ∈ range M, ovl a b * yt s k b)) / (4 * rexp (med s k)) -/ ring
    obtain ⟨e, C⟩ := ctx_ex F
    --> e : ℕ → V;  C : Ctx e
    have := C.bes 0 (x • ρ + (2 * exp (med s k)) • f)
    --> this : ∑ p ∈ range 0, (ip (e (6 + p))) (x • ρ + (2 * rexp (med s k)) • f) ^ 2 ≤ (SB (x • ρ + (2 * rexp (med s k)) • f)) (x • ρ + (2 * rexp (med s k)) • f)
    simp only [map_add, map_smul, LinearMap.add_apply, LinearMap.smul_apply, smul_eq_mul, SB_comm f ρ, r2, sum_range_zero] at this
    --> this : 0 ≤ x * (x * (ip ρ) ρ + 2 * rexp (med s k) * (ip ρ) f) + 2 * rexp (med s k) * (x * (ip ρ) f + 2 * rexp (med s k) * (SB f) f)
    rw [show ip ρ f = ip y f - ip (lc M χ (yt s k)) f by simp [ρ]] at this
    --> this : 0 ≤ x * (x * (ip ρ) ρ + 2 * rexp (med s k) * ((ip y) f - (ip (lc M χ (yt s k))) f)) + 2 * rexp (med s k) * (x * ((ip y) f - (ip (lc M χ (yt s k))) f) + 2 * rexp (med s k) * (SB f) f)
    rw [y4, r3]; field_simp; /-> ⊢ x * ((ip (lc M χ (yt s k))) f * 4 * rexp (med s k) - x * (ip ρ) ρ) - 4 * rexp (med s k) ^ 2 * (SB f) f ≤ x * 4 * rexp (med s k) * (ip y) f -/ linarith
  have e1 : qf M Km (el f) (el f) = qf M Kn (el f) (el f) := by
    trans (qf M Kn (el f) (el f) + qf M (fun a b => Kn b a) (el f) (el f)) / 2; simp only [qf, Km]; sring; rw [← qf_T]; /-> ⊢ (qf M (fun b a => Kn a b) (el f) (el f) + qf M (fun a b => Kn b a) (el f) (el f)) / 2 = qf M (fun b a => Kn a b) (el f) (el f) -/ ring
  have e2 (k l) : uuK k l = ip (uV k) (uV l) := by simp only [uV, lc_qf, qf_row, ip_χ, uuK, uSu, Rm7]
  rw [e1, show ip f f = SB f f + ∑ i ∈ range 6, ip (φ i) f * ip (φ i) f by rw [SB_eq]; ring]; unfold Kn
  --> ⊢ qf M (fun a b => ∑ k ∈ range nK, (cP (mi k) a * Ka k b + uB k a * Kb k b) + epsK * ∑ j ∈ range 6, cP j a * cP j b) (el f) (el f) + … + … ≤ epsK * ((SB f) f + ∑ i ∈ range 6, (ip (φ i)) f * (ip (φ i)) f)
  rw [qf_add, qf_mul, qf_sum, qf_sum]; simp only [qf_add, qf_two, φ_eq F]
  --> ⊢ ∑ x ∈ range nK, ((ip (φ (mi x))) f * (ip (lc M χ (Ka x))) f + (ip (lc M χ (uB x))) f * (ip (lc M χ (Kb x))) f) + epsK * ∑ x ∈ range 6, (ip (φ x)) f * (ip (φ x)) f + … + … ≤ epsK * ((SB f) f + ∑ x ∈ range 6, (ip (φ x)) f * (ip (φ x)) f)
  have lin {a b c d e : ℝ} (h : a + c + d ≤ e) : a + b + c + d ≤ e + b := by linarith
  rw [mul_add]; apply lin
  --> ⊢ … + … + … ≤ epsK * (SB f) f
  rw [sum_div, epsK, sum_mul, ← sum_add_distrib, ← sum_add_distrib]; refine rle fun k _ => ?_
  --> k : ℕ;  x✝ : k < nK
  --> ⊢ (ip (φ (mi k))) f * (ip (lc M χ (Ka k))) f + (ip (lc M χ (uB k))) f * (ip (lc M χ (Kb k))) f + … + (∑ l ∈ range nK, …) / 2 ≤ (rexp (med 0 k) + rexp (med 1 k)) * (SB f) f
  have a : _ ≤ _ * ip (uV k) _ := R 0 k (-ip (φ (mi k)) f)
  --> a : -(ip (φ (mi k))) f * (ip (lc M χ (yt 0 k))) f - yn 0 k * (-(ip (φ (mi k))) f) ^ 2 - rexp (med 0 k) * (SB f) f ≤ -(ip (φ (mi k))) f * (ip (uV k)) (mulV (gK k) f)
  have b : _ ≤ _ * ip (lc M χ (cP (mi k))) _ := R 1 k (ip (uV k) f)
  --> b : (ip (uV k)) f * (ip (lc M χ (yt 1 k))) f - yn 1 k * (ip (uV k)) f ^ 2 - rexp (med 1 k) * (SB f) f ≤ (ip (uV k)) f * (ip (lc M χ (cP (mi k)))) (mulV (gK k) f)
  have c : (∑ l ∈ range nK, WK k l * (ip (uV k) (uV l) * ip (φ (mi k)) f * ip (φ (mi l)) f + (if mi k = mi l then 1 else 0) * ip (uV k) f * ip (uV l) f)) / 2 =
      ip (φ (mi k)) f * ∑ l ∈ range nK, WK k l * ip (uV k) (uV l) / 2 * ip (φ (mi l)) f + ip (uV k) f * ∑ l ∈ range nK, WK k l * (if mi k = mi l then 1 else 0) / 2 * ip (uV l) f := by sring
  unfold Ka Kb; simp only [← neg_one_mul (yt _ _ _)]
  --> ⊢ (ip (φ (mi k))) f * (ip (lc M χ fun b => -1 * yt 0 k b - yn 0 k * cP (mi k) b - ∑ l ∈ range nK, WK k l * uuK k l / 2 * cP (mi l) b)) f + (ip (lc M χ (uB k))) f * (ip (lc M χ fun b => yt 1 k b - yn 1 k * uB k b - ∑ l ∈ range nK, (WK k l * if mi k = mi l then 1 else 0) / 2 * uB l b)) f + … + … ≤ …
  simp only [lc_sub, lc_sum, lc_mul, φ_eq F, ← uV.eq_1, e2, map_sub, map_sum, map_smul, LinearMap.sub_apply, LinearMap.sum_apply, LinearMap.smul_apply, smul_eq_mul] at b ⊢
  --> b : … ≤ (ip (uV k)) f * (ip (φ (mi k))) (mulV (gK k) f)
  --> ⊢ (ip (φ (mi k))) f * (-1 * (ip (lc M χ (yt 0 k))) f - yn 0 k * (ip (φ (mi k))) f - ∑ x ∈ range nK, WK k x * (ip (uV k)) (uV x) / 2 * (ip (φ (mi x))) f) + (ip (uV k)) f * ((ip (lc M χ (yt 1 k))) f - yn 1 k * (ip (uV k)) f - ∑ x ∈ range nK, (WK k x * if mi k = mi x then 1 else 0) / 2 * (ip (uV x)) f) + … + … ≤ …
  linarith

lemma modes : ∃ β γ : ℕ → Vec, (∀ A B : Vec, ∑ r ∈ range nK, (∑ k ∈ range nK, β r k * A k) * (∑ k ∈ range nK, β r k * B k) = ∑ k ∈ range nK, ∑ l ∈ range nK, WK k l * (A k * B l)) ∧
    (∀ A B : Vec, ∑ r ∈ range nK, (∑ k ∈ range nK, γ r k * A k) * (∑ k ∈ range nK, β r k * B k) = ∑ k ∈ range nK, A k * B k) ∧
    ∀ x : Cf 12, ∑ i, (∑ j, (if i = j then 0 else UU (x i, x j) / 2) - vv (x i)) + Econst + (∑ r ∈ range nK, (∑ i, lc nK gK (γ r) (x i) - ∑ k ∈ range nK, γ r k * cK k) ^ 2) / 2 ≤ mol.potential x := by
  have p (A y : Vec) : 2 * ∑ a ∈ range nK, y a * A a - qf nK WK y y ≤ ∑ a ∈ range nK, 1e9 * A a ^ 2 := by
    have : 0 ≤ qf _ _ y y := (fct% F 11).2.1 y
    --> this : 0 ≤ qf nK (fun k l => WK k l - if k = l then 1e-9 else 0) y y
    rw [qf_sub, qf_diag, sub_nonneg] at this; grw [← this]; smerge; /-> this : ∑ a ∈ range nK, 1e-9 * (y a * y a) ≤ qf nK WK y y  ⊢ ∑ x ∈ range nK, (2 * (y x * A x) - 1e-9 * (y x * y x)) ≤ ∑ a ∈ range nK, 1e9 * A a ^ 2 -/ exact rle fun a _ => by linarith [sq_nonneg (y a - 1e9 * A a)]
  obtain ⟨β, γ, a, b⟩ := factor nK WK_comm ⟨0, fun y => by simpa using p 0 y⟩
  --> β γ : ℕ → Vec;  a : ∀ a < nK, ∀ b < nK, WK a b = ∑ r ∈ range nK, β r a * β r b
  --> b : ∀ (A : Vec) (R : ℝ), (∀ (y : Vec), 2 * ∑ a ∈ range nK, y a * A a - qf nK WK y y ≤ R) → (∀ a < nK, tv nK β (fun r => ∑ b ∈ range nK, γ r b * A b) a = A a) ∧ ∑ r ∈ range nK, (∑ b ∈ range nK, γ r b * A b) ^ 2 ≤ R
  refine ⟨β, γ, fun A B => ?_, fun A B => ?_, fun x => ?_⟩
  --> A B : Vec
  --> ⊢ ∑ r ∈ range nK, (∑ k ∈ range nK, β r k * A k) * ∑ k ∈ range nK, β r k * B k = ∑ k ∈ range nK, ∑ l ∈ range nK, WK k l * (A k * B l)
  · simp only [sum_mul_sum]; rw [sum_comm]; refine rcg fun k i => sum_comm.trans (rcg fun l j => ?_); rw [a k i l j]; /-> k : ℕ;  i : k < nK;  l : ℕ;  j : l < nK  ⊢ ∑ x ∈ range nK, β x k * A k * (β x l * B l) = (∑ r ∈ range nK, β r k * β r l) * (A k * B l) -/ sring
  --> A B : Vec
  --> ⊢ ∑ r ∈ range nK, (∑ k ∈ range nK, γ r k * A k) * ∑ k ∈ range nK, β r k * B k = ∑ k ∈ range nK, A k * B k
  · rw [← dot_tv]; /-> ⊢ ∑ a ∈ range nK, tv nK β (fun r => ∑ k ∈ range nK, γ r k * A k) a * B a = ∑ k ∈ range nK, A k * B k -/ exact rcg fun k h => by rw [(b A _ (p A)).1 k h]
  --> x : Cf 12
  · have := (b _ _ (pot_ge x)).2
    --> this : ∑ r ∈ range nK, (∑ b ∈ range nK, γ r b * (∑ i, (gK b) (x i) - cK b)) ^ 2 ≤ 2 * (mol.potential x - (∑ i, ((∑ j, if i = j then 0 else UU (x i, x j) / 2) - vv (x i)) + Econst))
    simp only [lc_apply, sum_comm (s := univ) (t := range nK), ← mul_sum]; simp only [mul_sub (γ _ _), sum_sub_distrib (s := range nK)] at this; /-> this : ∑ x_1 ∈ range nK, (∑ x_2 ∈ range nK, γ x_1 x_2 * ∑ i, (gK x_2) (x i) - ∑ x ∈ range nK, γ x_1 x * cK x) ^ 2 ≤ …  ⊢ … + (∑ x_1 ∈ range nK, (∑ x_2 ∈ range nK, γ x_1 x_2 * ∑ i, (gK x_2) (x i) - ∑ k ∈ range nK, γ x_1 k * cK k) ^ 2) / 2 ≤ mol.potential x -/ linarith
end

lemma pi_ex {e} (P : Pars e) (q : BF) (qs : ∀ f g, q f g = q g f) (q0 : ∀ f, 0 ≤ q f f) {L : ℕ} (hL : 0 < L) {ε : ℝ} (hε : 0 < ε) :
    ∃ s : ℕ → V, ∀ f, (∀ p < L, ip (e p) (lc L s fun p => ip (e p) f) = ip (e p) f) ∧
      q (lc L s fun p => ip (e p) f) (lc L s fun p => ip (e p) f) ≤ q f f + ε * ∑ p ∈ range L, ip (e p) f ^ 2 := by
  have ex (p) : ∃ s : V, (∀ r < L, ip (e r) s = ip (e r) (e p)) ∧ ∀ k : V, (∀ r < L, ip (e r) k = 0) → q s s ≤ q (s + k) (s + k) + ε / L := by
    let T := (fun s => q s s) '' {s : V | ∀ r < L, ip (e r) s = ip (e r) (e p)}
    obtain ⟨_, ⟨s, a, rfl⟩, b⟩ := Real.lt_sInf_add_pos (s := T) ⟨_, e p, fun _ _ => rfl, rfl⟩ (ε := ε / L) (by positivity)
    --> s : V;  a : s ∈ {s | ∀ r < L, (ip (e r)) s = (ip (e r)) (e p)}
    --> b : (fun s => (q s) s) s < sInf T + ε / ↑L
    exact ⟨s, a, fun k h => b.le.trans (add_le_add (csInf_le ⟨0, by rintro _ ⟨s, _, rfl⟩; exact q0 s⟩ ⟨s + k, fun r j => by rw [map_add, a r j, h r j, add_zero], rfl⟩) le_rfl)⟩
  choose s a b using ex
  --> s : ℕ → V;  a : ∀ (p r : ℕ), r < L → (ip (e r)) (s p) = (ip (e r)) (e p)
  --> b : ∀ (p : ℕ) (k : V), (∀ r < L, (ip (e r)) k = 0) → (q (s p)) (s p) ≤ (q (s p + k)) (s p + k) + ε / ↑L
  refine ⟨s, fun f => ?_⟩
  --> f : V
  have c (p) (h : p < L) : ip (e p) (lc L s fun p => ip (e p) f) = ip (e p) f := by
    rw [lc_r, sum_eq_single_of_mem p (mem_range.2 h) fun r _ n => by rw [a r p h, P.orth p r n.symm, zero_mul], a p p h]
    --> ⊢ (ip (e p)) (e p) * (ip (e p)) f = (ip (e p)) f
    rcases P.unit p with h | h <;> simp [h]
  refine ⟨c, ?_⟩
  --> ⊢ (q (lc L s fun p => (ip (e p)) f)) (lc L s fun p => (ip (e p)) f) ≤ (q f) f + ε * ∑ p ∈ range L, (ip (e p)) f ^ 2
  obtain ⟨k, hk⟩ : ∃ k, f = (lc L s fun p => ip (e p) f) + k := ⟨f - _, (add_sub_cancel _ _).symm⟩
  have k0 (r) (h : r < L) : ip (e r) k = 0 := by have := congrArg (ip (e r)) hk; rw [map_add, c r h] at this; /-> this : (ip (e r)) f = (ip (e r)) f + (ip (e r)) k -/ linarith
  have d := sum_nonneg (s := range L) (f := fun p => 2 * (ip (e p) f * q (s p) k) + q k k / L + ε * ip (e p) f ^ 2) fun p _ => by
    --> p : ℕ;  x✝ : p ∈ range L
    --> ⊢ 0 ≤ 2 * ((ip (e p)) f * (q (s p)) k) + (q k) k / ↑L + ε * (ip (e p)) f ^ 2
    by_cases z : ip (e p) f = 0; simp [z]; have := q0 k; /-> z : (ip (e p)) f = 0;  this : 0 ≤ (q k) k  ⊢ 0 ≤ (q k) k / ↑L -/ positivity
    --> z : ¬(ip (e p)) f = 0
    have := b p ((L * ip (e p) f)⁻¹ • k) fun r h => by simp [k0 r h]
    --> this : (q (s p)) (s p) ≤ (q (s p + (↑L * (ip (e p)) f)⁻¹ • k)) (s p + (↑L * (ip (e p)) f)⁻¹ • k) + ε / ↑L
    simp only [map_add, map_smul, LinearMap.add_apply, LinearMap.smul_apply, smul_eq_mul, qs k (s p)] at this
    --> this : (q (s p)) (s p) ≤ (q (s p)) (s p) + (↑L * (ip (e p)) f)⁻¹ * (q (s p)) k + (↑L * (ip (e p)) f)⁻¹ * ((q (s p)) k + (↑L * (ip (e p)) f)⁻¹ * (q k) k) + ε / ↑L
    refine (mul_nonneg (a := L * ip (e p) f ^ 2) (by positivity) (sub_nonneg.2 this)).trans_eq ?_; field_simp; /-> ⊢ ↑L * (ip (e p)) f * (↑L * (ip (e p)) f * (q (s p)) (s p) + (q (s p)) k) + (↑L * (ip (e p)) f * (q (s p)) k + (q k) k) + ↑L * (ip (e p)) f ^ 2 * ε - ↑L ^ 2 * (ip (e p)) f ^ 2 * (q (s p)) (s p) = ↑L * (ip (e p)) f * (q (s p)) k * 2 + (q k) k + ↑L * (ip (e p)) f ^ 2 * ε -/ ring
  --> d : 0 ≤ ∑ i ∈ range L, (2 * ((ip (e i)) f * (q (s i)) k) + (q k) k / ↑L + ε * (ip (e i)) f ^ 2)
  simp only [sum_add_distrib, ← mul_sum, sum_const, card_range, nsmul_eq_mul, ← lc_l] at d
  --> d : 0 ≤ 2 * (q (lc L s fun a => (ip (e a)) f)) k + ↑L * ((q k) k / ↑L) + ε * ∑ i ∈ range L, (ip (e i)) f ^ 2
  rw [mul_div_cancel₀ _ (by positivity)] at d
  --> d : 0 ≤ 2 * (q (lc L s fun a => (ip (e a)) f)) k + (q k) k + ε * ∑ i ∈ range L, (ip (e i)) f ^ 2
  have := congrArg (fun f => q f f) hk; simp only [map_add, LinearMap.add_apply, qs k (lc _ _ _)] at this; /-> this : (q f) f = (q (lc L s fun p => (ip (e p)) f)) (lc L s fun p => (ip (e p)) f) + (q (lc L s fun p => (ip (e p)) f)) k + ((q (lc L s fun p => (ip (e p)) f)) k + (q k) k) -/ linarith

end Q
end

noncomputable section
open Real MeasureTheory Finset Numerics
namespace Q

def vec (u : ℕ) : V := if u < M then χ u else lc (VL (u - M)) χ (VV (u - M))
lemma vgram_eq (u v) : vgram u v = SB (vec u) (vec v) := by
  have s (u b) : sv u b = SB (χ b) (lc (VL u) χ (VV u)) := by rw [lc_r]; /-> ⊢ sv u b = ∑ a ∈ range (VL u), (SB (χ b)) (χ a) * VV u a -/ simp +contextual only [sv, SV, if_true, ite_self, Sb, SB_χ, mul_comm]
  unfold vgram vec; split_ifs
  --> h✝¹ : u < M;  h✝ : v < M  ⊢ Sb u v = (SB (χ u)) (χ v)
  exacts [(SB_χ _ _).symm, s _ _, (s _ _).trans (SB_comm _ _), by rw [lc_l]; /-> h✝¹ : ¬u < M;  h✝ : ¬v < M  ⊢ ∑ a ∈ range (VL (u - M)), VV (u - M) a * sv (v - M) a = ∑ a ∈ range (VL (u - M)), VV (u - M) a * (SB (χ a)) (lc (VL (v - M)) χ (VV (v - M))) -/ simp only [s]]
lemma lc_pad {m} (h : m ≤ M) (x : Vec) : lc M χ (fun a => if a < m then x a else 0) = lc m χ x := by simp only [lc, ite_smul, zero_smul, sum_pad h]
lemma vec_vid (r) : vec (vid r) = vV r := by
  simp only [vV, vp]; rw [lc_pad (min_le_right _ _)]; /-> ⊢ vec (vid r) = lc (min (vl r) M) χ (vd r) -/ simp [vec, vid, lc, VL, VV]
def cV (s g i j r : ℕ) : V := vV (2 * (rs g i j + r) + s)
def bt' (i x : ℕ) : V := xc i x • (χ (xi i x) + lc Mc χ (kx i x))
def Rf (g i j : ℕ) (f : V) : ℝ := ∑ r ∈ range (rn g i j), ip (cV 0 g i j r) f ^ 2
def pV (s g i j : ℕ) : V := lc (rn2 g i j) (cV s g i j) fun r => dv (rs g i j + r)
def tl (i j k : ℕ) : V := lc (nt i j) (ct i) (ty i k)
def bV (i j k : ℕ) : V := lc M χ (bG i j k) + if k < 6 ∧ k ≠ j then tl i j k else 0
def b0V (i : ℕ) : V := lc M χ (b0 i) + tl i i i
def XWf (j : ℕ) (f : V) : ℝ := ∑ k ∈ range nK, xw k j * ip (vV k) f ^ 2
def QB (A : ℕ → ℕ → ℝ) : BF := ∑ a ∈ range M, ∑ b ∈ range M, A a b • (ip (χ a)).smulRight (ip (χ b))
lemma QB_eq (A f g) : QB A f g = qf M A (el f) (el g) := by simp [QB, qf, el]; /-> ⊢ ∑ x ∈ range M, ∑ x_1 ∈ range M, A x x_1 * ((ip (χ x)) f * (ip (χ x_1)) g) = ∑ a ∈ range M, ∑ b ∈ range M, (ip (χ a)) f * A a b * (ip (χ b)) g -/ sring
attribute [irreducible] QB
def DD : SN := ⟨HS, AS, rho, fun _ _ => 1000000000000, wm, ww, uu, om, ee, dd⟩
lemma DD_pos : DD.Pos := ⟨fun _ => exp_pos _, fun _ _ _ => by simp [DD], fun _ _ _ _ _ => exp_pos _, fun _ _ _ _ _ _ _ => ⟨exp_pos _, exp_pos _⟩, fun _ _ _ _ _ _ => exp_pos _⟩
lemma pw_eq (s i j) : lc M χ (pw s i j) = ∑ g ∈ range 8, pV s g i j := by unfold pw; simp only [lc_sum, lc_mul]; /-> ⊢ (∑ x ∈ range 8, ∑ x_1 ∈ range (rn2 x i j), dv (rs x i j + x_1) • lc M χ fun a => vp a (2 * (rs x i j + x_1) + s)) = ∑ g ∈ range 8, pV s g i j -/ rfl
lemma tl_ne {i j} (h : i ≠ j) (k) : tl i j k = 0 := by simp [tl, nt, h, lc]
lemma sum_terms (F : Facts) {E : Type} [AddCommMonoid E] {i j} (hi : i < 6) (hj : j < 6) (f : ℝ → ℕ → ℕ → E) :
    ∑ t ∈ range (tn (6 * i + j)), f (tc (6 * i + j) t) (ta (6 * i + j) t) (tb (6 * i + j) t) =
    ∑ t ∈ range (gn (6 * i + j)), f (gc (6 * i + j) t) (ga (6 * i + j) t) (gb (6 * i + j) t) + ∑ x ∈ range (nt i j), f (xc i x) (xi i x) (xi i x) := by
  have a : 6 * i + j < 36 := by omega
  have b : (6 * i + j) / 6 = i := by omega
  have n : tn (6 * i + j) = gn (6 * i + j) + nt i j := by rw [tn, if_pos a, b]; congr 2; /-> ⊢ (6 * i + j) % 6 = j -/ omega
  rw [n, sum_range_add]; congr 1 <;> refine rcg fun t h => ?_
  --> t : ℕ;  h : t < gn (6 * i + j)
  --> ⊢ f (tc (6 * i + j) t) (ta (6 * i + j) t) (tb (6 * i + j) t) = f (gc (6 * i + j) t) (ga (6 * i + j) t) (gb (6 * i + j) t)
  · simp [tc, ta, tb, n, a, h, Nat.lt_add_right _ h]
  --> t : ℕ;  h : t < nt i j
  --> ⊢ f (tc (6 * i + j) (gn (6 * i + j) + t)) (ta (6 * i + j) (gn (6 * i + j) + t)) (tb (6 * i + j) (gn (6 * i + j) + t)) = f (xc i t) (xi i t) (xi i t)
  · simp [tc, ta, tb, n, a, h, b]
lemma bV1_eq (F : Facts) {i j k} (hi : i < 6) (hj : j < 6) (hk : k < 6) : bV1 i j k = bV i j k + if i = j ∧ k = j then b0V i else 0 := by
  have z (r) : lc M χ (fun a => zv a r) = zV r := scatter (fun b h => ((fct% F 11).2.2 b h).2) _
  have a : bV1 i j k = lc M χ (b1 i j k) + tl i j k := by
    unfold b1; rw [lc_add, lc_add, lc_add, scatter fun t h => ((fct% F 12).1 _ (by omega) t h).1, scatter fun t h => ((fct% F 12).1 _ (by omega) t h).2, lc_pad (Mc_le F), lc_sum, lc_sum]
    --> ⊢ bV1 i j k = ((((lc (gn (6 * i + j)) (fun t => χ (ga (6 * i + j) t)) fun t => gc (6 * i + j) t * sP k (gb (6 * i + j) t)) + lc (gn (6 * j + i)) (fun t => χ (gb (6 * j + i) t)) fun t => gc (6 * j + i) t * sP k (ga (6 * j + i) t)) + ∑ k_1 ∈ range nQ, lc M χ fun a => zc i j k k_1 * zv a k_1) + ∑ k_1 ∈ range (nt i j), lc Mc χ fun a => ty i k k_1 * kx i k_1 a) + tl i j k
    simp only [lc_mul, z]
    --> ⊢ bV1 i j k = … + ∑ x ∈ range nQ, zc i j k x • zV x + ∑ x ∈ range (nt i j), ty i k x • lc Mc χ (kx i x) + tl i j k
    rw [bV1, show yav 0 _ k = _ from sum_terms F hi hj fun c a b => (c * sP k b) • χ a, show yav 1 _ k = _ from sum_terms F hj hi fun c a b => (c * sP k a) • χ b]
    --> ⊢ ∑ t ∈ range (gn (6 * i + j)), (gc (6 * i + j) t * sP k (gb (6 * i + j) t)) • χ (ga (6 * i + j) t) + ∑ x ∈ range (nt i j), (xc i x * sP k (xi i x)) • χ (xi i x) + (∑ t ∈ range (gn (6 * j + i)), (gc (6 * j + i) t * sP k (ga (6 * j + i) t)) • χ (gb (6 * j + i) t) + ∑ x ∈ range (nt j i), (xc j x * sP k (xi j x)) • χ (xi j x)) + lc nQ zV (zc i j k) = …
    have : tl i j k = ∑ x ∈ range (nt i j), (xc i x * sP k (xi i x)) • χ (xi i x) + ∑ x ∈ range (nt j i), (xc j x * sP k (xi j x)) • χ (xi j x) - ∑ x ∈ range (nt i j), ty i k x • lc Mc χ (kx i x) := by
      by_cases h : i = j
      --> h : i = j
      · subst h; rw [← sum_add_distrib, ← sum_sub_distrib]; /-> hj : i < 6  ⊢ tl i i k = ∑ x ∈ range (nt i i), (… + (xc i x * sP k (xi i x)) • χ (xi i x) - ty i k x • lc Mc χ (kx i x)) -/ exact rcg fun x _ => by rw [ct, ty]; /-> x : ℕ;  x✝ : x < nt i i  ⊢ (2 * xc i x * sP k (xi i x)) • (χ (xi i x) - lc Mc χ (kx i x)) = … - (2 * xc i x * sP k (xi i x)) • lc Mc χ (kx i x) -/ module
      --> h : ¬i = j
      · simp [tl_ne h, nt, h, Ne.symm h]
    rw [this]; simp only [lc]; abel
  rw [a, bV]; unfold bG b2; simp only [if_pos hk]; rw [lc_sub, lc_mul]
  --> ⊢ lc M χ (b1 i j k) + tl i j k = (lc M χ (b1 i j k) - (if i = j ∧ k = j then 1 else 0) • lc M χ (b0 i) + if k < 6 ∧ k ≠ j then tl i j k else 0) + if i = j ∧ k = j then b0V i else 0
  by_cases h : i = j; swap; /-> h : ¬i = j -/ simp [h, tl_ne h]
  --> h : i = j
  subst h; by_cases h : k = i <;> simp [h, hk, b0V]; /-> hj : i < 6;  a : bV1 i i k = lc M χ (b1 i i k) + tl i i k;  h : k = i  ⊢ lc M χ (b1 i i i) + tl i i i = lc M χ (b1 i i i) - lc M χ (b0 i) + (lc M χ (b0 i) + tl i i i) -/ abel

section
variable (e : ℕ → V) (K : ℕ) (T : V → ℝ)
def lf (u : V) : LF := (ip u).comp (emb e K)
lemma lf_eq (u x) : lf e K u x = ip u (emb e K x) := rfl
def Gc (g i j : ℕ) (G : ℕ → Vec) : ℝ := ∑ r ∈ range (rn g i j), QQ e K G (cV 0 g i j r) (cV 1 g i j r)
def GG (g i j : ℕ) (G : ℕ → Vec) : ℝ := if g < 6 then Gc e K g i j G else if g = 6 then ∑ x ∈ range (nt i j), QQ e K G (ct i x) (bt' i x)
  else ∑ t ∈ range (lN i j + lN j i), QQ e K G (vec (fa i j t)) (fc i j t • vec (fb i j t))
def OO : SO where
  hq i := lf e K (lc M χ (Hq i))
  hQ x := ZH 0 (emb e K x) - kap 0 * ip (emb e K x) (emb e K x) + QB Km (emb e K x) (emb e K x) - epsK * ∑ p ∈ range K, x p ^ 2
  b i j k := lf e K (bV i j k)
  X j x := ∑ k ∈ range 6, xs k j * Xf k (emb e K x) - XWf j (emb e K x)
  G := GG e K
  R g i j x := if g < 6 then Rf g i j (emb e K x) else if g = 6 then T (emb e K x) else ∑ p ∈ range K, x p ^ 2
  p g i j := lf e K (pV 0 g i j)
  t g i j := lf e K (pV 1 g i j)
  b0 _ := 0
def TOK : Prop := ∀ f, ∀ i < 4, ∀ y : Vec, 2 * ∑ x ∈ range nx, y x * ip (ct i x) f - qf nx (Dp i) y y ≤ T f
def Wq (i j : ℕ) (G : ℕ → Vec) : ℝ := ∑ k ∈ range nK, ∑ l ∈ range nK, (if mi k = i ∧ mi l = j then WK k l / 2 else 0) * QQ e K G (vV k) (vV l)
def omW (P : ℕ → Prop) [DecidablePred P] (G : ℕ → Vec) : ℝ := ∑ i ∈ range 6, ∑ j ∈ range 6, (∑ k ∈ range 6, ∑ l ∈ range 6, Asp i j k l * G k l * G i j
    + ∑ k ∈ range 6, 2 * G i j * (OO e K T).b i j k (xj G k) + ∑ g ∈ range 8, 2 * G i j * (OO e K T).G g i j (GQ G))
  + ∑ i ∈ range 6, ((OO e K T).X i (xj G i) + 2 * G i i * lf e K (b0V i) (xj G i) + (if P i then 0 else XBf i (emb e K (xj G i))) + 2 * G i i * Gc e K 6 i i (GQ G))
def omA (G : ℕ → Vec) : ℝ := ∑ k ∈ range nK, ∑ l ∈ range nK, WK k l * (G (mi k) (mi l) * QQ e K (GQ G) (vV k) (vV l)
  - ip (vV k) (emb e K (xj G (mi l))) * ip (vV l) (emb e K (xj (tr G) (mi k))))
variable {e K T} (F : Facts) (C : Ctx e)
lemma TOK.nn (h : TOK T) (f) : 0 ≤ T f := by simpa [qf] using h f 0 four_pos 0
include C

lemma chan_of {n D R c} (a b : ℕ → V) (h : ∀ a b, D a b = D b a) (H : ∀ x (y : Vec), 2 * ∑ t ∈ range n, y t * ip (a t) (emb e K x) - qf n D y y ≤ R x)
    (hc : ∑ t ∈ range n, ∑ u ∈ range n, D t u * SB (b t) (b u) = c) : Chan K R (fun G => ∑ t ∈ range n, QQ e K G (a t) (b t)) 0 0 c 0 := by
  obtain ⟨β, γ, p, q⟩ := factor n h ⟨R 0, fun y => by simpa using H 0 y⟩
  --> β γ : ℕ → Vec;  p : ∀ a < n, ∀ b < n, D a b = ∑ r ∈ range n, β r a * β r b
  --> q : ∀ (A : Vec) (R : ℝ), (∀ (y : Vec), 2 * ∑ a ∈ range n, y a * A a - qf n D y y ≤ R) → (∀ a < n, tv n β (fun r => ∑ b ∈ range n, γ r b * A b) a = A a) ∧ ∑ r ∈ range n, (∑ b ∈ range n, γ r b * A b) ^ 2 ≤ R
  refine ⟨n, fun r => lf e K (lc n a (γ r)), fun r q => ip (e (6 + q)) (lc n b (β r)), 0, fun x => by simpa only [lf_eq, lc_l] using (q _ _ (H x)).2, fun G => ?_, ?_, by simp, by simp, by simp⟩
  --> G : ℕ → Vec
  --> ⊢ … G = ∑ r ∈ range n, ∑ q ∈ range K, (fun r q => (ip (e (6 + q))) (lc n b (β r))) r q * ((fun r => lf e K (lc n a (γ r))) r) (G q)
  · simp only [QQ_eq, lf_eq, lc_l, lc_r]; rw [sum_comm, sum_comm (s := range n)]; refine rcg fun s _ => ?_
    --> s : ℕ;  x✝ : s < K
    --> ⊢ ∑ x ∈ range n, (ip (e (6 + s))) (b x) * (ip (a x)) ((emb e K) (G s)) = ∑ x ∈ range n, (∑ a ∈ range n, (ip (e (6 + s))) (b a) * β x a) * ∑ a_1 ∈ range n, γ x a_1 * (ip (a a_1)) ((emb e K) (G s))
    rw [rcg fun t k => by rw [← (q _ _ (H (G s))).1 t k, mul_comm], dot_tv]; scongr; rw [mul_comm]; congr 1; /-> a✝ : a✝¹ ∈ range n  ⊢ ∑ a ∈ range n, β a✝¹ a * (ip (e (6 + s))) (b a) = ∑ a ∈ range n, (ip (e (6 + s))) (b a) * β a✝¹ a -/ sring
  --> ⊢ ∑ r ∈ range n, ∑ q ∈ range K, (fun r q => (ip (e (6 + q))) (lc n b (β r))) r q ^ 2 ≤ c
  · refine (rle fun r _ => C.bes K _).trans_eq (Eq.trans ?_ hc)
    --> ⊢ ∑ a ∈ range n, (SB (lc n b (β a))) (lc n b (β a)) = ∑ t ∈ range n, ∑ u ∈ range n, D t u * (SB (b t)) (b u)
    simp only [lc_qf, qf]; rw [sum_comm]; refine rcg fun t i => sum_comm.trans (rcg fun u j => ?_); rw [p t i u j]; /-> t : ℕ;  i : t < n;  u : ℕ;  j : u < n  ⊢ ∑ x ∈ range n, β x t * (SB (b t)) (b u) * β x u = (∑ r ∈ range n, β r t * β r u) * (SB (b t)) (b u) -/ sring

lemma chans (hT : TOK T) (i j g) : Chan K ((OO e K T).R g i j) ((OO e K T).G g i j) ((OO e K T).p g i j) ((OO e K T).t g i j) (DD.e g i j) (DD.dd g i j) := by
  simp only [OO, DD, ee, dd, pV, rn2]; unfold GG
  by_cases h : g < 6
  --> h : g < 6  ⊢ (long)
  · simp only [if_pos h]
    --> ⊢ Chan K (fun x => Rf g i j ((emb e K) x)) (fun G => Gc e K g i j G) (lf e K (lc (rn g i j) (cV 0 g i j) fun r => dv (rs g i j + r))) (lf e K (lc (rn g i j) (cV 1 g i j) fun r => dv (rs g i j + r))) (eb g i j) (∑ x ∈ range (rn g i j), dv (rs g i j + x) ^ 2)
    exact ⟨rn g i j, fun r => lf e K (cV 0 g i j r), fun r q => ip (e (6 + q)) (cV 1 g i j r), fun r => dv (rs g i j + r), fun _ => le_rfl, fun G => rcg fun _ _ => QQ_eq ..,
      rle fun r _ => by rw [cg, vgram_eq, vec_vid]; exact C.bes _ _, fun x => lc_l .., fun x => (lc_l ..).trans (by simp only [ip_emb]), le_rfl⟩
  --> h : ¬g < 6  ⊢ (long)
  have z (u x) : lf e K (lc 0 u x) = 0 := by simp [lf, lc]
  simp only [if_neg h, z, sum_range_zero]
  --> ⊢ Chan K (fun x => if g = 6 then T ((emb e K) x) else ∑ p ∈ range K, x p ^ 2) (fun G => if g = 6 then ∑ x ∈ range (nt i j), ((QQ e K G) (ct i x)) (bt' i x) else ∑ t ∈ range (lN i j + lN j i), ((QQ e K G) (vec (fa i j t))) (fc i j t • vec (fb i j t))) 0 0 (if g = 6 then if i = j ∧ i < 4 then etail i else 0 else ∑ t ∈ range (lN i j + lN j i), hsr i j t) 0
  by_cases k : g = 6
  --> k : g = 6
  · simp only [if_pos k, nt]; split_ifs with i4
    swap; /-> i4 : ¬(i = j ∧ i < 4)  ⊢ Chan K (fun x => T ((emb e K) x)) (fun G => ∑ x ∈ range 0, ((QQ e K G) (ct i x)) (bt' i x)) 0 0 0 0 -/ exact chan_of C _ _ (Dp_comm i) (fun x y => by simpa [qf] using hT.nn _) rfl
    --> i4 : i = j ∧ i < 4
    --> ⊢ Chan K (fun x => T ((emb e K) x)) (fun G => ∑ x ∈ range nx, ((QQ e K G) (ct i x)) (bt' i x)) 0 0 (etail i) 0
    refine chan_of C _ _ (Dp_comm i) (fun x y => hT _ i i4.2 y) ?_
    --> ⊢ ∑ t ∈ range nx, ∑ u ∈ range nx, Dp i t u * (SB (bt' i t)) (bt' i u) = etail i
    have s (x y) : ∑ a ∈ range Mc, kx i y a * Sk i x a = 2 * SB (χ (xi i x)) (lc Mc χ (kx i y)) + SB (lc Mc χ (kx i y)) (lc Mc χ (kx i x)) := by
      rw [lc_r, lc_qf, qf_row, mul_sum, ← sum_add_distrib]; simp only [Sk, SB_χ, Sb, mul_comm (kx i x _)]; scongr; /-> a✝ : a✝¹ ∈ range Mc  ⊢ kx i y a✝¹ * (2 * sbar (xi i x) a✝¹ + ∑ b ∈ range Mc, sbar a✝¹ b * kx i x b) = 2 * (sbar (xi i x) a✝¹ * kx i y a✝¹) + kx i y a✝¹ * ∑ x_1 ∈ range Mc, sbar a✝¹ x_1 * kx i x x_1 -/ ring
    have t {f g : ℕ → ℕ → ℝ} (h : ∀ x y, f x y + f y x = g x y + g y x) : ∑ x ∈ range nx, ∑ y ∈ range nx, f x y = ∑ x ∈ range nx, ∑ y ∈ range nx, g x y := by
      have := rcg (n := nx) fun x _ => rcg (n := nx) fun y _ => h x y
      --> this : ∑ a ∈ range nx, ∑ a_1 ∈ range nx, (f a a_1 + f a_1 a) = ∑ a ∈ range nx, ∑ a_1 ∈ range nx, (g a a_1 + g a_1 a)
      simp only [sum_add_distrib] at this; /-> this : ∑ x ∈ range nx, ∑ x_1 ∈ range nx, f x x_1 + ∑ x ∈ range nx, ∑ x_1 ∈ range nx, f x_1 x = ∑ x ∈ range nx, ∑ x_1 ∈ range nx, g x x_1 + ∑ x ∈ range nx, ∑ x_1 ∈ range nx, g x_1 x -/ linarith [sum_comm (s := range nx) (t := range nx) (f := f), sum_comm (s := range nx) (t := range nx) (f := g)]
    refine t fun x y => ?_
    --> x y : ℕ
    --> ⊢ Dp i x y * (SB (bt' i x)) (bt' i y) + Dp i y x * (SB (bt' i y)) (bt' i x) = Dp i x y * (xc i x * xc i y * (sbar (xi i x) (xi i y) + ∑ a ∈ range Mc, kx i y a * Sk i x a)) + Dp i y x * (xc i y * xc i x * (sbar (xi i y) (xi i x) + ∑ a ∈ range Mc, kx i x a * Sk i y a))
    simp only [s, bt', ← SB_χ, map_add, map_smul, LinearMap.add_apply, LinearMap.smul_apply, smul_eq_mul, Dp_comm i y x, SB_comm (lc _ _ _) (χ _)]; ring
  --> k : ¬g = 6
  simp only [if_neg k]
  --> ⊢ Chan K (fun x => ∑ p ∈ range K, x p ^ 2) (fun G => …) 0 0 (∑ t ∈ range (lN i j + lN j i), hsr i j t) 0
  refine chan_of C (D := fun t u => SB (vec (fa i j t)) (vec (fa i j u))) _ _ (fun _ _ => SB_comm _ _) (fun x y => ?_) ?_
  --> x y : Vec
  --> ⊢ 2 * ∑ t ∈ range (lN i j + lN j i), y t * (ip (vec (fa i j t))) ((emb e K) x) - qf (lN i j + lN j i) (fun t u => (SB (vec (fa i j t))) (vec (fa i j u))) y y ≤ ∑ p ∈ range K, x p ^ 2
  · rw [← lc_qf, ← lc_l, ip_emb]; grw [← C.bes K]; smerge; /-> ⊢ ∑ x_1 ∈ range K, (2 * ((ip (e (6 + x_1))) (lc (lN i j + lN j i) (fun t => vec (fa i j t)) y) * x x_1) - (ip (e (6 + x_1))) (lc (lN i j + lN j i) (fun t => vec (fa i j t)) y) ^ 2) ≤ ∑ p ∈ range K, x p ^ 2 -/ exact rle fun p _ => by nlinarith [sq_nonneg (x p - ip (e (6 + p)) (lc (lN i j + lN j i) (fun t => vec (fa i j t)) y))]
  --> ⊢ ∑ t ∈ range (lN i j + lN j i), ∑ u ∈ range (lN i j + lN j i), (SB (vec (fa i j t))) (vec (fa i j u)) * (SB (fc i j t • vec (fb i j t))) (fc i j u • vec (fb i j u)) = ∑ t ∈ range (lN i j + lN j i), hsr i j t
  rw [← tri fun t u => by rw [SB_comm, SB_comm (_ • _)]]; refine rcg fun t ht => ?_
  --> t : ℕ;  ht : t < lN i j + lN j i
  --> ⊢ ∑ b ∈ range (t + 1), hlf t b * ((SB (vec (fa i j t))) (vec (fa i j b)) * (SB (fc i j t • vec (fb i j t))) (fc i j b • vec (fb i j b))) = hsr i j t
  rw [hsr, if_pos ht]; split_ifs with a; /-> a : fc i j t = 0  ⊢ ∑ b ∈ range (t + 1), hlf t b * ((SB (vec (fa i j t))) (vec (fa i j b)) * (SB (fc i j t • vec (fb i j t))) (fc i j b • vec (fb i j b))) = 0 -/ simp [a]
  --> a : ¬fc i j t = 0
  --> ⊢ … = ∑ u ∈ range (t + 1), if fc i j u = 0 then 0 else hlf t u * (vgram (fa i j t) (fa i j u) * (fc i j t * fc i j u * vgram (fb i j t) (fb i j u)))
  refine rcg fun u _ => ?_; split_ifs with a; /-> u : ℕ;  x✝ : u < t + 1;  a : fc i j u = 0  ⊢ hlf t u * ((SB (vec (fa i j t))) (vec (fa i j u)) * (SB (fc i j t • vec (fb i j t))) (fc i j u • vec (fb i j u))) = 0 -/ simp [a]
  --> u : ℕ;  x✝ : u < t + 1;  a : ¬fc i j u = 0
  --> ⊢ hlf t u * ((SB (vec (fa i j t))) (vec (fa i j u)) * (SB (fc i j t • vec (fb i j t))) (fc i j u • vec (fb i j u))) = …
  simp only [vgram_eq, map_smul, LinearMap.smul_apply, smul_eq_mul]; /-> ⊢ hlf t u * (… * (fc i j u * (fc i j t * (SB (vec (fb i j t))) (vec (fb i j u))))) = hlf t u * ((SB (vec (fa i j t))) (vec (fa i j u)) * (fc i j t * fc i j u * (SB (vec (fb i j t))) (vec (fb i j u)))) -/ ring

include F
omit C in
lemma GG_sum {i j} (hi : i < 6) (hj : j < 6) (G) : (∑ g ∈ range 8, GG e K g i j G + Gc e K 6 i j G) + (∑ g ∈ range 8, GG e K g j i (tr G) + Gc e K 6 j i (tr G)) =
    (Yq e K i j G + Wq e K i j G) + (Yq e K j i (tr G) + Wq e K j i (tr G)) := by
  let H (i j G) := ∑ t ∈ range (lN i j), lC i j t * QQ e K G (vec (lA i j t)) (vec (lB i j t))
  have a (i j G) : GG e K 7 i j G = H i j G / 2 + H j i (tr G) / 2 := by
    rw [GG, if_neg (by omega), if_neg (by omega), sum_range_add]; simp only [H, sum_div, QQ_tr]; /-> ⊢ ∑ x ∈ range (lN i j), ((QQ e K G) (vec (fa i j x))) (fc i j x • vec (fb i j x)) + ∑ x ∈ range (lN j i), ((QQ e K G) (vec (fa i j (lN i j + x)))) (fc i j (lN i j + x) • vec (fb i j (lN i j + x))) = ∑ i_1 ∈ range (lN i j), lC i j i_1 * ((QQ e K G) (vec (lA i j i_1))) (vec (lB i j i_1)) / 2 + ∑ i_1 ∈ range (lN j i), lC j i i_1 * ((QQ e K G) (vec (lB j i i_1))) (vec (lA j i i_1)) / 2 -/ congr 1 <;> refine rcg fun t h => ?_ <;> simp [fa, fb, fc, h] <;> ring
  have b {i j} (hi : i < 6) (hj : j < 6) (G) : H i j G + ∑ g ∈ range 7, Gc e K g i j G + GG e K 6 i j G = Yq e K i j G + Wq e K i j G
      + ∑ x ∈ range (nt i j), xc i x * (QQ e K G (χ (xi i x)) (lc Mc χ (kx i x)) - QQ e K G (lc Mc χ (kx i x)) (χ (xi i x))) := by
    have c (n) : ∑ g ∈ range n, Gc e K g i j G = ∑ t ∈ range (rsum n i j), QQ e K G (vV (2 * (ro i j + t))) (vV (2 * (ro i j + t) + 1)) := by
      induction n with
      --> ⊢ ∑ g ∈ range 0, Gc e K g i j G = ∑ t ∈ range (rsum 0 i j), …
      | zero => rfl
      --> ih : ∑ g ∈ range n, Gc e K g i j G = ∑ t ∈ range (rsum n i j), ((QQ e K G) (vV (2 * (ro i j + t)))) (vV (2 * (ro i j + t) + 1))
      --> ⊢ ∑ g ∈ range (n + 1), Gc e K g i j G = ∑ t ∈ range (rsum (n + 1) i j), …
      | succ n ih => rw [sum_range_succ, ih, show rsum (n + 1) i j = rsum n i j + rn n i j from sum_range_succ _ _, sum_range_add]; /-> ⊢ ∑ t ∈ range (rsum n i j), … + Gc e K n i j G = ∑ x ∈ range (rsum n i j), ((QQ e K G) (vV (2 * (ro i j + x)))) (vV (2 * (ro i j + x) + 1)) + ∑ x ∈ range (rn n i j), ((QQ e K G) (vV (2 * (ro i j + (rsum n i j + x))))) (vV (2 * (ro i j + (rsum n i j + x)) + 1)) -/ simp only [Gc, cV, rs, add_assoc, add_zero]
    have d : H i j G = ∑ t ∈ range (gn (6 * i + j)), gc (6 * i + j) t * QQ e K G (χ (ga (6 * i + j) t)) (χ (gb (6 * i + j) t)) + (-∑ g ∈ range 7, Gc e K g i j G +
        (Wq e K i j G + ∑ x ∈ range (nt i j), xc i x * QQ e K G (lc Mc χ (kx i x)) (lc Mc χ (kx i x)))) := by
      simp only [H, lN]; rw [sum_range_add, sum_range_add, sum_range_add, c, ← sum_neg_distrib, sum_prod_range]
      refine congrArg₂ _ (rcg fun t h => ?_) (congrArg₂ _ (rcg fun t h => ?_) (congrArg₂ _ (rcg fun k hk => rcg fun l hl => ?_) ?_))
      --> t : ℕ;  h : t < gn (6 * i + j)  ⊢ lC i j t * ((QQ e K G) (vec (lA i j t))) (vec (lB i j t)) = …
      · simp [lC, lA, lB, h, vec, (fct% F 12).1 _ (by omega) t h]
      --> t : ℕ;  h : t < rsum 7 i j
      --> ⊢ lC i j (gn (6 * i + j) + t) * ((QQ e K G) (vec (lA i j (gn (6 * i + j) + t)))) (vec (lB i j (gn (6 * i + j) + t))) = -((QQ e K G) (vV (2 * (ro i j + t)))) (vV (2 * (ro i j + t) + 1))
      · simp [lC, lA, lB, h, vec_vid]
      --> k : ℕ;  hk : k < nK;  l : ℕ;  hl : l < nK
      --> ⊢ lC i j (gn (6 * i + j) + (rsum 7 i j + (nK * k + l))) * ((QQ e K G) (vec (lA i j (gn (6 * i + j) + (rsum 7 i j + (nK * k + l)))))) (vec (lB i j (gn (6 * i + j) + (rsum 7 i j + (nK * k + l))))) = (if mi k = i ∧ mi l = j then WK k l / 2 else 0) * ((QQ e K G) (vV k)) (vV l)
      · have p : nK * k + l < nK * nK := by nlinarith
        have q : (nK * k + l) / nK = k := by rw [Nat.mul_add_div (by omega), Nat.div_eq_of_lt hl]; /-> ⊢ k + 0 = k -/ rfl
        simp [lC, lA, lB, p, q, vec_vid, Nat.mod_eq_of_lt hl]
      --> ⊢ ∑ x ∈ range (if i = j ∧ i < 4 then Mc else 0), lC i j (gn (6 * i + j) + (rsum 7 i j + (nK * nK + x))) * ((QQ e K G) (vec (lA i j (gn (6 * i + j) + (rsum 7 i j + (nK * nK + x)))))) (vec (lB i j (gn (6 * i + j) + (rsum 7 i j + (nK * nK + x))))) = …
      rw [nt]; split_ifs with h; swap; /-> h : ¬(i = j ∧ i < 4)  ⊢ ∑ x ∈ range 0, … = ∑ x ∈ range 0, … -/ rfl
      --> h : i = j ∧ i < 4  ⊢ ∑ x ∈ range Mc, … = ∑ x ∈ range nx, …
      trans ∑ a ∈ range Mc, QQ e K G (χ a) (lc Mc χ fun b => ∑ x ∈ range nx, xc i x * kx i x a * kx i x b)
      --> ⊢ … = ∑ a ∈ range Mc, ((QQ e K G) (χ a)) (lc Mc χ fun b => ∑ x ∈ range nx, xc i x * kx i x a * kx i x b)
      · refine rcg fun a ha => ?_
        --> a : ℕ;  ha : a < Mc
        --> ⊢ lC i j (gn (6 * i + j) + (rsum 7 i j + (nK * nK + a))) * ((QQ e K G) (vec (lA i j (gn (6 * i + j) + (rsum 7 i j + (nK * nK + a)))))) (vec (lB i j (gn (6 * i + j) + (rsum 7 i j + (nK * nK + a))))) = …
        have p : Mc * i + a < 4 * Mc := by nlinarith [h.2]
        have q : (Mc * i + a) / Mc = i := by rw [Nat.mul_add_div (by omega), Nat.div_eq_of_lt ha]; /-> ⊢ i + 0 = i -/ rfl
        simp [lC, lA, lB, vec, ha.trans_le (Mc_le F), VL, p]; congr 1; /-> ⊢ lc Mc χ (VV (Mc * i + a)) = lc Mc χ fun b => ∑ x ∈ range nx, xc i x * kx i x a * kx i x b -/ exact rcg fun b hb => by simp [VV, p, q, hb, Nat.mod_eq_of_lt ha, kxc, kxt]
      --> ⊢ ∑ a ∈ range Mc, ((QQ e K G) (χ a)) (lc Mc χ fun b => ∑ x ∈ range nx, xc i x * kx i x a * kx i x b) = …
      · simp only [lc_qf]; simp only [lc_r, qf, mul_sum, sum_comm (s := range Mc) (t := range nx)]; /-> ⊢ ∑ y ∈ range nx, ∑ x ∈ range Mc, ∑ x_1 ∈ range Mc, ((QQ e K G) (χ x)) (χ x_1) * (xc i y * kx i y x * kx i y x_1) = ∑ x ∈ range nx, ∑ x_1 ∈ range Mc, ∑ i_1 ∈ range Mc, xc i x * (kx i x x_1 * ((QQ e K G) (χ x_1)) (χ i_1) * kx i x i_1) -/ sring
    have f : ∑ x ∈ range (nt i j), xc i x * QQ e K G (χ (xi i x)) (χ (xi i x)) = GG e K 6 i j G + ∑ x ∈ range (nt i j), xc i x * QQ e K G (lc Mc χ (kx i x)) (lc Mc χ (kx i x))
        - ∑ x ∈ range (nt i j), xc i x * (QQ e K G (χ (xi i x)) (lc Mc χ (kx i x)) - QQ e K G (lc Mc χ (kx i x)) (χ (xi i x))) := by
      simp only [GG, lt_irrefl, if_false, if_true, ct, bt', map_add, map_sub, map_smul, LinearMap.sub_apply, smul_eq_mul]; /-> ⊢ … = ∑ x ∈ range (nt i j), xc i x * (((QQ e K G) (χ (xi i x))) (χ (xi i x)) - … + (((QQ e K G) (χ (xi i x))) (lc Mc χ (kx i x)) - ((QQ e K G) (lc Mc χ (kx i x))) (lc Mc χ (kx i x)))) + ∑ x ∈ range (nt i j), xc i x * ((QQ e K G) (lc Mc χ (kx i x))) (lc Mc χ (kx i x)) - ∑ x ∈ range (nt i j), xc i x * (((QQ e K G) (χ (xi i x))) (lc Mc χ (kx i x)) - ((QQ e K G) (lc Mc χ (kx i x))) (χ (xi i x))) -/ sring
    rw [show Yq e K i j G = _ from sum_terms F hi hj fun c a b => c * QQ e K G (χ a) (χ b), f, d]; ring
  have c (i j G) : ∑ g ∈ range 6, GG e K g i j G = ∑ g ∈ range 6, Gc e K g i j G := rcg fun g h => if_pos h
  have x : ∑ x ∈ range (nt j i), xc j x * (QQ e K (tr G) (χ (xi j x)) (lc Mc χ (kx j x)) - QQ e K (tr G) (lc Mc χ (kx j x)) (χ (xi j x))) =
      -∑ x ∈ range (nt i j), xc i x * (QQ e K G (χ (xi i x)) (lc Mc χ (kx i x)) - QQ e K G (lc Mc χ (kx i x)) (χ (xi i x))) := by
    by_cases h : i = j; subst h; simp only [QQ_tr]; sring; simp [nt, h, Ne.symm h]
  have p := b hi hj G; have q := b hj hi (tr G)
  --> p : H i j G + ∑ g ∈ range 7, Gc e K g i j G + GG e K 6 i j G = Yq e K i j G + Wq e K i j G + ∑ x ∈ range (nt i j), xc i x * (((QQ e K G) (χ (xi i x))) (lc Mc χ (kx i x)) - ((QQ e K G) (lc Mc χ (kx i x))) (χ (xi i x)))
  --> q : H j i (tr G) + ∑ g ∈ range 7, Gc e K g j i (tr G) + GG e K 6 j i (tr G) = Yq e K j i (tr G) + Wq e K j i (tr G) + ∑ x ∈ range (nt j i), xc j x * (((QQ e K (tr G)) (χ (xi j x))) (lc Mc χ (kx j x)) - ((QQ e K (tr G)) (lc Mc χ (kx j x))) (χ (xi j x)))
  simp only [sum_range_succ (n := 7), sum_range_succ (n := 6), a, c, tr_tr] at p q ⊢; /-> p : H i j G + (∑ g ∈ range 6, Gc e K g i j G + Gc e K 6 i j G) + GG e K 6 i j G = …;  q : H j i (tr G) + (∑ g ∈ range 6, Gc e K g j i (tr G) + Gc e K 6 j i (tr G)) + GG e K 6 j i (tr G) = …  ⊢ ∑ g ∈ range 6, Gc e K g i j G + GG e K 6 i j G + (H i j G / 2 + H j i (tr G) / 2) + Gc e K 6 i j G + (∑ g ∈ range 6, Gc e K g j i (tr G) + GG e K 6 j i (tr G) + (H j i (tr G) / 2 + H i j G / 2) + Gc e K 6 j i (tr G)) = … -/ linarith

lemma two_ineq (G) (P R : ℕ → Prop) [DecidablePred P] [DecidablePred R] (hP : ∀ k < 6, ¬P k → xj (tr G) k = 0) (hR : ∀ k < 6, ¬R k → xj G k = 0) :
    omW e K T P G + omW e K T R (tr G) ≤ omg e K G + omg e K (tr G) + (omA e K G + omA e K (tr G)) := by
  have B := bet_ge (e := e) (K := K) F G P R hP hR
  --> B : ∑ k ∈ range 6, (∑ j ∈ range 6, xs k j * Xf k ((emb e K) (xj G j)) + if P k then 0 else XBf k ((emb e K) (xj G k))) + ∑ k ∈ range 6, (∑ j ∈ range 6, xs k j * Xf k ((emb e K) (xj (tr G) j)) + if R k then 0 else XBf k ((emb e K) (xj (tr G) k))) ≤ bet (tt e K G) (tt e K (tr G)) + bet (tt e K (tr G)) (tt e K G)
  let Y (G : ℕ → Vec) := ∑ i ∈ range 6, ∑ j ∈ range 6, 2 * G i j * (∑ g ∈ range 8, GG e K g i j (GQ G) + Gc e K 6 i j (GQ G) - (Yq e K i j (GQ G) + Wq e K i j (GQ G)))
  have y : Y G + Y (tr G) = 0 := by
    rw [show Y (tr G) = _ from sum_comm]; simp only [Y, ← sum_add_distrib (s := range 6)]
    --> ⊢ ∑ x ∈ range 6, ∑ x_1 ∈ range 6, (2 * G x x_1 * (∑ g ∈ range 8, GG e K g x x_1 (GQ G) + Gc e K 6 x x_1 (GQ G) - (Yq e K x x_1 (GQ G) + Wq e K x x_1 (GQ G))) + 2 * tr G x_1 x * (∑ g ∈ range 8, GG e K g x_1 x (GQ (tr G)) + Gc e K 6 x_1 x (GQ (tr G)) - (Yq e K x_1 x (GQ (tr G)) + Wq e K x_1 x (GQ (tr G))))) = 0
    exact sum_eq_zero fun i hi => sum_eq_zero fun j hj => by
      --> i : ℕ;  hi : i ∈ range 6;  j : ℕ;  hj : j ∈ range 6
      --> ⊢ 2 * G i j * (∑ g ∈ range 8, GG e K g i j (GQ G) + Gc e K 6 i j (GQ G) - (Yq e K i j (GQ G) + Wq e K i j (GQ G))) + 2 * tr G j i * (∑ g ∈ range 8, GG e K g j i (GQ (tr G)) + Gc e K 6 j i (GQ (tr G)) - (Yq e K j i (GQ (tr G)) + Wq e K j i (GQ (tr G)))) = 0
      rw [show GQ (tr G) = tr (GQ G) from rfl, show tr G j i = G i j from rfl]; /-> ⊢ … + 2 * G i j * (∑ g ∈ range 8, GG e K g j i (tr (GQ G)) + Gc e K 6 j i (tr (GQ G)) - (Yq e K j i (tr (GQ G)) + Wq e K j i (tr (GQ G)))) = 0 -/ linear_combination 2 * G i j * GG_sum (e := e) (K := K) F (mem_range.1 hi) (mem_range.1 hj) (GQ G)
  have a (G : ℕ → Vec) : ∑ i ∈ range 6, ∑ j ∈ range 6, 2 * G i j * Wq e K i j (GQ G) - (∑ j ∈ range 6, XWf j (emb e K (xj G j)) + ∑ j ∈ range 6, XWf j (emb e K (xj (tr G) j))) / 2 ≤ omA e K G := by
    have x (G) : ∑ j ∈ range 6, XWf j (emb e K (xj G j)) = ∑ k ∈ range nK, ∑ l ∈ range nK, |WK k l| * (exp (mrd l) / exp (mrd k)) * ip (vV k) (emb e K (xj G (mi l))) ^ 2 := by
      simp only [XWf, xw, sum_mul, sum_comm (s := range 6) (t := range nK)]; /-> ⊢ ∑ x ∈ range nK, ∑ y ∈ range nK, ∑ x_1 ∈ range 6, (if mi y = x_1 then |WK x y| * (rexp (mrd y) / rexp (mrd x)) else 0) * (ip (vV x)) ((emb e K) (xj G x_1)) ^ 2 = … -/ simp [mi_lt]
    rw [x, x, sum_comm (f := fun k l => _ * ip (vV k) (emb e K (xj (tr G) (mi l))) ^ 2)]
    --> ⊢ … - (∑ k ∈ range nK, ∑ l ∈ range nK, |WK k l| * (rexp (mrd l) / rexp (mrd k)) * (ip (vV k)) ((emb e K) (xj G (mi l))) ^ 2 + ∑ y ∈ range nK, ∑ x ∈ range nK, |WK x y| * (rexp (mrd y) / rexp (mrd x)) * (ip (vV x)) ((emb e K) (xj (tr G) (mi y))) ^ 2) / 2 ≤ omA e K G
    simp only [Wq, mul_sum, sum_comm (s := range 6) (t := range nK), omA, ← sum_add_distrib (s := range nK), sum_div (s := range nK), ← sum_sub_distrib (s := range nK)]
    refine rle fun k _ => rle fun l _ => ?_
    --> k : ℕ;  x✝¹ : k < nK;  l : ℕ;  x✝ : l < nK
    --> ⊢ ∑ x ∈ range 6, ∑ x_1 ∈ range 6, 2 * G x x_1 * ((if mi k = x ∧ mi l = x_1 then WK k l / 2 else 0) * ((QQ e K (GQ G)) (vV k)) (vV l)) - (… + |WK l k| * (rexp (mrd k) / rexp (mrd l)) * (ip (vV l)) ((emb e K) (xj (tr G) (mi k))) ^ 2) / 2 ≤ WK k l * (G (mi k) (mi l) * ((QQ e K (GQ G)) (vV k)) (vV l) - (ip (vV k)) ((emb e K) (xj G (mi l))) * (ip (vV l)) ((emb e K) (xj (tr G) (mi k))))
    simp only [ite_and, ite_mul, mul_ite, zero_mul, mul_zero, sum_ite_irrel, sum_const_zero, sum_ite_eq, mem_range, mi_lt, if_true, WK_comm l k]
    --> ⊢ 2 * G (mi k) (mi l) * (WK k l / 2 * ((QQ e K (GQ G)) (vV k)) (vV l)) - (… + |WK k l| * (rexp (mrd k) / rexp (mrd l)) * …) / 2 ≤ …
    generalize ip (vV k) _ = u; generalize ip (vV l) _ = v; field_simp
    --> u v : ℝ
    --> ⊢ 2 * G (mi k) (mi l) * WK k l * ((QQ e K (GQ G)) (vV k)) (vV l) * rexp (mrd l) * rexp (mrd k) - |WK k l| * (rexp (mrd l) ^ 2 * u ^ 2 + rexp (mrd k) ^ 2 * v ^ 2) ≤ 2 * WK k l * rexp (mrd l) * rexp (mrd k) * (… - u * v)
    linarith [mul_nonneg (sub_nonneg.2 (le_abs_self (WK k l))) (sq_nonneg (exp (mrd l) * u + exp (mrd k) * v)), mul_nonneg (sub_nonneg.2 (neg_le_abs (WK k l))) (sq_nonneg (exp (mrd l) * u - exp (mrd k) * v))]
  have w (P : ℕ → Prop) [DecidablePred P] (G) : omW e K T P G = alf e K G + Y G + ∑ i ∈ range 6, ∑ j ∈ range 6, 2 * G i j * Wq e K i j (GQ G) - ∑ j ∈ range 6, XWf j (emb e K (xj G j))
      + ∑ k ∈ range 6, (∑ j ∈ range 6, xs k j * Xf k (emb e K (xj G j)) + if P k then 0 else XBf k (emb e K (xj G k))) := by
    have p : ∑ i ∈ range 6, ∑ j ∈ range 6, ∑ k ∈ range 6, 2 * G i j * ip (bV1 i j k) (emb e K (xj G k)) =
        ∑ i ∈ range 6, (∑ j ∈ range 6, ∑ k ∈ range 6, 2 * G i j * ip (bV i j k) (emb e K (xj G k)) + 2 * G i i * ip (b0V i) (emb e K (xj G i))) := rcg fun i hi => by
      --> i : ℕ;  hi : i < 6
      --> ⊢ ∑ j ∈ range 6, ∑ k ∈ range 6, 2 * G i j * (ip (bV1 i j k)) ((emb e K) (xj G k)) = ∑ j ∈ range 6, ∑ k ∈ range 6, 2 * G i j * (ip (bV i j k)) ((emb e K) (xj G k)) + 2 * G i i * (ip (b0V i)) ((emb e K) (xj G i))
      rw [rcg fun j hj => rcg fun k hk => by rw [bV1_eq F hi hj hk]]
      --> ⊢ ∑ a ∈ range 6, ∑ a_1 ∈ range 6, 2 * G i a * (ip (bV i a a_1 + if i = a ∧ a_1 = a then b0V i else 0)) ((emb e K) (xj G a_1)) = …
      simp [mul_add, sum_add_distrib, apply_ite (fun u => ip u _), ite_and, hi, apply_ite ip, DFunLike.ite_apply]
    have q : ∑ i ∈ range 6, ∑ j ∈ range 6, 2 * G i j * Gc e K 6 i j (GQ G) = ∑ i ∈ range 6, 2 * G i i * Gc e K 6 i i (GQ G) := rcg fun i hi =>
      sum_eq_single_of_mem i (mem_range.2 hi) fun j hj n => by simp [Gc, ((fct% F 13).2.1 i hi j (mem_range.1 hj)).resolve_left n.symm]
    simp only [omW, alf, Y, OO, lf_eq, mul_sub, mul_add, mul_sum, sum_add_distrib, sum_sub_distrib, p, q]
    rw [sum_comm (f := fun k j => xs k j * Xf k (emb e K (xj G j)))]; ring
  have b := a (tr G); rw [tr_tr] at b
  --> b : ∑ i ∈ range 6, ∑ j ∈ range 6, 2 * tr G i j * Wq e K i j (GQ (tr G)) - (∑ j ∈ range 6, XWf j ((emb e K) (xj (tr G) j)) + ∑ j ∈ range 6, XWf j ((emb e K) (xj G j))) / 2 ≤ omA e K (tr G)
  rw [w, w, omg_eq F C]; linarith [a G]

omit F C in lemma sum12 (f : ℕ → ℝ) : ∑ I ∈ range 12, f I = ∑ i ∈ range 6, f (2 * i) + ∑ i ∈ range 6, f (2 * i + 1) := by
  rw [sum2 6 f, sum_range_succ _ 1, sum_range_one]; /-> ⊢ ∑ p ∈ range 6, f (2 * p + 0) + ∑ p ∈ range 6, f (2 * p + 1) = … -/ rfl
def Fs (f : ℕ → Vec) (σ τ : ℕ) : ℕ → Vec := fun p q => f (2 * q + τ) (2 * p + σ)

lemma two_spin {S f} (ok : Ok2 S f) : W2 DD (OO e K T) f + ∑ I ∈ range 12, (2 * f (mate I) I * lf e K (b0V (I / 2)) (xq (I % 2) (f (mate I)))
      + (if oc S I = 0 then 0 else XBf (I / 2) (emb e K (xq (I % 2) (f (mate I))))) + 2 * f (mate I) I * Gc e K 6 (I / 2) (I / 2) fun q => xq (I % 2) (f (12 + (2 * q + mate I % 2))))
    ≤ 1 / 2 * ∑ σ ∈ range 2, ∑ τ ∈ range 2, (omg e K (Fs f σ τ) + omg e K (tr (Fs f σ τ)) + (omA e K (Fs f σ τ) + omA e K (tr (Fs f σ τ)))) := by
  have ev (P : ℕ → Prop) [DecidablePred P] (G) : omW e K T P (-G) = omW e K T P G := by
    have a (j) : xj (-G) j = -xj G j := rfl
    have b (u v) : QQ e K (GQ (-G)) u v = -QQ e K (GQ G) u v := by rw [show GQ (-G) = -GQ G from rfl]; /-> ⊢ ((QQ e K (-GQ G)) u) v = -((QQ e K (GQ G)) u) v -/ simp [QQ_eq]
    have c (g i j) : GG e K g i j (GQ (-G)) = -GG e K g i j (GQ G) := by simp only [GG, Gc, b, sum_neg_distrib, neg_ite]
    have d (k u) : XBf k (-u) = XBf k u := by simp only [XBf, qf, mk, map_neg]; congr 1; scongr; /-> a✝² : a✝³ ∈ range nQ;  a✝ : a✝¹ ∈ range nQ  ⊢ ((if bk a✝³ = k then -(ip (zV a✝³)) u else 0) * Bo a✝³ a✝¹ * if bk a✝¹ = k then -(ip (zV a✝¹)) u else 0) = (if bk a✝³ = k then (ip (zV a✝³)) u else 0) * Bo a✝³ a✝¹ * if bk a✝¹ = k then (ip (zV a✝¹)) u else 0 -/ split_ifs <;> ring
    simp only [omW, OO, a, b, c, d, Gc, Xf, XWf, Pi.neg_apply, map_neg, neg_sq, sum_neg_distrib, mul_neg, neg_mul, neg_neg]
  have H (σ τ) (a : σ < 2) (b : τ < 2) : omW e K T (fun k => oc S (2 * k + σ) = 0) (Fs f σ τ) + omW e K T (fun k => oc S (2 * k + τ) = 0) (Fs f τ σ) ≤ _ := le_of_eq_of_le
    (by rw [show tr (Fs f σ τ) = -Fs f τ σ from funext₂ fun _ _ => ok.1 _ _, ev])
    (two_ineq (K := K) (T := T) F C (Fs f σ τ) (fun k => oc S (2 * k + σ) = 0) (fun k => oc S (2 * k + τ) = 0)
      (fun k _ h => funext fun p => (ok.1 _ _).trans (by simp [ok.2 _ (by omega) h])) fun k _ h => funext fun p => congrFun (ok.2 _ (by omega) h) _)
  --> H : ∀ (σ τ : ℕ), σ < 2 → τ < 2 → omW e K T (fun k => oc S (2 * k + σ) = 0) (Fs f σ τ) + omW e K T (fun k => oc S (2 * k + τ) = 0) (Fs f τ σ) ≤ omg e K (Fs f σ τ) + omg e K (tr (Fs f σ τ)) + (omA e K (Fs f σ τ) + omA e K (tr (Fs f σ τ)))
  refine le_of_eq_of_le (b := ∑ σ ∈ range 2, ∑ τ ∈ range 2, omW e K T (fun k => oc S (2 * k + σ) = 0) (Fs f σ τ)) ?_ (by
    --> ⊢ ∑ σ ∈ range 2, ∑ τ ∈ range 2, omW e K T (fun k => oc S (2 * k + σ) = 0) (Fs f σ τ) ≤ …
    simp only [sum_range_succ, sum_range_zero]; linarith [H 0 0 two_pos two_pos, H 0 1 two_pos one_lt_two, H 1 0 one_lt_two two_pos, H 1 1 one_lt_two one_lt_two])
  --> ⊢ … = ∑ σ ∈ range 2, ∑ τ ∈ range 2, omW e K T (fun k => oc S (2 * k + σ) = 0) (Fs f σ τ)
  have a (σ τ j) : xj (Fs f σ τ) j = xq σ (f (2 * j + τ)) := funext fun p => congrArg (f _) (by ring)
  have b (σ τ) : GQ (Fs f σ τ) = fun q => xq σ (f (12 + (2 * q + τ))) := funext₂ fun q p => congrArg₂ f (by ring) (by ring)
  have c (i : ℕ) : 2 * i / 2 = i ∧ (2 * i + 1) / 2 = i ∧ 2 * i % 2 = 0 ∧ (2 * i + 1) % 2 = 1 ∧ mate (2 * i) = 2 * i + 1 ∧ mate (2 * i + 1) = 2 * i := by unfold mate; /-> ⊢ 2 * i / 2 = i ∧ (2 * i + 1) / 2 = i ∧ 2 * i % 2 = 0 ∧ (2 * i + 1) % 2 = 1 ∧ 2 * (2 * i / 2) + (1 - 2 * i % 2) = 2 * i + 1 ∧ 2 * ((2 * i + 1) / 2) + (1 - (2 * i + 1) % 2) = 2 * i -/ omega
  simp only [W2, sum12, sum_range_succ (n := 1), sum_range_one, omW, a, b, DD, AS, c, add_zero]
  have z (a) : f a a = 0 := by linarith [ok.1 a a]
  have y (σ) (h : σ < 2) : (∑ i ∈ range 6, if oc S (2 * i + σ) = 0 then 0 else XBf i (emb e K (xq σ (f (2 * i + σ))))) = 0 := sum_eq_zero fun i hi => by
    --> σ : ℕ;  h : σ < 2;  i : ℕ;  hi : i ∈ range 6
    --> ⊢ (if oc S (2 * i + σ) = 0 then 0 else XBf i ((emb e K) ((xq σ) (f (2 * i + σ))))) = 0
    rw [mem_range] at hi; split_ifs with k; rfl; /-> hi : i < 6;  k : ¬oc S (2 * i + σ) = 0  ⊢ XBf i ((emb e K) ((xq σ) (f (2 * i + σ)))) = 0 -/ simp [ok.2 _ (by omega) k, XBf, qf, mk]
  have y0 := y 0 two_pos; simp only [add_zero] at y0
  --> y0 : (∑ x ∈ range 6, if oc S (2 * x) = 0 then 0 else XBf x ((emb e K) ((xq 0) (f (2 * x))))) = 0
  --> ⊢ (long)
  simp only [z, y0, y 1 one_lt_two, mul_zero, Fs, add_zero, zero_ne_one, one_ne_zero, and_self, and_false, false_and, if_true, if_false, zero_mul, sum_const_zero, sum_add_distrib]; ring
end

def GenF (i j g : ℕ) (f : V) : ℝ := if g < 6 then Rf g i j f else ∑ k ∈ range 8, om i j k * ip (lc M χ (bG i j k)) f ^ 2
lemma GenF_nn (i j g f) : 0 ≤ GenF i j g f := by unfold GenF Rf om; /-> ⊢ 0 ≤ if g < 6 then ∑ r ∈ range (rn g i j), (ip (cV 0 g i j r)) f ^ 2 else ∑ k ∈ range 8, rexp (omd i j k) * (ip (lc M χ (bG i j k))) f ^ 2 -/ positivity
def Lib (f : V) (t m : ℝ) (n c w b : Vec) (a : ℕ → ℕ → Vec) : ℝ := QB Km f f - ∑ i ∈ range 6, kd i * Rf 6 i i f + (1 - t) * (ZH 0 f - kap 0 * ip f f) + t * (ZH 0 f - kap 0 * ip f f) + m * ip f f
  + ∑ i ∈ range 6, (n i * Xf i f + c i * XBf i f - w i * XWf i f - b i * ip (lc M χ (b0 i)) f ^ 2 - ∑ j ∈ range 6, ∑ g ∈ range 7, a i j g * GenF i j g f)

section
variable (F : Facts)
include F
lemma lib_entry {f} (hf : ∀ i < 6, ip (φ i) f = 0) {l} (hl : l < nL) : 0 ≤ Lib f (lT l) (lm l) (lnk l) (lcl l) (lnw l) (lbd l) (LA l) := by
  obtain ⟨h1, h2, h3⟩ := (fct% F 13).2.2 l hl
  --> h1 : ∀ u < ln l, gl (lg l u) 0 < 6 ∧ gl (lg l u) 1 < 6 ∧ gl (lg l u) 2 < 7;  h2 : 0 ≤ ly l
  --> h3 : psd M fun a b => if b ≤ a then hlf a b * (HC a b + (1 - lT l) * Hm 0 a b + lT l * Hm 0 a b + ly l * Om 0 7 a b + ∑ i ∈ range 6, (lnk l i * GX a b i + lcl l i * GB a b i - lnw l i * GW a b i - lbd l i * (b0 i a * b0 i b)) - ∑ u ∈ range (ln l), lad l u * GC a b (lg l u)) else 0
  have z (r) : lc M χ (fun a => zv a r) = zV r := scatter (fun b h => ((fct% F 11).2.2 b h).2) _
  have z2 (k r) : ip (lc M χ fun a => zk k a r) f = mk k (fun r => ip (zV r) f) r := by unfold zk mk; split_ifs; rw [z]; /-> h✝ : ¬bk r = k  ⊢ (ip (lc M χ fun a => 0)) f = 0 -/ simp [lc]
  have gs (i j g a b) : GF i j g a b = GF i j g b a := by unfold GF bo; /-> ⊢ (if g < 6 then ∑ r ∈ range (rn g i j), vp a (2 * (rs g i j + r)) * vp b (2 * (rs g i j + r)) else ∑ k ∈ range 8, om i j k * bG i j k a * bG i j k b) = if g < 6 then ∑ r ∈ range (rn g i j), vp b (2 * (rs g i j + r)) * vp a (2 * (rs g i j + r)) else ∑ k ∈ range 8, om i j k * bG i j k b * bG i j k a -/ split_ifs <;> sring
  have P := psd_half (A := fun a b => HC a b + (1 - lT l) * Hm 0 a b + lT l * Hm 0 a b + ly l * Om 0 7 a b + ∑ i ∈ range 6, (lnk l i * ∑ r ∈ range nQ, zk i a r * zk i b r
      + lcl l i * (0.98 * Ov i i ^ 2 * ∑ r ∈ range nQ, ∑ s ∈ range nQ, Bo r s * (zk i a r * zk i b s)) - lnw l i * ∑ k ∈ range nK, xw k i * (vp a k * vp b k) - lbd l i * (b0 i a * b0 i b))
      - ∑ u ∈ range (ln l), lad l u * GF (gl (lg l u) 0) (gl (lg l u) 1) (gl (lg l u) 2) a b) h3 (fun a b h => by
    --> a b : ℕ;  h : b ≤ a  ⊢ (long)
    have p (i) : GX a b i = ∑ r ∈ range nQ, zk i a r * zk i b r := by simp only [GX, if_pos h, zk, ite_mul_ite, mul_zero]
    have q (i) : GB a b i = 0.98 * Ov i i ^ 2 * ∑ r ∈ range nQ, ∑ s ∈ range nQ, Bo r s * (zk i a r * zk i b s) := by
      rw [GB, if_pos h]; congr 1; refine rcg fun r _ => ?_; rw [Bzv, zk.eq_1 i a]; split_ifs; sring; /-> r : ℕ;  x✝ : r < nQ;  h✝ : ¬bk r = i  ⊢ 0 = ∑ x ∈ range nQ, Bo r x * (0 * zk i b x) -/ simp
    simp only [p, q, GW, GC, if_pos h]) (fun a b => by
    --> a b : ℕ  ⊢ (long)
    have q (i) : ∑ r ∈ range nQ, ∑ s ∈ range nQ, Bo r s * (zk i a r * zk i b s) = ∑ r ∈ range nQ, ∑ s ∈ range nQ, Bo r s * (zk i b r * zk i a s) := by
      rw [sum_comm]; scongr; /-> a✝² : a✝³ ∈ range nQ;  a✝ : a✝¹ ∈ range nQ  ⊢ Bo a✝¹ a✝³ * (zk i a a✝¹ * zk i b a✝³) = Bo a✝³ a✝¹ * (zk i b a✝³ * zk i a a✝¹) -/ simp only [Bo, eq_comm, max_comm, min_comm, mul_comm]
    simp only [q]
    simp only [HC, Km, add_comm (Kn a b), Hm_comm _ a, Om_comm _ _ a, gs _ _ _ a, mul_comm (cP _ a), mul_comm (vp a _), mul_comm (zk _ a _), mul_comm (b0 _ a)]) (el f)
  have g (i j g) : qf M (GF i j g) (el f) (el f) = GenF i j g f := by
    unfold GF GenF bo; /-> ⊢ qf M (fun a b => if g < 6 then ∑ r ∈ range (rn g i j), vp a (2 * (rs g i j + r)) * vp b (2 * (rs g i j + r)) else ∑ k ∈ range 8, om i j k * bG i j k a * bG i j k b) (el f) (el f) = if g < 6 then Rf g i j f else ∑ k ∈ range 8, om i j k * (ip (lc M χ (bG i j k))) f ^ 2 -/ split_ifs <;> simp only [qf_sum, mul_assoc, qf_mul, qf_two, Rf, cV, vV, add_zero, sq]
  have a : ∑ u ∈ range (ln l), lad l u * GenF (gl (lg l u) 0) (gl (lg l u) 1) (gl (lg l u) 2) f = ∑ i ∈ range 6, ∑ j ∈ range 6, ∑ g ∈ range 7, LA l i j g * GenF i j g f := by
    have this (i j g) : (if g < 6 ∧ rn g i j = 0 then (9:ℝ) else 0) * GenF i j g f = 0 := by split_ifs with h <;> simp [GenF, Rf, h]
    simp only [LA, add_mul, this, add_zero, sum_mul, sum_comm (s := range 7) (t := range (ln l)), sum_comm (s := range 6) (t := range (ln l))]
    --> ⊢ … = ∑ y ∈ range (ln l), ∑ x ∈ range 6, ∑ x_1 ∈ range 6, ∑ x_2 ∈ range 7, (if gl (lg l y) 0 = x ∧ gl (lg l y) 1 = x_1 ∧ gl (lg l y) 2 = x_2 then lad l y else 0) * GenF x x_1 x_2 f
    exact rcg fun u h => by simp [ite_and, h1 u h]
  simp only [HC, qf_add, qf_sub, qf_sum, qf_mul, qf_two, g, a, z2, φ_eq F] at P
  rw [sum_eq_zero fun i h => by rw [hf i (mem_range.1 h), zero_mul]] at P
  have x (i) : Xf i f = ∑ r ∈ range nQ, mk i (fun r => ip (zV r) f) r * mk i (fun r => ip (zV r) f) r := by simp only [Xf, mk, ite_mul_ite, mul_zero, sq]
  have y (t : Vec) : qf nQ Bo t t = ∑ r ∈ range nQ, ∑ s ∈ range nQ, Bo r s * (t r * t s) := by unfold qf; /-> ⊢ ∑ a ∈ range nQ, ∑ b ∈ range nQ, t a * Bo a b * t b = ∑ r ∈ range nQ, ∑ s ∈ range nQ, Bo r s * (t r * t s) -/ sring
  have b := mul_le_mul_of_nonneg_left (YS_le f) h2
  --> b : ly l * qf M (Om 0 7) (el f) (el f) ≤ ly l * (ip f) f
  simp only [Lib, x, XBf, y, XWf, Rf, cV, vV, QB_eq, ZH, add_zero, sq, sum_sub_distrib] at P ⊢
  nth_rw 2 [ly] at b; /-> b : ly l * qf M (Om 0 7) (el f) (el f) ≤ (lm l - (1 - lT l) * kap 0 - lT l * kap 0) * (ip f) f  ⊢ (long) -/ linarith

lemma lib_class {f} (hf : ∀ i < 6, ip (φ i) f = 0) (c) : 0 ≤ Lib f (CT c) (CM c) (CN c) (CL c) (CW c) (CB c) (CA c) := by
  rw [show Lib f (CT c) = Lib f (CT0 c) by ext; simp only [Lib]; /-> x✝⁵ : ℝ;  x✝⁴ x✝³ x✝² x✝¹ : Vec;  x✝ : ℕ → ℕ → Vec  ⊢ (long) -/ ring]
  --> ⊢ 0 ≤ Lib f (CT0 c) (CM c) (CN c) (CL c) (CW c) (CB c) (CA c)
  have p : 0 < lsum c := sum_pos (fun _ _ => exp_pos _) ⟨0, mem_range.2 (fct% F 13).1⟩
  have s : ∑ l ∈ range nL, lamb c l = 1 := by simp only [lamb, ← sum_div]; /-> ⊢ (∑ i ∈ range nL, rexp (lamd c i)) / lsum c = 1 -/ exact div_self p.ne'
  refine (sum_nonneg (f := fun l => lamb c l * _) fun l h => mul_nonneg (div_pos (exp_pos _) p).le (lib_entry F hf (mem_range.1 h))).trans_eq ?_
  --> ⊢ ∑ i ∈ range nL, lamb c i * Lib f (lT i) (lm i) (lnk i) (lcl i) (lnw i) (lbd i) (LA i) = …
  simp only [Lib, sub_mul (1:ℝ), one_mul]
  generalize QB Km f f - _ = x; generalize ZH 0 f - _ = y; generalize ZH 0 f - _ = z
  --> x y z : ℝ  ⊢ (long)
  simp only [mul_add, mul_sub, mul_sum, sum_add_distrib (s := range nL), sum_sub_distrib (s := range nL), sum_comm (s := range nL) (t := range 6), sum_comm (s := range nL) (t := range 7)]
  simp only [← mul_assoc, ← sum_mul (range nL), s, one_mul, CT0, CM, CN, CL, CW, CB, CA]

lemma sector_F {e K T} (C : Ctx e) (hT : TOK T) {S σ} (hS : S < 4096) (hσ : σ < 2) (x : Vec) :
    0 ≤ (OO e K T).hQ x + (CT (cl S) * (T (emb e K x) + (ZH 0 (emb e K x) - kap 0 * ip (emb e K x) (emb e K x)) - (ZH 0 (emb e K x) - kap 0 * ip (emb e K x) (emb e K x)))
      + ∑ i ∈ range 6, ((if noc S (nmate (2 * i + σ)) = 0 ∨ noc S (2 * i + σ) = 0 then 0 else 1) * XBf i (emb e K x) - n1 S (2 * i + σ) i * ip (b0V i) (emb e K x) ^ 2 - kd i * Rf 6 i i (emb e K x)))
      + ∑ J ∈ range 12, (if oc S J = 0 then 0 else (OO e K T).X (J / 2) x)
      - ∑ i ∈ range 6, (∑ J ∈ range 12, if al S (2 * i + σ) J then Gen DD (OO e K T) S i (J / 2) x else 0) + mcl (cl S) * ∑ p ∈ range K, x p ^ 2
      + ∑ i ∈ range 6, ∑ j ∈ range 6, ∑ g ∈ range 6, pay S σ i j g * Rf g i j (emb e K x) := by
  have L := lib_class F (f := emb e K x) (fun i h => by rw [ip_emb, ← C.ph i h]; exact sum_eq_zero fun p _ => by rw [C.orth _ _ (by omega), zero_mul]) (cl S)
  --> L : 0 ≤ Lib ((emb e K) x) (CT (cl S)) (CM (cl S)) (CN (cl S)) (CL (cl S)) (CW (cl S)) (CB (cl S)) (CA (cl S))
  have nr : ip (emb e K x) (emb e K x) ≤ ∑ p ∈ range K, x p ^ 2 := by
    rw [ip_emb]; refine rle fun p h => ?_
    --> p : ℕ;  h : p < K  ⊢ (ip (e (6 + p))) ((emb e K) x) * x p ≤ x p ^ 2
    rw [ip_emb, sum_eq_single_of_mem p (mem_range.2 h) fun q _ n => by rw [C.orth _ _ (by omega), zero_mul]]
    --> ⊢ (ip (e (6 + p))) (e (6 + p)) * x p * x p ≤ x p ^ 2
    rcases C.unit (6 + p) with h | h <;> simp [h, sq, mul_self_nonneg]
  have c (i : ℕ) : 2 * i / 2 = i ∧ (2 * i + 1) / 2 = i := by omega
  have no : noc = oc := rfl
  have g1 (I i) : (∑ J ∈ range 12, if al S I J then Gen DD (OO e K T) S i (J / 2) x else 0) = ∑ j ∈ range 6, nh S I j * Gen DD (OO e K T) S i j x := by
    simp only [sum12, c, nh, sum_range_succ (n := 1), sum_range_one, add_zero, no, add_mul, ite_mul, one_mul, zero_mul, sum_add_distrib]
  have g2 : ∑ J ∈ range 12, (if oc S J = 0 then 0 else (OO e K T).X (J / 2) x) = ∑ i ∈ range 6, ((∑ J ∈ range 12, if noc S J = 0 then 0 else xs i (J / 2)) * Xf i (emb e K x)
      - (∑ t ∈ range 2, if noc S (2 * i + t) = 0 then 0 else 1) * XWf i (emb e K x)) := by
    have s (p : Prop) [Decidable p] (a b : ℝ) : (if p then 0 else a - b) = (if p then 0 else a) - if p then 0 else b := by split_ifs <;> simp
    simp only [OO, s, sum_sub_distrib, no]; congr 1
    --> ⊢ (∑ x_1 ∈ range 12, if oc S x_1 = 0 then 0 else ∑ k ∈ range 6, xs k (x_1 / 2) * Xf k ((emb e K) x)) = ∑ x_1 ∈ range 6, (∑ x ∈ range 12, if oc S x = 0 then 0 else xs x_1 (x / 2)) * Xf x_1 ((emb e K) x)
    · simp only [sum_mul]; rw [sum_comm]; /-> ⊢ … = ∑ y ∈ range 12, ∑ x_1 ∈ range 6, (if oc S y = 0 then 0 else xs x_1 (y / 2)) * Xf x_1 ((emb e K) x) -/ simp only [ite_mul, zero_mul, sum_ite_irrel, sum_const_zero]
    --> ⊢ (∑ x_1 ∈ range 12, if oc S x_1 = 0 then 0 else XWf (x_1 / 2) ((emb e K) x)) = ∑ x_1 ∈ range 6, (∑ x ∈ range 2, if oc S (2 * x_1 + x) = 0 then 0 else 1) * XWf x_1 ((emb e K) x)
    · simp only [sum12, c, sum_range_succ (n := 1), sum_range_one, add_zero, add_mul, ite_mul, one_mul, zero_mul, sum_add_distrib]
  simp only [g1, g2]; simp only [Gen, DD, OO, lf_eq]; clear g1 g2
  generalize emb e K x = f at *
  --> f : V
  --> L : 0 ≤ Lib f (CT (cl S)) (CM (cl S)) (CN (cl S)) (CL (cl S)) (CW (cl S)) (CB (cl S)) (CA (cl S))
  --> nr : (ip f) f ≤ ∑ p ∈ range K, x p ^ 2  ⊢ (long)
  have N0 := (ip_nn f).trans nr
  --> N0 : 0 ≤ ∑ p ∈ range K, x p ^ 2  ⊢ (long)
  generalize ∑ p ∈ range K, x p ^ 2 = N at *
  --> N : ℝ;  nr : (ip f) f ≤ N;  N0 : 0 ≤ N  ⊢ (long)
  have t (u i j k) : ip (u + tl i j k) f ^ 2 ≤ 1.02 * ip u f ^ 2 + 51 * (cs0 i j k * T f) := by
    have : ip (tl i j k) f ^ 2 ≤ cs0 i j k * T f := by
      rw [tl, lc_l, nt, cs0]; split_ifs with i4; swap; /-> i4 : ¬(i = j ∧ i < 4)  ⊢ (∑ x ∈ range 0, ty i k x * (ip (ct i x)) f) ^ 2 ≤ 0 * T f -/ simp
      --> i4 : i = j ∧ i < 4  ⊢ (∑ x ∈ range nx, ty i k x * (ip (ct i x)) f) ^ 2 ≤ tcs i k * T f
      have := discrim_le_zero (a := tcs i k) (b := -2 * ∑ x ∈ range nx, ty i k x * ip (ct i x) f) (c := T f) fun s => by
        --> s : ℝ  ⊢ 0 ≤ tcs i k * (s * s) + (-2 * ∑ x ∈ range nx, ty i k x * (ip (ct i x)) f) * s + T f
        have := hT f i i4.2 fun x => s * ty i k x
        --> this : (2 * ∑ x ∈ range nx, s * ty i k x * (ip (ct i x)) f - qf nx (Dp i) (fun x => s * ty i k x) fun x => s * ty i k x) ≤ T f
        rw [show qf nx (Dp i) _ _ = tcs i k * (s * s) by unfold qf tcs; sring] at this; simp only [mul_assoc s, ← mul_sum] at this; /-> this : 2 * (s * ∑ i_1 ∈ range nx, ty i k i_1 * (ip (ct i i_1)) f) - tcs i k * (s * s) ≤ T f -/ linarith
      --> this : discrim (tcs i k) (-2 * ∑ x ∈ range nx, ty i k x * (ip (ct i x)) f) (T f) ≤ 0
      rw [discrim] at this; /-> this : (-2 * ∑ x ∈ range nx, ty i k x * (ip (ct i x)) f) ^ 2 - 4 * tcs i k * T f ≤ 0 -/ linarith
    rw [map_add, LinearMap.add_apply]; /-> ⊢ ((ip u) f + (ip (tl i j k)) f) ^ 2 ≤ 1.02 * (ip u) f ^ 2 + 51 * (cs0 i j k * T f) -/ linarith [sq_nonneg (ip u f - 50 * ip (tl i j k) f)]
  have xb (i) : 0 ≤ XBf i f := by
    refine mul_nonneg (by positivity) ?_; generalize mk i _ = t
    --> t : ℕ → ℝ  ⊢ 0 ≤ qf nQ Bo t t
    exact (div_nonneg (add_nonneg (((fct% F 11).1 1 (by omega)).1 t) (((fct% F 11).1 1 (by omega)).2 t)) two_pos.le).trans_eq (by simp only [qf, PA, one_ne_zero, if_false, if_true]; /-> ⊢ (∑ x ∈ range nQ, ∑ x_1 ∈ range nQ, t x * (Bo x x_1 + PB 1 x x_1) * t x_1 + ∑ x ∈ range nQ, ∑ x_1 ∈ range nQ, t x * (Bo x x_1 - PB 1 x x_1) * t x_1) / 2 = ∑ a ∈ range nQ, ∑ b ∈ range nQ, t a * Bo a b * t b -/ sring)
  obtain ⟨a1, a2, a3, -⟩ := (fct% F 15) S hS σ hσ
  --> a1 : ∑ i ∈ range 6, (51 * n1 S (2 * i + σ) i * cs0 i i i + ∑ j ∈ range 6, nh S (2 * i + σ) j * (ww S 6 i j + uu S 6 i j + 51 * wm S i j * ∑ k ∈ range 8, om i j k * cs i j k)) ≤ CT (cl S)
  --> a2 : CM (cl S) + epsK + ∑ i ∈ range 6, ∑ j ∈ range 6, nh S (2 * i + σ) j * (ww S 7 i j + uu S 7 i j) ≤ mcl (cl S)
  --> a3 : 0 ≤ CM (cl S)  ⊢ (long)
  replace a1 := mul_le_mul_of_nonneg_right a1 (hT.nn f); replace a2 := mul_le_mul_of_nonneg_right a2 N0; replace a3 := mul_le_mul_of_nonneg_left nr a3
  --> a1 : (∑ i ∈ range 6, …) * T f ≤ CT (cl S) * T f;  a2 : (CM (cl S) + epsK + …) * N ≤ mcl (cl S) * N
  --> a3 : CM (cl S) * (ip f) f ≤ CM (cl S) * N  ⊢ (long)
  rw [sum_mul] at a1; rw [add_mul, sum_mul] at a2; rw [Lib] at L
  --> L : 0 ≤ ((QB Km) f) f - ∑ i ∈ range 6, kd i * Rf 6 i i f + (1 - CT (cl S)) * (ZH 0 f - kap 0 * (ip f) f) + CT (cl S) * (ZH 0 f - kap 0 * (ip f) f) + CM (cl S) * (ip f) f + ∑ i ∈ range 6, (CN (cl S) i * Xf i f + CL (cl S) i * XBf i f - CW (cl S) i * XWf i f - CB (cl S) i * (ip (lc M χ (b0 i))) f ^ 2 - ∑ j ∈ range 6, ∑ g ∈ range 7, CA (cl S) i j g * GenF i j g f)
  --> a1 : ∑ i ∈ range 6, … * T f ≤ CT (cl S) * T f
  --> a2 : (CM (cl S) + epsK) * N + ∑ i ∈ range 6, (∑ j ∈ range 6, …) * N ≤ mcl (cl S) * N  ⊢ (long)
  have lin {p q r s u v z : ℕ → ℝ} {A B D : ℝ} (h1 : ∑ i ∈ range 6, p i ≤ A) (h2 : B + ∑ i ∈ range 6, q i ≤ D) {Y : ℝ} (h3 : 0 ≤ Y + ∑ i ∈ range 6, r i) {Z W : ℝ}
      (h4 : Y + ∑ i ∈ range 6, kd i * Rf 6 i i f + A ≤ Z + W + B) (h : ∀ i < 6, r i + v i ≤ p i + q i + s i + u i + z i + kd i * Rf 6 i i f) :
      0 ≤ Z + (W + ∑ i ∈ range 6, s i) + ∑ i ∈ range 6, u i - ∑ i ∈ range 6, v i + D + ∑ i ∈ range 6, z i := by
    have := rle h; simp only [sum_add_distrib] at this; /-> this : ∑ x ∈ range 6, r x + ∑ x ∈ range 6, v x ≤ ∑ x ∈ range 6, p x + ∑ x ∈ range 6, q x + ∑ x ∈ range 6, s x + ∑ x ∈ range 6, u x + ∑ x ∈ range 6, z x + ∑ x ∈ range 6, kd x * Rf 6 x x f -/ linarith only [this, h1, h2, h3, h4]
  refine lin a1 a2 L (by linarith only [a3]) fun i hi => ?_
  --> i : ℕ;  hi : i < 6  ⊢ (long)
  clear lin a1 a2 L
  obtain ⟨c1, c2, c3, c4, -, c5⟩ := (fct% F 14) S hS σ hσ i hi
  --> c1 : CN (cl S) i ≤ ∑ J ∈ range 12, if noc S J = 0 then 0 else xs i (J / 2)
  --> c2 : (∑ t ∈ range 2, if noc S (2 * i + t) = 0 then 0 else 1) ≤ CW (cl S) i
  --> c3 : CL (cl S) i ≤ if noc S (nmate (2 * i + σ)) = 0 ∨ noc S (2 * i + σ) = 0 then 0 else 1
  --> c4 : 1.02 * n1 S (2 * i + σ) i ≤ CB (cl S) i
  --> c5 : ∀ j < 6, nh S (2 * i + σ) j * (1.02 * wm S i j) ≤ CA (cl S) i j 6  ⊢ (long)
  have n0 : 0 ≤ n1 S (2 * i + σ) i := by unfold n1 w1; /-> ⊢ 0 ≤ if noc S (2 * i + σ) = 0 ∧ noc S (nmate (2 * i + σ)) ≠ 0 then rexp (w1d (cl S) i) else 0 -/ positivity
  replace c1 := mul_le_mul_of_nonneg_right c1 (show 0 ≤ Xf i f by unfold Xf; /-> ⊢ 0 ≤ ∑ r ∈ range nQ, if bk r = i then (ip (zV r)) f ^ 2 else 0 -/ positivity)
  --> c1 : CN (cl S) i * Xf i f ≤ (∑ J ∈ range 12, if noc S J = 0 then 0 else xs i (J / 2)) * Xf i f
  --> ⊢ (long)
  replace c2 := mul_le_mul_of_nonneg_right c2 (show 0 ≤ XWf i f by unfold XWf xw; /-> ⊢ 0 ≤ ∑ k ∈ range nK, (∑ l ∈ range nK, if mi l = i then |WK k l| * (rexp (mrd l) / rexp (mrd k)) else 0) * (ip (vV k)) f ^ 2 -/ positivity)
  --> c2 : (∑ t ∈ range 2, if noc S (2 * i + t) = 0 then 0 else 1) * XWf i f ≤ CW (cl S) i * XWf i f
  --> ⊢ (long)
  replace c3 := mul_le_mul_of_nonneg_right c3 (xb i)
  --> c3 : CL (cl S) i * XBf i f ≤ (if noc S (nmate (2 * i + σ)) = 0 ∨ noc S (2 * i + σ) = 0 then 0 else 1) * XBf i f
  --> ⊢ (long)
  replace c4 := mul_le_mul_of_nonneg_right c4 (sq_nonneg (ip (lc M χ (b0 i)) f))
  --> c4 : 1.02 * n1 S (2 * i + σ) i * (ip (lc M χ (b0 i))) f ^ 2 ≤ CB (cl S) i * (ip (lc M χ (b0 i))) f ^ 2
  --> ⊢ (long)
  have c6 := mul_le_mul_of_nonneg_left (t (lc M χ (b0 i)) i i i) n0
  --> c6 : n1 S (2 * i + σ) i * (ip (lc M χ (b0 i) + tl i i i)) f ^ 2 ≤ n1 S (2 * i + σ) i * (1.02 * (ip (lc M χ (b0 i))) f ^ 2 + 51 * (cs0 i i i * T f))
  --> ⊢ (long)
  have c7 : ∑ j ∈ range 6, nh S (2 * i + σ) j * (wm S i j * ∑ k ∈ range 8, om i j k * ip (bV i j k) f ^ 2 + ∑ g ∈ range 8, (ww S g i j + uu S g i j) * if g < 6 then Rf g i j f else if g = 6 then T f else N) ≤
      ∑ j ∈ range 6, (∑ g ∈ range 7, CA (cl S) i j g * GenF i j g f + ∑ g ∈ range 6, pay S σ i j g * Rf g i j f + nh S (2 * i + σ) j * (ww S 6 i j + uu S 6 i j + 51 * wm S i j * ∑ k ∈ range 8, om i j k * cs i j k) * T f
        + nh S (2 * i + σ) j * (ww S 7 i j + uu S 7 i j) * N) := rle fun j hj => by
    --> j : ℕ;  hj : j < 6  ⊢ (long)
    have d0 := mul_le_mul_of_nonneg_right (c5 j hj) (GenF_nn i j 6 f)
    --> d0 : nh S (2 * i + σ) j * (1.02 * wm S i j) * GenF i j 6 f ≤ CA (cl S) i j 6 * GenF i j 6 f  ⊢ (long)
    have d1 := rle (n := 6) fun g hg => mul_le_mul_of_nonneg_right (show _ ≤ pay S σ i j g from le_max_right _ _) (GenF_nn i j g f)
    --> d1 : ∑ a ∈ range 6, (nh S (2 * i + σ) j * (ww S a i j + uu S a i j) - CA (cl S) i j a) * GenF i j a f ≤ ∑ a ∈ range 6, pay S σ i j a * GenF i j a f
    --> ⊢ (long)
    have d2 : ∑ k ∈ range 8, om i j k * ip (bV i j k) f ^ 2 ≤ 1.02 * GenF i j 6 f + 51 * (∑ k ∈ range 8, om i j k * cs i j k) * T f := by
      rw [GenF, if_neg (lt_irrefl _)]; smerge; refine rle fun k _ => ?_
      --> k : ℕ;  x✝ : k < 8
      --> ⊢ om i j k * (ip (bV i j k)) f ^ 2 ≤ 1.02 * (om i j k * (ip (lc M χ (bG i j k))) f ^ 2) + 51 * (om i j k * cs i j k) * T f
      have o : 0 < om i j k := exp_pos _
      rw [bV, cs]; split_ifs; grw [t]; linarith; rw [add_zero]; /-> h✝ : ¬(k < 6 ∧ k ≠ j)  ⊢ om i j k * (ip (lc M χ (bG i j k))) f ^ 2 ≤ … + 51 * (om i j k * 0) * T f -/ linarith [mul_nonneg o.le (sq_nonneg (ip (lc M χ (bG i j k)) f))]
    replace d2 := mul_le_mul_of_nonneg_left d2 (show 0 ≤ nh S (2 * i + σ) j * wm S i j by unfold nh wm wt; /-> ⊢ 0 ≤ (∑ t ∈ range 2, if noc S (2 * i + σ) = 0 ∧ noc S (2 * j + t) = 0 ∧ 2 * i + σ ≠ 2 * j + t then 1 else 0) * rexp (wd (cl S) 16 i j) -/ positivity)
    --> d2 : nh S (2 * i + σ) j * wm S i j * … ≤ nh S (2 * i + σ) j * wm S i j * (1.02 * GenF i j 6 f + …)
    --> ⊢ (long)
    have d3 (g) (h : g < 6) : GenF i j g f = Rf g i j f := if_pos h
    generalize ∑ k ∈ range 8, om i j k * ip (bV i j k) f ^ 2 = p at *; generalize ∑ k ∈ range 8, om i j k * cs i j k = q at *
    --> p q : ℝ
    --> d2 : nh S (2 * i + σ) j * wm S i j * p ≤ nh S (2 * i + σ) j * wm S i j * (1.02 * GenF i j 6 f + 51 * q * T f)
    --> ⊢ nh S (2 * i + σ) j * (wm S i j * p + ∑ g ∈ range 8, (ww S g i j + uu S g i j) * if g < 6 then Rf g i j f else if g = 6 then T f else N) ≤ ∑ g ∈ range 7, CA (cl S) i j g * GenF i j g f + ∑ g ∈ range 6, pay S σ i j g * Rf g i j f + nh S (2 * i + σ) j * (ww S 6 i j + uu S 6 i j + 51 * wm S i j * q) * T f + nh S (2 * i + σ) j * (ww S 7 i j + uu S 7 i j) * N
    simp [sum_range_succ, d3] at d1 ⊢; linarith only [d0, d1, d2]
  rw [sum_add_distrib, sum_add_distrib, sum_add_distrib, ← sum_mul, ← sum_mul] at c7
  --> c7 : … ≤ ∑ x ∈ range 6, ∑ g ∈ range 7, CA (cl S) i x g * GenF i x g f + ∑ x ∈ range 6, ∑ g ∈ range 6, pay S σ i x g * Rf g i x f + (∑ i_1 ∈ range 6, nh S (2 * i + σ) i_1 * (ww S 6 i i_1 + uu S 6 i i_1 + 51 * wm S i i_1 * ∑ k ∈ range 8, om i i_1 k * cs i i_1 k)) * T f + (∑ i_1 ∈ range 6, nh S (2 * i + σ) i_1 * (ww S 7 i i_1 + uu S 7 i i_1)) * N
  --> ⊢ (long)
  rw [b0V]; linarith only [c1, c2, c3, c4, c6, c7]
end

end Q
end

noncomputable section
open Real MeasureTheory Finset Numerics
namespace Q

def χU (a : ℕ) : V := χ (uo + a)
def oU (p : ℕ) : V := lc Mu χU (UC p)
def eU (a b c d : ℕ) : ℝ := eri coul (uo + a) (uo + b) (uo + c) (uo + d)
def S4 : (ℕ → ℕ → ℕ → ℕ → ℝ) →ₗ[ℝ] ℝ where
  toFun G := ∑ a ∈ range Mu, ∑ c ∈ range Mu, ∑ b ∈ range Mu, ∑ d ∈ range Mu, G a b c d * eU a b c d
  map_add' G H := by simp only [Pi.add_apply, add_mul, sum_add_distrib]
  map_smul' r G := by simp only [Pi.smul_apply, smul_eq_mul, RingHom.id_apply, mul_sum, mul_assoc]
lemma S4_eq (G) : S4 G = ∑ a ∈ range Mu, ∑ c ∈ range Mu, ∑ b ∈ range Mu, ∑ d ∈ range Mu, G a b c d * eU a b c d := rfl
def ER (p q r s : ℕ) : ℝ := S4 fun a b c d => UC p a * UC q b * UC r c * UC s d
lemma ER_hi (p q r s) : HI (fun x : Space × Space => 1 / ‖x.1 - x.2‖ * (oU p x.1 * oU q x.1 * (oU r x.2 * oU s x.2))) (ER p q r s) := by
  refine (HI.sum fun a _ => HI.sum fun c _ => HI.sum fun b _ => HI.sum fun d _ => (avg_coul.χ2 (uo + a) (uo + b) (uo + c) (uo + d)).mul (UC p a * UC q b * UC r c * UC s d)).cg (fun x => ?_) (S4_eq _)
  --> x : Space × Space
  --> ⊢ … = ∑ i ∈ range Mu, ∑ i_1 ∈ range Mu, ∑ i_2 ∈ range Mu, ∑ i_3 ∈ range Mu, UC p i * UC q i_2 * UC r i_1 * UC s i_3 * (1 / ‖x.1 - x.2‖ * ((χ (uo + i)) x.1 * (χ (uo + i_2)) x.1 * ((χ (uo + i_1)) x.2 * (χ (uo + i_3)) x.2)))
  trans oU p x.1 * (oU r x.2 * (oU q x.1 * (oU s x.2 * (1 / ‖x.1 - x.2‖)))); /-> ⊢ … = (oU p) x.1 * ((oU r) x.2 * ((oU q) x.1 * ((oU s) x.2 * (1 / ‖x.1 - x.2‖)))) -/ ring
  --> ⊢ (oU p) x.1 * ((oU r) x.2 * ((oU q) x.1 * ((oU s) x.2 * (1 / ‖x.1 - x.2‖)))) = …
  simp only [oU, lc_apply, sum_mul, χU]; simp only [mul_sum]; scongr; /-> a✝⁶ : a✝⁷ ∈ range Mu;  a✝⁴ : a✝⁵ ∈ range Mu;  a✝² : a✝³ ∈ range Mu;  a✝ : a✝¹ ∈ range Mu  ⊢ UC p a✝⁷ * (χ (uo + a✝⁷)) x.1 * (UC r a✝⁵ * (χ (uo + a✝⁵)) x.2 * (UC q a✝³ * (χ (uo + a✝³)) x.1 * (UC s a✝¹ * (χ (uo + a✝¹)) x.2 * (1 / ‖x.1 - x.2‖)))) = UC p a✝⁷ * UC q a✝³ * UC r a✝⁵ * UC s a✝¹ * (1 / ‖x.1 - x.2‖ * ((χ (uo + a✝⁷)) x.1 * (χ (uo + a✝³)) x.1 * ((χ (uo + a✝⁵)) x.2 * (χ (uo + a✝¹)) x.2))) -/ ring
lemma boys_bd {x : ℝ} (h : 0 ≤ x) : |boys 0 x| ≤ 1 := by
  have := intervalIntegral.norm_integral_le_of_norm_le_const (a := 0) (b := 1) (C := 1) (f := fun t : ℝ => t ^ (2 * 0) * exp (-x * t ^ 2)) fun t _ => by simp; positivity
  exact this.trans (by simp)

variable (F : Facts)
include F
lemma uterm_le {a b c d} (ha : a < Mu) (hb : b < Mu) (hc : c < Mu) (hd : d < Mu) : ugam a b c d / 2 * eU a b c d ≤ uterm4 a b c d := by
  have B := (fct% F 16).2.2
  --> B : ∀ a < Mu, ∀ b < Mu, ∀ A < 6, |UG a b A| ≤ |unrm a| * |unrm b| ∧ |UD a b A| ≤ |unrm a| * |unrm b| ∧ |UE a b A| ≤ |unrm a| * |unrm b|
  have g : |ugam a b c d| ≤ 48 * (|unrm a| * |unrm b| * (|unrm c| * |unrm d|)) := by
    have m {x y p q : ℝ} (h : |x| ≤ p) (k : |y| ≤ q) : -(p * q) ≤ x * y ∧ x * y ≤ p * q := abs_le.1 (by rw [abs_mul]; /-> x y p q : ℝ;  h : |x| ≤ p;  k : |y| ≤ q  ⊢ |x| * |y| ≤ p * q -/ exact mul_le_mul h k (abs_nonneg _) ((abs_nonneg _).trans h))
    rw [ugam, mul_sum, ← sum_add_distrib]
    --> ⊢ |∑ x ∈ range 6, (UG a c x * UG b d x + UG a d x * UG b c x - UD a d x * UE b c x - UD a c x * UE b d x + 4 * (UD a b x * UE c d x))| ≤ …
    refine (abs_sum_le_sum_abs _ _).trans ((rle (g := fun _ => 8 * (|unrm a| * |unrm b| * (|unrm c| * |unrm d|))) fun A hA => ?_).trans (by simp; /-> ⊢ 6 * (8 * (|unrm a| * |unrm b| * (|unrm c| * |unrm d|))) ≤ 48 * (|unrm a| * |unrm b| * (|unrm c| * |unrm d|)) -/ linarith))
    --> A : ℕ;  hA : A < 6
    --> ⊢ |UG a c A * UG b d A + UG a d A * UG b c A - UD a d A * UE b c A - UD a c A * UE b d A + 4 * (UD a b A * UE c d A)| ≤ 8 * …
    have h1 := m (B a ha c hc A hA).1 (B b hb d hd A hA).1
    --> h1 : -(|unrm a| * |unrm c| * (|unrm b| * |unrm d|)) ≤ UG a c A * UG b d A ∧ UG a c A * UG b d A ≤ |unrm a| * |unrm c| * (|unrm b| * |unrm d|)
    have h2 := m (B a ha d hd A hA).1 (B b hb c hc A hA).1
    --> h2 : -(|unrm a| * |unrm d| * (|unrm b| * |unrm c|)) ≤ UG a d A * UG b c A ∧ UG a d A * UG b c A ≤ |unrm a| * |unrm d| * (|unrm b| * |unrm c|)
    have h3 := m (B a ha d hd A hA).2.1 (B b hb c hc A hA).2.2
    --> h3 : -(|unrm a| * |unrm d| * (|unrm b| * |unrm c|)) ≤ UD a d A * UE b c A ∧ UD a d A * UE b c A ≤ |unrm a| * |unrm d| * (|unrm b| * |unrm c|)
    have h4 := m (B a ha c hc A hA).2.1 (B b hb d hd A hA).2.2
    --> h4 : -(|unrm a| * |unrm c| * (|unrm b| * |unrm d|)) ≤ UD a c A * UE b d A ∧ UD a c A * UE b d A ≤ |unrm a| * |unrm c| * (|unrm b| * |unrm d|)
    have h5 := m (B a ha b hb A hA).2.1 (B c hc d hd A hA).2.2
    --> h5 : -(|unrm a| * |unrm b| * (|unrm c| * |unrm d|)) ≤ UD a b A * UE c d A ∧ UD a b A * UE c d A ≤ |unrm a| * |unrm b| * (|unrm c| * |unrm d|)
    exact abs_le.2 ⟨by linarith, by linarith⟩
  have p := ps_pos (uo + a) (uo + b); have q := ps_pos (uo + c) (uo + d)
  --> p : 0 < ps (uo + a) (uo + b);  q : 0 < ps (uo + c) (uo + d)
  have u : 0 < US a b := ovl_pos _ _; have v : 0 < US c d := ovl_pos _ _
  have e3 (a b) : UP a b 3 = ps (uo + a) (uo + b) := rfl
  let y := ugam a b c d * (US a b * US c d / √(PI * (UP a b 3 + UP c d 3)))
  have z : |y| ≤ ubd a b * ubd c d := by
    simp only [y, ubd, e3, PI]
    --> ⊢ |ugam a b c d * (US a b * US c d / √(π * (ps (uo + a) (uo + b) + ps (uo + c) (uo + d))))| ≤ 4.4 * US a b * (|unrm a| * |unrm b|) / √√(ps (uo + a) (uo + b)) * (4.4 * US c d * (|unrm c| * |unrm d|) / √√(ps (uo + c) (uo + d)))
    generalize ps (uo + a) (uo + b) = s at *; generalize ps (uo + c) (uo + d) = t at *
    --> s : ℝ;  p : 0 < s;  t : ℝ;  q : 0 < t
    --> ⊢ |ugam a b c d * (US a b * US c d / √(π * (s + t)))| ≤ … / √√s * (… / √√t)
    have k : 2.5 * (√√s * √√t) ≤ √(π * (s + t)) := le_sqrt_of_sq_le (by
      --> ⊢ (2.5 * (√√s * √√t)) ^ 2 ≤ π * (s + t)
      simp only [mul_pow, sq_sqrt (sqrt_nonneg _)]; grw [← pi_gt_d2]; /-> ⊢ 2.5 ^ 2 * (√s * √t) ≤ 3.14 * (s + t) -/ nlinarith [sq_nonneg (√s - √t), sq_sqrt p.le, sq_sqrt q.le])
    rw [abs_mul, abs_of_pos (a := _ / _) (by positivity)]; grw [g, ← k, show (48:ℝ) ≤ 48.4 by norm_num]; apply le_of_eq; /-> ⊢ 48.4 * (|unrm a| * |unrm b| * (|unrm c| * |unrm d|)) * (US a b * US c d / (2.5 * (√√s * √√t))) = … -/ ring
  let x := ‖pP (uo + a) (uo + b) - pP (uo + c) (uo + d)‖ ^ 2 / (UP a b 3 + UP c d 3)
  have e1 : ugam a b c d / 2 * eU a b c d = y * boys 0 x := by simp only [eU, eri, coul, y, x, e3, US, PI]; ring
  have e2 : uterm4 a b c d = if ubd a b * ubd c d < misc 1 then ubd a b * ubd c d else y * Ff x + ubd a b * ubd c d * 0.0000000000000000000000001 := by
    simp only [x, pP, d3]; /-> ⊢ uterm4 a b c d = if ubd a b * ubd c d < misc 1 then ubd a b * ubd c d else y * Ff (sq3 (px (uo + a) (uo + b) 0 - px (uo + c) (uo + d) 0) (px (uo + a) (uo + b) 1 - px (uo + c) (uo + d) 1) (px (uo + a) (uo + b) 2 - px (uo + c) (uo + d) 2) / (UP a b 3 + UP c d 3)) + ubd a b * ubd c d * 1e-25 -/ rfl
  rw [e1, e2]; split_ifs
  --> h✝ : ubd a b * ubd c d < misc 1  ⊢ y * boys 0 x ≤ ubd a b * ubd c d
  · grw [← z, le_abs_self (y * _), abs_mul, boys_bd (by simp only [x, e3]; positivity), mul_one]
  --> h✝ : ¬ubd a b * ubd c d < misc 1  ⊢ y * boys 0 x ≤ y * Ff x + ubd a b * ubd c d * 1e-25
  · have := neg_abs_le (y * (Ff x - boys 0 x)); grw [abs_mul, Ff_err, z] at this; /-> this : -(ubd a b * ubd c d * 1e-25) ≤ y * (Ff x - boys 0 x) -/ linarith

theorem upper_bound : ∃ ψ, mol.IsState ψ ∧ mol.energy ψ < Ehi := by
  obtain ⟨B1, B2, -⟩ := fct% F 16
  --> B1 : ∀ p < nO, 0 < GU p p p;  B2 : ∀ A < 6, 0 < un A
  have O := (gs_gadget nO (fun q => lc Mu χU (ud q)) GU (fun m a => by rw [GU, if_pos rfl, lc_qf, qf_row]; /-> m a : ℕ  ⊢ (if a < nO then uG m a else if a = nO + m then 1 else 0) = if a < nO then ∑ a_1 ∈ range Mu, ud m a_1 * ∑ b ∈ range Mu, (ip (χU a_1)) (χU b) * ud a b else if a = nO + m then 1 else 0 -/ simp only [χU, ip_χ, uG, uSd, US])
    (fun k m a => by rw [GU]; simp) B1 oU fun p => by rw [lc_lc]; rfl).1
  --> O : ∀ i < nO, ∀ j < nO, (ip (oU i)) (oU j) = if i = j then 1 else 0
  let ix (p : Fin 6 × Fin ur) : ℕ := ur * p.1 + p.2
  have ie (p) : ix p = finProdFinEquiv p := add_comm _ _
  refine upper (r := ur) (fun A m => uc A m) (fun A => ?_) (fun p => oU (ix p)) (fun p q r s => ER (ix p) (ix q) (ix r) (ix s)) Ehi (fun p q => ?_)
    (lt_of_le_of_lt ?_ (fct% F 17).2) fun _ _ _ _ => ER_hi _ _ _ _
  --> A : Fin 6  ⊢ ∑ a, uc ↑A ↑a ^ 2 = 1
  · rw [← sum_range fun m => uc A m ^ 2]; simp only [uc, div_pow, ← sum_div, sq_sqrt (B2 A A.2).le]; /-> ⊢ (∑ i ∈ range ur, ucd (↑A) i ^ 2) / un ↑A = 1 -/ exact div_self (B2 A A.2).ne'
  --> p q : Fin 6 × Fin ur  ⊢ (ip (oU (ix p))) (oU (ix q)) = dl p q
  · simp only [ie]; rw [O _ (finProdFinEquiv p).2 _ (finProdFinEquiv q).2]; /-> ⊢ (if ↑(finProdFinEquiv p) = ↑(finProdFinEquiv q) then 1 else 0) = dl p q -/ simp only [Fin.val_inj, Equiv.apply_eq_iff_eq, dl]
  --> ⊢ (2 * ∑ A, ∑ a, uc ↑A ↑a ^ 2 * ((kin (oU (ix (A, a)))) (oU (ix (A, a))) - ((wf tame_vn) (oU (ix (A, a)))) (oU (ix (A, a)))) + apsg (fun A m => uc ↑A ↑m) fun p q r s => ER (ix p) (ix q) (ix r) (ix s)) + nuclearRepulsion nuclei ≤ Eup
  rw [Eup, Enuc_eq]; refine add_le_add (add_le_add (le_of_eq ?_) ?_) le_rfl
  --> ⊢ … = 2 * ∑ a ∈ range Mu, ∑ b ∈ range Mu, uh a b * ∑ A ∈ range 6, UD a b A
  · have e (p) : kin (oU p) (oU p) - wf tame_vn (oU p) (oU p) = qf Mu uh (UC p) (UC p) := by
      rw [oU, lc_qf, lc_qf, ← qf_sub]; refine qf_cg fun a _ b _ => ?_
      --> a : ℕ;  x✝¹ : a < Mu;  b : ℕ;  x✝ : b < Mu
      --> ⊢ (kin (χU a)) (χU b) - ((wf tame_vn) (χU a)) (χU b) = uh a b
      rw [uh, χU, χU, kin_χ, ← (wf_hi _ _ _).2, ncoul_eq]; congr 1
      --> ⊢ ∫ (x : Space), (fun x => vn x * ((χ (uo + a)) x * (χ (uo + b)) x)) x = ∑ A ∈ range 6, nZ A * (US a b * coul (ps (uo + a) (uo + b)) (dn (uo + a) (uo + b) A))
      exact ((HI.sum fun A _ => (avg_coul.χ1 (uo + a) (uo + b) A).mul (nZ A)).cg (fun x => by rw [vn_eq]; sring) rfl).2
    simp only [e, qf, UD, ix, sum_range (n := 6), sum_range (n := ur), mul_sum]
    --> ⊢ ∑ x, ∑ x_1, ∑ x_2 ∈ range Mu, ∑ i ∈ range Mu, 2 * (uc ↑x ↑x_1 ^ 2 * (UC (ur * ↑x + ↑x_1) x_2 * uh x_2 i * UC (ur * ↑x + ↑x_1) i)) = ∑ x ∈ range Mu, ∑ x_1 ∈ range Mu, ∑ x_2, ∑ i, 2 * (uh x x_1 * (uc ↑x_2 ↑i ^ 2 * UC (ur * ↑x_2 + ↑i) x * UC (ur * ↑x_2 + ↑i) x_1))
    simp only [sum_comm (s := (univ : Finset (Fin _))) (t := range Mu)]; scongr; /-> a✝⁷ : ℕ;  a✝⁶ : a✝⁷ ∈ range Mu;  a✝⁵ : ℕ;  a✝⁴ : a✝⁵ ∈ range Mu;  a✝³ : Fin 6;  a✝² : a✝³ ∈ univ;  a✝¹ : Fin ur;  a✝ : a✝¹ ∈ univ  ⊢ 2 * (uc ↑a✝³ ↑a✝¹ ^ 2 * (UC (ur * ↑a✝³ + ↑a✝¹) a✝⁷ * uh a✝⁷ a✝⁵ * UC (ur * ↑a✝³ + ↑a✝¹) a✝⁵)) = 2 * (uh a✝⁷ a✝⁵ * (uc ↑a✝³ ↑a✝¹ ^ 2 * UC (ur * ↑a✝³ + ↑a✝¹) a✝⁷ * UC (ur * ↑a✝³ + ↑a✝¹) a✝⁵)) -/ ring
  --> ⊢ (apsg (fun A m => uc ↑A ↑m) …) ≤ ∑ a ∈ range Mu, ∑ c ∈ range (a + 1), hlf a c * urow a c
  let G (a b c d : ℕ) := ∑ A ∈ range 6, (UG a c A * UG b d A + 2 * (UD a b A * UE c d A) - UD a d A * UE b c A)
  have e1 : apsg (fun A m => uc A m) (fun p q r s => ER (ix p) (ix q) (ix r) (ix s)) = S4 G := by
    have m (r : ℝ) (H) : r * S4 H = S4 (r • H) := (S4.map_smul r H).symm
    simp only [apsg, ER, m, ← map_sub, ← map_sum, ← apply_ite S4]; congr 1; ext a b c d
    --> a b c d : ℕ  ⊢ (long)
    simp only [Finset.sum_apply, ite_apply, Pi.smul_apply, Pi.sub_apply, smul_eq_mul, G, sum_range (n := 6)]
    refine sum_congr rfl fun A _ => ?_
    --> A : Fin 6;  x✝ : A ∈ univ  ⊢ (long)
    have u (c d) : UE c d A = ∑ B : Fin 6, if A = B then 0 else UD c d B := by simp [UE, sum_range (n := 6), sum_ite, filter_ne]
    rw [u, u, ← Fintype.sum_ite_eq A fun _ => UG a c A * UG b d A]; simp only [mul_sum, ← sum_add_distrib, ← sum_sub_distrib]
    refine sum_congr rfl fun B _ => ?_
    --> B : Fin 6;  x✝ : B ∈ univ  ⊢ (long)
    split_ifs with h
    --> h : A = B
    --> ⊢ ∑ x, ∑ x_1, uc ↑A ↑x * uc ↑A ↑x_1 * (UC (ix (A, x)) a * UC (ix (A, x_1)) b * UC (ix (B, x)) c * UC (ix (B, x_1)) d) = UG a c ↑A * UG b d ↑A + 2 * (UD a b ↑A * 0) - UD a d ↑A * 0
    · subst h; simp only [UG, sum_range, sum_mul_sum, ix, mul_zero, add_zero, sub_zero]; scongr; /-> a✝³ : Fin ur;  a✝² : a✝³ ∈ univ;  a✝¹ : Fin ur;  a✝ : a✝¹ ∈ univ  ⊢ uc ↑A ↑a✝³ * uc ↑A ↑a✝¹ * (UC (ur * ↑A + ↑a✝³) a * UC (ur * ↑A + ↑a✝¹) b * UC (ur * ↑A + ↑a✝³) c * UC (ur * ↑A + ↑a✝¹) d) = uc ↑A ↑a✝³ * UC (ur * ↑A + ↑a✝³) a * UC (ur * ↑A + ↑a✝³) c * (uc ↑A ↑a✝¹ * UC (ur * ↑A + ↑a✝¹) b * UC (ur * ↑A + ↑a✝¹) d) -/ ring
    --> h : ¬A = B
    --> ⊢ ∑ x, ∑ x_1, uc ↑A ↑x ^ 2 * uc ↑B ↑x_1 ^ 2 * (2 * (UC (ix (A, x)) a * UC (ix (A, x)) b * UC (ix (B, x_1)) c * UC (ix (B, x_1)) d) - UC (ix (A, x)) a * UC (ix (B, x_1)) b * UC (ix (B, x_1)) c * UC (ix (A, x)) d) = 0 + 2 * (UD a b ↑A * UD c d ↑B) - UD a d ↑A * UD b c ↑B
    · simp only [UD, sum_range, sum_mul_sum, ix, zero_add]; sring
  have sg (a b A) : UG a b A = UG b a A := by unfold UG; /-> ⊢ ∑ m ∈ range ur, uc A m * UC (ur * A + m) a * UC (ur * A + m) b = ∑ m ∈ range ur, uc A m * UC (ur * A + m) b * UC (ur * A + m) a -/ sring
  have sd (a b A) : UD a b A = UD b a A := by unfold UD; /-> ⊢ ∑ m ∈ range ur, uc A m ^ 2 * UC (ur * A + m) a * UC (ur * A + m) b = ∑ m ∈ range ur, uc A m ^ 2 * UC (ur * A + m) b * UC (ur * A + m) a -/ sring
  have se (a b A) : UE a b A = UE b a A := by simp only [UE, sd a]
  have de (a b c d) : ∑ A ∈ range 6, UD a b A * UE c d A = ∑ A ∈ range 6, UD c d A * UE a b A := by simp only [UE, sum_range_succ, sum_range_zero]; ring
  have s1 (a b c d) : ugam a b c d = G a b c d + G a b d c := by simp only [ugam, G, se d c]; /-> ⊢ ∑ A ∈ range 6, (UG a c A * UG b d A + UG a d A * UG b c A - UD a d A * UE b c A - UD a c A * UE b d A) + 4 * ∑ A ∈ range 6, UD a b A * UE c d A = ∑ A ∈ range 6, (UG a c A * UG b d A + 2 * (UD a b A * UE c d A) - UD a d A * UE b c A) + ∑ x ∈ range 6, (UG a d x * UG b c x + 2 * (UD a b x * UE c d x) - UD a c x * UE b d x) -/ sring
  have s2 (a b c d) : ugam a b c d = ugam c d a b := by
    simp only [ugam, sum_add_distrib, sum_sub_distrib, de c d, de c b]
    --> ⊢ ∑ x ∈ range 6, UG a c x * UG b d x + ∑ x ∈ range 6, UG a d x * UG b c x - ∑ x ∈ range 6, UD a d x * UE b c x - ∑ x ∈ range 6, UD a c x * UE b d x + 4 * ∑ A ∈ range 6, UD a b A * UE c d A = ∑ x ∈ range 6, UG c a x * UG d b x + ∑ x ∈ range 6, UG c b x * UG d a x - ∑ A ∈ range 6, UD d a A * UE c b A - ∑ x ∈ range 6, UD c a x * UE d b x + 4 * ∑ A ∈ range 6, UD a b A * UE c d A
    simp only [sg c, sg d, sd c, sd d, se c b, se d, mul_comm (UG b c _)]
  have s3 (a b c d) : ugam a b c d = ugam a b d c := by rw [s1, s1, add_comm]
  have e2 : S4 G = S4 fun a b c d => ugam a b c d / 2 := by
    have : S4 G = S4 fun a b c d => G a b d c := by
      rw [S4_eq, S4_eq]; refine rcg fun a _ => sum_comm.trans (Eq.trans (rcg fun b _ => ?_) sum_comm)
      --> a : ℕ;  x✝¹ : a < Mu;  b : ℕ;  x✝ : b < Mu
      --> ⊢ ∑ x ∈ range Mu, ∑ d ∈ range Mu, G a b x d * eU a b x d = ∑ y ∈ range Mu, ∑ d ∈ range Mu, G a b d y * eU a b y d
      rw [sum_comm]; scongr; rw [eU, eri_s3]; /-> a✝² : a✝³ ∈ range Mu;  a✝ : a✝¹ ∈ range Mu  ⊢ G a b a✝¹ a✝³ * eri coul (uo + a) (uo + b) (uo + a✝³) (uo + a✝¹) = G a b a✝¹ a✝³ * eU a b a✝³ a✝¹ -/ rfl
    trans (S4 G + S4 fun a b c d => G a b d c) / 2; rw [← this]; /-> ⊢ S4 G = (S4 G + S4 G) / 2 -/ ring
    --> ⊢ (S4 G + S4 fun a b c d => G a b d c) / 2 = S4 fun a b c d => ugam a b c d / 2
    simp only [S4_eq, s1]; clear_value G; /-> ⊢ (∑ a ∈ range Mu, ∑ c ∈ range Mu, ∑ b ∈ range Mu, ∑ d ∈ range Mu, G a b c d * eU a b c d + ∑ a ∈ range Mu, ∑ c ∈ range Mu, ∑ b ∈ range Mu, ∑ d ∈ range Mu, G a b d c * eU a b c d) / 2 = ∑ a ∈ range Mu, ∑ c ∈ range Mu, ∑ b ∈ range Mu, ∑ d ∈ range Mu, (G a b c d + G a b d c) / 2 * eU a b c d -/ sring
  rw [e1, e2, S4_eq]
  --> ⊢ ∑ a ∈ range Mu, ∑ c ∈ range Mu, ∑ b ∈ range Mu, ∑ d ∈ range Mu, ugam a b c d / 2 * eU a b c d ≤ …
  let T (a b c d : ℕ) := ugam a b c d / 2 * eU a b c d
  have t1 (a b c d) : T a b c d = T c d a b := by simp only [T, eU]; /-> ⊢ ugam a b c d / 2 * eri coul (uo + a) (uo + b) (uo + c) (uo + d) = ugam c d a b / 2 * eri coul (uo + c) (uo + d) (uo + a) (uo + b) -/ rw [s2, eri_s2]
  have t2 (a b c d) : T a b c d = T a b d c := by simp only [T, eU]; /-> ⊢ ugam a b c d / 2 * eri coul (uo + a) (uo + b) (uo + c) (uo + d) = ugam a b d c / 2 * eri coul (uo + a) (uo + b) (uo + d) (uo + c) -/ rw [s3, eri_s3]
  have h0 (a b) : 0 ≤ hlf a b := by unfold hlf; /-> ⊢ 0 ≤ if a = b then 1 else 2 -/ positivity
  calc _ = ∑ a ∈ range Mu, ∑ b ∈ range Mu, ∑ c ∈ range Mu, ∑ d ∈ range (c + 1), hlf c d * T a b c d := rcg fun a _ => sum_comm.trans (rcg fun b _ => (tri (t2 a b)).symm)
    _ = ∑ a ∈ range Mu, ∑ c ∈ range Mu, ∑ b ∈ range (a + 1), ∑ d ∈ range (c + 1), hlf a b * (hlf c d * T a b c d) := by
      rw [← tri fun a b => by scongr; rw [t1, t2, t1]]; simp only [mul_sum]; /-> ⊢ ∑ x ∈ range Mu, ∑ x_1 ∈ range (x + 1), ∑ x_2 ∈ range Mu, ∑ i ∈ range (x_2 + 1), hlf x x_1 * (hlf x_2 i * T x x_1 x_2 i) = … -/ exact rcg fun a _ => sum_comm
    _ ≤ _ := ?_
  --> ⊢ ∑ a ∈ range Mu, ∑ c ∈ range Mu, ∑ b ∈ range (a + 1), ∑ d ∈ range (c + 1), hlf a b * (hlf c d * T a b c d) ≤ …
  rw [← tri fun a c => by rw [sum_comm]; scongr; /-> a c a✝³ : ℕ;  a✝² : a✝³ ∈ range (c + 1);  a✝¹ : ℕ;  a✝ : a✝¹ ∈ range (a + 1)  ⊢ hlf a a✝¹ * (hlf c a✝³ * T a a✝¹ c a✝³) = hlf c a✝³ * (hlf a a✝¹ * T c a✝³ a a✝¹) -/ rw [t1, mul_left_comm]]
  --> ⊢ ∑ a ∈ range Mu, ∑ b ∈ range (a + 1), hlf a b * ∑ b_1 ∈ range (a + 1), ∑ d ∈ range (b + 1), hlf a b_1 * (hlf b d * T a b_1 b d) ≤ …
  refine rle fun a ha => rle fun c hc => mul_le_mul_of_nonneg_left ?_ (h0 _ _)
  --> a : ℕ;  ha : a < Mu;  c : ℕ;  hc : c < a + 1
  --> ⊢ ∑ b ∈ range (a + 1), ∑ d ∈ range (c + 1), hlf a b * (hlf c d * T a b c d) ≤ urow a c
  rw [urow, if_pos (by omega)]; refine rle fun b hb => ?_
  --> b : ℕ;  hb : b < a + 1  ⊢ … ≤ hlf a b * (2 * ∑ d ∈ range c, uterm4 a b c d + uterm4 a b c c)
  rw [← mul_sum]; refine mul_le_mul_of_nonneg_left ((rle fun d hd => mul_le_mul_of_nonneg_left (uterm_le F ha (by omega) (by omega) (by omega)) (h0 _ _)).trans_eq ?_) (h0 _ _)
  --> ⊢ ∑ a_1 ∈ range (c + 1), hlf c a_1 * uterm4 a b c a_1 = 2 * ∑ d ∈ range c, uterm4 a b c d + uterm4 a b c c
  rw [sum_range_succ, mul_sum]; congr 1; /-> ⊢ ∑ x ∈ range c, hlf c x * uterm4 a b c x = ∑ i ∈ range c, 2 * uterm4 a b c i -/ exact rcg fun d hd => by rw [hlf, if_neg hd.ne']
  --> ⊢ hlf c c * uterm4 a b c c = uterm4 a b c c
  simp [hlf]

end Q
end

noncomputable section
open Real MeasureTheory Finset Numerics
namespace Q

section
variable (F : Facts) {e : ℕ → V} (C : Ctx e)
include F C

lemma lower_fin (K : ℕ) (hK : NT ≤ K) (h : BF) (hs : ∀ f g, h f g = h g f)
    (ha : ∀ f, ∃ g, (∀ u, Sub u → ip u g = ip u f) ∧ hh g g + kap 0 * ip g g ≤ h f f + kap 0 * ip f f)
    (hb : ∀ x, h (lc 6 φ x) (lc 6 φ x) ≤ hh (lc 6 φ x) (lc 6 φ x) + 0.000000001 * ip (lc 6 φ x) (lc 6 φ x)) {c} (hc : Anti c) :
    (Elo + 0.0000001 - Econst) * EE (12 + 2 * K) 12 (fun l => c l ^ 2) ≤ EE (12 + 2 * K) 11 (fun l => (fun v : Vec => ∑ σ ∈ range 2,
      ((h + QB Km) (lc (6 + K) e fun p => v (2 * p + σ)) (lc (6 + K) e fun p => v (2 * p + σ)) + -epsK * ∑ p ∈ range (6 + K), v (2 * p + σ) ^ 2)) fun m => c (m :: l))
      + EE (12 + 2 * K) 10 fun l => (fun f => 1 / 2 * ∑ σ ∈ range 2, ∑ τ ∈ range 2, (omg e K (Fs f σ τ) + omg e K (tr (Fs f σ τ)) + (omA e K (Fs f σ τ) + omA e K (tr (Fs f σ τ))))) fun k m => c (m :: k :: l) := by
  obtain ⟨D, hD⟩ : ∃ D : BF, ∀ f g, D f g = h f g + kap 0 * ip f g - QB (Hm 0) f g := ⟨h + kap 0 • ip - QB (Hm 0), fun _ _ => rfl⟩
  have hT : TOK fun f => D f f := fun f i hi y => by
    --> f : V;  i : ℕ;  hi : i < 4;  y : Vec
    --> ⊢ 2 * ∑ x ∈ range nx, y x * (ip (ct i x)) f - qf nx (Dp i) y y ≤ (fun f => (D f) f) f
    obtain ⟨g, a, b⟩ := ha f
    --> g : V;  a : ∀ (u : V), Sub u → (ip u) g = (ip u) f
    --> b : (hh g) g + kap 0 * (ip g) g ≤ (h f) f + kap 0 * (ip f) f
    have := one1 F g i y
    --> this : ZH 0 g + (2 * ∑ x ∈ range nx, y x * (ip (ct i x)) g - qf nx (Dp i) y y) ≤ (hh g) g + kap 0 * (ip g) g
    rw [rcg fun x hx => by rw [a (ct i x) (sub_mem (sub_χ (by unfold xi NT; nlinarith)) (sub_lc fun _ h => sub_M h))],
      ZH, qf_cv (x := el g) (y := el g) (x' := el f) (y' := el f) (fun _ h => a _ (sub_M h)) fun _ h => a _ (sub_M h)] at this
    --> this : qf M (Hm 0) (el f) (el f) + (2 * ∑ a ∈ range nx, y a * (ip (ct i a)) f - qf nx (Dp i) y y) ≤ (hh g) g + kap 0 * (ip g) g
    dsimp only; rw [hD, QB_eq]; /-> ⊢ … ≤ (h f) f + kap 0 * (ip f) f - qf M (Hm 0) (el f) (el f) -/ linarith
  have bb {i j k} (h : i ≠ j ∨ k = j ∨ 6 ≤ k) : bV i j k = lc M χ (bG i j k) := by rw [bV]; split_ifs; rw [tl_ne (by omega), add_zero]; /-> hs : ∀ (f g : V), (h✝¹ f) g = (h✝¹ g) f;  ha : ∀ (f : V), ∃ g, … ∧ (hh g) g + kap 0 * (ip g) g ≤ (h✝¹ f) f + kap 0 * (ip f) f;  hb : ∀ (x : Vec), (h✝¹ (lc 6 φ x)) (lc 6 φ x) ≤ (hh (lc 6 φ x)) (lc 6 φ x) + 1e-9 * (ip (lc 6 φ x)) (lc 6 φ x);  hD : ∀ (f g : V), (D f) g = (h✝¹ f) g + kap 0 * (ip f) g - ((QB (Hm 0)) f) g;  h✝ : ¬(k < 6 ∧ k ≠ j)  ⊢ lc M χ (bG i j k) + 0 = lc M χ (bG i j k) -/ exact add_zero _
  have b3 {i j} (hj : j < 6) : bV i j j = lc M χ (b2 i j j) ∧ bV j i j = lc M χ (b2 j i j) := by
    rw [bb (by omega), bb (by omega)]; unfold bG; /-> ⊢ (lc M χ fun a => if j < 6 then b2 i j j a else if j = 6 then b2 i j j a - pw 1 j i a + pw 0 i j a else b2 j i j a) = lc M χ (b2 i j j) ∧ (lc M χ fun a => if j < 6 then b2 j i j a else if j = 6 then b2 j i i a - pw 1 i j a + pw 0 j i a else b2 i j i a) = lc M χ (b2 j i j) -/ simp only [if_pos hj, and_self]
  have xe (k) (u : V) : XBf k (-u) = XBf k u := by simp only [XBf, qf, mk, map_neg]; congr 1; scongr; split_ifs <;> ring
  refine sector2 (K := K) (Ea := Esec0) (W := W2 DD (OO e K fun f => D f f)) (fun i => lf e K (b0V i)) (fun i x => XBf i (emb e K x)) (fun i x => Rf 6 i i (emb e K x)) (fun i => Gc e K 6 i i)
    (H1 := fun v : Vec => ∑ σ ∈ range 2, ((h + QB Km) (lc (6 + K) e fun p => v (2 * p + σ)) (lc (6 + K) e fun p => v (2 * p + σ)) + -epsK * ∑ p ∈ range (6 + K), v (2 * p + σ) ^ 2))
    eh (fun i => eb 6 i i) kd wh (fun k x => ⟨by rw [map_neg, xe], by simp [XBf, qf, mk]⟩) (fun i _ => ?_)
    (fun i hi S => ⟨exp_pos _, by simpa only [wh, cl, Nat.mod_mod] using ((fct% F 14) (S % 4096) (by omega) 0 two_pos i hi).2.2.2.2.1⟩) (fun S f ok => two_spin F C ok)
    (fun S hS => le_sub_iff_add_le.1 (sub_le_iff_le_add.2 ((fct% F 17).1 S hS))) hc ?_
  --> i : ℕ;  x✝ : i < 6  ⊢ Hole K (fun x => Rf 6 i i ((emb e K) x)) (Gc e K 6 i i) (eh i) (eb 6 i i)
  · refine ⟨rn 6 i i, fun r p => ip (e (6 + p)) (cV 0 6 i i r), fun r p => ip (e (6 + p)) (cV 1 6 i i r), fun x => by simp only [Rf, ip_emb, dot], fun G => by simp only [Gc, QQ_eq, ip_emb, dot], ?_,
      rle fun r _ => by simpa only [cg, vgram_eq, vec_vid, dot, sq, cV] using C.bes K (cV 1 6 i i r)⟩
    --> ⊢ ∑ r ∈ range (rn 6 i i), ∑ s ∈ range (rn 6 i i), dot K ((fun r p => (ip (e (6 + p))) (cV 0 6 i i r)) s) ((fun r p => (ip (e (6 + p))) (cV 0 6 i i r)) r) * dot K ((fun r p => (ip (e (6 + p))) (cV 1 6 i i r)) s) ((fun r p => (ip (e (6 + p))) (cV 1 6 i i r)) r) ≤ eh i
    have d (s r q) : dot K (fun p => ip (e (6 + p)) (cV s 6 i i q)) (fun p => ip (e (6 + p)) (cV s 6 i i r)) = cg s 6 i i r q := by
      rw [cg, vgram_eq, vec_vid, vec_vid, ← cV, ← cV, SB_eq, eq_sub_iff_add_eq']
      --> ⊢ (∑ i_1 ∈ range 6, (ip (φ i_1)) (cV s 6 i i r) * (ip (φ i_1)) (cV s 6 i i q) + dot K … …) = (ip (cV s 6 i i r)) (cV s 6 i i q)
      conv_rhs => rw [C.exp (C.sp (cV s 6 i i q) (sub_lc fun _ h => sub_M h)) (Nat.add_le_add_left hK 6), ip_comm, lc_l, sum_range_add]
      --> ⊢ … = ∑ x ∈ range 6, (ip (e x)) (cV s 6 i i q) * (ip (e x)) (cV s 6 i i r) + ∑ x ∈ range K, (ip (e (6 + x))) (cV s 6 i i q) * (ip (e (6 + x))) (cV s 6 i i r)
      congr 1; /-> ⊢ ∑ i_1 ∈ range 6, (ip (φ i_1)) (cV s 6 i i r) * (ip (φ i_1)) (cV s 6 i i q) = ∑ x ∈ range 6, (ip (e x)) (cV s 6 i i q) * (ip (e x)) (cV s 6 i i r) -/ exact rcg fun k h => by rw [C.ph k h, mul_comm]
    simp only [d]; /-> ⊢ ∑ x ∈ range (rn 6 i i), ∑ x_1 ∈ range (rn 6 i i), cg 0 6 i i x x_1 * cg 1 6 i i x x_1 ≤ eh i -/ rfl
  refine sector DD_pos (fun i _ j _ g _ => chans C hT i j g) (fun i hi j hj x => ?_) (fun i hi j hj x => ?_) (fun k x => by simp [OO, Xf, XWf]) (fun I hI x => ?_)
    (fun S v => ∑ σ ∈ range 2, ((h + QB Km) (lc (6 + K) e fun p => v (2 * p + σ)) (lc (6 + K) e fun p => v (2 * p + σ)) + -epsK * ∑ p ∈ range (6 + K), v (2 * p + σ) ^ 2) + ∑ I ∈ range 12,
      ((if oc S (mate I) = 0 then 0 else 2 * v I * lf e K (b0V (I / 2)) (xq (I % 2) v) + if oc S I = 0 then 0 else XBf (I / 2) (emb e K (xq (I % 2) v))) + -1 * (kd (I / 2) * Rf 6 (I / 2) (I / 2) (emb e K (xq (I % 2) v)))))
    (fun S σ x => CT (cl S) * D (emb e K x) (emb e K x) + ∑ i ∈ range 6, ((if noc S (nmate (2 * i + σ)) = 0 ∨ noc S (2 * i + σ) = 0 then 0 else 1) * XBf i (emb e K x)
      - n1 S (2 * i + σ) i * ip (b0V i) (emb e K x) ^ 2 - kd i * Rf 6 i i (emb e K x))) epS (fun S hS v ok => ?_) (fun S => mcl (cl S)) (fun S σ x => ∑ i ∈ range 6, ∑ j ∈ range 6, ∑ g ∈ range 6, pay S σ i j g * Rf g i j (emb e K x)) pau ?_
    (fun S hS σ hσ x => ?_) Esec0 (fun S _ => ?_) c hc
  --> i : ℕ;  hi : i < 6;  j : ℕ;  hj : j < 6;  x : Vec
  --> ⊢ ((OO e K fun f => (D f) f).b i j 6) x = ((OO e K fun f => (D f) f).b i j j) x - ∑ g ∈ range 8, ((OO e K fun f => (D f) f).t g j i) x + ∑ g ∈ range 8, ((OO e K fun f => (D f) f).p g i j) x
  · simp only [OO, lf_eq]; rw [(b3 hj).1, bb (by omega)]; unfold bG; /-> ⊢ (ip (lc M χ fun a => if 6 < 6 then b2 i j 6 a else if 6 = 6 then b2 i j j a - pw 1 j i a + pw 0 i j a else b2 j i j a)) ((emb e K) x) = (ip (lc M χ (b2 i j j))) ((emb e K) x) - ∑ g ∈ range 8, (ip (pV 1 g j i)) ((emb e K) x) + ∑ g ∈ range 8, (ip (pV 0 g i j)) ((emb e K) x) -/ simp [lc_add, lc_sub, pw_eq]
  --> i : ℕ;  hi : i < 6;  j : ℕ;  hj : j < 6;  x : Vec
  --> ⊢ ((OO e K fun f => (D f) f).b i j 7) x = ((OO e K fun f => (D f) f).b j i j) x
  · simp only [OO]; rw [(b3 hj).2, bb (by omega)]; /-> ⊢ (lf e K (lc M χ (bG i j 7))) x = (lf e K (lc M χ (b2 j i j))) x -/ rfl
  --> I : ℕ;  hI : I < 12;  x : Vec
  --> ⊢ ((OO e K fun f => (D f) f).b0 (I / 2)) x = ((OO e K fun f => (D f) f).hq (I / 2)) x + ∑ J ∈ range 12, if I = J then 0 else (OO e K fun f => (D f) f).bs I J x
  · obtain ⟨i, σ, hi, hσ, rfl⟩ : ∃ i σ, i < 6 ∧ σ < 2 ∧ I = 2 * i + σ := ⟨I / 2, I % 2, by omega⟩
    --> ⊢ ((OO e K fun f => (D f) f).b0 ((2 * i + σ) / 2)) x = ((OO e K fun f => (D f) f).hq ((2 * i + σ) / 2)) x + ∑ J ∈ range 12, if 2 * i + σ = J then 0 else (OO e K fun f => (D f) f).bs (2 * i + σ) J x
    have s (f : ℕ → ℝ) : (∑ J ∈ range 12, if 2 * i + σ = J then 0 else f J) = ∑ J ∈ range 12, f J - f (2 * i + σ) := by simp [sum_ite, filter_ne, hI]
    have c (i : ℕ) : 2 * i / 2 = i ∧ (2 * i + 1) / 2 = i ∧ 2 * i % 2 = 0 ∧ (2 * i + 1) % 2 = 1 := by omega
    have k : ip (lc M χ (b0 i)) (emb e K x) = ip (lc M χ (Hq i)) (emb e K x) + ∑ g ∈ range 8, ip (pV 1 g i i) (emb e K x) + ∑ j ∈ range 6,
        (2 * (ip (bV i j j) (emb e K x) - ∑ g ∈ range 8, ip (pV 1 g j i) (emb e K x)) - ip (bV j i j) (emb e K x) + if i = j then ip (lc M χ (b0 i)) (emb e K x) else 0) := by
      conv_lhs => unfold b0; simp only [lc_add, lc_sum, lc_sub, lc_mul, pw_eq, map_add, map_sum, LinearMap.add_apply, LinearMap.sum_apply]
      --> ⊢ (ip (lc M χ (Hq i))) ((emb e K) x) + ∑ d ∈ range 8, (ip (pV 1 d i i)) ((emb e K) x) + ∑ d ∈ range 6, (ip (2 • (lc M χ (b1 i d d) - ∑ g ∈ range 8, pV 1 g d i) - lc M χ (b1 d i d))) ((emb e K) x) = …
      congr 1; refine rcg fun j hj => ?_
      --> j : ℕ;  hj : j < 6
      --> ⊢ (ip (2 • (lc M χ (b1 i j j) - ∑ g ∈ range 8, pV 1 g j i) - lc M χ (b1 j i j))) ((emb e K) x) = … + …
      rw [(b3 hj).1, (b3 hj).2]; unfold b2; simp only [lc_sub, lc_mul]
      --> ⊢ … = 2 * ((ip (lc M χ (b1 i j j) - (if i = j ∧ True then 1 else 0) • lc M χ (b0 i))) ((emb e K) x) - …) - (ip (lc M χ (b1 j i j) - (if j = i ∧ j = i then 1 else 0) • lc M χ (b0 j))) ((emb e K) x) + …
      by_cases h : i = j; subst h; simp; ring; /-> hs : ∀ (f g : V), (h✝ f) g = (h✝ g) f;  ha : ∀ (f : V), ∃ g, … ∧ (hh g) g + kap 0 * (ip g) g ≤ (h✝ f) f + kap 0 * (ip f) f;  hb : ∀ (x : Vec), (h✝ (lc 6 φ x)) (lc 6 φ x) ≤ (hh (lc 6 φ x)) (lc 6 φ x) + 1e-9 * (ip (lc 6 φ x)) (lc 6 φ x);  hD : ∀ (f g : V), (D f) g = (h✝ f) g + kap 0 * (ip f) g - ((QB (Hm 0)) f) g;  h : ¬i = j -/ simp [h, Ne.symm h]
    simp only [sum_add_distrib, sum_sub_distrib, ← mul_sum, sum_ite_eq, mem_range, hi, if_true] at k
    --> k : (ip (lc M χ (b0 i))) ((emb e K) x) = … + (2 * (∑ x_1 ∈ range 6, (ip (bV i x_1 x_1)) ((emb e K) x) - ∑ x_1 ∈ range 6, ∑ g ∈ range 8, (ip (pV 1 g x_1 i)) ((emb e K) x)) - ∑ x_1 ∈ range 6, (ip (bV x_1 i x_1)) ((emb e K) x) + (ip (lc M χ (b0 i))) ((emb e K) x))
    rw [s, sum12]; /-> ⊢ … = … + (∑ i_1 ∈ range 6, (OO e K fun f => (D f) f).bs (2 * i + σ) (2 * i_1) x + ∑ i_1 ∈ range 6, (OO e K fun f => (D f) f).bs (2 * i + σ) (2 * i_1 + 1) x - (OO e K fun f => (D f) f).bs (2 * i + σ) (2 * i + σ) x) -/ interval_cases σ <;> simp [SO.bs, OO, lf_eq, c] <;> linarith
  --> S : ℕ;  hS : S < 4096;  v : Vec;  ok : Ok1 S v  ⊢ (long)
  · obtain ⟨-, -, -, t0, t1⟩ := (fct% F 15) S hS 0 two_pos
    --> t0 : 0 ≤ CT (cl S);  t1 : CT (cl S) ≤ 0.98  ⊢ (long)
    have dm : 0 < dmax := exp_pos _
    have H (y x : Vec) : ∑ i ∈ range 6, (∑ k ∈ range 6, HP k i * y k * y i + 2 * y i * (OO e K fun f => D f f).hq i x) + (OO e K fun f => D f f).hQ x + CT (cl S) * D (emb e K x) (emb e K x)
        - ∑ i ∈ range 6, CT (cl S) / (1 - CT (cl S)) * dmax * y i ^ 2 ≤ (h + QB Km) (lc 6 φ y + emb e K x) (lc 6 φ y + emb e K x) + -epsK * (∑ i ∈ range 6, y i ^ 2 + ∑ p ∈ range K, x p ^ 2) := by
      have n : ip (lc 6 φ y) (lc 6 φ y) = ∑ i ∈ range 6, y i * y i := (lc_l ..).trans (rcg fun i h => by rw [ip_φ F h])
      have o : ip (lc 6 φ y) (emb e K x) = 0 := (lc_l ..).trans (sum_eq_zero fun i h => by
        --> hs : ∀ (f g : V), (h✝ f) g = (h✝ g) f
        --> ha : ∀ (f : V), ∃ g, … ∧ (hh g) g + kap 0 * (ip g) g ≤ (h✝ f) f + kap 0 * (ip f) f
        --> hb : ∀ (x : Vec), (h✝ (lc 6 φ x)) (lc 6 φ x) ≤ (hh (lc 6 φ x)) (lc 6 φ x) + 1e-9 * (ip (lc 6 φ x)) (lc 6 φ x)
        --> hD : ∀ (f g : V), (D f) g = (h✝ f) g + kap 0 * (ip f) g - ((QB (Hm 0)) f) g;  i : ℕ;  h : i ∈ range 6
        --> ⊢ y i * (ip (φ i)) ((emb e K) x) = 0
        rw [mem_range] at h; /-> h : i < 6 -/ rw [ip_emb, ← C.ph i h, sum_eq_zero fun p _ => by rw [C.orth _ _ (by omega), zero_mul], mul_zero])
      have el0 (i) : el (φ i) = sP i := funext fun a => by rw [el, ip_comm, sP_eq]
      have q (i f) : ip (lc M χ (Hq i)) f = QB (Hm 0) f (φ i) + QB Km f (φ i) := by rw [QB_eq, QB_eq, ← qf_add, qf_row, ip_lc, el0]; /-> ⊢ ∑ a ∈ range M, Hq i a * el f a = ∑ a ∈ range M, el f a * ∑ b ∈ range M, (Hm 0 a b + Km a b) * sP i b -/ exact rcg fun _ _ => mul_comm _ _
      have p1 : 0 ≤ qf 6 _ y y := (fct% F 9) y
      --> p1 : 0 ≤ qf 6 (fun i j => (if i = j then dmax - 1e-9 else 0) + HP0 i j - ∑ k ∈ range 6, ∑ l ∈ range 6, C0 i k * HH k l * C0 j l) y y
      rw [qf_sub, qf_add, qf_diag, ← mul_sum, qf_cg (A := HP0) (B := fun i j => QB (Hm 0) (φ i) (φ j) - if i = j then kap 0 else 0) fun i _ j _ => by rw [QB_eq, qf_row, el0, el0]; /-> p1 : 0 ≤ (dmax - 1e-9) * ∑ i ∈ range 6, y i * y i + qf 6 HP0 y y - qf 6 (fun i j => …) y y;  i : ℕ;  x✝¹ : i < 6;  j : ℕ;  x✝ : j < 6  ⊢ HP0 i j = ∑ a ∈ range M, sP i a * ∑ b ∈ range M, Hm 0 a b * sP j b - if i = j then kap 0 else 0 -/ rfl,
        qf_sub, qf_diag, ← mul_sum, ← lc_qf, qf_cg (B := fun i j => hh (φ i) (φ j)) fun i _ j _ => by
          --> p1 : 0 ≤ (dmax - 1e-9) * ∑ i ∈ range 6, y i * y i + (((QB (Hm 0)) (lc 6 φ y)) (lc 6 φ y) - kap 0 * ∑ i ∈ range 6, y i * y i) - qf 6 (fun i j => …) y y
          --> i : ℕ;  x✝¹ : i < 6;  j : ℕ;  x✝ : j < 6
          --> ⊢ ∑ k ∈ range 6, ∑ l ∈ range 6, C0 i k * HH k l * C0 j l = (hh (φ i)) (φ j)
          rw [φ, φ, lc_qf]; refine qf_cg fun k _ l _ => ?_; rw [φH, lc_l]; simp only [φH, lc_r]; simp only [hh_eq, kin_χ, wv_χ, HH]; sring, ← lc_qf, ← n] at p1
      --> p1 : 0 ≤ (dmax - 1e-9) * (ip (lc 6 φ y)) (lc 6 φ y) + (((QB (Hm 0)) (lc 6 φ y)) (lc 6 φ y) - kap 0 * (ip (lc 6 φ y)) (lc 6 φ y)) - (hh (lc 6 φ y)) (lc 6 φ y)
      have p2 : D (lc 6 φ y) (lc 6 φ y) ≤ dmax * ip (lc 6 φ y) (lc 6 φ y) := by rw [hD]; /-> ⊢ (h (lc 6 φ y)) (lc 6 φ y) + kap 0 * (ip (lc 6 φ y)) (lc 6 φ y) - ((QB (Hm 0)) (lc 6 φ y)) (lc 6 φ y) ≤ dmax * (ip (lc 6 φ y)) (lc 6 φ y) -/ linarith [hb y]
      have p3 : ∑ i ∈ range 6, ∑ k ∈ range 6, HP k i * y k * y i = qf 6 (fun k i => QB (Hm 0) (φ k) (φ i) + QB Km (φ k) (φ i) - if k = i then kap 0 + epsK else 0) y y := by
        rw [sum_comm]; refine rcg fun k _ => rcg fun i _ => ?_; dsimp only; rw [← q, ip_lc, el0, HP]; simp only [mul_comm (sP _ _)]; /-> k : ℕ;  x✝¹ : k < 6;  i : ℕ;  x✝ : i < 6  ⊢ (∑ x ∈ range M, Hq i x * sP k x - if k = i then kap 0 + epsK else 0) * y k * y i = y k * (∑ a ∈ range M, Hq i a * sP k a - if k = i then kap 0 + epsK else 0) * y i -/ ring
      rw [qf_sub, qf_add, qf_diag, ← mul_sum, ← lc_qf, ← lc_qf, ← n] at p3
      --> p3 : … = ((QB (Hm 0)) (lc 6 φ y)) (lc 6 φ y) + ((QB Km) (lc 6 φ y)) (lc 6 φ y) - (kap 0 + epsK) * (ip (lc 6 φ y)) (lc 6 φ y)
      have p4 : ∑ i ∈ range 6, 2 * y i * ip (lc M χ (Hq i)) (emb e K x) = 2 * (QB (Hm 0) (emb e K x) (lc 6 φ y) + QB Km (emb e K x) (lc 6 φ y)) := by simp only [q, lc_r]; /-> ⊢ ∑ x_1 ∈ range 6, 2 * y x_1 * (((QB (Hm 0)) ((emb e K) x)) (φ x_1) + ((QB Km) ((emb e K) x)) (φ x_1)) = 2 * (∑ a ∈ range 6, ((QB (Hm 0)) ((emb e K) x)) (φ a) * y a + ∑ a ∈ range 6, ((QB Km) ((emb e K) x)) (φ a) * y a) -/ sring
      simp only [OO, lf_eq]; rw [sum_add_distrib, p3, p4, ← mul_sum, ZH, ← QB_eq]; simp only [sq (y _), ← n]
      generalize lc 6 φ y = a at *; generalize emb e K x = b at *
      --> a : V;  n : (ip a) a = ∑ i ∈ range 6, y i * y i
      --> p1 : 0 ≤ (dmax - 1e-9) * (ip a) a + (((QB (Hm 0)) a) a - kap 0 * (ip a) a) - (hh a) a
      --> p2 : (D a) a ≤ dmax * (ip a) a
      --> p3 : … = ((QB (Hm 0)) a) a + ((QB Km) a) a - (kap 0 + epsK) * (ip a) a;  b : V;  o : (ip a) b = 0
      --> p4 : ∑ i ∈ range 6, 2 * y i * (ip (lc M χ (Hq i))) b = 2 * (((QB (Hm 0)) b) a + ((QB Km) b) a)
      --> ⊢ ((QB (Hm 0)) a) a + ((QB Km) a) a - (kap 0 + epsK) * (ip a) a + 2 * (((QB (Hm 0)) b) a + ((QB Km) b) a) + (((QB (Hm 0)) b) b - kap 0 * (ip b) b + ((QB Km) b) b - epsK * ∑ p ∈ range K, x p ^ 2) + CT (cl S) * (D b) b - CT (cl S) / (1 - CT (cl S)) * dmax * (ip a) a ≤ ((h + QB Km) (a + b)) (a + b) + -epsK * ((ip a) a + ∑ p ∈ range K, x p ^ 2)
      have t2 : 0 < 1 - CT (cl S) := by linarith only [t1]
      have p5 : 0 ≤ D (a + b) (a + b) - CT (cl S) * D b b + CT (cl S) / (1 - CT (cl S)) * D a a := (div_nonneg (hT.nn (a + (1 - CT (cl S)) • b)) t2.le).trans_eq (by
        --> ⊢ (D (a + (1 - CT (cl S)) • b)) (a + (1 - CT (cl S)) • b) / (1 - CT (cl S)) = (D (a + b)) (a + b) - CT (cl S) * (D b) b + CT (cl S) / (1 - CT (cl S)) * (D a) a
        simp only [map_add, map_smul, LinearMap.add_apply, LinearMap.smul_apply, smul_eq_mul]; field_simp; /-> ⊢ (D a) a + (1 - CT (cl S)) * (D b) a + (1 - CT (cl S)) * ((D a) b + (1 - CT (cl S)) * (D b) b) = (1 - CT (cl S)) * ((D a) a + (D b) a + ((D a) b + (D b) b) - CT (cl S) * (D b) b) + (D a) a * CT (cl S) -/ ring)
      replace p2 := mul_le_mul_of_nonneg_left p2 (div_nonneg t0 t2.le)
      --> p2 : CT (cl S) / (1 - CT (cl S)) * (D a) a ≤ CT (cl S) / (1 - CT (cl S)) * (dmax * (ip a) a)
      have s1 : QB (Hm 0) a b = QB (Hm 0) b a := by rw [QB_eq, QB_eq, qf_comm (Hm_comm 0)]
      have s2 : QB Km a b = QB Km b a := by rw [QB_eq, QB_eq, qf_comm fun _ _ => by simp only [Km, add_comm]]
      simp only [hD, map_add, map_smul, LinearMap.add_apply, LinearMap.smul_apply, smul_eq_mul, s1, s2, hs a b, ip_comm b a, o] at p2 p5 ⊢
      --> p2 : CT (cl S) / (1 - CT (cl S)) * ((h a) a + kap 0 * (ip a) a - ((QB (Hm 0)) a) a) ≤ …
      --> p5 : 0 ≤ (h a) a + kap 0 * (ip a) a - ((QB (Hm 0)) a) a + ((h b) a + kap 0 * 0 - ((QB (Hm 0)) b) a) + ((h b) a + kap 0 * 0 - ((QB (Hm 0)) b) a + ((h b) b + kap 0 * (ip b) b - ((QB (Hm 0)) b) b)) - CT (cl S) * ((h b) b + kap 0 * (ip b) b - ((QB (Hm 0)) b) b) + CT (cl S) / (1 - CT (cl S)) * ((h a) a + kap 0 * (ip a) a - ((QB (Hm 0)) a) a)
      --> ⊢ … + CT (cl S) * ((h b) b + kap 0 * (ip b) b - ((QB (Hm 0)) b) b) - … ≤ (h a) a + ((QB Km) a) a + ((h b) a + ((QB Km) b) a) + ((h b) a + ((QB Km) b) a + ((h b) b + ((QB Km) b) b)) + …
      linarith only [p2, p5]
    have x1 (σ) : (lc (6 + K) e fun p => v (2 * p + σ)) = (lc 6 φ fun p => v (2 * p + σ)) + emb e K (xq σ v) := by
      rw [lc, sum_range_add, emb_eq]; congr 1; /-> ⊢ ∑ x ∈ range 6, v (2 * x + σ) • e x = lc 6 φ fun p => v (2 * p + σ) -/ exact rcg fun i h => by rw [C.ph i h]
      --> ⊢ ∑ x ∈ range K, v (2 * (6 + x) + σ) • e (6 + x) = lc K (fun p => e (6 + p)) ((xq σ) v)
      exact rcg fun p _ => by rw [xq_apply]; congr 2; /-> p : ℕ;  x✝ : p < K  ⊢ 2 * (6 + p) + σ = 12 + (2 * p + σ) -/ ring
    have x2 (σ) : ∑ p ∈ range (6 + K), v (2 * p + σ) ^ 2 = ∑ p ∈ range 6, v (2 * p + σ) ^ 2 + ∑ p ∈ range K, xq σ v p ^ 2 := by
      rw [sum_range_add]; congr 1; /-> ⊢ ∑ x ∈ range K, v (2 * (6 + x) + σ) ^ 2 = ∑ p ∈ range K, (xq σ) v p ^ 2 -/ exact rcg fun p _ => by rw [xq_apply]; congr 2; ring
    have G := rle (n := 12) (f := fun I => (if noc S (nmate I) = 0 ∨ noc S I = 0 then 0 else 1) * XBf (I / 2) (emb e K (xq (I % 2) v)) - n1 S I (I / 2) * ip (b0V (I / 2)) (emb e K (xq (I % 2) v)) ^ 2
      - (if noc S (nmate I) = 0 then 0 else 1 / w1 S (I / 2)) * v I ^ 2)
      (g := fun I => if oc S (mate I) = 0 then 0 else 2 * v I * lf e K (b0V (I / 2)) (xq (I % 2) v) + if oc S I = 0 then 0 else XBf (I / 2) (emb e K (xq (I % 2) v))) fun I hI => by
        --> I : ℕ;  hI : I < 12
        --> ⊢ (if noc S (nmate I) = 0 ∨ noc S I = 0 then 0 else 1) * XBf (I / 2) ((emb e K) ((xq (I % 2)) v)) - n1 S I (I / 2) * (ip (b0V (I / 2))) ((emb e K) ((xq (I % 2)) v)) ^ 2 - (if noc S (nmate I) = 0 then 0 else 1 / w1 S (I / 2)) * v I ^ 2 ≤ if oc S (mate I) = 0 then 0 else 2 * v I * (lf e K (b0V (I / 2))) ((xq (I % 2)) v) + if oc S I = 0 then 0 else XBf (I / 2) ((emb e K) ((xq (I % 2)) v))
        simp only [n1, show noc = oc from rfl, show nmate = mate from rfl, lf_eq]
        --> ⊢ (if oc S (mate I) = 0 ∨ oc S I = 0 then 0 else 1) * … - (if oc S I = 0 ∧ oc S (mate I) ≠ 0 then w1 S (I / 2) else 0) * … - (if oc S (mate I) = 0 then 0 else 1 / w1 S (I / 2)) * v I ^ 2 ≤ if oc S (mate I) = 0 then 0 else 2 * v I * (ip (b0V (I / 2))) ((emb e K) ((xq (I % 2)) v)) + …
        by_cases a : oc S (mate I) = 0; /-> a : oc S (mate I) = 0 -/ simp [a]
        --> a : ¬oc S (mate I) = 0
        by_cases b : oc S I = 0; swap; simp [a, b, ok I hI b]
        --> b : oc S I = 0
        have := amgm (w := w1 S (I / 2)) (exp_pos _) (v I) (ip (b0V (I / 2)) (emb e K (xq (I % 2) v)))
        --> this : -(w1 S (I / 2) * (ip (b0V (I / 2))) ((emb e K) ((xq (I % 2)) v)) ^ 2) ≤ 2 * v I * (ip (b0V (I / 2))) ((emb e K) ((xq (I % 2)) v)) + 1 / w1 S (I / 2) * v I ^ 2
        simp [a, b] at this ⊢; /-> this : … ≤ … + (w1 S (I / 2))⁻¹ * v I ^ 2  ⊢ -(w1 S (I / 2) * …) ≤ … + (w1 S (I / 2))⁻¹ * v I ^ 2 -/ linarith
    --> G : ∑ a ∈ range 12, ((if noc S (nmate a) = 0 ∨ noc S a = 0 then 0 else 1) * XBf (a / 2) ((emb e K) ((xq (a % 2)) v)) - n1 S a (a / 2) * (ip (b0V (a / 2))) ((emb e K) ((xq (a % 2)) v)) ^ 2 - (if noc S (nmate a) = 0 then 0 else 1 / w1 S (a / 2)) * v a ^ 2) ≤ ∑ a ∈ range 12, if oc S (mate a) = 0 then 0 else 2 * v a * (lf e K (b0V (a / 2))) ((xq (a % 2)) v) + if oc S a = 0 then 0 else XBf (a / 2) ((emb e K) ((xq (a % 2)) v))
    --> ⊢ (long)
    have c (i : ℕ) : 2 * i / 2 = i ∧ (2 * i + 1) / 2 = i ∧ 2 * i % 2 = 0 ∧ (2 * i + 1) % 2 = 1 := by omega
    have H0 := H (fun p => v (2 * p)) (xq 0 v); have H1 := H (fun p => v (2 * p + 1)) (xq 1 v)
    simp only [x1, x2]
    simp only [W1, DD, HS, epS, add_mul, sum12, c, sum_range_succ (n := 1), sum_range_one, add_zero, zero_ne_one, one_ne_zero, if_true, if_false, zero_mul, sum_const_zero,
      sum_add_distrib, sum_sub_distrib, ← mul_sum _ _ (-1 : ℝ)] at G H0 H1 ⊢
    linarith only [G, H0, H1]
  --> ⊢ Le1 K (fun S v => -∑ σ ∈ range 2, ∑ i ∈ range 6, ∑ j ∈ range 6, ∑ g ∈ range 6, pay S σ i j g * Rf g i j ((emb e K) ((xq σ) v))) fun S => -pau S
  · refine (Le1.sum (n := 2) fun σ hσ => Le1.sum (n := 6) fun i _ => Le1.sum (n := 6) fun j _ => Le1.sum (n := 6) fun g _ => Le1.sum (n := rn g i j) fun r _ =>
      Le1.pau hσ (fun p => ip (e (6 + p)) (cV 0 g i j r)) (fun S => pay S σ i j g) fun _ => le_max_left _ _).mono
      (fun S _ v _ => by simp only [Rf, ip_emb, mul_sum _ _ (pay _ _ _ _ _), sum_neg_distrib, le_rfl]) fun S _ => ?_
    --> S : ℕ;  x✝ : S < 4096
    --> ⊢ -pau S ≤ ∑ i ∈ range 2, ∑ i_1 ∈ range 6, ∑ i_2 ∈ range 6, ∑ i_3 ∈ range 6, ∑ i_4 ∈ range (rn i_3 i_1 i_2), -(pay S i i_1 i_2 i_3 * ∑ p ∈ range K, (ip (e (6 + p))) (cV 0 i_3 i_1 i_2 i_4) ^ 2)
    simp only [sum_neg_distrib, neg_le_neg_iff, pau, ea, mul_sum (range (rn _ _ _))]
    --> ⊢ ∑ x ∈ range 2, ∑ x_1 ∈ range 6, ∑ x_2 ∈ range 6, ∑ x_3 ∈ range 6, ∑ x_4 ∈ range (rn x_3 x_1 x_2), pay S x x_1 x_2 x_3 * ∑ p ∈ range K, (ip (e (6 + p))) (cV 0 x_3 x_1 x_2 x_4) ^ 2 ≤ ∑ x ∈ range 2, ∑ x_1 ∈ range 6, ∑ x_2 ∈ range 6, ∑ g ∈ range 6, ∑ i ∈ range (rn g x_1 x_2), pay S x x_1 x_2 g * cg 0 g x_1 x_2 i i
    exact rle fun _ _ => rle fun _ _ => rle fun _ _ => rle fun _ _ => rle fun _ _ => mul_le_mul_of_nonneg_left (by rw [cg, vgram_eq, vec_vid]; exact C.bes _ _) (le_max_left _ _)
  --> S : ℕ;  hS : S < 4096;  σ : ℕ;  hσ : σ < 2;  x : Vec  ⊢ (long)
  · have := sector_F F (K := K) C hT hS hσ x
    simpa only [add_sub_cancel_right, show ∀ i, (OO e K fun f => D f f).b0 i x = 0 from fun _ => rfl, zero_pow two_ne_zero, mul_zero, ite_self, zero_add, sum_range_zero, add_zero] using this
  --> S : ℕ;  x✝ : S < 4096
  --> ⊢ Esec0 S ≤ (∑ I ∈ range 12, if oc S I = 0 then 0 else DD.cd (S - 2 ^ I) I - epS (S - 2 ^ I) I) - mcl (cl S) * (12 - ∑ I ∈ range 12, ↑(oc S I)) - pau S
  · exact le_rfl

theorem lower_bound {ψ} (st : mol.IsState ψ) : Elo ≤ mol.energy ψ := by
  obtain ⟨β, γ, m1, m2, m3⟩ := modes F
  --> β γ : ℕ → Vec
  --> m1 : ∀ (A B : Vec), ∑ r ∈ range nK, (∑ k ∈ range nK, β r k * A k) * ∑ k ∈ range nK, β r k * B k = ∑ k ∈ range nK, ∑ l ∈ range nK, WK k l * (A k * B l)
  --> m2 : ∀ (A B : Vec), ∑ r ∈ range nK, (∑ k ∈ range nK, γ r k * A k) * ∑ k ∈ range nK, β r k * B k = ∑ k ∈ range nK, A k * B k
  --> m3 : ∀ (x : Cf 12), ∑ i, ((∑ j, if i = j then 0 else UU (x i, x j) / 2) - vv (x i)) + Econst + (∑ r ∈ range nK, (∑ i, (lc nK gK (γ r)) (x i) - ∑ k ∈ range nK, γ r k * cK k) ^ 2) / 2 ≤ mol.potential x
  let aM (k p q : ℕ) := ip (e p) (uV k) * (if q = mi k then 1 else 0) - (if p = mi k then 1 else 0) * ip (e q) (uV k)
  let am (r p q : ℕ) := ∑ k ∈ range nK, β r k * aM k p q
  let U (K k : ℕ) (x : Vec) := ∑ p ∈ range (6 + K), ip (e p) (uV k) * x p
  let aV (K k : ℕ) (x : Vec) (p : ℕ) := ip (e p) (uV k) * x (mi k) - if p = mi k then U K k x else 0
  have ml (K k) : mi k < 6 + K := Nat.lt_add_right _ (mi_lt k)
  have a1 (K r x p) : av (6 + K) (am r) x p = ∑ k ∈ range nK, β r k * aV K k x p := by
    refine (dot_tv fun k q => aM k p q).trans (rcg fun k _ => congrArg _ ?_); /-> k : ℕ;  x✝ : k < nK  ⊢ ∑ a ∈ range (6 + K), aM k p a * x a = aV K k x p -/ simp [aM, aV, U, sub_mul, ml]
  have a2 (K k x) (y : Vec) : ∑ p ∈ range (6 + K), y p * aV K k x p = U K k y * x (mi k) - y (mi k) * U K k x := by
    simp only [aV, mul_sub, sum_sub_distrib]; congr 1; simp only [U]; sring; /-> ⊢ (∑ x_1 ∈ range (6 + K), y x_1 * if x_1 = mi k then U K k x else 0) = y (mi k) * U K k x -/ simp [ml]
  have ex {K u} (hK : NT ≤ K) (h : Sub u) (f) : ∑ p ∈ range (6 + K), ip (e p) u * ip (e p) f = ip u f := by rw [← lc_l, ← C.exp (C.sp u h) (by omega)]
  have su (x) : Sub (lc M χ x) := sub_lc fun _ h => sub_M h
  have a3 {K} (hK : NT ≤ K) (k f) : U K k (fun p => ip (e p) f) = ip (uV k) f := ex hK (su _) f
  obtain ⟨B, B0, hB⟩ : ∃ B, 0 ≤ B ∧ ∀ f, -(B * ip f f) ≤ QB Km f f := ⟨∑ a ∈ range M, ∑ b ∈ range M, |Km a b|, by positivity, fun f => by
    --> f : V  ⊢ -((∑ a ∈ range M, ∑ b ∈ range M, |Km a b|) * (ip f) f) ≤ ((QB Km) f) f
    have k (a) : el f a ^ 2 ≤ ip f f := by
      have := ip_nn (f - el f a • χ a); simp only [map_sub, map_smul, LinearMap.sub_apply, LinearMap.smul_apply, smul_eq_mul, ip_χ, ovl_self, ip_comm f (χ a), el] at this ⊢; /-> this : 0 ≤ (ip f) f - (ip (χ a)) f * (ip (χ a)) f - (ip (χ a)) f * ((ip (χ a)) f - (ip (χ a)) f * 1)  ⊢ (ip (χ a)) f ^ 2 ≤ (ip f) f -/ linarith
    rw [QB_eq, qf]; smerge; refine rle fun a _ => rle fun b _ => le_trans ?_ (neg_abs_le _)
    --> a : ℕ;  x✝¹ : a < M;  b : ℕ;  x✝ : b < M  ⊢ -(|Km a b| * (ip f) f) ≤ -|el f a * Km a b * el f b|
    rw [mul_right_comm, abs_mul, mul_comm]; gcongr; /-> ⊢ |el f a * el f b| ≤ (ip f) f -/ exact abs_le.2 ⟨by nlinarith [k a, k b, sq_nonneg (el f a + el f b)], by nlinarith [k a, k b, sq_nonneg (el f a - el f b)]⟩⟩
  have R := reduce C.toPars tame_v tame2_U (twoOK F C) (Elo - Econst) (400 + B + 0.000000001 + epsK) nK (6 + NT) (fun r => lc nK gK (γ r)) (fun r => ∑ k ∈ range nK, γ r k * cK k) am
    (fun r p q => by simp only [am, aM]; sring) (fun r p q h => sum_eq_zero fun k _ => by have := mi_lt k; /-> r p q : ℕ;  h : 6 + NT ≤ q;  k : ℕ;  x✝ : k ∈ range nK;  this : mi k < 6  ⊢ β r k * aM k p q = 0 -/ simp [aM, show q ≠ mi k by omega, C.z (u := uV k) (su _) h])
    ((Filter.eventually_ge_atTop NT).mono fun K hK => ?_) st.1 st.2.1 st.2.2.1 st.2.2.2
  --> R : Elo - Econst ≤ ∑ i, (A1 vv i ψ + ∑ j, if i = j then 0 else A2 UU i j ψ / 2) + (∑ r ∈ range nK, ∫ (x : Cf 12), ((∑ i, (lc nK gK (γ r)) (x i) - ∑ k ∈ range nK, γ r k * cK k) * ψ x) ^ 2) / 2
  · linarith [energy_ge tame_v tame2_U Econst nK (fun r => lc nK gK (γ r)) (fun r => ∑ k ∈ range nK, γ r k * cK k) m3 st]
  --> K : ℕ;  hK : NT ≤ K  ⊢ (long)
  obtain ⟨q, hq⟩ : ∃ q : BF, ∀ f g, q f g = hh f g + 400 * ip f g := ⟨hh + (400:ℝ) • ip, fun _ _ => rfl⟩
  have qs (f g) : q f g = q g f := by simp only [hq, hh_eq, kin_comm f, ip_comm f, wf_comm _ f]
  have q0 (f) : 0 ≤ q f f := by
    obtain ⟨u, a, b⟩ := v_hardy (r := 1 / 28) (by norm_num) f
    --> u : ℝ
    --> a : HI (fun x => (∑ A ∈ range 6, (nZ A / max ‖x - RA A‖ (1 / 28) - qq A * Wk ‖x - RA A‖)) * (f x * f x)) u
    --> b : ((wf tame_v) f) f ≤ u + 28 * (1 / 28) * (kin f) f
    have := a.le' ((ip_hi f f).mul 400) fun x => mul_le_mul_of_nonneg_right ((rle (g := fun A => nZ A / (1 / 28)) fun A _ =>
      (sub_le_self _ (mul_nonneg (qq_nn A) (Wav_nn _))).trans (by have := nZ_pos A; gcongr; exact le_max_right _ _)).trans (by norm_num [sum_range_succ, nZ])) (mul_self_nonneg _)
    --> this : u ≤ 400 * (ip f) f
    rw [hq, hh_eq]; /-> ⊢ 0 ≤ (kin f) f - ((wf tame_v) f) f + 400 * (ip f) f -/ linarith
  obtain ⟨s, hs⟩ := pi_ex C.toPars q qs q0 (L := 6 + K) (by omega) (ε := 0.000000001) (by norm_num)
  --> s : ℕ → V
  --> hs : ∀ (f : V), (∀ p < 6 + K, (ip (e p)) (lc (6 + K) s fun p => (ip (e p)) f) = (ip (e p)) f) ∧ (q (lc (6 + K) s fun p => (ip (e p)) f)) (lc (6 + K) s fun p => (ip (e p)) f) ≤ (q f) f + 1e-9 * ∑ p ∈ range (6 + K), (ip (e p)) f ^ 2
  --> ⊢ (long)
  obtain ⟨P, hP⟩ : ∃ P : V →ₗ[ℝ] V, ∀ f, (lc (6 + K) s fun p => ip (e p) f) = P f := ⟨∑ p ∈ range (6 + K), (ip (e p)).smulRight (s p), fun f => by simp [lc]⟩
  simp only [hP] at hs
  --> hs : ∀ (f : V), (∀ p < 6 + K, (ip (e p)) (P f) = (ip (e p)) f) ∧ (q (P f)) (P f) ≤ …  ⊢ (long)
  obtain ⟨h, hh'⟩ : ∃ h : BF, ∀ f g, h f g = q (P f) (P g) - 400 * ∑ p ∈ range (6 + K), ip (e p) f * ip (e p) g :=
    ⟨q.compl₁₂ P P - (400:ℝ) • ∑ p ∈ range (6 + K), (ip (e p)).smulRight (ip (e p)), fun f g => by simp⟩
  have be (f) := C.bessel (6 + K) f
  --> be : ∀ (f : V), ∑ p ∈ range (6 + K), (ip (e p)) f ^ 2 ≤ (ip f) f  ⊢ (long)
  simp only [sq] at be hs
  --> be : ∀ (f : V), ∑ x ∈ range (6 + K), (ip (e x)) f * (ip (e x)) f ≤ (ip f) f
  --> hs : ∀ (f : V), … ∧ (q (P f)) (P f) ≤ (q f) f + 1e-9 * ∑ x ∈ range (6 + K), (ip (e x)) f * (ip (e x)) f
  --> ⊢ (long)
  have co (x : Vec) {p} (hp : p < 6 + K) : ip (e p) (lc (6 + K) e x) = ip (e p) (e p) * x p := by
    rw [lc_r]; /-> ⊢ ∑ a ∈ range (6 + K), (ip (e p)) (e a) * x a = (ip (e p)) (e p) * x p -/ exact sum_eq_single_of_mem p (mem_range.2 hp) fun r _ n => by rw [C.orth p r n.symm, zero_mul]
  refine ⟨fun x => (h + QB Km) (lc (6 + K) e x) (lc (6 + K) e x) + (400 + B) * ∑ p ∈ range (6 + K), x p ^ 2 + 1 / 2 * ∑ r ∈ range nK, ∑ p ∈ range (6 + K), av (6 + K) (am r) x p * av (6 + K) (am r) x p,
    ?_, fun x => ?_, fun f => ?_, fun c hc => ?_⟩
  --> ⊢ Quad fun x => ((h + QB Km) (lc (6 + K) e x)) (lc (6 + K) e x) + (400 + B) * ∑ p ∈ range (6 + K), x p ^ 2 + 1 / 2 * ∑ r ∈ range nK, ∑ p ∈ range (6 + K), av (6 + K) (am r) x p * av (6 + K) (am r) x p
  · simp only [lc_qf, qf_row, sq]
    --> ⊢ Quad fun x => ∑ a ∈ range (6 + K), x a * ∑ b ∈ range (6 + K), ((h + QB Km) (e a)) (e b) * x b + (400 + B) * ∑ x_1 ∈ range (6 + K), x x_1 * x x_1 + …
    have l (a : Vec) : Lin fun x : Vec => ∑ p ∈ range (6 + K), a p * x p := .sum fun _ => .mul _ (.pr _)
    exact .add (.add (.sum fun _ => .pr (.pr _) (l _)) (.mul _ (.sum fun _ => .pr (.pr _) (.pr _)))) (.mul _ (.sum fun _ => .sum fun _ => .pr (l _) (l _)))
  --> x : ℕ → ℝ
  --> ⊢ 0 ≤ (fun x => ((h + QB Km) (lc (6 + K) e x)) (lc (6 + K) e x) + (400 + B) * ∑ p ∈ range (6 + K), x p ^ 2 + 1 / 2 * ∑ r ∈ range nK, ∑ p ∈ range (6 + K), av (6 + K) (am r) x p * av (6 + K) (am r) x p) x
  · refine add_nonneg ?_ (by simp only [← sq]; /-> ⊢ 0 ≤ 1 / 2 * ∑ x_1 ∈ range nK, ∑ x_2 ∈ range (6 + K), av (6 + K) (am x_1) x x_2 ^ 2 -/ positivity)
    --> ⊢ 0 ≤ ((h + QB Km) (lc (6 + K) e x)) (lc (6 + K) e x) + (400 + B) * ∑ p ∈ range (6 + K), x p ^ 2
    have n : ip (lc (6 + K) e x) (lc (6 + K) e x) ≤ ∑ p ∈ range (6 + K), x p ^ 2 := (lc_l ..).trans_le (rle fun p hp => by
      --> p : ℕ;  hp : p < 6 + K  ⊢ x p * (ip (e p)) (lc (6 + K) e x) ≤ x p ^ 2
      rw [co x hp]; /-> ⊢ x p * ((ip (e p)) (e p) * x p) ≤ x p ^ 2 -/ rcases C.unit p with h | h <;> simp [h, sq, mul_self_nonneg])
    generalize lc (6 + K) e x = f at n ⊢
    --> f : V;  n : (ip f) f ≤ ∑ p ∈ range (6 + K), x p ^ 2
    --> ⊢ 0 ≤ ((h + QB Km) f) f + (400 + B) * ∑ p ∈ range (6 + K), x p ^ 2
    simp only [LinearMap.add_apply, hh']; /-> ⊢ 0 ≤ (q (P f)) (P f) - 400 * ∑ p ∈ range (6 + K), (ip (e p)) f * (ip (e p)) f + ((QB Km) f) f + … -/ linarith [hB f, q0 (P f), be f, mul_le_mul_of_nonneg_left n B0]
  --> f : V
  --> ⊢ ((fun x => ((h + QB Km) (lc (6 + K) e x)) (lc (6 + K) e x) + (400 + B) * ∑ p ∈ range (6 + K), x p ^ 2 + 1 / 2 * ∑ r ∈ range nK, ∑ p ∈ range (6 + K), av (6 + K) (am r) x p * av (6 + K) (am r) x p) fun p => (ip (e p)) f) + ∑ r ∈ range nK, ∑ p ∈ range (6 + NT), (ip (e p)) (mulV (lc nK gK (γ r)) f) * av (6 + NT) (am r) (fun q => (ip (e q)) f) p ≤ (kin f) f - ((wf tame_v) f) f + (400 + B + 1e-9 + epsK) * (ip f) f
  · have c1 (p) (hp : p < 6 + K) : ip (e p) (lc (6 + K) e fun p => ip (e p) f) = ip (e p) f := by rw [co _ hp]; /-> ⊢ (ip (e p)) (e p) * (ip (e p)) f = (ip (e p)) f -/ rcases C.unit p with h | h <;> simp [h]
    dsimp only; generalize (lc (6 + K) e fun p => ip (e p) f) = g at c1 ⊢
    --> g : V;  c1 : ∀ p < 6 + K, (ip (e p)) g = (ip (e p)) f
    --> ⊢ ((h + QB Km) g) g + (400 + B) * ∑ p ∈ range (6 + K), (ip (e p)) f ^ 2 + 1 / 2 * ∑ r ∈ range nK, ∑ p ∈ range (6 + K), av (6 + K) (am r) (fun p => (ip (e p)) f) p * av (6 + K) (am r) (fun p => (ip (e p)) f) p + … ≤ …
    have c2 : P g = P f := by rw [← hP, ← hP]; /-> ⊢ (lc (6 + K) s fun p => (ip (e p)) g) = lc (6 + K) s fun p => (ip (e p)) f -/ exact rcg fun p hp => by simp only [c1 p hp]
    have c3 (a) (h : a < M) : el g a = el f a := by rw [el, el, ← ex hK (sub_M h), ← ex hK (sub_M h) f]; /-> ⊢ ∑ p ∈ range (6 + K), (ip (e p)) (χ a) * (ip (e p)) g = ∑ p ∈ range (6 + K), (ip (e p)) (χ a) * (ip (e p)) f -/ exact rcg fun p hp => by rw [c1 p hp]
    have c4 : ∑ r ∈ range nK, ∑ p ∈ range (6 + K), av (6 + K) (am r) (fun p => ip (e p) f) p * av (6 + K) (am r) (fun p => ip (e p) f) p =
        ∑ k ∈ range nK, ∑ l ∈ range nK, WK k l * (ip (uV k) (uV l) * ip (φ (mi k)) f * ip (φ (mi l)) f + (if mi k = mi l then 1 else 0) * ip (uV k) f * ip (uV l) f) := by
      rw [sum_comm]; simp only [a1, m1, sum_comm (s := range (6 + K)) (t := range nK), ← mul_sum, a2]; refine rcg fun k _ => rcg fun l _ => congrArg _ ?_
      --> k : ℕ;  x✝¹ : k < nK;  l : ℕ;  x✝ : l < nK
      --> ⊢ (U K l (aV K k fun p => (ip (e p)) f) * (ip (e (mi l))) f - aV K k (fun p => (ip (e p)) f) (mi l) * U K l fun p => (ip (e p)) f) = … + …
      rw [show U K l (aV K k fun p => ip (e p) f) = _ from a2 K k (fun p => ip (e p) f) fun p => ip (e p) (uV l)]; simp only [aV, a3 hK, C.ph _ (mi_lt _), uV_perp F (mi_lt _), eq_comm (a := mi l)]; /-> ⊢ (… - 0 * (ip (uV k)) f) * (ip (φ (mi l))) f - (0 * (ip (φ (mi k))) f - if mi k = mi l then (ip (uV k)) f else 0) * (ip (uV l)) f = (ip (uV k)) (uV l) * (ip (φ (mi k))) f * (ip (φ (mi l))) f + … -/ split_ifs <;> ring
    have c5 : ∑ r ∈ range nK, ∑ p ∈ range (6 + NT), ip (e p) (mulV (lc nK gK (γ r)) f) * av (6 + NT) (am r) (fun q => ip (e q) f) p =
        ∑ k ∈ range nK, (ip (uV k) (mulV (gK k) f) * ip (φ (mi k)) f - ip (φ (mi k)) (mulV (gK k) f) * ip (uV k) f) := by
      have m (r p) : ip (e p) (mulV (lc nK gK (γ r)) f) = ∑ k ∈ range nK, γ r k * ip (e p) (mulV (gK k) f) := by
        simp only [ip_comm (e p), ← lc_l]; congr 2; ext x; simp only [mulV_apply, lc_apply]; /-> x : Space  ⊢ (∑ a ∈ range nK, γ r a * (gK a) x) * f x = ∑ x_1 ∈ range nK, γ r x_1 * ((gK x_1) x * f x) -/ sring
      rw [sum_comm]; simp only [a1, m, m2]; rw [sum_comm]; /-> ⊢ ∑ y ∈ range nK, ∑ x ∈ range (6 + NT), (ip (e x)) (mulV (gK y) f) * aV NT y (fun q => (ip (e q)) f) x = … -/ simp only [a2, a3 le_rfl, C.ph _ (mi_lt _)]
    rw [c4, c5, LinearMap.add_apply, LinearMap.add_apply, hh', c2, QB_eq, qf_cv c3 c3, rcg fun p hp => by rw [c1 p hp]]
    --> ⊢ (q (P f)) (P f) - 400 * ∑ a ∈ range (6 + K), (ip (e a)) f * (ip (e a)) f + qf M Km (el f) (el f) + … + 1 / 2 * ∑ k ∈ range nK, ∑ l ∈ range nK, WK k l * ((ip (uV k)) (uV l) * (ip (φ (mi k))) f * (ip (φ (mi l))) f + (if mi k = mi l then 1 else 0) * (ip (uV k)) f * (ip (uV l)) f) + ∑ k ∈ range nK, ((ip (uV k)) (mulV (gK k) f) * (ip (φ (mi k))) f - (ip (φ (mi k))) (mulV (gK k) f) * (ip (uV k)) f) ≤ …
    have := (hs f).2; rw [hq f, hh_eq] at this; simp only [sq]
    --> this : (q (P f)) (P f) ≤ (kin f) f - ((wf tame_v) f) f + 400 * (ip f) f + 1e-9 * ∑ x ∈ range (6 + K), (ip (e x)) f * (ip (e x)) f
    --> ⊢ … + (400 + B) * ∑ x ∈ range (6 + K), (ip (e x)) f * (ip (e x)) f + … + … ≤ …
    linarith [Kc_ge F f, be f, mul_le_mul_of_nonneg_left (be f) B0]
  --> c : List ℕ → ℝ;  hc : Anti c  ⊢ (long)
  have L := lower_fin F C K hK h (fun f g => by simp only [hh', qs (P f), mul_comm]) (fun f => ⟨P f, fun u hu => by
      --> f u : V;  hu : Sub u  ⊢ (ip u) (P f) = (ip u) f
      rw [← ex hK hu, ← ex hK hu f]; exact rcg fun p hp => by rw [(hs f).1 p hp], by
      --> f : V  ⊢ (hh (P f)) (P f) + kap 0 * (ip (P f)) (P f) ≤ (h f) f + kap 0 * (ip f) f
      have a := be (P f); rw [rcg fun p hp => by rw [(hs f).1 p hp]] at a
      --> a : ∑ a ∈ range (6 + K), (ip (e a)) f * (ip (e a)) f ≤ (ip (P f)) (P f)
      rw [hh', hq]; /-> ⊢ … ≤ (hh (P f)) (P f) + 400 * (ip (P f)) (P f) - 400 * ∑ p ∈ range (6 + K), (ip (e p)) f * (ip (e p)) f + kap 0 * (ip f) f -/ linarith [mul_le_mul_of_nonneg_left a (sub_nonneg.2 ((fct% F 5).1 0 one_pos).2.2), mul_le_mul_of_nonneg_left (a := kap 0) (be f) (exp_pos _).le]⟩)
    (fun x => by have := (hs (lc 6 φ x)).2; rw [hh']; rw [ex hK (sub_lc fun i _ => φ_eq F i ▸ su _)] at this ⊢; rw [hq (lc _ _ _)] at this; linarith) hc
  have t1 (G : ℕ → Vec) : ∑ r ∈ range nK, ∑ p ∈ range (6 + K), ∑ q ∈ range (6 + K), av (6 + K) (am r) (fun p => G p q) p * av (6 + K) (am r) (fun q => G p q) q = -2 * omA e K G := by
    have u (k x) : U K k x = ip (vV k) (emb e K fun p => x (6 + p)) := by
      simp only [U]; rw [sum_range_add, sum_eq_zero fun i h => by rw [mem_range] at h; rw [C.ph i h, uV_perp F h, zero_mul], zero_add, ip_emb]
      --> ⊢ ∑ x_1 ∈ range K, (ip (e (6 + x_1))) (uV k) * x (6 + x_1) = ∑ p ∈ range K, (ip (e (6 + p))) (vV k) * x (6 + p)
      exact rcg fun p _ => by rw [uV_eq F, map_sub, lc_r, sum_eq_zero fun i h => by rw [mem_range] at h; rw [← C.ph i h, C.orth _ _ (by omega), zero_mul], sub_zero]
    simp only [sum_comm (s := range nK) (t := range (6 + K))]; simp only [a1, m1]
    --> ⊢ ∑ x ∈ range (6 + K), ∑ x_1 ∈ range (6 + K), ∑ k ∈ range nK, ∑ l ∈ range nK, WK k l * (aV K k (fun p => G p x_1) x * aV K l (fun q => G x q) x_1) = -2 * omA e K G
    simp only [sum_comm (s := range (6 + K)) (t := range nK), omA, mul_sum _ _ (-2 : ℝ)]; refine rcg fun k _ => rcg fun l _ => ?_
    --> k : ℕ;  x✝¹ : k < nK;  l : ℕ;  x✝ : l < nK
    --> ⊢ ∑ x ∈ range (6 + K), ∑ x_1 ∈ range (6 + K), … = -2 * (WK k l * (G (mi k) (mi l) * ((QQ e K (GQ G)) (vV k)) (vV l) - (ip (vV k)) ((emb e K) (xj G (mi l))) * (ip (vV l)) ((emb e K) (xj (tr G) (mi k)))))
    simp only [← mul_sum, a2]
    --> ⊢ WK k l * ∑ i ∈ range (6 + K), ((U K l fun p => aV K k (fun p_1 => G p_1 p) i) * G i (mi l) - aV K k (fun p => G p (mi l)) i * U K l fun q => G i q) = …
    have v (p) : U K l (fun q => aV K k (fun p => G p q) p) = ip (e p) (uV k) * U K l (fun q => G (mi k) q) - if p = mi k then U K l fun q => U K k fun p => G p q else 0 := by
      simp only [aV]; /-> ⊢ (U K l fun q => (ip (e p)) (uV k) * G (mi k) q - if p = mi k then U K k fun p => G p q else 0) = … -/ split_ifs <;> simp only [U, mul_sub, sum_sub_distrib, sub_zero, mul_left_comm _ (ip (e p) _), ← mul_sum]
    simp only [sum_sub_distrib, mul_comm (aV _ _ _ _), a2, v, sub_mul, ite_mul, zero_mul, sum_ite_eq', mem_range, ml, if_true, mul_right_comm _ (U K l _), ← sum_mul]
    --> ⊢ WK k l * (((∑ i ∈ range (6 + K), (ip (e i)) (uV k) * G i (mi l)) * U K l fun q => G (mi k) q) - (U K l fun q => U K k fun p => G p q) * G (mi k) (mi l) - ((U K k fun p => U K l fun q => G p q) * G (mi k) (mi l) - (U K l fun q => G (mi k) q) * U K k fun p => G p (mi l))) = …
    rw [show ∑ p ∈ range (6 + K), ip (e p) (uV k) * G p (mi l) = ip (vV k) (emb e K (xj G (mi l))) from u _ _, show (U K k fun p => G p (mi l)) = ip (vV k) (emb e K (xj G (mi l))) from u _ _, show U K l (fun q => G (mi k) q) = ip (vV l) (emb e K (xj (tr G) (mi k))) from u _ _,
      show (U K l fun q => U K k fun p => G p q) = QQ e K (GQ G) (vV k) (vV l) by rw [QQ_eq, u, ip_emb]; simp only [u]; /-> ⊢ ∑ x ∈ range K, (ip (e (6 + x))) (vV l) * (ip (vV k)) ((emb e K) fun p => G (6 + p) (6 + x)) = ∑ q ∈ range K, (ip (e (6 + q))) (vV l) * (ip (vV k)) ((emb e K) (GQ G q)) -/ rfl,
      show (U K k fun p => U K l fun q => G p q) = QQ e K (GQ G) (vV k) (vV l) by rw [← QQ_tr, QQ_eq, u, ip_emb]; simp only [u]; /-> ⊢ ∑ x ∈ range K, (ip (e (6 + x))) (vV k) * (ip (vV l)) ((emb e K) fun p => G (6 + x) (6 + p)) = ∑ q ∈ range K, (ip (e (6 + q))) (vV k) * (ip (vV l)) ((emb e K) (tr (GQ G) q)) -/ rfl]
    --> ⊢ WK k l * (… - ((QQ e K (GQ G)) (vV k)) (vV l) * G (mi k) (mi l) - (((QQ e K (GQ G)) (vV k)) (vV l) * G (mi k) (mi l) - (ip (vV l)) ((emb e K) (xj (tr G) (mi k))) * (ip (vV k)) ((emb e K) (xj G (mi l))))) = -2 * (WK k l * (G (mi k) (mi l) * ((QQ e K (GQ G)) (vV k)) (vV l) - (ip (vV k)) ((emb e K) (xj G (mi l))) * (ip (vV l)) ((emb e K) (xj (tr G) (mi k)))))
    ring
  have t2 (G) : omA e K (tr G) = omA e K G := by
    rw [omA, sum_comm]; refine rcg fun k _ => rcg fun l _ => ?_; rw [show GQ (tr G) = tr (GQ G) from rfl, QQ_tr, tr_tr, WK_comm, mul_comm (ip _ _)]; /-> k : ℕ;  x✝¹ : k < nK;  l : ℕ;  x✝ : l < nK  ⊢ WK k l * (tr G (mi l) (mi k) * ((QQ e K (GQ G)) (vV k)) (vV l) - (ip (vV k)) ((emb e K) (xj G (mi l))) * (ip (vV l)) ((emb e K) (xj (tr G) (mi k)))) = WK k l * (G (mi k) (mi l) * ((QQ e K (GQ G)) (vV k)) (vV l) - (ip (vV k)) ((emb e K) (xj G (mi l))) * (ip (vV l)) ((emb e K) (xj (tr G) (mi k)))) -/ rfl
  have t3 (G) : omA e K G + omA e K (tr G) = -1 * (-2 * omA e K G) := by rw [t2]; /-> ⊢ omA e K G + omA e K G = -1 * (-2 * omA e K G) -/ ring
  have n := EE_succ (N := 12 + 2 * K) (n := 11) (F := fun l => c l ^ 2)
  --> n : (∑ m ∈ range (12 + 2 * K), EE (12 + 2 * K) 11 fun l => c (m :: l) ^ 2) = (↑11 + 1) * EE (12 + 2 * K) (11 + 1) fun l => c l ^ 2
  --> ⊢ (long)
  conv_lhs at n => arg 1; rw [show 12 + 2 * K = 2 * (6 + K) by ring]
  --> n : (∑ m ∈ range (2 * (6 + K)), …) = …  ⊢ (long)
  rw [sum2] at n
  --> n : (∑ σ ∈ range 2, ∑ p ∈ range (6 + K), EE (12 + 2 * K) 11 fun l => c ((2 * p + σ) :: l) ^ 2) = …
  --> ⊢ (long)
  have n0 : 0 ≤ EE (12 + 2 * K) 12 fun l => c l ^ 2 := le_of_eq_of_le EE_zero.symm (EE_mono fun _ _ => sq_nonneg _)
  simp only [t3, ← t1] at L; unfold Fs at L
  rw [q2f_K F C hK]; simp only [AA2 hc, q2f]
  simp only [EE_add, EE_sum, EE_mul, sum_add_distrib (s := range 2), sum_add_distrib (s := range nK), ← mul_sum (range 2), n, sum_comm (s := range nK) (t := range 2)] at L ⊢
  push_cast at L ⊢; linarith only [L, n0]
end

theorem both (F : Facts) : Claim Elo ∧ ¬Claim Ehi := by
  obtain ⟨e, C⟩ := ctx_ex F
  --> e : ℕ → V;  C : Ctx e
  obtain ⟨ψ, s, lt⟩ := upper_bound F
  --> ψ : (Fin 12 → Space) → ℝ;  s : mol.IsState ψ;  lt : mol.energy ψ < Ehi
  have b : ∀ x ∈ mol.energy '' {ψ | mol.IsState ψ}, Elo ≤ x := by rintro _ ⟨ψ, s, rfl⟩; /-> s✝ : mol.IsState ψ✝;  lt : mol.energy ψ✝ < Ehi;  s : ψ ∈ {ψ | mol.IsState ψ}  ⊢ Elo ≤ mol.energy ψ -/ exact lower_bound F C s
  exact ⟨le_csInf ⟨_, ψ, s, rfl⟩ b, not_le.2 ((csInf_le ⟨_, b⟩ ⟨ψ, s, rfl⟩).trans_lt lt)⟩

end Q
end

theorem main : Facts → Claim (-31.068) ∧ ¬Claim (-30.7778) :=
  Q.both
```
